# Effective conductivity of a random resistor network: bounds proved in Lean

## Problem

Each bond of the square lattice independently has conductance 4 with probability 1/3, and conductance 1 otherwise. Apply a mean field of 1 along the first axis of an L by L torus: the voltage at x is its first coordinate plus a periodic function u(x). The power is the least value, over u, of the sum over bonds of the conductance times the square of the voltage difference. The number is the effective conductivity: the limit of the expected power divided by L².

## Result

The exact value is between 1.562236394255306795 and 1.562236394290189075. The gap is 2.2e-11 of its size. This result is probabilistic: some of the numerical facts use random numbers, and the proof shows that the chance of a false bound passing is at most 10⁻⁹.

## The claim in Lean 4

```lean
import Mathlib

namespace Problem

noncomputable section

/-- A torus of side `n + 1`. -/
abbrev Site (n : ℕ) := ZMod (n + 1) × ZMod (n + 1)

/-- The bond `(x, 0)` joins `x` to `x + (1, 0)`, and the bond `(x, 1)` joins it to `x + (0, 1)`. -/
abbrev Network (n : ℕ) := Site n × Fin 2 → Fin 3

def conductance (k : Fin 3) : ℝ := if k = 0 then 4 else 1

def power {n : ℕ} (ω : Network n) (u : Site n → ℝ) : ℝ :=
  ∑ x, (conductance (ω (x, 0)) * (1 + u (x + (1, 0)) - u x) ^ 2 +
    conductance (ω (x, 1)) * (u (x + (0, 1)) - u x) ^ 2)

def meanPower (n : ℕ) : ℝ := (∑ ω : Network n, ⨅ u, power ω u) / Fintype.card (Network n)

end

end Problem

noncomputable def value : ℝ :=
  Filter.limsup (fun n : ℕ => Problem.meanPower n / ((n : ℝ) + 1) ^ 2) Filter.atTop

def Lower (b : ℝ) : Prop := b ≤ value

def Upper (b : ℝ) : Prop := value ≤ b
```

## Numerical facts for the lower bound

The proof assumes some finite numerical facts, as the proposition `Facts`, with their definitions in the namespace `Numerics`. They were checked in ball arithmetic by a generated program, which isn't shown.

Some assertions are random. `Passes d` says that those hold for a draw `d` of independent uniform numbers, whose law is `Chance.law`. Of them, `Facts` says only that they hold with probability above 10⁻⁹.

## Proof for the lower bound

Comments that start with `-->` or `/->` are Lean's own output: what is new in the first goal and its hypotheses before the next tactic, apart from very long entries. In them, … is a subterm that hasn't changed since that goal or hypothesis was last shown.

```lean
class Known : Prop where out : Facts

namespace Expand
open Lean Meta Elab Tactic

/-- The functions that numerics.py has written out in place, each after those that it uses. -/
def macros : List Name := ("at_obsW at_stageT at_opWide at_coefT at_opW at_pow3 at_maskD at_opFast at_opRef at_opCls at_lineWin at_lineV at_lineNear at_ptW at_lineStep at_ptLayer at_winPt at_lineW at_winRow at_line0 at_chiT at_winTri at_winN at_prim at_coef at_mass at_tab47 at_tab39 at_tab38 at_tab37 at_tab36 at_tab35 at_tab34 at_tab33 at_tab31 at_tab30 at_tab28 at_tab27 at_tab25 at_tab23 at_tab19 at_tab18 at_tab15 at_tab10 at_tab9 at_tab8 at_tab7 at_tab6 at_tab5 at_nearA at_segPart0 at_segParts at_tab4 at_tab3 at_tab2 at_tab1 at_kind at_coefW at_numTerms at_term0 at_cfgCells at_segPerm at_segNode at_tab0 at_segHint at_boost at_segUnit at_recW at_numIn at_cBase at_nearLoc at_nearNode at_segMul at_segCfg at_radius at_cfgRaw at_desc at_descC at_descBlock at_cellNear at_cell0 at_faceT at_nthD at_extT at_stab at_clsChild at_binOf at_turnMul at_permMul at_clsMargin at_cfgCls at_rowDim at_rowNear at_ext2 at_cfgSlot at_rowBase at_fact at_cfgKey at_permD at_rowW at_cfgT at_denom at_pairD at_pair0 at_numPairs at_conv at_tailT at_shell at_slotT at_outD at_lgC at_out0 at_arity at_lgP at_fac at_termW at_in0 at_turnD at_blkStart at_halfLeg at_lgF at_blkWord at_ringT at_ex at_lseT at_lgT dif corr corr_1 fx envW envI unitOf iM signM widthM iA iS iW rough iBoth ring nrm cellAB cellOf sel sel4 other blkMass tail pairTail cellAB_52 cellAB_55 cellAB_58 perm nth fNode fPerm fMask fPar fBase slot turn tIn pairOf pEnd pNum pType overFacs pEnd_94 pEnd_96 sel_109 overFacs_110 overFacs_112 overFacs_114 outP legSum pairSum termConst prof arg rU rV rNU rNV rArea rPoint depth lPerm lCls lId point max4 rowOf mapU mapV frame extIn extAt walkIn dist extNew addr signed signed_488 unit facW flip pid three ownEnv total linItem linCell rowAddr nearPart nearKey pointAt taken skip boostOf edgeAt sumCell bothOf sumOnce sumItem keep facAddr termWord itemWord sel_684 get0 shared0 shared1 shared2 shared3 shared4 shared5 shared6 shared7 shared8 shared9 shared10 shared11 shared12 shared13 get1 get2 get3 get4 shared14 shared15 shared16 shared17 shared18 shared19 shared20 shared21 shared22 shared23 shared24 shared25 shared26 shared27 shared28 shared29 shared30 shared31 shared32 shared33 shared34 shared35 shared36 shared37 shared38 shared39 shared40 shared41 shared42 shared43 shared44 shared45 shared46 shared47 shared48 shared49 shared50 shared51 shared52 shared53 get5 get6 get7 get8 get9 get10 get11 get12 get13 get14 get15 get16 get17 get18 get19 get20 get21 get22 get23 get24 get25 get26 get27 get28 get29 get30 get31 get32 get33 get34 get35 get36 get37 get38 get39 get40 get41 get42 get43 get44 get45 get46 cells lottery blockZ shellZ legZ legHalf shareZ tailZ bisect search pickItem totalZ sumPickIn termZ twiceZ followZ entryZ facZ valAt termMod nodeMod timesXi fockMod claims chi field low hiOf loOf minus finish mix2 mixMean mix4 forth backOp forth3 back3 work laneOf potOf potW defect deficit bitOf bondCost rowCost stencil dif_2084 winPay signs jobOf".splitOn " ").map (Name.str `Numerics)

def ops : List Name := [``HAdd.hAdd, ``HSub.hSub, ``HMul.hMul, ``HDiv.hDiv, ``HMod.hMod, ``HPow.hPow, ``Min.min, ``Max.max,
  ``ite, ``dite, ``Finset.sum, ``Finset.prod, ``Finset.range, ``Nat.cast, ``Neg.neg, ``abs, ``Real.exp, ``Real.log,
  ``Nat.decLt, ``Nat.decLe, ``instDecidableEqNat, ``instDecidableAnd, ``instDecidableOr, ``instDecidableNot]

def lit (e : Expr) (n : ℕ) : Bool := e.nat? == some n

partial def hide (cs xs : Array Expr) (e : Expr) : Expr := e.replace fun t =>
  if t.isConst then (cs.idxOf? t).map (xs[·]!) else none

/-- Proves `a = b` by `rfl` with the arithmetic generalised, so that the kernel can't try to evaluate it. -/
def opaquely (a b : Expr) : MetaM Expr := do
  let found ← IO.mkRef (#[] : Array Expr)
  (mkApp a b).forEach fun t => do
    if let .const n _ := t then
      if ops.contains n || n.getRoot == `Numerics || n == ``Chance.part || n == ``Chance.randint then found.modify (·.push t)
  let cs ← found.get
  withLocalDeclsDND (← cs.mapM fun c => return (`c, ← inferType c)) fun xs => do
    let t ← inferType b
    let l := hide cs xs a
    return mkAppN (← mkLambdaFVars xs (mkApp2 (.const ``id [0]) (mkApp3 (.const ``Eq [1]) t l (hide cs xs b))
      (mkApp2 (.const ``Eq.refl [1]) t l))) cs

/-- Proves `a = b` when the two agree after replacing the listed constants by their values. -/
partial def prove (t : Expr) (ns : List (Expr × Expr)) (a b : Expr) : MetaM Expr := do
  if a == b then return mkApp2 (.const ``Eq.refl [1]) t a
  let goal := mkApp3 (.const ``Eq [1]) t a b
  let used := goal.getUsedConstantsAsSet
  let (cs, vs) := (ns.toArray.filter (used.contains ·.1.constName!)).unzip
  let F ← withLocalDeclsDND (← cs.mapM fun c => return (`m, ← inferType c)) fun xs => mkLambdaFVars xs (hide cs xs goal)
  let next := hide cs vs goal
  if next == goal then return ← opaquely a b
  let mut (f, g, ty) := (F, F, ← inferType F)
  let mut h := mkApp2 (.const ``Eq.refl [1]) ty F
  for c in cs, v in vs do
    let s := ty.bindingDomain!
    let (u, w) := (← getLevel s, ← getLevel ty.bindingBody!)
    if f.isLambda then h := mkApp2 (.const ``Eq.refl [← getLevel ty]) ty F
    h := mkAppN (.const ``congr [u, w]) #[s, ty.bindingBody!, f, g, v, c, h, mkApp2 (.const ``Eq.refl [u]) s c]
    (f, g, ty) := (f.app v, g.app c, ty.bindingBody!)
  return mkApp4 (.const ``Eq.mp [0]) f g h (← prove t ns next.appFn!.appArg! next.appArg!)

/-- Separates the table of items from what is done with it. -/
partial def atWord : Expr → Option (Expr × Expr)
  | .mdata _ e => atWord e
  | .letE n t v b _ => if n.toString.startsWith "word" then (Expr.lam n t b .default, v) else atWord (b.instantiate1 v)
  | _ => none

partial def same (a b : Expr) (more : List (Expr × Expr) := []) : MetaM Expr := do
  let env ← getEnv
  let b := if b.isAppOf `Numerics.sumPickIn then (env.find? `Numerics.sumPickIn).get!.value!.beta b.getAppArgs else b
  if let (some (f, v), some (g, w)) := (atWord a, atWord b) then
    return mkAppN (.const ``congr [1, 1]) #[f.bindingDomain!, .const ``Nat [], f, g, v, w, ← same f g, ← same v w]
  let l ← (macros.filter (env.contains ·)).reverse.mapM fun n => return (.const n [], (← getConstInfo n).value!)
  prove (← inferType b) (l ++ more) (← instantiateMVars a) (← instantiateMVars b)

/-- The equation of a well-founded recursion whose recursive calls are all in its first `let`. -/
elab "expand_rec" : tactic => withMainContext do
  let some (ty, l, r) := (← getMainTarget).consumeMData.eq? | failure
  let u := (← getConstInfo l.getAppFn.constName!).value!.beta l.getAppArgs
  let fix := (← getConstInfo u.getAppFn.constName!).value!.beta u.appFn!.getAppArgs
  let h := mkAppN (.const ``WellFounded.Nat.fix_eq fix.getAppFn.constLevels!) (fix.getAppArgs.push u.appArg!)
  let .letE n t v b nd ← withConfig ({ · with zeta := false, zetaUnused := false }) (whnfCore (← inferType h).appArg!) | failure
  let w := if r.isLet then r.letValue! else r.getArg! 0
  let mid := Expr.letE n t w b nd
  let h2 := mkAppN (.const ``congrArg [1, 1]) #[t, ty, v, w, .lam n t b .default, mkApp2 (.const ``Eq.refl [1]) t v]
  let d ← instantiateMVars =<< elabTerm (← `(fun (α : Type) (c : Prop) (i : Decidable c) (a b : α) => @dite α c i (fun _ => a) fun _ => b)) none
  let trans := mkAppN (.const ``Eq.trans [1])
  (← getMainGoal).assign (trans #[ty, l, mid, r, trans #[ty, l, .letE n t v b nd, mid, h, h2], ← same mid r [(.const ``ite [1], d)]])

elab "expand_fact " t:term : tactic => withMainContext do
  let h ← instantiateMVars (← elabTerm t none)
  let (a, b) := (← inferType h, ← getMainTarget)
  (← getMainGoal).assign (mkApp4 (.const ``Eq.mp [0]) a b (← same a b [(.const `Passes [], (← getConstInfo `Passes).value!)]) h)

elab "expand_def " t:(term)? : tactic => withMainContext do
  let some (ty, l, r) := (← getMainTarget).consumeMData.eq? | failure
  let c ← getConstInfo l.getAppFn.constName!
  let (h, body) ← match t with
    | some t => do let h ← elabTerm t none; pure (h, (← inferType h).appArg!)
    | none => do
      let motive := Expr.lam `m c.type (mkAppN (.bvar 0) l.getAppArgs) .default
      pure (mkAppN (.const ``congrArg [1, 1]) #[c.type, ty, l.getAppFn, c.value!, motive,
        mkApp2 (.const ``Eq.refl [1]) c.type l.getAppFn], c.value!.beta l.getAppArgs)
  (← getMainGoal).assign (mkAppN (.const ``Eq.trans [1]) #[ty, l, body, r, h, ← same body r])

elab "table_of " t:term : term => do
  let l ← instantiateMVars (← Term.elabTerm t none)
  let mut e := (← getConstInfo l.getAppFn.constName!).value!.beta l.getAppArgs
  while e.consumeMData.isLet do e := e.consumeMData.letBody!.instantiate1 e.consumeMData.letValue!
  let k := (← getConstInfo `Numerics.winAt.tab).type.getForallArity - 1
  let some r := e.find? (·.isAppOf `Numerics.winAt.tab) | failure
  return mkAppN r.getAppFn r.getAppArgs[:k]

/-- Copies each `Numerics.f` to an equal `Sealed.f` that the kernel can't unfold, and restates the theorems about them. -/
def sealAll : MetaM Unit := do
  let all := (← getEnv).constants.map₂.toList.filter fun (n, _) =>
    [`Numerics, `Raw].contains n.getPrefix || [`Numerics.pitAt.val, `Numerics.pitAt.psi].contains n
  let new (n : Name) := (n.replacePrefix `Numerics `Sealed).replacePrefix `Raw `Known
  for (n, c) in all.filter (!·.2.isTheorem) do
    let p := mkApp2 (.const ``Eq [1]) c.type (.const n [])
    addDecl (.opaqueDecl ⟨⟨new n ++ `box, [], mkApp2 (.const ``Subtype [1]) c.type p⟩,
      mkApp4 (.const ``Subtype.mk [1]) c.type p (.const n []) (← mkEqRefl (.const n [])), false, [new n ++ `box]⟩)
    addDecl (.defnDecl ⟨⟨new n, [], c.type⟩, .proj ``Subtype 0 (.const (new n ++ `box) []), .opaque, .safe, [new n]⟩)
    setIrreducibleAttribute (new n)
    modifyEnv (addNoncomputable · (new n))
  for (n, c) in all.filter (·.2.isTheorem) do
    let mut (t, h) := (c.type, Expr.const n [])
    for k in t.getUsedConstants.filter (·.getRoot == `Numerics) do
      let (a, b) := (Expr.const k [], Expr.const (new k) [])
      let put (v : Expr) := t.replace fun s => if s == a then some v else none
      let ty ← inferType a
      h := mkAppN (.const ``Eq.subst [1]) #[ty, ← withLocalDeclD `m ty fun m => mkLambdaFVars #[m] (put m), a, b,
        .proj ``Subtype 1 (.const (new k ++ `box) []), h]
      t := put b
    addDecl (.thmDecl ⟨⟨new n, [], t⟩, h, [new n]⟩)

end Expand
theorem Numerics.nNode_def : Numerics.«nNode» = (Numerics.«size» (0 : ℕ)) := by expand_def 
attribute [irreducible] Numerics.«nNode»
theorem Numerics.nTerm_def : Numerics.«nTerm» = (Numerics.«size» (1 : ℕ)) := by expand_def 
attribute [irreducible] Numerics.«nTerm»
theorem Numerics.nSeg_def : Numerics.«nSeg» = (Numerics.«size» (2 : ℕ)) := by expand_def 
attribute [irreducible] Numerics.«nSeg»
theorem Numerics.nCfg_def : Numerics.«nCfg» = (Numerics.«size» (3 : ℕ)) := by expand_def 
attribute [irreducible] Numerics.«nCfg»
theorem Numerics.nProf_def : Numerics.«nProf» = (Numerics.«size» (4 : ℕ)) := by expand_def 
attribute [irreducible] Numerics.«nProf»
theorem Numerics.nLeg_def : Numerics.«nLeg» = (Numerics.«size» (5 : ℕ)) := by expand_def 
attribute [irreducible] Numerics.«nLeg»
theorem Numerics.nHalf_def : Numerics.«nHalf» = (Numerics.«size» (6 : ℕ)) := by expand_def 

-- Left out here: 396 repetitive declarations (nBlk_def, nCut_def, nRow_def, …, inputs).
theorem Raw.seg0 [H : Known] : (((Numerics.«segMul» (0 : ℕ)) = (0 : ℕ)) ∧ ((0 : ℕ) < Numerics.«nSeg»)) := by expand_fact H.out.2.2.2.2.2.2.2.2.2.2.2.2.2.2.2.2.2.2.2.2.2.2.2.2.2.2.2.2.2.2.2.2.2.2.2.2.2.1

-- Left out here: 273 repetitive declarations (lim0_def, tab0_def, get0_def, …, shift_def).
theorem Numerics.times_def («a» : ℝ) («z» : ℝ) : Numerics.«times» «a» «z» = ((if ((«a» < (107150860718626732094842…(302 characters) : ℝ)) ∧ («z» < (107150860718626732094842…(302 characters) : ℝ))) then («a» * «z») else (107150860718626732094842…(302 characters) : ℝ))) := by expand_def 

-- Left out here: 52 repetitive declarations (scaled_def, hit_def, lottery, …, termZ_def).
theorem Numerics.mean2_def («a» : ℝ) («b» : ℝ) : Numerics.«mean2» «a» «b» = ((if ((«a» < (107150860718626732094842…(302 characters) : ℝ)) ∧ («b» < (107150860718626732094842…(302 characters) : ℝ))) then ((«a» + «b») * (0.5 : ℝ)) else (107150860718626732094842…(302 characters) : ℝ))) := by expand_def 

-- Left out here: 44 repetitive declarations (twiceZ, twiceZ_def, anchor_def, …, mix).
theorem Numerics.val_def (d p n v a b c e) : pitAt.val d p n v a b c e = nodeMod (fun u a b c e => if u < v then pitAt.val d p n u a b c e else 0) d p n v a b c e := by expand_def pitAt.val.eq_def d p n v a b c e
theorem Numerics.psi_def (d p n t x m) : pitAt.psi d p n t x m = fockMod (fun s y k => if s < t then pitAt.psi d p n s y k else 0) d p n t x m := by expand_def pitAt.psi.eq_def d p n t x m
theorem Numerics.pitAt_def (d p n) : pitAt d p n = claims (pitAt.val d p n) (pitAt.psi d p n) d p n := by expand_def 

-- Left out here: 45 repetitive declarations (pit_def, rootW_def, midOf_def, …, signs_def).
theorem Numerics.winAt_def (d i m n k w p a b s v h e) : ∃ t, winAt d i m n k w p a b s v h e = winPay t (signs fun j => Chance.randint (Chance.part d (j % 3)) (j / 3) 1853020188851841) i m n k w p a b := by refine ⟨table_of winAt d i m n k w p a b s v h e, ?_⟩; expand_def

-- Left out here: 6 repetitive declarations (winBet_def, jobOf, jobOf_def, …, weights).
theorem Raw.same [H : Known] : ((Numerics.«rootNode» (1 : ℕ)) = (Numerics.«rootNode» (2 : ℕ))) := by expand_fact H.out.2.2.2.2.2.2.2.2.2.2.2.2.2.2.2.2.2.2.2.2.2.2.2.2.2.2.2.2.2.2.2.2.2.2.2.2.2.2.2.2.2.2.2.2.2.2.2.2.2.2.2.2.2.1

-- Left out here: 8 repetitive declarations (x4, x6, x8, …, aim).
theorem Raw.passes [H : Known] : (1 : ℝ) / 10 ^ 9 < Chance.law.real {draw | ((Numerics.«pit» «draw») = (1 : ℕ)) ∧ ((1000000000 : ℝ) ≤ (Numerics.«wealth» (64 : ℕ) «draw» (4036 : ℕ) (0.00224437325712493 : ℝ) (469966.449186133 : ℝ) (541.078364651759 : ℝ))) ∧ True} := by expand_fact H.out.2.2.2.2.2.2.2.2.2.2.2.2.2.2.2.2.2.2.2.2.2.2.2.2.2.2.2.2.2.2.2.2.2.2.2.2.2.2.2.2.2.2.2.2.2.2.2.2.2.2.2.2.2.2.2.2.2.2.2.2.2.2.1
run_meta Expand.sealAll
namespace Sealed
end Sealed
noncomputable section
namespace RN
open Finset

/-! Shortcuts, which only make instance search faster. -/
macro "shortcuts " t:term:max cs:term:max* : command =>
  return ⟨Lean.mkNullNode (← cs.mapM fun c => `(instance (priority := high) : $c $t := inferInstance))⟩
macro "ordered " t:term:max : command => `(shortcuts $t AddLeftMono AddRightMono AddLeftStrictMono AddRightStrictMono AddLeftReflectLE AddRightReflectLE AddLeftReflectLT AddRightReflectLT PosMulMono MulPosMono PosMulStrictMono MulPosStrictMono PosMulReflectLT MulPosReflectLT PosMulReflectLE MulPosReflectLE CharZero IsOrderedRing IsStrictOrderedRing OrderedSub ZeroLEOneClass Nontrivial Nonempty NoZeroDivisors IsLeftCancelAdd IsRightCancelAdd IsLeftCancelMulZero IsRightCancelMulZero IsReduced Lean.Grind.OrderedRing Lean.Grind.NoNatZeroDivisors)
ordered ℝ
ordered ℕ
ordered ℤ
shortcuts ℕ MulLeftMono MulRightMono
instance (priority := high) : Lean.Grind.IsCharP ℝ 0 := inferInstance
instance (priority := high) : NeZero (1 : ℝ) := inferInstance
attribute [-instance] IsOrderedMonoid.toMulLeftMono IsOrderedMonoid.toMulRightMono IsOrderedCancelMonoid.toMulLeftReflectLT CanonicallyOrderedAdd.toMulRightMono CanonicallyOrderedAdd.toMulLeftMono IdemSemiring.toMulRightMono IdemSemiring.toMulLeftMono Quantale.instMulRightMono Quantale.instMulLeftMono AddQuantale.instAddRightMono AddQuantale.instAddLeftMono covariant_swap_mul_of_covariant_mul covariant_lt_of_contravariant_le IsLeftCancelMul.mulLeftStrictMono_of_mulLeftMono IsRightCancelMul.mulRightStrictMono_of_mulRightMono

macro "OFF" : term => `(2097152)
macro "OO" : term => `(1073741824)
macro "WW" : term => `(4294967296)
macro "LU" : term => `(268435456)
macro "BIT" : term => `(134217728)
macro "LAM" : term => `(53000000)
macro "ONE" : term => `(2882303761517117440)
macro "ONE5" : term => `(14411518807585587200)
macro "BIG" : term => pure (Lean.Syntax.mkNatLit (2 ^ 1000))

/-- `2 ^ (x / 256)`. -/
irreducible_def E (x : ℝ) : ℝ := Real.exp (Real.log 2 * (x / 256))

theorem E_pos (x) : 0 < E x := by rw [E_def]; /-> ⊢ 0 < Real.exp (Real.log 2 * (x / 256)) -/ positivity
open Qq Mathlib.Meta.Positivity in
@[positivity E _] meta def evalE : PositivityExt where eval {u α} _ p e :=
  match p with
  | none => pure .none
  | some _ => pure (.positive (Lean.mkApp (.const ``E_pos []) e.appArg!))
theorem E_add (x y) : E (x + y) = E x * E y := by simp only [E_def, ← Real.exp_add]; /-> ⊢ Real.exp (Real.log 2 * ((x + y) / 256)) = Real.exp (Real.log 2 * (x / 256) + Real.log 2 * (y / 256)) -/ ring_nf
theorem E_sub (x y) : E (x - y) = E x / E y := by simp only [E_def, ← Real.exp_sub]; /-> ⊢ Real.exp (Real.log 2 * ((x - y) / 256)) = Real.exp (Real.log 2 * (x / 256) - Real.log 2 * (y / 256)) -/ ring_nf
@[simp] theorem E_zero : E 0 = 1 := by simp [E_def]
theorem E_strict : StrictMono E := fun x y h => by simp only [E_def]; /-> ⊢ Real.exp (Real.log 2 * (x / 256)) < Real.exp (Real.log 2 * (y / 256)) -/ gcongr
@[gcongr] theorem E_le {x y} (h : x ≤ y) : E x ≤ E y := E_strict.monotone h
theorem E_pow (x) (n : ℕ) : E x ^ n = E (n * x) := by simp only [E_def, ← Real.exp_nat_mul]; /-> ⊢ Real.exp (↑n * (Real.log 2 * (x / 256))) = Real.exp (Real.log 2 * (↑n * x / 256)) -/ ring_nf
theorem E_two (n : ℕ) : (2 : ℝ) ^ n = E (n * 256) := by rw [← E_pow]; /-> ⊢ 2 ^ n = E 256 ^ n -/ simp [E_def, Real.exp_log]
theorem E_256 : E 256 = 2 := by simp [E_def, Real.exp_log]
theorem E_one : E 1 ≤ 1.003 := by
  refine le_of_pow_le_pow_left₀ (n := 256) (by simp) (by norm_num) ?_
  --> ⊢ E 1 ^ 256 ≤ 1.003 ^ 256
  rw [E_pow]; /-> ⊢ E (↑256 * 1) ≤ 1.003 ^ 256 -/ norm_num [E_256]
theorem E_sum {ι} (s : Finset ι) (f : ι → ℝ) : E (∑ i ∈ s, f i) = ∏ i ∈ s, E (f i) := by
  simp only [E_def, ← Real.exp_sum, ← mul_sum, sum_div]
theorem one_le_E {x} (h : 0 ≤ x) : 1 ≤ E x := E_zero ▸ E_le h
theorem E_le_one {x} (h : x ≤ 0) : E x ≤ 1 := E_zero ▸ E_le h

theorem ite_one {p : Prop} [Decidable p] : (if p then 1 else 0) = 1 ↔ p := by simp
theorem toR {a b : ℕ} (h : a ≤ b) : (a : ℝ) ≤ b := Nat.cast_le.2 h
/-- `real h : a ≤ b` proves an inequality of naturals by `omega` and casts it. -/
macro "real " h:ident " : " t:term : tactic => `(tactic| (have $h := toR (show $t by omega); try push_cast at $h:ident))
macro "real " h:ident " := " t:term : tactic => `(tactic| (have $h := toR $t; try push_cast at $h:ident))
theorem sub_le_cast (a b : ℕ) : (a : ℝ) - b ≤ (a - b : ℕ) := by real h : a ≤ a - b + b; linarith
theorem div_bounds (a b : ℕ) (hb : 0 < b := by norm_num) : ((a / b : ℕ) : ℝ) * b ≤ a ∧ (a : ℝ) + 1 ≤ (a / b : ℕ) * b + b :=
  ⟨mod_cast Nat.div_mul_le_self a b, mod_cast Nat.lt_div_mul_add hb⟩
theorem neg_one_pow_eq (k : ℕ) : (-1 : ℝ) ^ k = if k % 2 = 0 then 1 else -1 := by
  simp [neg_one_pow_eq_ite, Nat.even_iff]

/-- One ball lies in another. -/
def Sub (m r m' r' : ℝ) : Prop := |m - m'| + r ≤ r'
theorem Sub.mem {m r m' r' t} (h : Sub m r m' r') (ht : |t - m| ≤ r) : |t - m'| ≤ r' := by
  unfold Sub at h; /-> h : |m - m'| + r ≤ r' -/ linarith [abs_sub_le t m m']
theorem Sub.scale {m r m' r' u} (h : Sub m r m' r') (hu : 0 < u) : Sub (m * u) (r * u) (m' * u) (r' * u) := by
  unfold Sub at *; rw [← sub_mul, abs_mul, abs_of_pos hu]; /-> h : |m - m'| + r ≤ r'  ⊢ |m - m'| * u + r * u ≤ r' * u -/ nlinarith
theorem abs_mul_le {a b x y : ℝ} (h : |a| ≤ x) (k : |b| ≤ y) : |a * b| ≤ x * y :=
  abs_mul a b ▸ mul_le_mul h k (abs_nonneg _) ((abs_nonneg _).trans h)
theorem abs_add_le' {a b x y : ℝ} (h : |a| ≤ x) (k : |b| ≤ y) : |a + b| ≤ x + y := (abs_add_le _ _).trans (add_le_add h k)
theorem abs_sub_le' {a b x y : ℝ} (h : |a| ≤ x) (k : |b| ≤ y) : |a - b| ≤ x + y := (abs_sub _ _).trans (add_le_add h k)
theorem abs_sum_le {ι} {s : Finset ι} {f g : ι → ℝ} (h : ∀ i ∈ s, |f i| ≤ g i) : |∑ i ∈ s, f i| ≤ ∑ i ∈ s, g i :=
  (abs_sum_le_sum_abs _ _).trans (sum_le_sum h)
theorem abs_le_of {a b x y : ℝ} (h : |a| ≤ x) (e : b = a := by ring) (k : x ≤ y := by linarith) : |b| ≤ y := e ▸ h.trans k
theorem mul_close {x y m n r s a b : ℝ} (h : |x - m| ≤ r) (k : |y - n| ≤ s) (ha : |m| ≤ a) (hb : |n| ≤ b) :
    |x * y - m * n| ≤ r * s + r * b + a * s :=
  abs_le_of (abs_add_le' (abs_add_le' (abs_mul_le h k) (abs_mul_le h hb)) (abs_mul_le ha k))
end RN
namespace RN
open Finset

abbrev P := ℤ × ℤ
def sup (d : P) : ℕ := max d.1.natAbs d.2.natAbs
def inf (d : P) : ℕ := min d.1.natAbs d.2.natAbs
def nm (d : P) : ℕ := 12 * sup d + 5 * inf d
def xy (a b : ℕ) : P := (a - OO, b - OO)
def pt (x : ℕ) : P := xy (x / WW) (x % WW)

@[simp] theorem sup_neg (d) : sup (-d) = sup d := by simp [sup]
@[simp] theorem inf_neg (d) : inf (-d) = inf d := by simp [inf]
theorem inf_le_sup (d) : inf d ≤ sup d := min_le_max
@[simp] theorem sup_eq_zero {d} : sup d = 0 ↔ d = 0 := by simp [sup, Prod.ext_iff]
theorem sup_add (a b) : sup (a + b) ≤ sup a + sup b := by simp only [sup, Prod.fst_add, Prod.snd_add]; /-> ⊢ max (a.1 + b.1).natAbs (a.2 + b.2).natAbs ≤ max a.1.natAbs a.2.natAbs + max b.1.natAbs b.2.natAbs -/ omega

theorem far_sum {R : ℕ} (hR : 0 < R) (A : Finset P) (h : ∀ y ∈ A, R ≤ sup y) :
    ∑ y ∈ A, (sup y : ℝ) ^ (-33 / 16 : ℝ) ≤ 256 * (R : ℝ) ^ (-1 / 16 : ℝ) := by
  rw [← sum_fiberwise_of_maps_to' (g := sup) (t := Ico R (R + A.sup sup + 1)) (fun y k => by grind [le_sup (f := sup) k])
    fun n => (n : ℝ) ^ (-33 / 16 : ℝ)]
  --> ⊢ ∑ j ∈ Ico R (R + A.sup sup + 1), ∑ i ∈ A with sup i = j, ↑j ^ (-33 / 16) ≤ 256 * ↑R ^ (-1 / 16)
  let f (n : ℕ) : ℝ := -256 * (n : ℝ) ^ (-1 / 16 : ℝ)
  refine (sum_le_sum (g := fun n => f (n + 1) - f n) fun n k => ?_).trans ?_
  swap; rw [sum_Ico_sub f (by omega)]; simp [f]; /-> ⊢ 0 ≤ (↑R + ↑(A.sup sup) + 1) ^ (-1 / 16) -/ positivity
  --> n : ℕ;  k : n ∈ Ico R (R + A.sup sup + 1)
  --> ⊢ ∑ i ∈ A with sup i = n, ↑n ^ (-33 / 16) ≤ f (n + 1) - f n
  have n0 : 0 < n := by grind
  real c := (card_le_card (s := {y ∈ A | sup y = n}) fun y k => Int.mem_box.2 (mem_filter.1 k).2).trans (Int.card_box n0.ne').le
  --> c : ↑(#({y ∈ A | sup y = n})) ≤ 8 * ↑n
  real n1 : 1 ≤ n
  --> n1 : 1 ≤ ↑n
  have b := rpow_one_add_le_one_add_mul_self (s := -1 / (n + 1)) (p := 1 / 16) (by field_simp; linarith) (by norm_num) (by norm_num)
  --> b : (1 + -1 / (↑n + 1)) ^ (1 / 16) ≤ 1 + 1 / 16 * (-1 / (↑n + 1))
  rw [show 1 + -1 / (n + 1 : ℝ) = n / (n + 1) by field_simp; ring, Real.div_rpow (by positivity) (by positivity)] at b
  --> b : ↑n ^ (1 / 16) / (↑n + 1) ^ (1 / 16) ≤ 1 + 1 / 16 * (-1 / (↑n + 1))
  grw [sum_const, nsmul_eq_mul, c, show (-33 / 16 : ℝ) = -1 / 16 - 2 by norm_num, Real.rpow_sub (by positivity)]
  --> ⊢ 8 * ↑n * (↑n ^ (-1 / 16) / ↑n ^ 2) ≤ f (n + 1) - f n
  simp only [f, neg_div, Real.rpow_neg (Nat.cast_nonneg _), Real.rpow_two]; push_cast
  --> ⊢ 8 * ↑n * ((↑n ^ (1 / 16))⁻¹ / ↑n ^ 2) ≤ -256 * ((↑n + 1) ^ (1 / 16))⁻¹ - -256 * (↑n ^ (1 / 16))⁻¹
  have p : 0 < (n + 1 : ℝ) ^ (1 / 16 : ℝ) := by positivity
  have q : (n : ℝ) ^ (1 / 16 : ℝ) ≤ (n + 1) ^ (1 / 16 : ℝ) := by gcongr; /-> ⊢ ↑n ≤ ↑n + 1 -/ simp
  field_simp at b ⊢; /-> b : 16 * ↑n ^ (1 / 16) * (↑n + 1) ≤ (↑n + 1) ^ (1 / 16) * (16 * (↑n + 1) + -1)  ⊢ (↑n + 1) ^ (1 / 16) * 8 ≤ ↑n * 256 * (-↑n ^ (1 / 16) - -(↑n + 1) ^ (1 / 16)) -/ nlinarith

def InRect (u v a b : ℕ) (y : P) : Prop := u ≤ y.1 + OO ∧ y.1 + OO < u + a ∧ v ≤ y.2 + OO ∧ y.2 + OO < v + b

theorem rect_sum {u v a b : ℕ} {f : P → ℝ} (h : ∀ y, f y ≠ 0 → InRect u v a b y) :
    ∑' y, f y = ∑ m ∈ range (a * b), f (xy (u + m / b) (v + m % b)) := by
  rw [← sum_image (g := fun m => xy (u + m / b) (v + m % b)) fun i _ j _ e => by
    --> i : ℕ;  x✝¹ : i ∈ ↑(range (a * b));  j : ℕ;  x✝ : j ∈ ↑(range (a * b))
    --> e : (fun m => xy (u + m / b) (v + m % b)) i = (fun m => xy (u + m / b) (v + m % b)) j  ⊢ i = j
    simp only [xy, Prod.ext_iff] at e; /-> e : ↑(u + i / b) - 1073741824 = ↑(u + j / b) - 1073741824 ∧ ↑(v + i % b) - 1073741824 = ↑(v + j % b) - 1073741824 -/ exact Nat.ext_div_mod (n := b) (by omega) (by omega)]
  --> ⊢ ∑' (y : P), f y = ∑ x ∈ image (fun m => xy (u + m / b) (v + m % b)) (range (a * b)), f x
  refine tsum_eq_sum' fun y k => mem_image.2 ?_
  --> y : P;  k : y ∈ Function.support f  ⊢ ∃ a_1 ∈ range (a * b), xy (u + a_1 / b) (v + a_1 % b) = y
  obtain ⟨i, j, hi, hj, rfl⟩ : ∃ i j, i < a ∧ j < b ∧ y = xy (u + i) (v + j) :=
    ⟨(y.1 + OO - u).toNat, (y.2 + OO - v).toNat, by have := h y k; simp only [InRect, xy, Prod.ext_iff] at this ⊢; /-> this : ↑u ≤ y.1 + 1073741824 ∧ y.1 + 1073741824 < ↑u + ↑a ∧ ↑v ≤ y.2 + 1073741824 ∧ y.2 + 1073741824 < ↑v + ↑b  ⊢ (y.1 + 1073741824 - ↑u).toNat < a ∧ (y.2 + 1073741824 - ↑v).toNat < b ∧ y.1 = ↑(u + (y.1 + 1073741824 - ↑u).toNat) - 1073741824 ∧ y.2 = ↑(v + (y.2 + 1073741824 - ↑v).toNat) - 1073741824 -/ omega⟩
  --> ⊢ ∃ a_1 ∈ range (a * b), xy (u + a_1 / b) (v + a_1 % b) = xy (u + i) (v + j)
  refine ⟨j + i * b, mem_range.2 (by nlinarith), ?_⟩
  --> ⊢ xy (u + (j + i * b) / b) (v + (j + i * b) % b) = xy (u + i) (v + j)
  simp [Nat.add_mul_div_right _ _ (show 0 < b by omega), Nat.div_eq_of_lt hj, Nat.mod_eq_of_lt hj]

/-- The symmetry that moves `d` to the first octant. -/
def fr (d : P) : P ≃ P :=
  (Equiv.prodCongr (if 0 ≤ d.1 then .refl _ else .neg _) (if 0 ≤ d.2 then .refl _ else .neg _)).trans
    (if d.1.natAbs < d.2.natAbs then .prodComm _ _ else .refl _)
theorem fr_apply (d y) : fr d y = (if d.1.natAbs < d.2.natAbs then Prod.swap else id)
    (if 0 ≤ d.1 then y.1 else -y.1, if 0 ≤ d.2 then y.2 else -y.2) := by unfold fr; /-> ⊢ (((if 0 ≤ d.1 then Equiv.refl ℤ else Equiv.neg ℤ).prodCongr (if 0 ≤ d.2 then Equiv.refl ℤ else Equiv.neg ℤ)).trans (if d.1.natAbs < d.2.natAbs then Equiv.prodComm ℤ ℤ else Equiv.refl (ℤ × ℤ))) y = … -/ split_ifs <;> rfl
@[simp] theorem sup_fr (d y) : sup (fr d y) = sup y := by rw [fr_apply]; /-> ⊢ sup ((if d.1.natAbs < d.2.natAbs then Prod.swap else id) (if 0 ≤ d.1 then y.1 else -y.1, if 0 ≤ d.2 then y.2 else -y.2)) = sup y -/ split_ifs <;> simp [sup, max_comm]
@[simp] theorem inf_fr (d y) : inf (fr d y) = inf y := by rw [fr_apply]; /-> ⊢ inf ((if d.1.natAbs < d.2.natAbs then Prod.swap else id) (if 0 ≤ d.1 then y.1 else -y.1, if 0 ≤ d.2 then y.2 else -y.2)) = inf y -/ split_ifs <;> simp [inf, min_comm]
theorem fr_sub (d x y) : fr d x - fr d y = fr d (x - y) := by simp only [fr_apply]; /-> ⊢ (if d.1.natAbs < d.2.natAbs then Prod.swap else id) (if 0 ≤ d.1 then x.1 else -x.1, if 0 ≤ d.2 then x.2 else -x.2) - (if d.1.natAbs < d.2.natAbs then Prod.swap else id) (if 0 ≤ d.1 then y.1 else -y.1, if 0 ≤ d.2 then y.2 else -y.2) = (if d.1.natAbs < d.2.natAbs then Prod.swap else id) (if 0 ≤ d.1 then (x - y).1 else -(x - y).1, if 0 ≤ d.2 then (x - y).2 else -(x - y).2) -/ split_ifs <;> ext <;> simp <;> omega
theorem fr_self (d) : 0 ≤ (fr d d).2 ∧ (fr d d).2 ≤ (fr d d).1 := by rw [fr_apply]; /-> ⊢ 0 ≤ ((if d.1.natAbs < d.2.natAbs then Prod.swap else id) (if 0 ≤ d.1 then d.1 else -d.1, if 0 ≤ d.2 then d.2 else -d.2)).2 ∧ ((if d.1.natAbs < d.2.natAbs then Prod.swap else id) (if 0 ≤ d.1 then d.1 else -d.1, if 0 ≤ d.2 then d.2 else -d.2)).2 ≤ ((if d.1.natAbs < d.2.natAbs then Prod.swap else id) (if 0 ≤ d.1 then d.1 else -d.1, if 0 ≤ d.2 then d.2 else -d.2)).1 -/ split_ifs <;> simp <;> omega
theorem E_logb {x : ℝ} (h : 0 < x) (a) : E (256 * a * Real.logb 2 x) = x ^ a := by
  rw [E_def, Real.rpow_def_of_pos h, Real.logb]; congr 1; /-> ⊢ Real.log 2 * (256 * a * (Real.log x / Real.log 2) / 256) = Real.log x * a -/ field_simp
theorem E_one_ge : 1.002 ≤ E 1 := by
  refine le_of_pow_le_pow_left₀ (n := 256) (by simp) (E_pos _).le ?_
  --> ⊢ 1.002 ^ 256 ≤ E 1 ^ 256
  rw [E_pow]; /-> ⊢ 1.002 ^ 256 ≤ E (↑256 * 1) -/ norm_num [E_256]

def eps (p : P) : ℝ := if (p.1 + p.2) % 2 = 0 then 1 else -1
theorem eps_add (p q) : eps (p + q) = eps p * eps q := by simp only [eps, Prod.fst_add, Prod.snd_add]; /-> ⊢ (if (p.1 + q.1 + (p.2 + q.2)) % 2 = 0 then 1 else -1) = (if (p.1 + p.2) % 2 = 0 then 1 else -1) * if (q.1 + q.2) % 2 = 0 then 1 else -1 -/ grind
theorem eps_sub (p q) : eps (p - q) = eps p * eps q := by simp only [eps, Prod.fst_sub, Prod.snd_sub]; /-> ⊢ (if (p.1 - q.1 + (p.2 - q.2)) % 2 = 0 then 1 else -1) = (if (p.1 + p.2) % 2 = 0 then 1 else -1) * if (q.1 + q.2) % 2 = 0 then 1 else -1 -/ grind
theorem eps_cases (p) : eps p = 1 ∨ eps p = -1 := ite_eq_or_eq ..
@[simp] theorem eps_vals : eps 0 = 1 ∧ eps (1, 1) = 1 ∧ eps (0, 1) = -1 ∧ eps (1, 0) = -1 := by simp [eps]
/-- The curl of the odd part of `w`, plus the gradient of its even part, or minus it if `k ≠ 0`. -/
def DP (k : ℕ) (w : P → ℝ) (p : P) : ℝ :=
  (if k = 0 then eps p else -1) * (w p - w (p - (1, 1))) + (if k = 0 then 1 else eps p) * (w (p - (0, 1)) - w (p - (1, 0)))
theorem DP_le {k w p a} (h : |w p - w (p - (1, 1))| ≤ a) (g : |w (p - (0, 1)) - w (p - (1, 0))| ≤ a) : |DP k w p| ≤ a + a := by
  apply abs_add_le' <;> rcases eps_cases p with e | e <;> split_ifs <;> simpa only [e, abs_mul, abs_neg, abs_one, one_mul]
theorem DP_le' {k w p a} (h : ∀ e, sup e ≤ 1 → |w (p - e)| ≤ a) : |DP k w p| ≤ a + a + (a + a) :=
  DP_le (abs_sub_le' (by simpa using h 0 (by decide)) (h _ le_rfl)) (abs_sub_le' (h _ le_rfl) (h _ le_rfl))
theorem sup_sub (p e) : sup p ≤ sup (p - e) + sup e ∧ sup (p - e) ≤ sup p + sup e :=
  ⟨by simpa using sup_add (p - e) e, by simpa [sub_eq_add_neg] using sup_add p (-e)⟩
def rel (a b : P) : P := (if (a.1 + a.2) % 2 = 0 then b.1 - a.1 else a.1 - b.1, b.2 - a.2)
def rot (p : P) : P := (-p.2, p.1)
@[simp] theorem sup_rel (a b) : sup (rel a b) = sup (b - a) ∧ inf (rel a b) = inf (b - a) := by
  simp only [sup, inf, rel, Prod.fst_sub, Prod.snd_sub]; /-> ⊢ max (if (a.1 + a.2) % 2 = 0 then b.1 - a.1 else a.1 - b.1).natAbs (b.2 - a.2).natAbs = max (b.1 - a.1).natAbs (b.2 - a.2).natAbs ∧ min (if (a.1 + a.2) % 2 = 0 then b.1 - a.1 else a.1 - b.1).natAbs (b.2 - a.2).natAbs = min (b.1 - a.1).natAbs (b.2 - a.2).natAbs -/ split_ifs <;> omega
end RN
namespace RN
open Finset Function

def torHom (n : ℕ) : P →+ ZMod (2 * n + 2) × ZMod (2 * n + 2) :=
  .mk' (fun p => ((p.1 + p.2 : ℤ), (p.1 - p.2 : ℤ))) fun _ _ => by ext <;> simp <;> ring
/-- The bonds of the torus, as a quotient of the medial lattice. -/
def Tor (n : ℕ) : Type := (torHom n).range deriving AddCommGroup, Finite
instance (n) : DecidableEq (Tor n) := Classical.decEq _
instance (n) : Fintype (Tor n) := .ofFinite _
def pr (n : ℕ) : P →+ Tor n := (torHom n).rangeRestrict

variable {n : ℕ}

theorem pr_surj : Surjective (pr n) := AddMonoidHom.rangeRestrict_surjective _
theorem pr_zero {p} : pr n p = 0 ↔ ((2 * n + 2 : ℕ) : ℤ) ∣ p.1 + p.2 ∧ ((2 * n + 2 : ℕ) : ℤ) ∣ p.1 - p.2 := by
  simp only [← ZMod.intCast_zmod_eq_zero_iff_dvd]; /-> ⊢ (pr n) p = 0 ↔ ↑(p.1 + p.2) = 0 ∧ ↑(p.1 - p.2) = 0 -/ exact Subtype.ext_iff.trans Prod.ext_iff
theorem pr_eq {p q} : pr n p = pr n q ↔ 2 * n + 2 ∣ sup (p - q) + inf (p - q) ∧ 2 * n + 2 ∣ sup (p - q) - inf (p - q) := by
  rw [← sub_eq_zero, ← map_sub, pr_zero, Int.natCast_dvd, Int.natCast_dvd]; generalize p - q = d
  --> d : P
  --> ⊢ 2 * n + 2 ∣ (d.1 + d.2).natAbs ∧ 2 * n + 2 ∣ (d.1 - d.2).natAbs ↔ 2 * n + 2 ∣ sup d + inf d ∧ 2 * n + 2 ∣ sup d - inf d
  obtain h | h : (d.1 + d.2).natAbs = sup d + inf d ∧ (d.1 - d.2).natAbs = sup d - inf d ∨
    (d.1 - d.2).natAbs = sup d + inf d ∧ (d.1 + d.2).natAbs = sup d - inf d := by unfold sup inf; /-> ⊢ (d.1 + d.2).natAbs = max d.1.natAbs d.2.natAbs + min d.1.natAbs d.2.natAbs ∧ (d.1 - d.2).natAbs = max d.1.natAbs d.2.natAbs - min d.1.natAbs d.2.natAbs ∨ (d.1 - d.2).natAbs = max d.1.natAbs d.2.natAbs + min d.1.natAbs d.2.natAbs ∧ (d.1 + d.2).natAbs = max d.1.natAbs d.2.natAbs - min d.1.natAbs d.2.natAbs -/ omega
  all_goals simp only [h, and_comm]
attribute [irreducible] pr
theorem pr_inj {p q} (h : pr n p = pr n q) (k : sup p + sup q ≤ n) : p = q := by
  have := sup_sub p q; have := inf_le_sup (p - q); have := Nat.eq_zero_of_dvd_of_lt (pr_eq.1 h).1
  --> this✝¹ : sup p ≤ sup (p - q) + sup q ∧ sup (p - q) ≤ sup p + sup q;  this✝ : inf (p - q) ≤ sup (p - q)
  --> this : sup (p - q) + inf (p - q) < 2 * n + 2 → sup (p - q) + inf (p - q) = 0
  rw [← sub_eq_zero, ← sup_eq_zero]; /-> ⊢ sup (p - q) = 0 -/ omega
theorem exists_rep (x) : ∃ p, MinimalFor (pr n · = x) sup p := exists_minimalFor_of_wellFoundedLT _ _ (pr_surj x)
def rep (x : Tor n) : P := (exists_rep x).choose
@[simp] theorem pr_rep (x) : pr n (rep x) = x := (exists_rep x).choose_spec.1
theorem rep_le {x} (p) (h : pr n p = x := by simp) : sup (rep x) ≤ sup p := (exists_rep x).choose_spec.le h
theorem rep_pr {p} (h : 2 * sup p ≤ n) : rep (pr n p) = p := pr_inj (pr_rep _) (by have := @rep_le n _ p rfl; /-> this : sup (rep ((pr n) p)) ≤ sup p  ⊢ sup (rep ((pr n) p)) + sup p ≤ n -/ omega)
theorem rep_lt (x : Tor n) : sup (rep x) < 2 * n + 2 := by
  obtain ⟨p, rfl⟩ := pr_surj x
  --> p : P  ⊢ sup (rep ((pr n) p)) < 2 * n + 2
  refine (rep_le (p.1 % (2 * n + 2), p.2 % (2 * n + 2)) ?_).trans_lt ?_
  --> ⊢ (pr n) (p.1 % (2 * ↑n + 2), p.2 % (2 * ↑n + 2)) = (pr n) p
  · rw [← sub_eq_zero, ← map_sub, pr_zero]; /-> ⊢ ↑(2 * n + 2) ∣ (… - p).1 + ((p.1 % (2 * ↑n + 2), p.2 % (2 * ↑n + 2)) - p).2 ∧ ↑(2 * n + 2) ∣ ((p.1 % (2 * ↑n + 2), p.2 % (2 * ↑n + 2)) - p).1 - ((p.1 % (2 * ↑n + 2), p.2 % (2 * ↑n + 2)) - p).2 -/ simp [Int.emod_def, dvd_add]
  --> ⊢ sup (p.1 % (2 * ↑n + 2), p.2 % (2 * ↑n + 2)) < 2 * n + 2
  · have (a : ℤ) : (a % (2 * n + 2)).natAbs < 2 * n + 2 := by
      have := @Int.emod_nonneg a (2 * n + 2); have := @Int.emod_lt_of_pos a (2 * n + 2); /-> this✝ : 2 * ↑n + 2 ≠ 0 → 0 ≤ a % (2 * ↑n + 2);  this : 0 < 2 * ↑n + 2 → a % (2 * ↑n + 2) < 2 * ↑n + 2 -/ omega
    exact max_lt (this _) (this _)
@[simp] theorem rep_eq_zero {x : Tor n} : rep x = 0 ↔ x = 0 :=
  ⟨fun h => by rw [← pr_rep x, h, map_zero], fun h => by rw [h, ← map_zero (pr n), rep_pr (by simp [sup])]⟩

def ε (x : Tor n) : ℝ := eps (rep x)
@[simp] theorem ε_pr (p) : ε (pr n p) = eps p := by
  have := pr_rep (pr n p); rw [← sub_eq_zero, ← map_sub, pr_zero] at this
  --> this : ↑(2 * n + 2) ∣ (rep ((pr n) p) - p).1 + (rep ((pr n) p) - p).2 ∧ ↑(2 * n + 2) ∣ (rep ((pr n) p) - p).1 - (rep ((pr n) p) - p).2
  have := dvd_trans (a := 2) (by omega) this.1
  --> this : 2 ∣ (rep ((pr n) p) - p).1 + (rep ((pr n) p) - p).2
  exact if_congr (by simp only [Prod.fst_sub, Prod.snd_sub] at this; omega) rfl rfl
theorem ε_cases (x : Tor n) : ε x = 1 ∨ ε x = -1 := eps_cases _
theorem ε_sq (x : Tor n) : ε x * ε x = 1 := mul_self_eq_one_iff.2 (ε_cases x)
theorem ε_shift (x p) : ε (x + pr n p) = ε x * eps p ∧ ε (x - pr n p) = ε x * eps p := by
  obtain ⟨q, rfl⟩ := pr_surj x; /-> q : P  ⊢ ε ((pr n) q + (pr n) p) = ε ((pr n) q) * eps p ∧ ε ((pr n) q - (pr n) p) = ε ((pr n) q) * eps p -/ simp only [← map_add, ← map_sub, ε_pr, eps_add, eps_sub, and_self]
theorem sum_shift (f : Tor n → ℝ) (a) : ∑ x, f (x + a) = ∑ x, f x := Equiv.sum_comp (.addRight a) f
theorem sum_ε : ∑ x : Tor n, ε x = 0 := by have := sum_shift ε (pr n (1, 0)); simp [ε_shift] at this; /-> this : -∑ x, ε x = ∑ x, ε x -/ linarith

def DV (k : ℕ) (w : Tor n → ℝ) (x : Tor n) : ℝ :=
  (if k = 0 then ε x else -1) * (w x - w (x - pr n (1, 1))) + (if k = 0 then 1 else ε x) * (w (x - pr n (0, 1)) - w (x - pr n (1, 0)))
theorem DV_pr (k w p) : DV k w (pr n p) = DP k (fun q => w (pr n q)) p := by simp only [DV, DP, map_sub, ε_pr]
theorem DV_flip (w : Tor n → ℝ) : ∃ v, DV 0 v = DV 1 w ∧ DV 1 v = DV 0 w := by
  refine ⟨fun x => -ε x * w x, ?_, ?_⟩ <;> ext x <;> rcases ε_cases x with e | e <;> simp [DV, ε_shift, e] <;> ring
theorem pr_diag : pr n (1, 1) = pr n (1, 0) + pr n (0, 1) := by simp [← map_add]
theorem cross_zero (v w : Tor n → ℝ) : ∑ x, ε x * ((v x - v (x - pr n (1, 1))) * (w (x - pr n (0, 1)) - w (x - pr n (1, 0))) +
    (w x - w (x - pr n (1, 1))) * (v (x - pr n (0, 1)) - v (x - pr n (1, 0)))) = 0 := by
  let f (p x) := ε x * (v x * w (x - pr n p) + w x * v (x - pr n p))
  trans ∑ x, (f (0, 1) x - f (0, 1) (x + -pr n (1, 0)) - (f (1, 0) x - f (1, 0) (x + -pr n (0, 1))))
  --> ⊢ … = ∑ x, (f (0, 1) x - f (0, 1) (x + -(pr n) (1, 0)) - (f (1, 0) x - f (1, 0) (x + -(pr n) (0, 1))))
  · congr! 1; simp only [f, ← sub_eq_add_neg, ε_shift, eps_vals, pr_diag, sub_sub, add_comm (pr n (0, 1))]; /-> x✝ : Tor n;  a✝ : x✝ ∈ univ  ⊢ (long) -/ ring
  --> ⊢ ∑ x, (f (0, 1) x - f (0, 1) (x + -(pr n) (1, 0)) - (f (1, 0) x - f (1, 0) (x + -(pr n) (0, 1)))) = 0
  · simp [sum_shift]
theorem DV_dot (v w : Tor n → ℝ) : DV 1 v ⬝ᵥ DV 1 w = DV 0 v ⬝ᵥ DV 0 w := by
  rw [← sub_eq_zero, ← mul_zero (-2 : ℝ), ← cross_zero v w, mul_sum, dotProduct, dotProduct, ← sum_sub_distrib]
  --> ⊢ ∑ x, (DV 1 v x * DV 1 w x - DV 0 v x * DV 0 w x) = ∑ i, -2 * (ε i * ((v i - v (i - (pr n) (1, 1))) * (w (i - (pr n) (0, 1)) - w (i - (pr n) (1, 0))) + (w i - w (i - (pr n) (1, 1))) * (v (i - (pr n) (0, 1)) - v (i - (pr n) (1, 0)))))
  congr! 1 with x; /-> x : Tor n;  a✝ : x ∈ univ  ⊢ DV 1 v x * DV 1 w x - DV 0 v x * DV 0 w x = -2 * (ε x * ((v x - v (x - (pr n) (1, 1))) * (w (x - (pr n) (0, 1)) - w (x - (pr n) (1, 0))) + (w x - w (x - (pr n) (1, 1))) * (v (x - (pr n) (0, 1)) - v (x - (pr n) (1, 0))))) -/ rcases ε_cases x with e | e <;> simp [DV, e] <;> ring
theorem DV_adj (w f : Tor n → ℝ) : DV 0 w ⬝ᵥ f = -∑ x, w x * DV 0 f (x + pr n (1, 1)) := by
  have (p) (g : Tor n → ℝ) : ∑ x, w (x - pr n p) * g x = ∑ x, w x * g (x + pr n p) := by rw [← sum_shift _ (pr n p)]; /-> ⊢ ∑ x, w (x + (pr n) p - (pr n) p) * g (x + (pr n) p) = ∑ x, w x * g (x + (pr n) p) -/ simp
  simp only [dotProduct, DV, if_true, ε_shift, eps_vals, one_mul, mul_one, mul_comm (ε _), mul_assoc, add_mul, sub_mul, mul_add, mul_sub,
    sum_add_distrib, sum_sub_distrib, this]
  --> ⊢ ∑ x, w x * (f x * ε x) - ∑ x, w x * (f (x + (pr n) (1, 1)) * ε x) + (∑ x, w x * f (x + (pr n) (0, 1)) - ∑ x, w x * f (x + (pr n) (1, 0))) = -(∑ x, w x * (f (x + (pr n) (1, 1)) * ε x) - ∑ x, w x * (f (x + (pr n) (1, 1) - (pr n) (1, 1)) * ε x) + (∑ x, w x * f (x + (pr n) (1, 1) - (pr n) (0, 1)) - ∑ x, w x * f (x + (pr n) (1, 1) - (pr n) (1, 0))))
  simp [pr_diag, add_sub_assoc]; /-> ⊢ ∑ x, w x * (f x * ε x) - ∑ x, w x * (f (x + ((pr n) (1, 0) + (pr n) (0, 1))) * ε x) + … = ∑ x, w x * f (x + (pr n) (0, 1)) - ∑ x, w x * f (x + (pr n) (1, 0)) + (∑ x, w x * (f x * ε x) - ∑ x, w x * (f (x + ((pr n) (1, 0) + (pr n) (0, 1))) * ε x)) -/ ring
theorem DV_mode (w : Tor n → ℝ) (a b) : DV 0 w ⬝ᵥ (a + b * ε ·) = 0 ∧ DV 1 w ⬝ᵥ (a + b * ε ·) = 0 := by
  obtain ⟨v, h, -⟩ := DV_flip w; /-> v : Tor n → ℝ;  h : DV 0 v = DV 1 w -/ simp [← h, DV_adj, DV, ε_shift]

def Even' (n : ℕ) (p : P) : Tor n := pr n (p.1 + p.2, p.1 - p.2)
theorem even_or_odd (x) : ∃ p, x = Even' n p ∨ x = Even' n p - pr n (0, 1) := by
  obtain ⟨p, rfl⟩ := pr_surj x; simp only [Even', ← map_sub]
  --> p : P
  --> ⊢ ∃ p_1, (pr n) p = (pr n) (p_1.1 + p_1.2, p_1.1 - p_1.2) ∨ (pr n) p = (pr n) ((p_1.1 + p_1.2, p_1.1 - p_1.2) - (0, 1))
  exact ⟨((p.1 + p.2 + 1) / 2, (p.1 - p.2) / 2), Or.imp (congrArg _) (congrArg _) (by simp [Prod.ext_iff]; /-> ⊢ p.1 = (p.1 + p.2 + 1) / 2 + (p.1 - p.2) / 2 ∧ p.2 = (p.1 + p.2 + 1) / 2 - (p.1 - p.2) / 2 ∨ p.1 = (p.1 + p.2 + 1) / 2 + (p.1 - p.2) / 2 ∧ p.2 = (p.1 + p.2 + 1) / 2 - (p.1 - p.2) / 2 - 1 -/ omega)⟩
theorem ε_even (p) : ε (Even' n p) = 1 := (ε_pr _).trans (if_pos (by omega))

theorem hodge (f : Tor n → ℝ) : ∃ w a b, f = DV 0 w + (a + b * ε ·) := by
  let D : (Tor n → ℝ) →ₗ[ℝ] EuclideanSpace ℝ (Tor n) :=
    ⟨⟨fun w => .toLp 2 (DV 0 w), fun _ _ => by ext; simp [DV]; ring⟩, fun _ _ => by ext; simp [DV]; /-> x✝¹ : ℝ;  i✝ : Tor n  ⊢ ε i✝ * (x✝¹ * x✝ i✝ - x✝¹ * x✝ (i✝ - (pr n) (1, 1))) + (x✝¹ * x✝ (i✝ - (pr n) (0, 1)) - x✝¹ * x✝ (i✝ - (pr n) (1, 0))) = x✝¹ * (ε i✝ * (x✝ i✝ - x✝ (i✝ - (pr n) (1, 1))) + (x✝ (i✝ - (pr n) (0, 1)) - x✝ (i✝ - (pr n) (1, 0)))) -/ ring⟩
  obtain ⟨_, ⟨w, rfl⟩, z, h, e⟩ := D.range.exists_add_mem_mem_orthogonal (.toLp 2 f)
  --> w : Tor n → ℝ;  z : EuclideanSpace ℝ (Tor n);  h : z ∈ D.rangeᗮ;  e : WithLp.toLp 2 f = D w + z
  obtain ⟨z, rfl⟩ := WithLp.toLp_surjective (V := Tor n → ℝ) 2 z
  --> z : Tor n → ℝ;  h : WithLp.toLp 2 z ∈ D.rangeᗮ;  e : WithLp.toLp 2 f = D w + WithLp.toLp 2 z
  have d (x) : DV 0 z x = 0 := by
    have : z ⬝ᵥ DV 0 (Pi.single (x - pr n (1, 1)) 1) = 0 := h _ ⟨_, rfl⟩
    rw [dotProduct_comm, DV_adj] at this; /-> this : -∑ x_1, Pi.single (x - (pr n) (1, 1)) 1 x_1 * DV 0 z (x_1 + (pr n) (1, 1)) = 0 -/ simpa [Pi.single_apply] using this
  simp only [DV, if_true, one_mul] at d
  --> d : ∀ (x : Tor n), ε x * (z x - z (x - (pr n) (1, 1))) + (z (x - (pr n) (0, 1)) - z (x - (pr n) (1, 0))) = 0
  have a : ∑ x, (z x - z (x - pr n (1, 1))) ^ 2 = -1 / 2 * 0 := by
    rw [← cross_zero z z, mul_sum]; congr! 1 with x; clear * - d; /-> x : Tor n  ⊢ (z x - z (x - (pr n) (1, 1))) ^ 2 = -1 / 2 * (ε x * ((z x - z (x - (pr n) (1, 1))) * (z (x - (pr n) (0, 1)) - z (x - (pr n) (1, 0))) + (z x - z (x - (pr n) (1, 1))) * (z (x - (pr n) (0, 1)) - z (x - (pr n) (1, 0))))) -/ grind [d x, ε_sq x]
  simp [sum_eq_zero_iff_of_nonneg, sq_nonneg, sub_eq_zero] at a
  --> a : ∀ (i : Tor n), z i = z (i - (pr n) (1, 1))
  have p : Periodic z (pr n (1, 1)) := fun x => by simpa using a (x + pr n (1, 1))
  have q : Periodic z (pr n (1, 0) - pr n (0, 1)) := fun x => by simpa [← a, sub_eq_zero, add_sub] using d (x + pr n (1, 0))
  have (r : P) : Periodic z (Even' n r) := by
    convert! (p.zsmul r.1).add_period (q.zsmul r.2) using 1; rw [← map_sub, ← map_zsmul, ← map_zsmul, ← map_add]; /-> ⊢ Even' n r = (pr n) (r.1 • (1, 1) + r.2 • ((1, 0) - (0, 1))) -/ simp [Even', sub_eq_add_neg]
  refine ⟨w, (z 0 + z (-pr n (0, 1))) / 2, (z 0 - z (-pr n (0, 1))) / 2, (congrArg WithLp.ofLp e).trans (congrArg (DV 0 w + ·) ?_)⟩
  --> ⊢ (WithLp.equiv 2 ((i : Tor n) → (fun x => ℝ) i)).toFun (WithLp.toLp 2 z) = fun x => (z 0 + z (-(pr n) (0, 1))) / 2 + (z 0 - z (-(pr n) (0, 1))) / 2 * ε x
  ext x; /-> x : Tor n  ⊢ … (WithLp.toLp 2 z) x = … -/ obtain ⟨r, rfl | rfl⟩ := even_or_odd x <;> simp [ε_shift, ε_even, (this r).eq, (this r).sub_eq'] <;> ring

/-- The projection on curls minus the projection on gradients. -/
def SV (f : Tor n → ℝ) : Tor n → ℝ := DV 1 (hodge f).choose
theorem SV_symm' {f w : Tor n → ℝ} {a b} (h : f = DV 0 w + (a + b * ε ·)) (g) : DV 1 w ⬝ᵥ g = SV g ⬝ᵥ f := by
  obtain ⟨c, d, e⟩ := (hodge g).choose_spec; obtain ⟨v, p, q⟩ := DV_flip w
  --> c d : ℝ;  e : g = DV 0 ⋯.choose + fun x => c + d * ε x;  v : Tor n → ℝ;  p : DV 0 v = DV 1 w
  --> q : DV 1 v = DV 0 w
  conv_lhs => rw [e]
  --> ⊢ DV 1 w ⬝ᵥ (DV 0 ⋯.choose + fun x => c + d * ε x) = SV g ⬝ᵥ f
  simp only [h, SV, dotProduct_add, DV_mode]; /-> ⊢ DV 1 w ⬝ᵥ DV 0 ⋯.choose + 0 = DV 1 ⋯.choose ⬝ᵥ DV 0 w + 0 -/ rw [← p, ← DV_dot, q, dotProduct_comm]
theorem SV_symm (f g : Tor n → ℝ) : SV f ⬝ᵥ g = SV g ⬝ᵥ f := have ⟨_, _, e⟩ := (hodge f).choose_spec; SV_symm' e g
theorem SV_eq {f w : Tor n → ℝ} (a b) (h : f = DV 0 w + (a + b * ε ·)) : SV f = DV 1 w :=
  dotProduct_eq _ _ fun g => by rw [SV_symm' h, SV_symm]
attribute [irreducible] SV
theorem SV_D (w : Tor n → ℝ) : SV (DV 0 w) = DV 1 w := SV_eq 0 0 (by ext; /-> x✝ : Tor n  ⊢ DV 0 w x✝ = (DV 0 w + fun x => 0 + 0 * ε x) x✝ -/ simp)
theorem SV_D' (w : Tor n → ℝ) : SV (DV 1 w) = DV 0 w := by obtain ⟨v, p, q⟩ := DV_flip w; /-> v : Tor n → ℝ;  p : DV 0 v = DV 1 w;  q : DV 1 v = DV 0 w -/ rw [← p, SV_D, q]
theorem SV_mode (a b) : SV (n := n) (a + b * ε ·) = 0 := by rw [SV_eq (w := 0) a b] <;> ext <;> simp [DV]
def sk (x : Tor n) : Tor n → ℝ := SV (Pi.single x 1)
theorem SV_apply (f) (x : Tor n) : SV f x = ∑ y, sk x y * f y := (dotProduct_single_one ..).symm.trans (SV_symm f _)
theorem sk_symm (x y : Tor n) : sk x y = sk y x := by rw [sk, SV_apply]; /-> ⊢ ∑ y_1, sk y y_1 * Pi.single x 1 y_1 = sk y x -/ simp [Pi.single_apply]
theorem SV_SV (f) (x : Tor n) : SV (SV f) x = f x - (∑ y, f y + (∑ y, f y * ε y) * ε x) / Fintype.card (Tor n) := by
  obtain ⟨w, a, b, e⟩ := hodge f
  --> w : Tor n → ℝ;  a b : ℝ;  e : f = DV 0 w + fun x => a + b * ε x
  have p := (DV_mode w 1 0).1; have q := (DV_mode w 0 1).1; simp [dotProduct] at p q
  --> p : ∑ x, DV 0 w x = 0;  q : ∑ x, DV 0 w x * ε x = 0
  rw [SV_eq a b e, SV_D', e]; simp [add_mul, sum_add_distrib, p, q, mul_assoc, ← mul_sum, sum_ε, ε_sq]; field_simp; /-> ⊢ DV 0 w x = DV 0 w x + (a + b * ε x) - (a + b * ε x) -/ ring
theorem SV_dot (f g : Tor n → ℝ) : ∑ x, SV f x * SV g x = ∑ x, f x * g x -
    ((∑ y, f y) * ∑ y, g y + (∑ y, f y * ε y) * ∑ y, g y * ε y) / Fintype.card (Tor n) := by
  refine (SV_symm f _).trans ?_
  --> ⊢ SV (SV g) ⬝ᵥ f = …
  rw [sum_mul, sum_mul, ← sum_add_distrib, sum_div, ← sum_sub_distrib, dotProduct]; congr! 1; rw [SV_SV]; /-> x✝ : Tor n;  a✝ : x✝ ∈ univ  ⊢ (g x✝ - (∑ y, g y + (∑ y, g y * ε y) * ε x✝) / ↑(Fintype.card (Tor n))) * f x✝ = f x✝ * g x✝ - (f x✝ * ∑ y, g y + f x✝ * ε x✝ * ∑ y, g y * ε y) / ↑(Fintype.card (Tor n)) -/ ring

def Iso (g : P → P) : Prop := ∀ a b, sup (g a - g b) = sup (a - b) ∧ inf (g a - g b) = inf (a - b)
def lift (g : P → P) (x : Tor n) : Tor n := pr n (g (rep x))
theorem Iso.eq {g} (h : Iso g) (p) : lift g (pr n p) = pr n (g p) := by rw [lift, pr_eq, (h _ _).1, (h _ _).2, ← pr_eq, pr_rep]
theorem Iso.bij {g} (h : Iso g) : Bijective (@lift n g) := Injective.bijective_of_finite fun x y e => by
  --> ⊢ x = y
  rwa [lift, lift, pr_eq, (h _ _).1, (h _ _).2, ← pr_eq, pr_rep, pr_rep] at e
theorem Iso.of {g : P → P} (h : ∀ a b, ((g a).1 - (g b).1).natAbs = (a.1 - b.1).natAbs ∧ ((g a).2 - (g b).2).natAbs = (a.2 - b.2).natAbs ∨
    ((g a).2 - (g b).2).natAbs = (a.1 - b.1).natAbs ∧ ((g a).1 - (g b).1).natAbs = (a.2 - b.2).natAbs) : Iso g := fun a b => by
  --> ⊢ sup (g a - g b) = sup (a - b) ∧ inf (g a - g b) = inf (a - b)
  rcases h a b with h | h <;> simp [sup, inf, h, max_comm, min_comm]
def Sym (n : ℕ) (g : P → P) (s : Tor n → ℝ) (σ : ℝ) : Prop := Iso g ∧ ∀ f x, SV (fun y => s y * f (lift g y)) x = σ * s x * SV f (lift g x)

theorem Sym.of {g s σ} (g' : P → P) (h : Iso g) (h' : Iso g') (m : ∀ a b, ∃ c d, ∀ p, s (pr n p) * (a + b * eps (g p)) = c + d * eps p) (k : Fin 2)
    (e : ∀ w p, DP k (fun q => w (g' q)) p = s (pr n p) * DP 0 w (g p) ∧ DP (1 - k : Fin 2) (fun q => w (g' q)) p = σ * s (pr n p) * DP 1 w (g p)) : Sym n g s σ := by
  refine ⟨h, fun f x => ?_⟩
  --> f : Tor n → ℝ;  x : Tor n  ⊢ SV (fun y => s y * f (lift g y)) x = σ * s x * SV f (lift g x)
  obtain ⟨w, a, b, hf⟩ := hodge f; obtain ⟨c, d, m⟩ := m a b; obtain ⟨p, rfl⟩ := pr_surj x
  --> w : Tor n → ℝ;  a b : ℝ;  hf : f = DV 0 w + fun x => a + b * ε x;  c d : ℝ
  --> m : ∀ (p : P), s ((pr n) p) * (a + b * eps (g p)) = c + d * eps p;  p : P
  --> ⊢ SV (fun y => s y * f (lift g y)) ((pr n) p) = σ * s ((pr n) p) * SV f (lift g ((pr n) p))
  obtain ⟨v, v0, v1⟩ : ∃ v, DV 0 v = DV k (w ∘ lift g') ∧ DV 1 v = DV (1 - k : Fin 2) (w ∘ lift g') := by fin_cases k; /-> e : ∀ (w : P → ℝ) (p : P), DP (↑((fun i => i) ⟨0, ⋯⟩)) (fun q => w (g' q)) p = s ((pr n) p) * DP 0 w (g p) ∧ DP (↑(1 - (fun i => i) ⟨0, ⋯⟩)) (fun q => w (g' q)) p = σ * s ((pr n) p) * DP 1 w (g p)  ⊢ ∃ v, DV 0 v = DV (↑((fun i => i) ⟨0, ⋯⟩)) (w ∘ lift g') ∧ DV 1 v = DV (↑(1 - (fun i => i) ⟨0, ⋯⟩)) (w ∘ lift g') -/ exacts [⟨_, rfl, rfl⟩, DV_flip _]
  specialize e fun q => w (pr n q)
  --> e : ∀ (p : P), DP (↑k) (fun q => w ((pr n) (g' q))) p = s ((pr n) p) * DP 0 (fun q => w ((pr n) q)) (g p) ∧ DP (↑(1 - k)) (fun q => w ((pr n) (g' q))) p = σ * s ((pr n) p) * DP 1 (fun q => w ((pr n) q)) (g p)
  rw [SV_eq a b hf, SV_eq (w := v) c d (funext (pr_surj.forall.2 fun q => ?_))]
  --> ⊢ DV 1 v ((pr n) p) = σ * s ((pr n) p) * DV 1 w (lift g ((pr n) p))
  all_goals simp only [v0, v1]; simp only [hf, Pi.add_apply, h.eq, h'.eq, DV_pr, comp_apply, e, ε_pr, ← m, mul_add]

theorem eps_rel (a b) : eps (rel a b) = eps a * eps b := by simp only [eps, rel]; /-> ⊢ (if ((if (a.1 + a.2) % 2 = 0 then b.1 - a.1 else a.1 - b.1) + (b.2 - a.2)) % 2 = 0 then 1 else -1) = (if (a.1 + a.2) % 2 = 0 then 1 else -1) * if (b.1 + b.2) % 2 = 0 then 1 else -1 -/ grind
theorem sym_rel (a) : Sym n (rel a) 1 1 := by
  refine .of (fun q => rel a (q.1 + (a.1 + a.2) % 2, q.2)) (.of (by grind [rel])) (.of (by grind [rel]))
    (fun c d => ⟨c, d * eps a, by simp [eps_rel, mul_assoc]⟩) (if (a.1 + a.2) % 2 = 0 then 0 else 1) fun w ⟨x, y⟩ => ?_
  --> w : P → ℝ;  x y : ℤ
  --> ⊢ DP (↑(if (a.1 + a.2) % 2 = 0 then 0 else 1)) (fun q => w (rel a (q.1 + (a.1 + a.2) % 2, q.2))) (x, y) = 1 ((pr n) (x, y)) * DP 0 w (rel a (x, y)) ∧ DP (↑(1 - if (a.1 + a.2) % 2 = 0 then 0 else 1)) (fun q => w (rel a (q.1 + (a.1 + a.2) % 2, q.2))) (x, y) = 1 * 1 ((pr n) (x, y)) * DP 1 w (rel a (x, y))
  simp only [DP, eps_rel, eps.eq_1 a]
  rcases Int.emod_two_eq (a.1 + a.2) with e | e <;> simp [rel, e] <;> constructor <;> ring_nf
theorem eps_rot (p) : eps (rot p) = eps p ∧ eps p.swap = eps p := by simp only [eps, rot]; /-> ⊢ ((if (-p.2 + p.1) % 2 = 0 then 1 else -1) = if (p.1 + p.2) % 2 = 0 then 1 else -1) ∧ (if ((Prod.swap p).1 + (Prod.swap p).2) % 2 = 0 then 1 else -1) = if (p.1 + p.2) % 2 = 0 then 1 else -1 -/ grind
theorem sym_rot : Sym n rot 1 (-1) := by
  refine .of (fun q => (-1 - q.2, q.1)) (.of (by grind [rot])) (.of (by omega)) (fun c d => ⟨c, d, by simp [eps_rot]⟩) 1 fun w ⟨x, y⟩ => ?_
  --> w : P → ℝ;  x✝ : P;  x y : ℤ
  --> ⊢ DP (↑1) (fun q => w (-1 - q.2, q.1)) (x, y) = 1 ((pr n) (x, y)) * DP 0 w (rot (x, y)) ∧ DP (↑(1 - 1)) (fun q => w (-1 - q.2, q.1)) (x, y) = -1 * 1 ((pr n) (x, y)) * DP 1 w (rot (x, y))
  simp only [DP, eps_rot]; simp [rot]; /-> ⊢ w (-1 - (y - 1), x - 1) - w (-1 - y, x) + eps (x, y) * (w (-1 - (y - 1), x) - w (-1 - y, x - 1)) = eps (x, y) * (w (-y, x) - w (-y - 1, x - 1)) + (w (-y, x - 1) - w (-y - 1, x)) ∧ eps (x, y) * (w (-1 - y, x) - w (-1 - (y - 1), x - 1)) + (w (-1 - (y - 1), x) - w (-1 - y, x - 1)) = -(eps (x, y) * (w (-y, x - 1) - w (-y - 1, x))) + (w (-y, x) - w (-y - 1, x - 1)) -/ constructor <;> ring_nf
theorem sym_swap : Sym n Prod.swap (-ε ·) 1 := by
  refine .of Prod.swap (.of (by simp)) (.of (by simp)) (fun c d => ⟨-d, -c, fun p => by grind [eps_rot p, eps_cases p, ε_pr]⟩) 1 fun w ⟨x, y⟩ => ?_
  --> w : P → ℝ;  x✝ : P;  x y : ℤ
  --> ⊢ DP (↑1) (fun q => w (Prod.swap q)) (x, y) = -ε ((pr n) (x, y)) * DP 0 w (x, y).swap ∧ DP (↑(1 - 1)) (fun q => w (Prod.swap q)) (x, y) = 1 * -ε ((pr n) (x, y)) * DP 1 w (x, y).swap
  simp only [DP, eps_rot]; rcases eps_cases (x, y) with e | e <;> simp [e] <;> constructor <;> ring_nf

theorem Sym.sk {g σ} (h : Sym n g 1 σ) (x y : Tor n) : sk x y = σ * sk (lift g x) (lift g y) := by
  simpa [SV_apply, Pi.single_apply, h.1.bij.1.eq_iff] using h.2 (Pi.single (lift g y) 1) x
def relV (a : Tor n) : Tor n → Tor n := lift (rel (rep a))
theorem relV_pr (a b) : relV (pr n a) (pr n b) = pr n (rel a b) := by
  have h := pr_rep (pr n a); have e := @ε_pr n a
  --> h : (pr n) (rep ((pr n) a)) = (pr n) a;  e : ε ((pr n) a) = eps a
  rw [relV, (@sym_rel n _).1.eq]; unfold ε eps at e; generalize rep (pr n a) = c at *
  --> c : P;  h : (pr n) c = (pr n) a
  --> e : (if (c.1 + c.2) % 2 = 0 then 1 else -1) = if (a.1 + a.2) % 2 = 0 then 1 else -1
  --> ⊢ (pr n) (rel c b) = (pr n) (rel a b)
  have : (c.1 + c.2) % 2 = 0 ↔ (a.1 + a.2) % 2 = 0 := by grind
  have i : Iso fun c => (if (a.1 + a.2) % 2 = 0 then b.1 - c.1 else c.1 - b.1, b.2 - c.2) := .of (by clear * -; grind)
  simpa only [rel, this, pr_eq, i c a] using h
theorem relV_self (a : Tor n) : relV a a = 0 := by simp [relV, lift, rel, Prod.mk_zero_zero]
theorem rel_rel (c a b) : rel (rel c a) (rel c b) = rel a b := by simp only [rel]; /-> ⊢ (if ((if (c.1 + c.2) % 2 = 0 then a.1 - c.1 else c.1 - a.1) + (a.2 - c.2)) % 2 = 0 then (if (c.1 + c.2) % 2 = 0 then b.1 - c.1 else c.1 - b.1) - if (c.1 + c.2) % 2 = 0 then a.1 - c.1 else c.1 - a.1 else (if (c.1 + c.2) % 2 = 0 then a.1 - c.1 else c.1 - a.1) - if (c.1 + c.2) % 2 = 0 then b.1 - c.1 else c.1 - b.1, b.2 - c.2 - (a.2 - c.2)) = (if (a.1 + a.2) % 2 = 0 then b.1 - a.1 else a.1 - b.1, b.2 - a.2) -/ grind
theorem relV_relV : ∀ c a b : Tor n, relV (relV c a) (relV c b) = relV a b := by simp only [pr_surj.forall, relV_pr, rel_rel, implies_true]
theorem sk_rel (a b : Tor n) : sk a b = sk 0 (relV a b) := by rw [(sym_rel (rep a)).sk, ← relV, relV_self, one_mul]
theorem sk_rot (p) : sk 0 (pr n (rot p)) = -sk 0 (pr n p) := by
  have := sym_rot.sk (pr n 0) (pr n p); simp only [(@sym_rot n).1.eq] at this
  --> this : sk ((pr n) 0) ((pr n) p) = -1 * sk ((pr n) (rot 0)) ((pr n) (rot p))
  rw [show rot 0 = 0 from rfl, map_zero] at this; /-> this : sk 0 ((pr n) p) = -1 * sk 0 ((pr n) (rot p)) -/ linarith
theorem sk_self (a : Tor n) : sk a a = 0 := by
  have := @sk_rot n 0; rw [show rot 0 = 0 from rfl, map_zero] at this; rw [sk_rel, relV_self]; /-> this : sk 0 0 = -sk 0 0  ⊢ sk 0 0 = 0 -/ linarith
theorem rep_relV (a b : Tor n) : sup (rep (b - a)) ≤ sup (rep (relV a b)) := by
  have (a d : P) : ∃ p, rel a p = d := ⟨a + (if (a.1 + a.2) % 2 = 0 then d.1 else -d.1, d.2), by unfold rel; /-> a d : P  ⊢ (if (a.1 + a.2) % 2 = 0 then (a + (if (a.1 + a.2) % 2 = 0 then d.1 else -d.1, d.2)).1 - a.1 else a.1 - (a + (if (a.1 + a.2) % 2 = 0 then d.1 else -d.1, d.2)).1, (a + (if (a.1 + a.2) % 2 = 0 then d.1 else -d.1, d.2)).2 - a.2) = d -/ split_ifs <;> simp⟩
  obtain ⟨p, e⟩ := this (rep a) (rep (relV a b)); have i := (@sym_rel n (rep a)).1
  --> p : P;  e : rel (rep a) p = rep (relV a b);  i : Iso (rel (rep a))
  rw [← e, (sup_rel ..).1]; refine rep_le _ ?_
  --> ⊢ (pr n) (p - rep a) = b - a
  simpa using i.bij.1 (a₁ := pr n p) (a₂ := b) (by rw [i.eq, e, pr_rep, relV])
end RN
namespace RN
def ser (a t : ℂ) : ℂ := 1 * a ^ 0 * t ^ 0 + 3 * a ^ 0 * t ^ 1 + 693 * a ^ 0 * t ^ 2 + 1199583 * a ^ 0 * t ^ 3 + 1 * a ^ 1 * t ^ 0 + 141 * a ^ 1 * t ^ 1 + 174681 * a ^ 1 * t ^ 2 + 10 * a ^ 2 * t ^ 0 + 10620 * a ^ 2 * t ^ 1 + 44997030 * a ^ 2 * t ^ 2 + 280 * a ^ 3 * t ^ 0 + 1218360 * a ^ 3 * t ^ 1 + 15400 * a ^ 4 * t ^ 0 + 199399200 * a ^ 4 * t ^ 1 + 1401400 * a ^ 5 * t ^ 0 + 190590400 * a ^ 6 * t ^ 0
def taylor : List (List ℤ) := [[0], [1], [-1], [1, 1], [0, -4], [0, 10, 10], [-6, 0, -70], [36, 36, 280, 280], [0, -624, 0, -2800], [0, 4320… (a table of numbers)
def rem16 : List (List ℤ) := [[-894100221, 8946059472, -41089716720, 105099714720, -221152932000, 195545750400, -253485232000], [-1055607033… (a table of numbers)
def rem3 : List (List ℤ) := [[0, 1], [1, 15], [18, 105, 10], [147, 475, 120], [738, 1746, 660, 280], [2718, 5874, 3040, 2520], [8910, 18000,… (a table of numbers)
end RN
namespace RN
open Finset Sealed Complex ComplexConjugate

def horner {R α} [Ring R] (f : α → R) (s : R) (l : List α) : R := l.foldr (fun c r => f c + s * r) 0
def poly2 (l : List (List ℤ)) (s b : ℂ) : ℂ := horner (horner Int.cast b) s l
theorem horner_le {α} {f : α → ℂ} {g s σ} (h : ∀ a, ‖f a‖ ≤ g a) (k : ‖s‖ ≤ σ) (l) : ‖horner f s l‖ ≤ horner g σ l := by
  induction l with
  --> ⊢ ‖horner f s []‖ ≤ horner g σ []
  | nil => simp [horner]
  --> a : α;  ih : ‖horner f s l‖ ≤ horner g σ l  ⊢ ‖horner f s (a :: l)‖ ≤ horner g σ (a :: l)
  | cons a l ih => exact norm_add_le_of_le (h a) (norm_mul_le_of_le k ih)
def GG (s b : ℂ) : ℂ := ser (s ^ 2 * (b + s) / (1 + s) ^ 3) (s ^ 4 / (1 + s) ^ 4) * s / (1 + s)

theorem GG_approx {s b} (hs : ‖s‖ ≤ 1 / 280) (hb : ‖b‖ ≤ 1) :
    ‖GG s b - poly2 taylor s b‖ ≤ ‖s‖ ^ 16 * 1e14 ∧ ‖GG s b - s‖ ≤ ‖s‖ ^ 2 * 1.008 := by
  have l : 279 / 280 ≤ ‖1 + s‖ := by have := norm_le_add_norm_add 1 s; rw [norm_one] at this; /-> this : 1 ≤ ‖1 + s‖ + ‖s‖ -/ linarith
  have : 1 + s ≠ 0 := norm_pos_iff.1 (by linarith)
  have h (l) : ‖poly2 l s b‖ ≤ _ := horner_le (horner_le (fun a => (norm_intCast a).le) hb) hs l
  --> h : ∀ (l : List (List ℤ)), ‖poly2 l s b‖ ≤ horner (horner (fun a => |↑a|) 1) (1 / 280) l
  rw [show GG s b - poly2 taylor s b = s ^ 16 * (poly2 rem16 s b / (1 + s) ^ 19) from ?Ga,
    show GG s b - s = s ^ 2 * (-1 + s * (poly2 rem3 s b / (1 + s) ^ 19 + 1 / (1 + s))) from ?Gb]
  case Ga | Gb => simp only [GG, ser, poly2, horner, taylor, rem16, rem3, List.foldr]; push_cast; field_simp; ring
  --> ⊢ ‖s ^ 16 * (poly2 rem16 s b / (1 + s) ^ 19)‖ ≤ ‖s‖ ^ 16 * 1e14 ∧ ‖s ^ 2 * (-1 + s * (poly2 rem3 s b / (1 + s) ^ 19 + 1 / (1 + s)))‖ ≤ ‖s‖ ^ 2 * 1.008
  simp only [norm_mul]; grw [norm_add_le, norm_mul, norm_add_le]; simp only [norm_div, norm_pow]
  --> ⊢ ‖s‖ ^ 16 * (‖poly2 rem16 s b‖ / ‖1 + s‖ ^ 19) ≤ ‖s‖ ^ 16 * 1e14 ∧ ‖s‖ ^ 2 * (‖-1‖ + ‖s‖ * (‖poly2 rem3 s b‖ / ‖1 + s‖ ^ 19 + ‖1‖ / ‖1 + s‖)) ≤ ‖s‖ ^ 2 * 1.008
  grw [← l, h, h]; constructor <;> gcongr
  --> ⊢ horner (horner (fun a => |↑a|) 1) (1 / 280) rem16 / (279 / 280) ^ 19 ≤ 1e14
  · norm_num [horner, rem16]
  --> ⊢ ‖-1‖ + ‖s‖ * (horner (horner (fun a => |↑a|) 1) (1 / 280) rem3 / (279 / 280) ^ 19 + ‖1‖ / (279 / 280)) ≤ 1.008
  · norm_num [horner, rem3]; /-> ⊢ 1 + ‖s‖ * (20852170248318400395458252855746719859322516360 / 9757950427652741875410434166451060020111308973) ≤ 126 / 125 -/ linarith

def fC (z : ℂ) : ℂ := ser (-2 * conj z / z ^ 3) (-4 / z ^ 4) / z
def cz (p : P) : ℂ := ⟨2 * p.1, 2 * p.2⟩

theorem farW_eq (e : ℝ) {z : ℂ} (h : z ≠ 0) : farW e z.re z.im = ((1 + e * I) * fC z).re / Real.pi := by
  rw [farW_def]; extract_lets n a b pol r0 i0 r1 i1 r2 i2 r3 i3 r4 i4 r5 i5
  --> n a b : ℝ;  pol : ℕ → ℝ;  r0 i0 r1 i1 r2 i2 r3 i3 r4 i4 r5 i5 : ℝ
  --> ⊢ ((r5 * a - i5 * b + 1) * (z.re + e * z.im) + (r5 * b + i5 * a) * (z.im - e * z.re)) / (2 * n * Real.pi) = ((1 + ↑e * I) * fC z).re / Real.pi
  have hn : normSq z = 2 * n := by simp only [normSq_apply, n]; /-> ⊢ z.re * z.re + z.im * z.im = 2 * ((z.re * z.re + z.im * z.im) / 2) -/ ring
  have n0 : n ≠ 0 := by simpa [hn] using mt normSq_eq_zero.1 h
  have iz : z⁻¹ = ⟨z.re / (2 * n), -z.im / (2 * n)⟩ := by simp [Complex.ext_iff, hn]
  have t : -4 / z ^ 4 = ⟨a, b⟩ := by
    rw [div_eq_mul_inv, ← inv_pow, iz]; /-> ⊢ -4 * { re := z.re / (2 * n), im := -z.im / (2 * n) } ^ 4 = { re := a, im := b } -/ apply Complex.ext <;> simp [pow_succ, a, b] <;> field_simp <;> grind
  have st (r i c : ℝ) : (⟨r * a - i * b + c, r * b + i * a⟩ : ℂ) = ⟨r, i⟩ * ⟨a, b⟩ + c := by simp [Complex.ext_iff]
  rw [fC, show -2 * conj z / z ^ 3 = n * (-4 / z ^ 4) by have := mul_conj z; simp [hn] at this; grind, t, div_eq_mul_inv _ z, iz,
    show ser _ _ = ⟨r5 * a - i5 * b + 1, r5 * b + i5 * a⟩ from ?_]
  --> ⊢ … = ((1 + ↑e * I) * ({ re := r5 * a - i5 * b + 1, im := r5 * b + i5 * a } * { re := z.re / (2 * n), im := -z.im / (2 * n) })).re / Real.pi
  · clear_value *; simp; field_simp; /-> ⊢ … + (r5 * b + a * i5) * (z.im - z.re * e) = (r5 * a - i5 * b + 1) * z.re - -(z.im * (r5 * b + a * i5)) - e * (-((r5 * a - i5 * b + 1) * z.im) + z.re * (r5 * b + a * i5)) -/ ring
  --> ⊢ ser (↑n * { re := a, im := b }) { re := a, im := b } = { re := r5 * a - i5 * b + 1, im := r5 * b + i5 * a }
  rw [st, st, st, st, st, st, show (⟨r0, i0⟩ : ℂ) = r0 from rfl]; simp [ser, pol, r0]; ring

theorem fC_eq {z h : ℂ} (hz : z ≠ 0) (k : z + h ≠ 0) (c : h ^ 3 = -2 * conj h) (d : h ^ 4 = -4) :
    fC (z + h) = GG (h / z) (-2 * conj z / z / h ^ 2) / h := by
  have : h ≠ 0 := by rintro rfl; /-> k : z + 0 ≠ 0;  c : 0 ^ 3 = -2 * (starRingEnd ℂ) 0;  d : 0 ^ 4 = -4  ⊢ False -/ simp at d
  rw [fC, GG, map_add, mul_add (-2), ← c, ← d, mul_div_assoc (ser _ _), mul_div_assoc (ser _ _), div_eq_mul_inv]
  --> ⊢ ser ((-2 * (starRingEnd ℂ) z + h ^ 3) / (z + h) ^ 3) (h ^ 4 / (z + h) ^ 4) * (z + h)⁻¹ = ser ((h / z) ^ 2 * (-2 * (starRingEnd ℂ) z / z / h ^ 2 + h / z) / (1 + h / z) ^ 3) ((h / z) ^ 4 / (1 + h / z) ^ 4) * (h / z / (1 + h / z) / h)
  congr 1; congr 1; /-> ⊢ (-2 * (starRingEnd ℂ) z + h ^ 3) / (z + h) ^ 3 = … / (1 + h / z) ^ 3 -/ all_goals field_simp

def potP (i : ℕ) (p : P) : ℝ := if i = 0 then
    farW (eps p) (2 * p.1 + 1) (2 * p.2 + 1) + if sup p < 720 then nearW (p.1 + OO).toNat (p.2 + OO).toNat else 0
  else if sup p < 100 then phiD i (p.1 + 100).toNat (p.2 + 100).toNat else 0

theorem far_bounds {p : P} (hp : 720 < sup p) : |potP 0 p| ≤ 1 / sup p ∧ |DP 1 (potP 0) p| ≤ 0.645 / (p.1 ^ 2 + p.2 ^ 2) ∧
    |DP 0 (potP 0) p| ≤ 5.2e11 / sup p ^ 16 ∧ (sup p ^ 2 : ℝ) ≤ p.1 ^ 2 + p.2 ^ 2 := by
  have r2 : (sup p ^ 2 : ℝ) ≤ p.1 ^ 2 + p.2 ^ 2 := by rw [sup, max_def]; /-> ⊢ ↑(if p.1.natAbs ≤ p.2.natAbs then p.2.natAbs else p.1.natAbs) ^ 2 ≤ ↑p.1 ^ 2 + ↑p.2 ^ 2 -/ split_ifs <;> simp [Nat.cast_natAbs, sq_nonneg]
  real r : 721 ≤ sup p
  --> r : 721 ≤ ↑(sup p)
  have w (e : P) (he : sup e ≤ 1) (h : ℂ) (k : h = 1 + I - cz e ∧ h ^ 3 = -2 * conj h ∧ h ^ 4 = -4) :
      potP 0 (p - e) = ((1 + eps (p - e) * I) / h * GG (h / cz p) (-2 * conj (cz p) / cz p / h ^ 2)).re / Real.pi := by
    have : cz p + h ≠ 0 := by simp [k.1, cz, Complex.ext_iff]; norm_cast; /-> ⊢ 2 * p.1 + (1 - 2 * e.1) = 0 → ¬2 * p.2 + (1 - 2 * e.2) = 0 -/ omega
    rw [div_mul_comm, mul_comm, ← fC_eq (by simp [cz, Complex.ext_iff]; unfold sup at hp; omega) this k.2.1 k.2.2, ← farW_eq _ this,
      potP, if_pos rfl, if_neg (by have := sup_sub p e; /-> this : sup p ≤ sup (p - e) + sup e ∧ sup (p - e) ≤ sup p + sup e  ⊢ ¬sup (p - e) < 720 -/ omega)]
    --> ⊢ farW (eps (p - e)) (2 * ↑(p - e).1 + 1) (2 * ↑(p - e).2 + 1) + 0 = farW (eps (p - e)) (cz p + h).re (cz p + h).im
    simp [k.1, cz]; /-> ⊢ farW (eps (p - e)) (2 * (↑p.1 - ↑e.1) + 1) (2 * (↑p.2 - ↑e.2) + 1) = farW (eps (p - e)) (2 * ↑p.1 + (1 - 2 * ↑e.1)) (2 * ↑p.2 + (1 - 2 * ↑e.2)) -/ ring_nf
  have w0 := w 0 (by decide) (1 + I) ?Gp; have w1 := w (1, 0) le_rfl (I * (1 + I)) ?Gq
  --> w0 : potP 0 (p - 0) = ((1 + ↑(eps (p - 0)) * I) / (1 + I) * GG ((1 + I) / cz p) (-2 * (starRingEnd ℂ) (cz p) / cz p / (1 + I) ^ 2)).re / Real.pi
  --> w1 : potP 0 (p - (1, 0)) = ((1 + ↑(eps (p - (1, 0))) * I) / (I * (1 + I)) * GG (I * (1 + I) / cz p) (-2 * (starRingEnd ℂ) (cz p) / cz p / (I * (1 + I)) ^ 2)).re / Real.pi
  have w2 := w (1, 1) le_rfl (-(1 + I)) ?Gr; have w3 := w (0, 1) le_rfl (-(I * (1 + I))) ?Gs
  case Gp | Gq | Gr | Gs => norm_num [Complex.ext_iff, cz, pow_succ]
  --> w2 : potP 0 (p - (1, 1)) = ((1 + ↑(eps (p - (1, 1))) * I) / -(1 + I) * GG (-(1 + I) / cz p) (-2 * (starRingEnd ℂ) (cz p) / cz p / (-(1 + I)) ^ 2)).re / Real.pi
  --> w3 : potP 0 (p - (0, 1)) = ((1 + ↑(eps (p - (0, 1))) * I) / -(I * (1 + I)) * GG (-(I * (1 + I)) / cz p) (-2 * (starRingEnd ℂ) (cz p) / cz p / (-(I * (1 + I))) ^ 2)).re / Real.pi
  have hb : ‖-2 * conj (cz p) / cz p / (1 + I) ^ 2‖ ≤ 1 := by
    simp [Complex.sq_norm, normSq_apply, mul_div_assoc]; /-> ⊢ 2 * (‖cz p‖ / ‖cz p‖ / (1 + 1)) ≤ 1 -/ linarith [div_self_le_one ‖cz p‖]
  have s2 : ‖(1 + I) / cz p‖ ^ 2 = 1 / (p.1 ^ 2 + p.2 ^ 2) / 2 := by simp [div_pow, Complex.sq_norm, cz, normSq_apply]; field_simp; /-> ⊢ (1 + 1) / (↑p.1 ^ 2 + ↑p.2 ^ 2) = 2 / (↑p.1 ^ 2 + ↑p.2 ^ 2) -/ ring
  simp only [sub_zero, eps_sub, eps_vals, neg_sq, mul_pow, I_sq, neg_one_mul, div_neg, neg_div, mul_div_assoc I] at w0 w1 w2 w3
  --> w0 : potP 0 p = ((1 + ↑(eps p) * I) / (1 + I) * …).re / Real.pi
  --> w1 : potP 0 (p - (1, 0)) = ((1 + ↑(eps p * -1) * I) / (I * (1 + I)) * GG (I * ((1 + I) / cz p)) (-(-2 * (starRingEnd ℂ) (cz p) / cz p / (1 + I) ^ 2))).re / Real.pi
  --> w2 : potP 0 (p - (1, 1)) = (-((1 + ↑(eps p * 1) * I) / (1 + I)) * GG (-((1 + I) / cz p)) (-2 * (starRingEnd ℂ) (cz p) / cz p / (1 + I) ^ 2)).re / Real.pi
  --> w3 : potP 0 (p - (0, 1)) = (-((1 + ↑(eps p * -1) * I) / (I * (1 + I))) * GG (-(I * ((1 + I) / cz p))) (-(-2 * (starRingEnd ℂ) (cz p) / cz p / (1 + I) ^ 2))).re / Real.pi
  clear w; generalize (1 + I) / cz p = s at *; generalize _ / (1 + I) ^ 2 = b at *
  --> s : ℂ;  s2 : ‖s‖ ^ 2 = 1 / (↑p.1 ^ 2 + ↑p.2 ^ 2) / 2;  b : ℂ;  hb : ‖b‖ ≤ 1
  --> w0 : potP 0 p = ((1 + ↑(eps p) * I) / (1 + I) * GG s b).re / Real.pi
  --> w1 : potP 0 (p - (1, 0)) = ((1 + ↑(eps p * -1) * I) / (I * (1 + I)) * GG (I * s) (-b)).re / Real.pi
  --> w2 : potP 0 (p - (1, 1)) = (-((1 + ↑(eps p * 1) * I) / (1 + I)) * GG (-s) b).re / Real.pi
  --> w3 : potP 0 (p - (0, 1)) = (-((1 + ↑(eps p * -1) * I) / (I * (1 + I))) * GG (-(I * s)) (-b)).re / Real.pi
  have s1 : ‖s‖ ≤ 0.708 / sup p := le_of_sq_le_sq (by grw [s2, ← r2]; field_simp; norm_num) (by positivity)
  have hs : ‖s‖ ≤ 1 / 280 := by grw [s1, ← r]; /-> ⊢ 0.708 / 721 ≤ 1 / 280 -/ norm_num
  have g0 := GG_approx hs hb; have g1 := @GG_approx (I * s) (-b) (by simpa using hs) (by simpa)
  --> g0 : ‖GG s b - poly2 taylor s b‖ ≤ ‖s‖ ^ 16 * 1e14 ∧ ‖GG s b - s‖ ≤ ‖s‖ ^ 2 * 1.008
  --> g1 : ‖GG (I * s) (-b) - poly2 taylor (I * s) (-b)‖ ≤ ‖I * s‖ ^ 16 * 1e14 ∧ ‖GG (I * s) (-b) - I * s‖ ≤ ‖I * s‖ ^ 2 * 1.008
  have g2 := @GG_approx (-s) b (by simpa using hs) hb; have g3 := @GG_approx (-(I * s)) (-b) (by simpa using hs) (by simpa)
  --> g2 : ‖GG (-s) b - poly2 taylor (-s) b‖ ≤ ‖-s‖ ^ 16 * 1e14 ∧ ‖GG (-s) b - -s‖ ≤ ‖-s‖ ^ 2 * 1.008
  --> g3 : ‖GG (-(I * s)) (-b) - poly2 taylor (-(I * s)) (-b)‖ ≤ ‖-(I * s)‖ ^ 16 * 1e14 ∧ ‖GG (-(I * s)) (-b) - -(I * s)‖ ≤ ‖-(I * s)‖ ^ 2 * 1.008
  have k {z : ℂ} {a x} (h : ‖z‖ ≤ a) (e : x = z.re / Real.pi ∨ x = z.im / Real.pi ∨ x = -z.re / Real.pi ∨ x = -z.im / Real.pi) : |x| ≤ a / 3.14 := by
    have := Real.pi_gt_d2.le; grw [← h]
    --> this : 3.14 ≤ Real.pi  ⊢ |x| ≤ ‖z‖ / 3.14
    rcases e with e | e | e | e <;> simp only [e, abs_div, abs_neg, abs_of_pos Real.pi_pos] <;> gcongr <;> simp [abs_re_le_norm, abs_im_le_norm]
  refine ⟨(k (z := GG s b) (a := 2 * ‖s‖) ?_ ?Ga).trans ?_, (DP_le (k (norm_add_le_of_le g0.2 g2.2) ?Gb)
    ((k (norm_add_le_of_le g1.2 g3.2) ?Gc).trans (by simp))).trans ?_,
    (k (norm_add_le_of_le (norm_add_le_of_le g0.1 g2.1) (norm_add_le_of_le g1.1 g3.1)) ?Gd).trans ?_, r2⟩
  case' Gd =>
    rw [show _ + _ = GG s b + GG (-s) b + GG (I * s) (-b) + GG (-(I * s)) (-b) by
      simp only [poly2, horner, taylor, List.foldr]; push_cast; ring_nf; simp [I_pow_eq_pow_mod (_ + 4)]]
  --> ⊢ DP 0 (potP 0) p = (GG s b + GG (-s) b + GG (I * s) (-b) + GG (-(I * s)) (-b)).re / Real.pi ∨ DP 0 (potP 0) p = (GG s b + GG (-s) b + GG (I * s) (-b) + GG (-(I * s)) (-b)).im / Real.pi ∨ DP 0 (potP 0) p = -(GG s b + GG (-s) b + GG (I * s) (-b) + GG (-(I * s)) (-b)).re / Real.pi ∨ DP 0 (potP 0) p = -(GG s b + GG (-s) b + GG (I * s) (-b) + GG (-(I * s)) (-b)).im / Real.pi
  case Ga | Gb | Gc | Gd =>
    simp only [DP, w0, w1, w2, w3]; clear * -
    rcases eps_cases p with e | e <;> norm_num [e, div_re, div_im, normSq_apply] <;> grind
  --> ⊢ ‖GG s b‖ ≤ 2 * ‖s‖
  · have := norm_le_norm_add_norm_sub' (GG s b) s
    --> this : ‖GG s b‖ ≤ ‖s‖ + ‖GG s b - s‖
    nlinarith only [this, hs, g0.2, norm_nonneg s]
  --> ⊢ 2 * ‖s‖ / 3.14 ≤ 1 / ↑(sup p)
  · grw [s1]; field_simp; /-> ⊢ 2 * 0.708 ≤ 3.14 -/ norm_num
  --> ⊢ (‖s‖ ^ 2 * 1.008 + ‖-s‖ ^ 2 * 1.008) / 3.14 + (‖s‖ ^ 2 * 1.008 + ‖-s‖ ^ 2 * 1.008) / 3.14 ≤ 0.645 / (↑p.1 ^ 2 + ↑p.2 ^ 2)
  · rw [norm_neg, div_eq_mul_one_div 0.645]; norm_num at s2 ⊢; /-> s2 : ‖s‖ ^ 2 = (↑p.1 ^ 2 + ↑p.2 ^ 2)⁻¹ / 2  ⊢ (‖s‖ ^ 2 * (126 / 125) + ‖s‖ ^ 2 * (126 / 125)) / (157 / 50) + (‖s‖ ^ 2 * (126 / 125) + ‖s‖ ^ 2 * (126 / 125)) / (157 / 50) ≤ 129 / 200 * (↑p.1 ^ 2 + ↑p.2 ^ 2)⁻¹ -/ linarith [sq_nonneg ‖s‖]
  --> ⊢ (‖s‖ ^ 16 * 1e14 + ‖-s‖ ^ 16 * 1e14 + (‖I * s‖ ^ 16 * 1e14 + ‖-(I * s)‖ ^ 16 * 1e14)) / 3.14 ≤ 52e10 / ↑(sup p) ^ 16
  · simp only [norm_neg, norm_mul, norm_I, one_mul]; grw [s1]; field_simp; /-> ⊢ 0.708 ^ 16 * 1e14 * (1 + 1) ^ 2 ≤ 3.14 * 52e10 -/ norm_num

theorem signed_eq (k z) : signed k z = (-1) ^ k * z := by simp [signed_def, neg_one_pow_eq]
theorem sgn_eq (k) : sgn k = (-1) ^ k := by simp [sgn_def, neg_one_pow_eq]
theorem eps_xy (u v) : eps (xy u v) = (-1) ^ (u + v) := by simp only [neg_one_pow_eq, eps, xy]; /-> ⊢ (if (↑u - 1073741824 + (↑v - 1073741824)) % 2 = 0 then 1 else -1) = if (u + v) % 2 = 0 then 1 else -1 -/ grind
theorem dif_xy (u) : dif u OO = (u - OO : ℤ).natAbs := by rw [dif_def]; /-> ⊢ max u 1073741824 - min u 1073741824 = (↑u - 1073741824).natAbs -/ omega
theorem sup_xy (u v) : sup (xy u v) = max (dif u OO) (dif v OO) := by simp only [sup, xy, dif_xy]
theorem pot_eq (i u v) : pot i u v = potP i (xy u v) := by
  simp only [pot_def, potP, potT_def, sup_xy, max_lt_iff, eps_xy]; refine if_congr .rfl ?_ ?_
  --> ⊢ (if dif u 1073741824 ≤ 721 ∧ dif v 1073741824 ≤ 721 then potAt (u - 1073741103 + 1073741103) (v - 1073741103 + 1073741103) else potAt u v) = farW ((-1) ^ (u + v)) (2 * ↑(xy u v).1 + 1) (2 * ↑(xy u v).2 + 1) + if dif u 1073741824 < 720 ∧ dif v 1073741824 < 720 then nearW ((xy u v).1 + 1073741824).toNat ((xy u v).2 + 1073741824).toNat else 0
  · rw [ite_eq_right_iff.2 (by simp only [dif_def]; intro; apply congrArg₂ <;> omega)]; /-> ⊢ potAt u v = … -/ simp [potAt_def, xy, sgn_eq]
  --> ⊢ (if dif u 1073741824 < 100 ∧ dif v 1073741824 < 100 then phiD i (u - 1073741724) (v - 1073741724) else 0) = if dif u 1073741824 < 100 ∧ dif v 1073741824 < 100 then phiD i ((xy u v).1 + 100).toNat ((xy u v).2 + 100).toNat else 0
  · simp only [dif_def, xy]; /-> ⊢ (if max u 1073741824 - min u 1073741824 < 100 ∧ max v 1073741824 - min v 1073741824 < 100 then … else 0) = if max u 1073741824 - min u 1073741824 < 100 ∧ max v 1073741824 - min v 1073741824 < 100 then phiD i (↑u - 1073741824 + 100).toNat (↑v - 1073741824 + 100).toNat else 0 -/ exact if_congr .rfl (congrArg₂ _ (by omega) (by omega)) rfl
theorem kerAt_eq {i k u v} (h : 0 < u ∧ 0 < v) : kerAt i k u v = DP k (potP i) (xy u v) := by
  simp only [kerAt_def, DP, pot_eq, signed_eq, eps_xy]; simp [xy, h]; split_ifs <;> ring
theorem exists_xy {p} (R : ℕ) (h : sup p ≤ R) (k : R ≤ OO := by simp) : ∃ a < 2 * R + 1, ∃ b < 2 * R + 1, p = xy (a + (OO - R)) (b + (OO - R)) := by
  unfold sup at h; /-> h : max p.1.natAbs p.2.natAbs ≤ R -/ exact ⟨(p.1 + R).toNat, by omega, (p.2 + R).toNat, by omega, by simp only [xy, Prod.ext_iff]; /-> ⊢ p.1 = ↑((p.1 + ↑R).toNat + (1073741824 - R)) - 1073741824 ∧ p.2 = ↑((p.2 + ↑R).toNat + (1073741824 - R)) - 1073741824 -/ omega⟩

def uu (p : P) : ℝ := 1 / (sup p + 1)

theorem w0_le : ∃ C, 0 ≤ C ∧ ∀ p, |potP 0 p| * sup p ≤ C := by
  obtain ⟨R, hR⟩ : ∃ R : ℤ, R = 720 := by simp
  obtain ⟨C, h⟩ := ((Icc (-R, -R) (R, R)).image fun p => |potP 0 p| * sup p).exists_le
  --> C : ℝ;  h : ∀ i ∈ image (fun p => |potP 0 p| * ↑(sup p)) (Icc (-R, -R) (R, R)), i ≤ C
  refine ⟨max C 1, by simp, fun p => le_max_iff.2 ((le_or_gt (sup p) 720).imp (fun k => h _ (mem_image_of_mem _ ?_)) fun k => ?_)⟩
  --> p : P;  k : sup p ≤ 720  ⊢ p ∈ Icc (-R, -R) (R, R)
  · simp only [mem_Icc, Prod.le_def, sup] at k ⊢; /-> k : max p.1.natAbs p.2.natAbs ≤ 720  ⊢ (-R ≤ p.1 ∧ -R ≤ p.2) ∧ p.1 ≤ R ∧ p.2 ≤ R -/ omega
  --> p : P;  k : 720 < sup p  ⊢ |potP 0 p| * ↑(sup p) ≤ 1
  · grw [(far_bounds k).1]; /-> ⊢ 1 / ↑(sup p) * ↑(sup p) ≤ 1 -/ simp [inv_mul_le_one]

theorem residual [Known] (p) : |DP 0 (potP 0) p - if p = 0 then 1 else 0| ≤ uu p ^ 3 / 2 ^ 82 ∧ |DP 1 (potP 0) p| ≤ 2 * uu p ^ 2 ∧
    (sup p + 1 < 200 ∨ |DP 1 (potP 0) p| * nm p ^ 2 ≤ 109.1) := by
  unfold uu
  --> ⊢ … ≤ (1 / (↑(sup p) + 1)) ^ 3 / 2 ^ 82 ∧ |DP 1 (potP 0) p| ≤ 2 * (1 / (↑(sup p) + 1)) ^ 2 ∧ …
  rcases le_or_gt (sup p) 720 with h | h
  --> h : sup p ≤ 720
  · obtain ⟨a, ha, b, hb, e⟩ := exists_xy _ h
    --> a : ℕ;  ha : a < 2 * 720 + 1;  b : ℕ;  hb : b < 2 * 720 + 1
    --> e : p = xy (a + (1073741824 - 720)) (b + (1073741824 - 720))
    have n (u v) : nrm (dif u OO) (dif v OO) = nm (xy u v) := by simp only [nrm_def, nm, sup, inf, dif_xy, xy]
    have := Known.residual a ha b hb
    --> this : nearOK (a + 1073741104) (b + 1073741104) = 1
    simp (disch := omega) only [nearOK_def, ite_one, kerAt_eq, ← sup_xy, n, ← e, add_eq_right, sup_eq_zero] at this
    --> this : |DP 0 (potP 0) p - ↑(if p = 0 then 1 else 0)| * ↑((sup p + 1) ^ 3) * 4835703278458516698824704 ≤ 1 ∧ |DP 1 (potP 0) p| * ↑((sup p + 1) ^ 2) ≤ 2 ∧ (sup p + 1 < 200 ∨ |DP 1 (potP 0) p| * ↑(nm p ^ 2) ≤ 109.1)
    push_cast at this; /-> this : |DP 0 (potP 0) p - if p = 0 then 1 else 0| * (↑(sup p) + 1) ^ 3 * 4835703278458516698824704 ≤ 1 ∧ |DP 1 (potP 0) p| * (↑(sup p) + 1) ^ 2 ≤ 2 ∧ (sup p + 1 < 200 ∨ |DP 1 (potP 0) p| * ↑(nm p) ^ 2 ≤ 109.1) -/ refine ⟨?_, ?_, this.2.2⟩ <;> field_simp <;> linarith
  --> h : 720 < sup p
  obtain ⟨-, a, b, c⟩ := far_bounds h
  --> a : |DP 1 (potP 0) p| ≤ 0.645 / (↑p.1 ^ 2 + ↑p.2 ^ 2);  b : |DP 0 (potP 0) p| ≤ 52e10 / ↑(sup p) ^ 16
  --> c : ↑(sup p) ^ 2 ≤ ↑p.1 ^ 2 + ↑p.2 ^ 2
  real r : 721 ≤ sup p
  --> r : 721 ≤ ↑(sup p)
  refine and_assoc.1 ⟨?_, .inr ?_⟩
  --> ⊢ |DP 0 (potP 0) p - if p = 0 then 1 else 0| ≤ (1 / (↑(sup p) + 1)) ^ 3 / 2 ^ 82 ∧ |DP 1 (potP 0) p| ≤ 2 * (1 / (↑(sup p) + 1)) ^ 2
  · grw [if_neg (by rintro rfl; simp [sup] at h), sub_zero, a, b, ← c, show (sup p + 1 : ℝ) ≤ 1.01 * sup p by linarith,
      pow_add _ 13 3, ← pow_le_pow_left₀ (by simp) r 13]
    --> ⊢ 52e10 / (721 ^ 13 * ↑(sup p) ^ 3) ≤ (1 / (1.01 * ↑(sup p))) ^ 3 / 2 ^ 82 ∧ 0.645 / ↑(sup p) ^ 2 ≤ 2 * (1 / (1.01 * ↑(sup p))) ^ 2
    constructor <;> field_simp <;> norm_num
  --> ⊢ |DP 1 (potP 0) p| * ↑(nm p) ^ 2 ≤ 109.1
  have : (p.1 ^ 2 + p.2 ^ 2 : ℝ) = sup p ^ 2 + inf p ^ 2 := by rw [sup, inf, max_def, min_def]; /-> ⊢ ↑p.1 ^ 2 + ↑p.2 ^ 2 = ↑(if p.1.natAbs ≤ p.2.natAbs then p.2.natAbs else p.1.natAbs) ^ 2 + ↑(if p.1.natAbs ≤ p.2.natAbs then p.1.natAbs else p.2.natAbs) ^ 2 -/ split_ifs <;> simp [Nat.cast_natAbs, add_comm]
  grw [a, this, nm]; push_cast; field_simp; /-> ⊢ 0.645 * (↑(sup p) * 12 + ↑(inf p) * 5) ^ 2 ≤ (↑(sup p) ^ 2 + ↑(inf p) ^ 2) * 109.1 -/ nlinarith [sq_nonneg (5 * sup p - 12 * inf p : ℝ)]
end RN
namespace RN
open Finset Function

variable {n : ℕ}

theorem uu_pos (p) : 0 < uu p := by unfold uu; /-> ⊢ 0 < 1 / (↑(sup p) + 1) -/ positivity
open Qq Mathlib.Meta.Positivity in
@[positivity uu _] meta def evalU : PositivityExt where eval {u α} _ p e :=
  match p with
  | none => pure .none
  | some _ => return .positive (Lean.mkApp (.const ``uu_pos []) (← Lean.Meta.whnfR e).appArg!)
theorem uu_le (p) : uu p ≤ 1 := by unfold uu; field_simp; /-> ⊢ 1 ≤ ↑(sup p) + 1 -/ simp
abbrev U (x : Tor n) : ℝ := uu (rep x)
theorem uu_sum {a : ℝ} (h : 2 < a) : Summable (uu · ^ a) := by
  have s := (Real.summable_one_div_int_add_rpow (1 / 2) (a / 2)).2 (by linarith)
  --> s : Summable fun n => 1 / |↑n + 1 / 2| ^ (a / 2)
  refine (s.mul_of_nonneg s (fun _ => by positivity) fun _ => by positivity).of_nonneg_of_le (fun _ => by positivity) fun p => ?_
  --> p : P  ⊢ uu p ^ a ≤ 1 / |↑p.1 + 1 / 2| ^ (a / 2) * (1 / |↑p.2 + 1 / 2| ^ (a / 2))
  have (k : ℤ) (h : k.natAbs ≤ sup p) : uu p ^ (a / 2) ≤ 1 / |(k + 1 / 2 : ℝ)| ^ (a / 2) := by
    rw [uu, Real.div_rpow (by simp) (by positivity), Real.one_rpow]; gcongr
    --> ⊢ 0 < |↑k + 1 / 2| ^ (a / 2)
    · apply Real.rpow_pos_of_pos; rw [abs_pos]; intro e; /-> e : ↑k + 1 / 2 = 0  ⊢ False -/ exact absurd (show 2 * k = -1 by rify; linarith) (by omega)
    --> ⊢ |↑k + 1 / 2| ≤ ↑(sup p) + 1
    · exact abs_add_le' (by simpa [Nat.cast_natAbs] using toR h) (by norm_num)
  grw [← this _ (le_max_left _ _), ← this _ (le_max_right _ _), ← Real.rpow_add (uu_pos p), add_halves]
theorem U_sum {a : ℝ} (h : 2 < a) : ∑ x : Tor n, U x ^ a ≤ ∑' p, uu p ^ a := by
  grw [← (uu_sum h).sum_le_tsum (univ.map ⟨_, LeftInverse.injective (@pr_rep n)⟩) fun _ _ => by positivity, sum_map]; /-> ⊢ ∑ x, U x ^ a ≤ ∑ x, uu ({ toFun := rep, inj' := ⋯ } x) ^ a -/ rfl
theorem U_257 : ∑ x : Tor n, U x ^ (33 / 16 : ℝ) ≤ 257 := by
  have p (x : Tor n) (h : x ∈ univ.erase 0) : 0 < sup (rep x) := by simpa [pos_iff_ne_zero] using h
  have := far_sum one_pos ((univ.erase 0).map ⟨_, LeftInverse.injective (@pr_rep n)⟩) (forall_mem_map.2 p)
  --> this : ∑ y ∈ map { toFun := rep, inj' := ⋯ } (univ.erase 0), ↑(sup y) ^ (-33 / 16) ≤ 256 * ↑1 ^ (-1 / 16)
  rw [sum_map] at this; rw [← sum_erase_add _ _ (mem_univ 0)]
  --> this : ∑ x ∈ univ.erase 0, ↑(sup ({ toFun := rep, inj' := ⋯ } x)) ^ (-33 / 16) ≤ 256 * ↑1 ^ (-1 / 16)
  --> ⊢ ∑ x ∈ univ.erase 0, U x ^ (33 / 16) + U 0 ^ (33 / 16) ≤ 257
  refine (add_le_add (le_trans (sum_le_sum fun x h => ?_) this) (Real.rpow_le_one (uu_pos _).le (uu_le _) (by norm_num))).trans (by norm_num)
  --> x : Tor n;  h : x ∈ univ.erase 0
  --> ⊢ U x ^ (33 / 16) ≤ ↑(sup ({ toFun := rep, inj' := ⋯ } x)) ^ (-33 / 16)
  rw [neg_div, Real.rpow_neg_eq_inv_rpow, U, uu, one_div]; gcongr; exact_mod_cast p x h; /-> ⊢ ↑(sup ({ toFun := rep, inj' := ⋯ } x)) ≤ ↑(sup (rep x)) + 1 -/ simp
theorem rep_sub (x y : Tor n) : sup (rep (x - y)) ≤ sup (rep x) + sup (rep y) := (rep_le (rep x - rep y)).trans (sup_sub _ _).2
theorem U_comm (x y : Tor n) : U (x - y) = U (y - x) := by
  have := rep_le (x := x - y) (-rep (y - x)); have := rep_le (x := y - x) (-rep (x - y))
  --> this✝ : sup (rep (x - y)) ≤ sup (-rep (y - x));  this : sup (rep (y - x)) ≤ sup (-rep (x - y))
  rw [sup_neg] at *; unfold U uu; congr 3; /-> this✝ : sup (rep (x - y)) ≤ sup (rep (y - x));  this : sup (rep (y - x)) ≤ sup (rep (x - y))  ⊢ sup (rep (x - y)) = sup (rep (y - x)) -/ omega
theorem U_conv (x y : Tor n) {a b c : ℝ} (h0 : 0 ≤ c) (ha : c ≤ a) (hb : c ≤ b) (h : c + 33 / 16 ≤ a + b) :
    U x ^ a * U y ^ b ≤ (2 * U (x - y)) ^ c * (U x ^ (33 / 16 : ℝ) + U y ^ (33 / 16 : ℝ)) := by
  wlog k : sup (rep y) ≤ sup (rep x)
  --> this : ∀ {n : ℕ} (x y : Tor n) {a b c : ℝ}, 0 ≤ c → c ≤ a → c ≤ b → c + 33 / 16 ≤ a + b → sup (rep y) ≤ sup (rep x) → U x ^ a * U y ^ b ≤ (2 * U (x - y)) ^ c * (U x ^ (33 / 16) + U y ^ (33 / 16))
  --> k : ¬sup (rep y) ≤ sup (rep x)
  · rw [mul_comm, add_comm, U_comm]; /-> ⊢ U y ^ b * U x ^ a ≤ (2 * U (y - x)) ^ c * (U y ^ (33 / 16) + U x ^ (33 / 16)) -/ exact this y x h0 hb ha (by linarith) (by omega)
  --> k : sup (rep y) ≤ sup (rep x)
  have p : U x ≤ U y := by unfold U uu; /-> ⊢ 1 / (↑(sup (rep x)) + 1) ≤ 1 / (↑(sup (rep y)) + 1) -/ gcongr
  have q : U x ≤ 2 * U (x - y) := by unfold U uu; real t := rep_sub x y; real k := k; field_simp; /-> t : ↑(sup (rep (x - y))) ≤ ↑(sup (rep x)) + ↑(sup (rep y));  k : ↑(sup (rep y)) ≤ ↑(sup (rep x))  ⊢ ↑(sup (rep (x - y))) + 1 ≤ (↑(sup (rep x)) + 1) * 2 -/ linarith
  rw [← add_sub_cancel c a, Real.rpow_add (uu_pos _), mul_assoc]; gcongr
  --> ⊢ uu (rep x) ^ (a - c) * U y ^ b ≤ U x ^ (33 / 16) + U y ^ (33 / 16)
  have : 0 ≤ a - c := by linarith
  grw [← U, p, ← Real.rpow_add (uu_pos _)]
  --> ⊢ uu (rep y) ^ (a - c + b) ≤ U x ^ (33 / 16) + U y ^ (33 / 16)
  exact le_add_of_nonneg_of_le (by positivity) (Real.rpow_le_rpow_of_exponent_ge (uu_pos _) (uu_le _) (by linarith))
theorem U_relV (a b : Tor n) : U (relV a b) ≤ U (b - a) := by unfold U uu; /-> ⊢ 1 / (↑(sup (rep (relV a b))) + 1) ≤ 1 / (↑(sup (rep (b - a))) + 1) -/ grw [rep_relV]
theorem U_ge (x : Tor n) : 1 ≤ 2 * (n + 1) * U x := by unfold U uu; field_simp; norm_cast; /-> ⊢ sup (rep x) + 1 ≤ 2 * (n + 1) -/ exact rep_lt x
theorem U_257' (a) : ∑ x : Tor n, U (x - a) ^ (33 / 16 : ℝ) ≤ 257 := (Equiv.sum_comp (.subRight a) (U · ^ _)).trans_le U_257

theorem even_eq {p q} : Even' n p = Even' n q ↔ ((p.1, p.2) : Problem.Site n) = ((q.1, q.2) : Problem.Site n) := by
  rw [eq_comm, ← sub_eq_zero, Even', Even', ← map_sub, pr_zero]
  --> ⊢ ↑(2 * n + 2) ∣ ((q.1 + q.2, q.1 - q.2) - (p.1 + p.2, p.1 - p.2)).1 + ((q.1 + q.2, q.1 - q.2) - (p.1 + p.2, p.1 - p.2)).2 ∧ ↑(2 * n + 2) ∣ ((q.1 + q.2, q.1 - q.2) - (p.1 + p.2, p.1 - p.2)).1 - ((q.1 + q.2, q.1 - q.2) - (p.1 + p.2, p.1 - p.2)).2 ↔ (↑p.1, ↑p.2) = (↑q.1, ↑q.2)
  simp only [Prod.ext_iff, ZMod.intCast_eq_intCast_iff_dvd_sub]
  --> ⊢ … ↔ ↑(n + 1) ∣ q.1 - p.1 ∧ ↑(n + 1) ∣ q.2 - p.2
  congr! 1 <;> refine exists_congr fun _ => ?_ <;> simp <;> grind
def site (x : Problem.Site n) : Tor n := Even' n (x.1.val, x.2.val)
theorem site_cast (p : P) : site ((p.1, p.2) : Problem.Site n) = Even' n p := by simp [site, even_eq]
theorem site_inj : Injective (@site n) := fun x y => by simp [site, even_eq]
def bond (b : Problem.Site n × Fin 2) : Tor n := if b.2 = 0 then site b.1 else site b.1 - pr n (0, 1)
theorem bond_bij : Bijective (@bond n) := by
  refine ⟨fun ⟨x, i⟩ ⟨y, j⟩ e => ?_, fun x => ?_⟩
  --> x✝¹ x✝ : Problem.Site n × Fin 2;  x : Problem.Site n;  i : Fin 2;  y : Problem.Site n;  j : Fin 2
  --> e : bond (x, i) = bond (y, j)  ⊢ (x, i) = (y, j)
  · have := congrArg ε e
    --> this : ε (bond (x, i)) = ε (bond (y, j))
    fin_cases i <;> fin_cases j <;> norm_num [bond, site, ε_shift, ε_even] at this <;> simpa [bond, site_inj.eq_iff] using e
  --> x : Tor n  ⊢ ∃ a, bond a = x
  · obtain ⟨p, e | e⟩ := even_or_odd x <;> rw [← site_cast] at e; /-> p : P;  e : x = site (↑p.1, ↑p.2) -/ exacts [⟨(_, 0), e.symm⟩, ⟨(_, 1), e.symm⟩]
theorem card_tor : Fintype.card (Tor n) = 2 * (n + 1) ^ 2 := by simp [← Fintype.card_of_bijective bond_bij]; /-> ⊢ (n + 1) * (n + 1) * 2 = 2 * (n + 1) ^ 2 -/ ring

theorem periodise {w : P → ℝ} (h : ∀ p, w p ≠ 0 → 2 * sup p + 2 ≤ n) (k) (x : Tor n) : DV k (fun y => w (rep y)) x = DP k w (rep x) := by
  have (e : P) (he : sup e ≤ 1) : w (rep (x - pr n e)) = w (rep x - e) := by
    by_contra c; refine c (congrArg w (pr_inj (n := n) (by simp) ?_))
    --> c : ¬w (rep (x - (pr n) e)) = w (rep x - e)  ⊢ sup (rep (x - (pr n) e)) + sup (rep x - e) ≤ n
    have := rep_le (x := x - pr n e) (rep x - e); have := (rep_le (x := x) (rep (x - pr n e) + e)).trans (sup_add _ _)
    --> this✝ : sup (rep (x - (pr n) e)) ≤ sup (rep x - e)
    --> this : sup (rep x) ≤ sup (rep (x - (pr n) e)) + sup e
    have := sup_sub (rep x) e; /-> this : sup (rep x) ≤ sup (rep x - e) + sup e ∧ sup (rep x - e) ≤ sup (rep x) + sup e -/ grind
  rw [DV, this _ le_rfl, this _ le_rfl, this _ le_rfl]; /-> ⊢ (if k = 0 then ε x else -1) * (w (rep x) - w (rep x - (1, 1))) + (if k = 0 then 1 else ε x) * (w (rep x - (0, 1)) - w (rep x - (1, 0))) = DP k w (rep x) -/ rfl

variable [Known]

theorem cutoff : ∃ C > 0, ∀ R ≥ (2 : ℝ), ∃ w : P → ℝ, (∀ p, w p ≠ 0 → sup p ≤ 2 * R) ∧ ∀ k < 2, ∀ p, |DP k w p - DP k (potP 0) p| ≤ C / R ^ 2 := by
  obtain ⟨C, c, h⟩ := w0_le
  --> C : ℝ;  c : 0 ≤ C;  h : ∀ (p : P), |potP 0 p| * ↑(sup p) ≤ C
  refine ⟨2 + 8 * C, by positivity, fun R r => ?_⟩
  --> R : ℝ;  r : R ≥ 2  ⊢ ∃ w, … ∧ ∀ k < 2, ∀ (p : P), |DP k w p - DP k (potP 0) p| ≤ (2 + 8 * C) / R ^ 2
  let t (p) := max R (min (2 * R) (sup p))
  refine ⟨fun p => (2 - t p / R) * potP 0 p, fun p => by clear h; grind, fun k hk p => ?_⟩
  --> k : ℕ;  hk : k < 2;  p : P
  --> ⊢ |DP k (fun p => (2 - t p / R) * potP 0 p) p - DP k (potP 0) p| ≤ (2 + 8 * C) / R ^ 2
  refine abs_le_of (abs_add_le' (a := (1 - t p / R) * DP k (potP 0) p) (x := 1 * (2 * (1 / R) ^ 2)) ?_
    (@DP_le' k (fun q => (t p - t q) * potP 0 q * R⁻¹) p (1 * (2 * C / R) * R⁻¹) fun e he => ?_)) (by simp only [DP]; ring) (le_of_eq (by ring))
  --> ⊢ |(1 - t p / R) * DP k (potP 0) p| ≤ 1 * (2 * (1 / R) ^ 2)
  · by_cases s : sup p ≤ R; simp [show t p / R = 1 by grind]; /-> s : ↑(sup p) ≤ R  ⊢ 0 ≤ R ^ 2 -/ positivity
    --> s : ¬↑(sup p) ≤ R
    have u : uu p ≤ 1 / R := by unfold uu; gcongr; /-> ⊢ R ≤ ↑(sup p) + 1 -/ linarith
    refine abs_mul_le (abs_le.2 (by constructor <;> field_simp <;> grind)) ?_
    --> ⊢ |DP k (potP 0) p| ≤ 2 * (1 / R) ^ 2
    obtain ⟨a, b, -⟩ := residual p
    --> a : |DP 0 (potP 0) p - if p = 0 then 1 else 0| ≤ uu p ^ 3 / 2 ^ 82
    --> b : |DP 1 (potP 0) p| ≤ 2 * uu p ^ 2
    grw [← u]; interval_cases k; swap; /-> hk : 1 < 2  ⊢ |DP 1 (potP 0) p| ≤ 2 * uu p ^ 2 -/ exact b
    --> hk : 0 < 2  ⊢ |DP 0 (potP 0) p| ≤ 2 * uu p ^ 2
    rw [if_neg (by rintro rfl; simp [sup] at s; linarith), sub_zero] at a
    --> a : |DP 0 (potP 0) p| ≤ uu p ^ 3 / 2 ^ 82
    nlinarith [uu_le p, sq_nonneg (uu p)]
  --> e : P;  he : sup e ≤ 1  ⊢ |(t p - t (p - e)) * potP 0 (p - e) * R⁻¹| ≤ 1 * (2 * C / R) * R⁻¹
  have := sup_sub p e
  --> this : sup p ≤ sup (p - e) + sup e ∧ sup (p - e) ≤ sup p + sup e
  real a : sup p ≤ sup (p - e) + 1; real b : sup (p - e) ≤ sup p + 1
  --> a : ↑(sup p) ≤ ↑(sup (p - e)) + 1;  b : ↑(sup (p - e)) ≤ ↑(sup p) + 1
  by_cases s : sup (p - e) ≤ R - 1; simp [show t p = t (p - e) by grind]; /-> s : ↑(sup (p - e)) ≤ R - 1  ⊢ 0 ≤ 2 * C / R * R⁻¹ -/ positivity
  --> s : ¬↑(sup (p - e)) ≤ R - 1
  refine abs_mul_le (abs_mul_le (by grind) ?_) (abs_of_pos (by positivity)).le
  --> ⊢ |potP 0 (p - e)| ≤ 2 * C / R
  field_simp; /-> ⊢ |potP 0 (p - e)| * R ≤ 2 * C -/ nlinarith [h (p - e), abs_nonneg (potP 0 (p - e))]

def ell (n : ℕ) : ℝ := ∑ y : Tor n, |sk 0 y|
omit [Known] in
theorem sum_sk (x : Tor n) : ∑ y, |sk x y| = ell n := by simp only [sk_rel x]; /-> ⊢ ∑ x_1, |sk 0 (relV x x_1)| = ell n -/ exact (@sym_rel n _).1.bij.sum_comp (|sk 0 ·|)
omit [Known] in
theorem SV_sup {f c} (h : ∀ y, |f y| ≤ c) (x : Tor n) : |SV f x| ≤ ell n * c := by
  rw [SV_apply, ← sum_sk x, sum_mul]; /-> ⊢ |∑ y, sk x y * f y| ≤ ∑ i, |sk x i| * c -/ exact abs_sum_le fun y _ => abs_mul_le le_rfl (h y)
omit [Known] in
theorem SV_ell (f) : ∑ x : Tor n, |SV f x| ≤ ell n * ∑ x, |f x| := by
  simp only [SV_apply]; grw [abs_sum_le_sum_abs, sum_comm, mul_sum]; gcongr with y; /-> y : Tor n;  a✝ : y ∈ univ  ⊢ ∑ x, |sk x y * f y| ≤ ell n * |f y| -/ simp [← sum_mul, sk_symm _ y, sum_sk]

theorem parametrix : ∃ C > 0, ∀ n ≥ 15, ell n ≤ C * ∑ x : Tor n, U x ^ 2 ∧
    ∀ x : Tor n, |sk 0 x - DP 1 (potP 0) (rep x)| ≤ C * (1 + ell n) / (n + 1) ^ 2 + U x ^ 2 / 2 ^ 69 := by
  obtain ⟨C, c0, h⟩ := cutoff
  --> C : ℝ;  c0 : C > 0
  --> h : ∀ R ≥ 2, ∃ w, (∀ (p : P), w p ≠ 0 → ↑(sup p) ≤ 2 * R) ∧ ∀ k < 2, ∀ (p : P), |DP k w p - DP k (potP 0) p| ≤ C / R ^ 2
  refine ⟨600 * C + 4, by positivity, fun n hn => ?_⟩
  --> n : ℕ;  hn : n ≥ 15
  --> ⊢ ell n ≤ (600 * C + 4) * ∑ x, U x ^ 2 ∧ ∀ (x : Tor n), |sk 0 x - DP 1 (potP 0) (rep x)| ≤ (600 * C + 4) * (1 + ell n) / (↑n + 1) ^ 2 + U x ^ 2 / 2 ^ 69
  real hn := hn
  --> hn : 15 ≤ ↑n
  obtain ⟨w, w0, w1⟩ := h ((n + 1) / 8) (by linarith); clear h
  --> w : P → ℝ;  w0 : ∀ (p : P), w p ≠ 0 → ↑(sup p) ≤ 2 * ((↑n + 1) / 8)
  --> w1 : ∀ k < 2, ∀ (p : P), |DP k w p - DP k (potP 0) p| ≤ C / ((↑n + 1) / 8) ^ 2
  have per := @periodise n w fun p k => by have := w0 p k; rify; /-> p : P;  k : w p ≠ 0;  this : ↑(sup p) ≤ 2 * ((↑n + 1) / 8)  ⊢ 2 * ↑(sup p) + 2 ≤ ↑n -/ linarith
  --> per : ∀ (k : ℕ) (x : Tor n), DV k (fun y => w (rep y)) x = DP k w (rep x)
  obtain ⟨c, hc, c1, c2⟩ : ∃ c, C / ((n + 1) / 8) ^ 2 = c ∧ 0 < c ∧ C = c * (n + 1) ^ 2 / 64 := ⟨_, rfl, by positivity, by field_simp; /-> ⊢ 64 = 8 ^ 2 -/ ring⟩
  let e (k) (x : Tor n) := DP k w (rep x) - DP k (potP 0) (rep x)
  let ρ (x : Tor n) := DP 0 (potP 0) (rep x) - if x = 0 then 1 else 0
  have he (k) (hk : k < 2) (x) : |e k x| ≤ c := hc ▸ w1 k hk _
  have hρ (x) : |ρ x| ≤ U x ^ (3 : ℝ) / 2 ^ 82 := by simpa using (residual (rep x)).1
  have id (x) : sk 0 x - DP 1 (potP 0) (rep x) = e 1 x - SV (e 0) x - SV ρ x := by
    have := congrFun (SV_D fun y => w (rep y)) x
    --> this : SV (DV 0 fun y => w (rep y)) x = DV 1 (fun y => w (rep y)) x
    simp only [SV_apply, per] at this; /-> this : ∑ x_1, sk x x_1 * DP 0 w (rep x_1) = DP 1 w (rep x) -/ simp [SV_apply, e, ρ, mul_sub, this, sk_symm 0]
  clear_value e ρ; clear w0 w1 per hc
  have l0 : 0 ≤ ell n := by unfold ell; /-> ⊢ 0 ≤ ∑ y, |sk 0 y| -/ positivity
  constructor
  --> ⊢ ell n ≤ (600 * C + 4) * ∑ x, U x ^ 2
  · have a : ∑ x, |ρ x| ≤ 257 / 2 ^ 82 := by
      grw [hρ, ← @U_257 n, sum_div]; gcongr ∑ _, ?_ / _; /-> x✝ : Tor n;  a✝ : x✝ ∈ univ  ⊢ U x✝ ^ 3 ≤ U x✝ ^ (33 / 16) -/ exact Real.rpow_le_rpow_of_exponent_ge (uu_pos _) (uu_le _) (by norm_num)
    have b : ∑ x, SV (e 0) x * SV (e 0) x ≤ ∑ x : Tor n, c * c := by
      rw [SV_dot]; /-> ⊢ ∑ x, e 0 x * e 0 x - ((∑ y, e 0 y) * ∑ y, e 0 y + (∑ y, e 0 y * ε y) * ∑ y, e 0 y * ε y) / ↑(Fintype.card (Tor n)) ≤ ∑ x, c * c -/ exact (sub_le_self _ (by simp only [← sq]; positivity)).trans (sum_le_sum fun x _ => le_of_abs_le (abs_mul_le (he 0 two_pos x) (he 0 two_pos x)))
    have d : ell n ≤ ∑ x, (2 * U x ^ 2 + (c + (c / 2 + SV (e 0) x * SV (e 0) x / (2 * c)) + |SV ρ x|)) := sum_le_sum fun x _ =>
      abs_le_of (abs_add_le' (residual (rep x)).2.1 (abs_sub_le' (abs_sub_le' (b := SV (e 0) x) (he 1 one_lt_two x)
        (by field_simp; nlinarith [sq_nonneg (|SV (e 0) x| - c), sq_abs (SV (e 0) x)])) (le_refl |SV ρ x|))) (by linarith [id x]) le_rfl
    simp only [sum_add_distrib, ← sum_div, ← mul_sum] at d; grw [b, SV_ell, a] at d
    --> d : ell n ≤ 2 * ∑ i, U i ^ 2 + (∑ x, c + ((∑ x, c) / 2 + (∑ x, c * c) / (2 * c)) + ell n * (257 / 2 ^ 82))
    have : 1 ≤ ∑ x : Tor n, U x ^ 2 := le_trans (by simp [U, uu, sup_eq_zero.2]) (single_le_sum (fun _ _ => sq_nonneg _) (mem_univ 0))
    simp only [sum_const, card_univ, card_tor, nsmul_eq_mul, mul_div_assoc, show c / (2 * c) = 1 / 2 by field_simp] at d
    --> d : ell n ≤ 2 * ∑ i, U i ^ 2 + (↑(2 * (n + 1) ^ 2) * c + (↑(2 * (n + 1) ^ 2) * (c / 2) + ↑(2 * (n + 1) ^ 2) * (c * (1 / 2))) + ell n * (257 / 2 ^ 82))
    push_cast at d; /-> d : ell n ≤ 2 * ∑ i, U i ^ 2 + (2 * (↑n + 1) ^ 2 * c + (2 * (↑n + 1) ^ 2 * (c / 2) + 2 * (↑n + 1) ^ 2 * (c * (1 / 2))) + ell n * (257 / 2 ^ 82)) -/ nlinarith
  --> ⊢ ∀ (x : Tor n), |sk 0 x - DP 1 (potP 0) (rep x)| ≤ (600 * C + 4) * (1 + ell n) / (↑n + 1) ^ 2 + U x ^ 2 / 2 ^ 69
  obtain ⟨z, m⟩ := Finite.exists_max fun x : Tor n => (|sk 0 x - DP 1 (potP 0) (rep x)| - 2 * c * (1 + ell n)) / U x ^ 2
  --> z : Tor n
  --> m : ∀ (x : Tor n), (|sk 0 x - DP 1 (potP 0) (rep x)| - 2 * c * (1 + ell n)) / U x ^ 2 ≤ (|sk 0 z - DP 1 (potP 0) (rep z)| - 2 * c * (1 + ell n)) / U z ^ 2
  generalize ht : _ / U z ^ 2 = t at m
  --> t : ℝ;  ht : (|sk 0 z - DP 1 (potP 0) (rep z)| - 2 * c * (1 + ell n)) / U z ^ 2 = t
  --> m : ∀ (x : Tor n), (|sk 0 x - DP 1 (potP 0) (rep x)| - 2 * c * (1 + ell n)) / U x ^ 2 ≤ t
  replace m (x : Tor n) := sub_le_iff_le_add'.1 ((div_le_iff₀ (by positivity)).1 (m x))
  --> m : ∀ (x : Tor n), |sk 0 x - DP 1 (potP 0) (rep x)| ≤ 2 * c * (1 + ell n) + t * U x ^ 2
  suffices t ≤ 1 / 2 ^ 69 from fun x => (m x).trans (add_le_add (by field_simp; nlinarith) (by grw [this]; /-> this : t ≤ 1 / 2 ^ 69;  x : Tor n  ⊢ 1 / 2 ^ 69 * U x ^ 2 ≤ U x ^ 2 / 2 ^ 69 -/ linarith))
  by_contra! t0; have t1 : 0 < t := by linarith
  --> t0 : 1 / 2 ^ 69 < t  ⊢ False
  have a (y) : |sk z y * ρ y| ≤ (2 * c * (1 + ell n) + (2 + t) * (2 * U z) ^ 2) / 2 ^ 82 * (U y ^ (33 / 16 : ℝ) + U (y - z) ^ (33 / 16 : ℝ)) := by
    have p := U_conv y (y - z) (a := 3) zero_le_two (by norm_num) le_rfl (by norm_num)
    --> p : U y ^ 3 * U (y - z) ^ 2 ≤ (2 * U (y - (y - z))) ^ 2 * (U y ^ (33 / 16) + U (y - z) ^ (33 / 16))
    have q := U_conv y (y - z) (a := 3) le_rfl (by norm_num) le_rfl (by norm_num)
    --> q : U y ^ 3 * U (y - z) ^ 0 ≤ (2 * U (y - (y - z))) ^ 0 * (U y ^ (33 / 16) + U (y - z) ^ (33 / 16))
    have := abs_add_le' (m (relV z y)) (residual (rep (relV z y))).2.1
    --> this : |sk 0 (relV z y) - DP 1 (potP 0) (rep (relV z y)) + DP 1 (potP 0) (rep (relV z y))| ≤ 2 * c * (1 + ell n) + t * U (relV z y) ^ 2 + 2 * uu (rep (relV z y)) ^ 2
    rw [sub_add_cancel, ← sk_rel, ← U] at this; grw [abs_mul, this, hρ, U_relV]
    --> this : |sk z y| ≤ 2 * c * (1 + ell n) + t * U (relV z y) ^ 2 + 2 * U (relV z y) ^ 2
    --> ⊢ (2 * c * (1 + ell n) + t * U (y - z) ^ 2 + 2 * U (y - z) ^ 2) * (U y ^ 3 / 2 ^ 82) ≤ …
    simp only [Real.rpow_zero, Real.rpow_two, sub_sub_cancel] at p q
    --> p : U y ^ 3 * U (y - z) ^ 2 ≤ (2 * U z) ^ 2 * (U y ^ (33 / 16) + U (y - z) ^ (33 / 16))
    --> q : U y ^ 3 * 1 ≤ 1 * (U y ^ (33 / 16) + U (y - z) ^ (33 / 16))
    linear_combination (2 + t) / 2 ^ 82 * p + 2 * c * (1 + ell n) / 2 ^ 82 * q
  have := abs_sub_le' (abs_sub_le' (he 1 one_lt_two z) (SV_sup (he 0 two_pos) z)) (abs_sum_le (s := univ) fun y _ => a y)
  --> this : |e 1 z - SV (e 0) z - ∑ i, sk z i * ρ i| ≤ c + ell n * c + ∑ i, (2 * c * (1 + ell n) + (2 + t) * (2 * U z) ^ 2) / 2 ^ 82 * (U i ^ (33 / 16) + U (i - z) ^ (33 / 16))
  grw [← SV_apply, ← id, ← mul_sum, sum_add_distrib, U_257, U_257'] at this
  --> this : |sk 0 z - DP 1 (potP 0) (rep z)| ≤ c + ell n * c + … * (257 + 257)
  have u : 0 < U z ^ 2 := by positivity
  rw [div_eq_iff u.ne'] at ht; /-> ht : |sk 0 z - DP 1 (potP 0) (rep z)| - 2 * c * (1 + ell n) = t * U z ^ 2 -/ nlinarith
end RN
namespace RN
open Finset Sealed

theorem ex_eq (k : ℕ) : ex k = ⌈E k⌉₊ := by
  have h (i : ℕ) : (i : ℝ) ^ 256 < 2 ^ k ↔ i < ⌈E k⌉₊ := by
    rw [Nat.lt_ceil, ← pow_lt_pow_iff_left₀ (n := 256) i.cast_nonneg (E_pos k).le (by simp), E_pow, E_two, mul_comm]; /-> ⊢ ↑i ^ 256 < E (256 * ↑k) ↔ ↑i ^ 256 < E (↑256 * ↑k) -/ simp
  have : ⌈E k⌉₊ ≤ 2 ^ k := Nat.ceil_le.2 (by push_cast; rw [E_two]; /-> ⊢ E ↑k ≤ E (↑k * 256) -/ exact E_le (by linarith [k.cast_nonneg (α := ℝ)]))
  simp only [ex_def, ← not_lt, h]
  --> ⊢ (if ¬exD k < ⌈E ↑k⌉₊ ∧ exD k - 1 < ⌈E ↑k⌉₊ then exD k else ∑ x ∈ range (2 ^ k), if x < ⌈E ↑k⌉₊ then 1 else 0) = ⌈E ↑k⌉₊
  split_ifs
  --> h✝ : ¬exD k < ⌈E ↑k⌉₊ ∧ exD k - 1 < ⌈E ↑k⌉₊  ⊢ exD k = ⌈E ↑k⌉₊
  · omega
  --> h✝ : ¬(¬exD k < ⌈E ↑k⌉₊ ∧ exD k - 1 < ⌈E ↑k⌉₊)
  --> ⊢ (∑ x ∈ range (2 ^ k), if x < ⌈E ↑k⌉₊ then 1 else 0) = ⌈E ↑k⌉₊
  · rw [← card_filter, show {i ∈ range (2 ^ k) | i < ⌈E k⌉₊} = range ⌈E k⌉₊ by grind, card_range]
theorem ex_ge (k : ℕ) : E k ≤ ex k := ex_eq k ▸ Nat.le_ceil _
theorem ex_lt (k : ℕ) : ex k < E k + 1 := ex_eq k ▸ Nat.ceil_lt_add_one (E_pos _).le
theorem ex_pos (k : ℕ) : 0 < ex k := ex_eq k ▸ Nat.ceil_pos.2 (E_pos _)
theorem ex_sub_ge (a b : ℕ) : E a ≤ ex (a - b) * E b := by
  grw [← ex_ge, ← sub_le_cast, ← E_add]; /-> ⊢ E ↑a ≤ E (↑a - ↑b + ↑b) -/ simp
theorem ex_sub_le (a b : ℕ) : ex (a - b) ≤ E a / E b + 1 := by
  rcases le_total a b with h | h
  --> h : a ≤ b
  · simp [h, ex_eq]; /-> ⊢ 0 ≤ E ↑a / E ↑b -/ positivity
  --> h : b ≤ a
  · grw [ex_lt, Nat.cast_sub h, E_sub]

theorem lgT_ge (n : ℕ) : n ≤ E (lgT n) := by
  rw [lgT_def]; split_ifs with h
  --> h : ↑n ^ 256 ≤ 2 ^ lgD n  ⊢ ↑n ≤ E ↑(lgD n)
  · refine le_of_pow_le_pow_left₀ (n := 256) (by simp) (E_pos _).le (h.trans ?_)
    --> ⊢ 2 ^ lgD n ≤ E ↑(lgD n) ^ 256
    rw [E_pow, E_two, mul_comm]; /-> ⊢ E (256 * ↑(lgD n)) ≤ E (↑256 * ↑(lgD n)) -/ simp
  --> h : ¬↑n ^ 256 ≤ 2 ^ lgD n  ⊢ ↑n ≤ E ↑(256 * n)
  · push_cast; rw [mul_comm, ← E_two]; /-> ⊢ ↑n ≤ 2 ^ n -/ exact_mod_cast n.lt_two_pow_self.le
theorem lg_ge (n : ℕ) : n ≤ E (lg n) := by
  have step {a b t m : ℕ} (k : ℕ) (h : a ≤ b * 2 ^ k) (e : m = k * 256) :
      (a : ℝ) ≤ (if a < t then a else b : ℕ) * E (if a < t then 0 else m : ℕ) := by
    split_ifs
    --> h✝ : a < t  ⊢ ↑a ≤ ↑a * E ↑0
    · simp
    --> h✝ : ¬a < t  ⊢ ↑a ≤ ↑b * E ↑m
    · push_cast [e, ← E_two]; /-> ⊢ ↑a ≤ ↑b * 2 ^ k -/ exact_mod_cast h
  rw [lg_def]; extract_lets a b c
  --> a b c : ℕ
  --> ⊢ ↑n ≤ E ↑(lgT (if c < 16384 then c else (c + 15) / 16) + ((((if n < 4398046511104 then 0 else 8192) + if a < 67108864 then 0 else 4096) + if b < 262144 then 0 else 2048) + if c < 16384 then 0 else 1024))
  simp only [Nat.cast_add]
  --> ⊢ ↑n ≤ E (↑(lgT …) + (↑… + ↑(if a < 67108864 then 0 else 4096) + ↑(if b < 262144 then 0 else 2048) + ↑(if c < 16384 then 0 else 1024)))
  rw [show ∀ w v x y z : ℝ, w + (v + x + y + z) = w + z + y + x + v by intros; /-> w✝ v✝ x✝ y✝ z✝ : ℝ  ⊢ w✝ + (v✝ + x✝ + y✝ + z✝) = w✝ + z✝ + y✝ + x✝ + v✝ -/ ring]
  --> ⊢ ↑n ≤ E (… + ↑(if c < 16384 then 0 else 1024) + ↑(if b < 262144 then 0 else 2048) + ↑(if a < 67108864 then 0 else 4096) + …)
  grw [E_add, E_add, E_add, E_add, ← lgT_ge, ← step 4 (by omega) rfl]
  --> ⊢ ↑n ≤ ↑c * E ↑(if b < 262144 then 0 else 2048) * E ↑(if a < 67108864 then 0 else 4096) * E …
  unfold c; grw [← step 8 (by omega) rfl]
  --> ⊢ ↑n ≤ ↑b * E ↑(if a < 67108864 then 0 else 4096) * E ↑(if n < 4398046511104 then 0 else 8192)
  unfold b; grw [← step 16 (by omega) rfl]
  --> ⊢ ↑n ≤ ↑a * E ↑(if n < 4398046511104 then 0 else 8192)
  exact step 32 (by omega) rfl
theorem lse_ge (a b : ℕ) : E a + E b ≤ E (lse a b) := by
  wlog h : b ≤ a
  --> this : ∀ (a b : ℕ), b ≤ a → E ↑a + E ↑b ≤ E ↑(lse a b);  h : ¬b ≤ a
  · simpa [lse_def, dif_def, max_comm, min_comm, add_comm] using this b a (by omega)
  --> h : b ≤ a
  have (k : ℕ) : E (-k) + 1 ≤ E (lseT k) := by
    grw [lseT_def, ← sub_le_cast, E_sub, ← lg_ge, Nat.cast_add, ← ex_ge, ← sub_le_cast, sub_eq_add_neg, E_add]
    --> ⊢ E (-↑k) + 1 ≤ (E ↑10240 * E (-↑k) + ↑1099511627776) / E ↑10240
    have := E_two 40; norm_num at this ⊢; rw [← this]; /-> this : 1099511627776 = E 10240  ⊢ E (-↑k) + 1 ≤ (1099511627776 * E (-↑k) + 1099511627776) / 1099511627776 -/ linarith
  rw [lse_def, dif_def, max_eq_left h, min_eq_right h]
  --> ⊢ E ↑a + E ↑b ≤ E ↑(a + lseT (min (a - b) 4095))
  grw [Nat.cast_add, E_add, ← this, min_le_left, Nat.cast_sub h, mul_add, ← E_add]; /-> ⊢ E ↑a + E ↑b ≤ E (↑a + -(↑a - ↑b)) + E ↑a * 1 -/ simp [add_comm]

def mag (k w : ℕ) : ℝ := E ((w / LU : ℕ) / 524288 - 20480 * k)
def amid (k w : ℕ) : ℝ := if w % LU < LAM then mag k w * E (-(w % LU : ℕ) / 16384) else 0
def mid (k w : ℕ) : ℝ := (-1) ^ (w / LU) * amid k w
def rad (k w : ℕ) : ℝ := mag k w - amid k w
def In (k w : ℕ) (t : ℝ) : Prop := |t - mid k w| ≤ rad k w
def Good (w : ℕ) (t : ℝ) : Prop := w % LU ≤ LAM ∧ In 1 w t
def un (e : ℕ) : ℝ := E (e / 524288 - 122880)

theorem un_pos (e) : 0 < un e := E_pos _
theorem mag_pos (k w) : 0 < mag k w := E_pos _
theorem amid_nonneg (k w) : 0 ≤ amid k w := by unfold amid mag; /-> ⊢ 0 ≤ if w % 268435456 < 53000000 then E (↑(w / 268435456) / 524288 - 20480 * ↑k) * E (-↑(w % 268435456) / 16384) else 0 -/ positivity
theorem amid_le (k w) : amid k w ≤ mag k w := by
  unfold amid; split_ifs
  --> h✝ : w % 268435456 < 53000000  ⊢ mag k w * E (-↑(w % 268435456) / 16384) ≤ mag k w
  · exact mul_le_of_le_one_right (mag_pos _ _).le (E_le_one (by linarith [(w % LU).cast_nonneg (α := ℝ)]))
  --> h✝ : ¬w % 268435456 < 53000000  ⊢ 0 ≤ mag k w
  · exact (mag_pos _ _).le
theorem rad_nonneg (k w) : 0 ≤ rad k w := sub_nonneg.2 (amid_le k w)
theorem rad_le (k) {w} (h : w % LU < LAM) : rad k w ≤ mag k w * ((w % LU : ℕ) * 45 / LU) := by
  have := mag_pos k w
  --> this : 0 < mag k w
  grw [rad, amid, if_pos h, E_def, ← Real.add_one_le_exp]; field_simp; ring_nf; grw [Real.log_two_lt_d9]; /-> ⊢ 0.6931471808 * ↑(w % 268435456) * 268435456 ≤ ↑(w % 268435456) * 188743680 -/ linarith [(w % LU).cast_nonneg (α := ℝ)]
theorem abs_mid (k w) : |mid k w| = amid k w := by simp [mid, amid_nonneg]
theorem sub_mag (k w) : Sub (mid k w) (rad k w) 0 (mag k w) := by simp [Sub, abs_mid, rad]
theorem In.abs_le {k w t} (h : In k w t) : |t| ≤ mag k w := by simpa using (sub_mag k w).mem h
theorem centred {k w} (h : LAM ≤ w % LU) : mid k w = 0 ∧ rad k w = mag k w := by simp [mid, rad, amid, h.not_gt]
theorem In_zero {k} : In k LAM 0 := by simp [In, centred, (mag_pos _ _).le]
theorem mag_add {v w} (j k) (h : v % LU + w % LU < LU) : mag (j + k) (v + w) = mag j v * mag k w := by
  simp only [mag, ← E_add, show (v + w) / LU = v / LU + w / LU by omega]; push_cast; /-> ⊢ E ((↑(v / 268435456) + ↑(w / 268435456)) / 524288 - 20480 * (↑j + ↑k)) = E (↑(v / 268435456) / 524288 - 20480 * ↑j + (↑(w / 268435456) / 524288 - 20480 * ↑k)) -/ ring_nf
theorem mag_mono {k v w} (h : v ≤ w) : mag k v ≤ mag k w := by unfold mag; /-> ⊢ E (↑(v / 268435456) / 524288 - 20480 * ↑k) ≤ E (↑(w / 268435456) / 524288 - 20480 * ↑k) -/ gcongr
theorem sub_add_word {v w} (j k) (h : v % LU + w % LU < LU) :
    Sub (mid j v * mid k w) (rad j v * rad k w + rad j v * |mid k w| + |mid j v| * rad k w) (mid (j + k) (v + w)) (rad (j + k) (v + w)) := by
  by_cases c : LAM ≤ (v + w) % LU
  --> c : 53000000 ≤ (v + w) % 268435456
  · simp only [Sub, centred c, sub_zero, abs_mul, abs_mid, mag_add j k h]; unfold rad; /-> ⊢ amid j v * amid k w + ((mag j v - amid j v) * (mag k w - amid k w) + (mag j v - amid j v) * amid k w + amid j v * (mag k w - amid k w)) ≤ mag j v * mag k w -/ linarith
  --> c : ¬53000000 ≤ (v + w) % 268435456
  have : amid (j + k) (v + w) = amid j v * amid k w := by
    unfold amid
    --> ⊢ (if (v + w) % 268435456 < 53000000 then mag (j + k) (v + w) * E (-↑((v + w) % 268435456) / 16384) else 0) = (if v % 268435456 < 53000000 then mag j v * E (-↑(v % 268435456) / 16384) else 0) * if w % 268435456 < 53000000 then mag k w * E (-↑(w % 268435456) / 16384) else 0
    rw [if_pos (by omega), if_pos (by omega), if_pos (by omega), mag_add j k h, show (v + w) % LU = v % LU + w % LU by omega,
      Nat.cast_add, neg_add, add_div, E_add]; /-> ⊢ mag j v * mag k w * (E (-↑(v % 268435456) / 16384) * E (-↑(w % 268435456) / 16384)) = … * (mag k w * E (-↑(w % 268435456) / 16384)) -/ ring
  simp only [Sub, abs_mid, rad, this, mag_add j k h]
  --> ⊢ |mid j v * mid k w - mid (j + k) (v + w)| + ((mag j v - amid j v) * (mag k w - amid k w) + (mag j v - amid j v) * amid k w + amid j v * (mag k w - amid k w)) ≤ mag j v * mag k w - amid j v * amid k w
  rw [mid, mid, mid, this, show (v + w) / LU = v / LU + w / LU by omega, abs_eq_zero.2 (by ring)]; /-> ⊢ 0 + ((mag j v - amid j v) * (mag k w - amid k w) + (mag j v - amid j v) * amid k w + amid j v * (mag k w - amid k w)) ≤ mag j v * mag k w - amid j v * amid k w -/ linarith
theorem In.mul {j k v w s t} (a : In j v s) (b : In k w t) (h : v % LU + w % LU < LU) : In (j + k) (v + w) (s * t) :=
  (sub_add_word j k h).mem (mul_close a b le_rfl le_rfl)
theorem one_word : mid 1 ONE = 1 ∧ rad 1 ONE = 0 ∧ mag 1 ONE = 1 := by norm_num [mid, rad, amid, mag]
theorem up_word (w) : mid 6 (w + ONE5) = mid 1 w ∧ rad 6 (w + ONE5) = rad 1 w := by
  have a : (w + ONE5) / LU = w / LU + 53687091200 := by omega
  have : mag 6 (w + ONE5) = mag 1 w := by simp only [mag, a]; push_cast; /-> ⊢ E ((↑(w / 268435456) + 53687091200) / 524288 - 20480 * 6) = E (↑(w / 268435456) / 524288 - 20480 * 1) -/ ring_nf
  simp only [mid, rad, amid, this, show (w + ONE5) % LU = w % LU by omega, neg_one_pow_eq,
    show (w + ONE5) / LU % 2 = w / LU % 2 by omega, and_self]
theorem In_up {w t} : In 6 (w + ONE5) t ↔ In 1 w t := by simp only [In, up_word]
theorem In_neg : In 0 268435457 (-1) := by
  norm_num [In, mid, rad, amid, mag, ← E_add]
  --> ⊢ |-1 + E (-(31 / 524288))| ≤ E (1 / 524288) - E (-(31 / 524288))
  have := one_le_E (x := 1 / 524288) (by norm_num)
  --> this : 1 ≤ E (1 / 524288)
  have := E_le_one (x := -(31 / 524288)) (by norm_num)
  --> this : E (-(31 / 524288)) ≤ 1
  rw [abs_le]; /-> ⊢ -(E (1 / 524288) - E (-(31 / 524288))) ≤ -1 + E (-(31 / 524288)) ∧ -1 + E (-(31 / 524288)) ≤ E (1 / 524288) - E (-(31 / 524288)) -/ constructor <;> linarith
theorem envW_mod (l) : envW l % LU = LAM := by rw [envW_def]; /-> ⊢ ((l - 2076672) * 140737488355328 + 53000000) % 268435456 = 53000000 -/ omega
theorem envI_mod (l) : envI l % LU = LAM := by rw [envI_def]; /-> ⊢ ((l - 1974272) * 140737488355328 + 53000000) % 268435456 = 53000000 -/ omega
theorem mag_envW (l) : mag 1 (envW l) = E ((l - 2076672 : ℕ) - 20480) := by
  rw [mag, show envW l / LU = (l - 2076672) * 524288 by rw [envW_def]; omega, Nat.cast_mul]; push_cast; /-> ⊢ E (↑(l - 2076672) * 524288 / 524288 - 20480 * 1) = E (↑(l - 2076672) - 20480) -/ ring_nf
theorem envW_ge (l : ℕ) : E (l - OFF) ≤ mag 1 (envW l) := by grw [mag_envW, ← sub_le_cast]; /-> ⊢ E (↑l - 2097152) ≤ E (↑l - ↑2076672 - 20480) -/ exact E_le (by push_cast; /-> ⊢ ↑l - 2097152 ≤ ↑l - 2076672 - 20480 -/ linarith)
theorem envI_ge (l : ℕ) : E (l - OFF) ≤ mag 6 (envI l) := by
  rw [mag, show envI l / LU = (l - 1974272) * 524288 by rw [envI_def]; /-> ⊢ ((l - 1974272) * 140737488355328 + 53000000) / 268435456 = (l - 1974272) * 524288 -/ omega]
  --> ⊢ E (↑l - 2097152) ≤ E (↑((l - 1974272) * 524288) / 524288 - 20480 * ↑6)
  grw [Nat.cast_mul, ← sub_le_cast]; /-> ⊢ E (↑l - 2097152) ≤ E ((↑l - ↑1974272) * ↑524288 / 524288 - 20480 * ↑6) -/ exact E_le (by push_cast; /-> ⊢ ↑l - 2097152 ≤ (↑l - 1974272) * 524288 / 524288 - 20480 * 6 -/ linarith)
theorem dif_cast (a b : ℕ) : (dif a b : ℝ) = |(a : ℝ) - b| := by
  rw [dif_def, Nat.cast_sub (by omega)]; push_cast; /-> ⊢ max ↑a ↑b - min ↑a ↑b = |↑a - ↑b| -/ exact max_sub_min_eq_abs' _ _
theorem iS_eq (w e) : (iS w e : ℝ) - 2 ^ 52 = (-1) ^ (w / LU) * iM w e := by
  have : iM w e < 2 ^ 52 := by rw [iM_def]; /-> ⊢ (if w % 268435456 < 53000000 then fx (min (w / 268435456 - w % 268435456 * 32 - e) 6845104128) % 4503599627370496 else 0) < 2 ^ 52 -/ split_ifs <;> omega
  rcases Nat.mod_two_eq_zero_or_one (w / LU) with h | h <;> simp only [iS_def, signM_def, neg_one_pow_eq, h] <;>
    rw [Nat.cast_sub (by omega)] <;> simp <;> ring

variable [Known]

theorem fx_err (k : ℕ) : |fx k - E (k / 524288)| ≤ 14 + E (k / 524288) / 2 ^ 30 := by
  have hc := abs_lt.1 (Known.corr (k % 524288) (by omega))
  --> hc : -3 < ↑(corr (k % 524288) + 4294967296) - 4294967296 * Real.exp (Real.log 2 * (↑(k % 524288) / 134217728)) ∧ ↑(corr (k % 524288) + 4294967296) - 4294967296 * Real.exp (Real.log 2 * (↑(k % 524288) / 134217728)) < 3
  rw [show ∀ x : ℝ, x / BIT = x / 524288 / 256 by intros; ring, ← E_def] at hc
  --> hc : -3 < ↑(corr (k % 524288) + 4294967296) - 4294967296 * E (↑(k % 524288) / 524288) ∧ ↑(corr (k % 524288) + 4294967296) - 4294967296 * E (↑(k % 524288) / 524288) < 3
  have : (k : ℝ) / 524288 = (k / 524288 : ℕ) + (k % 524288 : ℕ) / 524288 := by field_simp; norm_cast; /-> ⊢ k = 524288 * (k / 524288) + k % 524288 -/ omega
  real hy : k % 524288 ≤ 524288
  --> hy : ↑(k % 524288) ≤ 524288
  have e1 := one_le_E (x := (k % 524288 : ℕ) / 524288) (by positivity)
  --> e1 : 1 ≤ E (↑(k % 524288) / 524288)
  have e2 := (E_le (x := (k % 524288 : ℕ) / 524288) (by linarith)).trans E_one
  --> e2 : E (↑(k % 524288) / 524288) ≤ 1.003
  have t1 := ex_ge (k / 524288); have t2 := ex_lt (k / 524288); have t0 := E_pos (k / 524288 : ℕ)
  --> t1 : E ↑(k / 524288) ≤ ↑(ex (k / 524288));  t2 : ↑(ex (k / 524288)) < E ↑(k / 524288) + 1
  --> t0 : 0 < E ↑(k / 524288)
  simp only [fx_def, this, E_add, Nat.cast_add]; clear this hy
  --> ⊢ |↑(ex (k / 524288)) + ↑(ex (k / 524288) / 4096 * corr (k % 524288) / 1048576) - E ↑(k / 524288) * E (↑(k % 524288) / 524288)| ≤ 14 + E ↑(k / 524288) * E (↑(k % 524288) / 524288) / 2 ^ 30
  generalize corr _ = c at *; generalize ex _ = t at *; generalize E (_ / _) = e at *; generalize E _ = T at *
  --> c t : ℕ;  e : ℝ;  e1 : 1 ≤ e;  e2 : e ≤ 1.003
  --> hc : -3 < ↑(c + 4294967296) - 4294967296 * e ∧ ↑(c + 4294967296) - 4294967296 * e < 3;  T : ℝ
  --> t0 : 0 < T;  t1 : T ≤ ↑t;  t2 : ↑t < T + 1
  --> ⊢ |↑t + ↑(t / 4096 * c / 1048576) - T * e| ≤ 14 + T * e / 2 ^ 30
  obtain ⟨a1, a2⟩ := div_bounds t 4096
  --> a1 : ↑(t / 4096) * ↑4096 ≤ ↑t;  a2 : ↑t + 1 ≤ ↑(t / 4096) * ↑4096 + ↑4096
  obtain ⟨b1, b2⟩ := div_bounds (t / 4096 * c) 1048576
  --> b1 : ↑(t / 4096 * c / 1048576) * ↑1048576 ≤ ↑(t / 4096 * c)
  --> b2 : ↑(t / 4096 * c) + 1 ≤ ↑(t / 4096 * c / 1048576) * ↑1048576 + ↑1048576
  have c0 := c.cast_nonneg (α := ℝ)
  --> c0 : 0 ≤ ↑c
  push_cast at *
  --> a1 : ↑(t / 4096) * 4096 ≤ ↑t;  a2 : ↑t + 1 ≤ ↑(t / 4096) * 4096 + 4096
  --> hc : -3 < ↑c + 4294967296 - 4294967296 * e ∧ ↑c + 4294967296 - 4294967296 * e < 3
  --> b1 : ↑(t / 4096 * c / 1048576) * 1048576 ≤ ↑(t / 4096) * ↑c
  --> b2 : ↑(t / 4096) * ↑c + 1 ≤ ↑(t / 4096 * c / 1048576) * 1048576 + 1048576
  rw [abs_le]; /-> ⊢ -(14 + T * e / 2 ^ 30) ≤ … ∧ ↑t + ↑(t / 4096 * c / 1048576) - T * e ≤ 14 + T * e / 2 ^ 30 -/ constructor <;> nlinarith [hc.1, hc.2]

theorem fx_err' {k : ℕ} (x : ℤ) (h : k = x.toNat) : |fx k - E (x / 524288)| ≤ 15.1 + E (x / 524288) / 2 ^ 30 := by
  have := fx_err k
  --> this : |↑(fx k) - E (↑k / 524288)| ≤ 14 + E (↑k / 524288) / 2 ^ 30
  rcases le_total 0 x with c | c
  --> c : 0 ≤ x
  · rw [show x = k by omega]; push_cast; /-> ⊢ |↑(fx k) - E (↑k / 524288)| ≤ 15.1 + E (↑k / 524288) / 2 ^ 30 -/ linarith
  --> c : x ≤ 0
  · have := E_pos (x / 524288)
    --> this : 0 < E (↑x / 524288)
    have := E_le_one (x := x / 524288) (by rify at c; /-> c : ↑x ≤ 0  ⊢ ↑x / 524288 ≤ 0 -/ linarith)
    --> this : E (↑x / 524288) ≤ 1
    obtain rfl : k = 0 := by omega
    --> ⊢ |↑(fx 0) - E (↑x / 524288)| ≤ 15.1 + E (↑x / 524288) / 2 ^ 30
    simp [abs_le] at *; /-> this : -(2 ^ 30)⁻¹ ≤ ↑(fx 0) - 1 + 14 ∧ ↑(fx 0) ≤ 14 + (2 ^ 30)⁻¹ + 1  ⊢ -(E (↑x / 524288) / 2 ^ 30) ≤ ↑(fx 0) - E (↑x / 524288) + 15.1 ∧ ↑(fx 0) ≤ 15.1 + E (↑x / 524288) / 2 ^ 30 + E (↑x / 524288) -/ grind

theorem E_le_51 {x : ℤ} (h : x ≤ 51 * BIT) : E (x / 524288) ≤ 2 ^ 51 := by
  rw [E_two]; /-> ⊢ E (↑x / 524288) ≤ E (↑51 * 256) -/ exact E_le (by rify at h; push_cast; /-> h : ↑x ≤ 51 * 134217728  ⊢ ↑x / 524288 ≤ 51 * 256 -/ linarith)

theorem in_units (w e : ℕ) : ∃ A M m : ℝ, mid 6 w = (-1) ^ (w / LU) * M * un e ∧ rad 6 w = (A - M) * un e ∧
    0 ≤ m ∧ m ≤ M ∧ M ≤ A ∧ m ≤ 2 ^ 51 ∧ |iM w e - m| ≤ 15.1 + m / 2 ^ 30 ∧ (w / LU - e ≤ 6845104128 → m = M ∧ A ≤ 2 ^ 51) ∧
    (|fx (min (w / LU - e) 6979321856) - A| ≤ 15.1 + A / 2 ^ 30 ∨ 6845104128 < w / LU - e ∧ (2 : ℝ) ^ 52 - 2 ^ 23 ≤ fx (min (w / LU - e) 6979321856)) := by
  let a : ℤ := (w / LU : ℕ) - e
  let b : ℤ := a - (w % LU : ℕ) * 32
  have hA : mag 6 w = E (a / 524288) * un e := by
    simp only [mag, un, ← E_add, a, Int.cast_sub, Int.cast_natCast]; /-> ⊢ E (↑(w / 268435456) / 524288 - 20480 * ↑6) = E ((↑(w / 268435456) - ↑e) / 524288 + (↑e / 524288 - 122880)) -/ ring_nf
  have hM : amid 6 w = (if w % LU < LAM then E (b / 524288) else 0) * un e := by
    simp only [amid, hA, un, ite_mul, ← E_add, b, Int.cast_sub, Int.cast_mul, Int.cast_natCast]; /-> ⊢ (if w % 268435456 < 53000000 then E (↑a / 524288 + (↑e / 524288 - 122880) + -↑(w % 268435456) / 16384) else 0) = if w % 268435456 < 53000000 then E ((↑a - ↑(w % 268435456) * ↑32) / 524288 + (↑e / 524288 - 122880)) else 0 * E (↑e / 524288 - 122880) -/ ring_nf
  have hm := E_le_51 (min_le_right b _)
  --> hm : E (↑(min b (51 * 134217728)) / 524288) ≤ 2 ^ 51
  refine ⟨E (a / 524288), _, if w % LU < LAM then E ((min b (51 * BIT) : ℤ) / 524288) else 0, by rw [mid, hM, mul_assoc],
    by rw [rad, hA, hM, sub_mul], by positivity, ?_, ?_, ?_, ?_, fun h => ⟨by rw [min_eq_left (by omega)], E_le_51 (by omega)⟩, ?_⟩
  --> ⊢ (if w % 268435456 < 53000000 then E (↑(min b (51 * 134217728)) / 524288) else 0) ≤ if w % 268435456 < 53000000 then E (↑b / 524288) else 0
  · split_ifs <;> gcongr; /-> h✝ : w % 268435456 < 53000000  ⊢ min b (51 * 134217728) ≤ b -/ omega
  --> ⊢ (if w % 268435456 < 53000000 then E (↑b / 524288) else 0) ≤ E (↑a / 524288)
  · split_ifs; gcongr; omega; /-> h✝ : ¬w % 268435456 < 53000000  ⊢ 0 ≤ E (↑a / 524288) -/ positivity
  --> ⊢ (if w % 268435456 < 53000000 then E (↑(min b (51 * 134217728)) / 524288) else 0) ≤ 2 ^ 51
  · split_ifs; exact hm; /-> h✝ : ¬w % 268435456 < 53000000  ⊢ 0 ≤ 2 ^ 51 -/ positivity
  --> ⊢ |↑(iM w e) - if w % 268435456 < 53000000 then E (↑(min b (51 * 134217728)) / 524288) else 0| ≤ 15.1 + (if w % 268435456 < 53000000 then E (↑(min b (51 * 134217728)) / 524288) else 0) / 2 ^ 30
  · rw [iM_def]; split_ifs
    --> h✝ : w % 268435456 < 53000000
    --> ⊢ |↑(fx (min (w / 268435456 - w % 268435456 * 32 - e) 6845104128) % 4503599627370496) - …| ≤ 15.1 + … / 2 ^ 30
    · have := fx_err' (k := min (w / LU - w % LU * 32 - e) 6845104128) (min b (51 * BIT)) (by omega)
      --> this : |↑(fx (min (w / 268435456 - w % 268435456 * 32 - e) 6845104128)) - E (↑(min b (51 * 134217728)) / 524288)| ≤ 15.1 + E (↑(min b (51 * 134217728)) / 524288) / 2 ^ 30
      rwa [Nat.mod_eq_of_lt (a := fx _)]
      --> ⊢ fx (min (w / 268435456 - w % 268435456 * 32 - e) 6845104128) < 4503599627370496
      rify; /-> ⊢ ↑(fx (min (w / 268435456 - w % 268435456 * 32 - e) 6845104128)) < 4503599627370496 -/ linarith [(abs_le.1 this).2]
    --> h✝ : ¬w % 268435456 < 53000000  ⊢ |↑0 - 0| ≤ 15.1 + 0 / 2 ^ 30
    · norm_num
  --> ⊢ |… - E (↑a / 524288)| ≤ 15.1 + E (↑a / 524288) / 2 ^ 30 ∨ …
  · by_cases h : w / LU - e ≤ 6979321856
    --> h : w / 268435456 - e ≤ 6979321856
    · exact .inl (fx_err' _ (by omega))
    --> h : ¬w / 268435456 - e ≤ 6979321856
    · refine .inr ⟨by omega, ?_⟩
      --> ⊢ 2 ^ 52 - 2 ^ 23 ≤ ↑(fx (min (w / 268435456 - e) 6979321856))
      have := (abs_le.1 (fx_err 6979321856)).1
      --> this : -(14 + E (↑6979321856 / 524288) / 2 ^ 30) ≤ ↑(fx 6979321856) - E (↑6979321856 / 524288)
      rw [show E _ = 2 ^ 52 by rw [E_two]; norm_num] at this
      --> this : -(14 + 2 ^ 52 / 2 ^ 30) ≤ ↑(fx 6979321856) - 2 ^ 52
      rw [min_eq_right (by omega)]; /-> ⊢ 2 ^ 52 - 2 ^ 23 ≤ ↑(fx 6979321856) -/ linarith

theorem item_sub {w e} (h : iW w e < 2 ^ 51 + 2 ^ 24) : Sub (mid 6 w) (rad 6 w) ((iS w e - 2 ^ 52) * un e) (iW w e * un e) := by
  obtain ⟨A, M, m, h1, h2, h3, h4, h5, h6, h7, h8, -⟩ := in_units w e
  --> A M m : ℝ;  h1 : mid 6 w = (-1) ^ (w / 268435456) * M * un e;  h2 : rad 6 w = (A - M) * un e
  --> h3 : 0 ≤ m;  h4 : m ≤ M;  h5 : M ≤ A;  h6 : m ≤ 2 ^ 51;  h7 : |↑(iM w e) - m| ≤ 15.1 + m / 2 ^ 30
  --> h8 : w / 268435456 - e ≤ 6845104128 → m = M ∧ A ≤ 2 ^ 51
  rw [iW_def] at h ⊢; split_ifs at h ⊢ with c; swap; /-> c : ¬w / 268435456 - e ≤ 6845104128;  h : 4503599627370496 < 2 ^ 51 + 2 ^ 24  ⊢ Sub (mid 6 w) (rad 6 w) ((↑(iS w e) - 2 ^ 52) * un e) (↑4503599627370496 * un e) -/ omega
  --> c : w / 268435456 - e ≤ 6845104128;  h : widthM w (iA w e) (iM w e) < 2 ^ 51 + 2 ^ 24
  --> ⊢ Sub (mid 6 w) (rad 6 w) ((↑(iS w e) - 2 ^ 52) * un e) (↑(widthM w (iA w e) (iM w e)) * un e)
  obtain ⟨rfl, -⟩ := h8 c; have u := un_pos e
  --> h1 : mid 6 w = (-1) ^ (w / 268435456) * m * un e;  h2 : rad 6 w = (A - m) * un e;  h4 : m ≤ m
  --> h5 : m ≤ A;  h8 : w / 268435456 - e ≤ 6845104128 → m = m ∧ A ≤ 2 ^ 51;  u : 0 < un e
  have g : mag 6 w = A * un e := by have := abs_mid 6 w; simp [h1, abs_of_nonneg h3, abs_of_pos u] at this; rw [rad] at h2; /-> h2 : mag 6 w - amid 6 w = (A - m) * un e;  this : m * un e = amid 6 w -/ linarith
  have a : A ≤ iA w e := by
    rw [iA_def, Nat.mod_eq_of_lt]
    --> ⊢ A ≤ ↑(ex ((w / 268435456 - e) / 524288 + 1))
    · grw [← ex_ge, ← mul_le_mul_iff_left₀ u, ← g, un, ← E_add]; apply E_le
      --> ⊢ ↑(w / 268435456) / 524288 - 20480 * ↑6 ≤ ↑((w / 268435456 - e) / 524288 + 1) + (↑e / 524288 - 122880)
      real k : w / LU ≤ ((w / LU - e) / 524288 + 1) * 524288 + e
      --> k : ↑(w / 268435456) ≤ (↑((w / 268435456 - e) / 524288) + 1) * 524288 + ↑e
      push_cast; /-> ⊢ ↑(w / 268435456) / 524288 - 20480 * 6 ≤ ↑((w / 268435456 - e) / 524288) + 1 + (↑e / 524288 - 122880) -/ linarith
    --> ⊢ ex ((w / 268435456 - e) / 524288 + 1) < 4503599627370496
    · grw [← Nat.cast_lt (α := ℝ), ex_lt, c, Nat.cast_add_one, E_add, E_one, show E _ = 2 ^ 51 by rw [E_two]; norm_num]; /-> ⊢ 2 ^ 51 * 1.003 + 1 ≤ ↑4503599627370496 -/ norm_num
  have r := @rad_le 6 w; rw [h2, g, mul_right_comm, mul_le_mul_iff_left₀ u] at r
  --> r : w % 268435456 < 53000000 → A - m ≤ A * (↑(w % 268435456) * 45 / 268435456)
  rw [h1, h2, iS_eq, widthM_def]; refine .scale ?_ u
  --> ⊢ Sub ((-1) ^ (w / 268435456) * m) (A - m) ((-1) ^ (w / 268435456) * ↑(iM w e)) ↑((if 1048576 ≤ w % 268435456 then iA w e - iM w e else (iA w e / 65536 + 1) * (w % 268435456 * 45) / 4096) + (iA w e / 134217728 + 48))
  clear h h1 h2 g h8 c; generalize iA w e = x at *; generalize w % LU = n at *
  --> x : ℕ;  a : A ≤ ↑x;  n : ℕ;  r : n < 53000000 → A - m ≤ A * (↑n * 45 / 268435456)
  --> ⊢ Sub ((-1) ^ (w / 268435456) * m) (A - m) … ↑((if 1048576 ≤ n then x - iM w e else (x / 65536 + 1) * (n * 45) / 4096) + (x / 134217728 + 48))
  have k := (div_bounds x BIT).2; obtain ⟨_, _⟩ := abs_le.1 h7
  --> k : ↑x + 1 ≤ ↑(x / 134217728) * ↑134217728 + ↑134217728;  left✝ : -(15.1 + m / 2 ^ 30) ≤ ↑(iM w e) - m
  --> right✝ : ↑(iM w e) - m ≤ 15.1 + m / 2 ^ 30
  simp only [Sub, ← mul_sub, abs_mul, abs_neg_one_pow, one_mul]; grw [abs_sub_comm, h7]; split_ifs <;> push_cast at k ⊢
  --> k : ↑x + 1 ≤ ↑(x / 134217728) * 134217728 + 134217728;  h✝ : 1048576 ≤ n
  --> ⊢ 15.1 + m / 2 ^ 30 + (A - m) ≤ ↑(x - iM w e) + (↑(x / 134217728) + 48)
  · linarith [sub_le_cast x (iM w e)]
  --> k : ↑x + 1 ≤ ↑(x / 134217728) * 134217728 + 134217728;  h✝ : ¬1048576 ≤ n
  --> ⊢ 15.1 + m / 2 ^ 30 + (A - m) ≤ ↑((x / 65536 + 1) * (n * 45) / 4096) + (↑(x / 134217728) + 48)
  have p := (div_bounds x 65536).2; have q := (div_bounds ((x / 65536 + 1) * (n * 45)) 4096).2; push_cast at p q
  --> p : ↑x + 1 ≤ ↑(x / 65536) * 65536 + 65536
  --> q : (↑(x / 65536) + 1) * (↑n * 45) + 1 ≤ ↑((x / 65536 + 1) * (n * 45) / 4096) * 4096 + 4096
  nlinarith [r (by omega), n.cast_nonneg (α := ℝ)]

theorem fits_sub {w n p r e} (h : fits w n p r e ≠ 0) :
    r < 2 ^ 51 + 2 ^ 24 ∧ Sub ((p - n * 2 ^ 52) * un e) (r * un e) (mid 6 w) (rad 6 w) := by
  obtain ⟨A, M, m, h1, h2, h3, h4, h5, h6, h7, h9, h8⟩ := in_units w e
  --> A M m : ℝ;  h1 : mid 6 w = (-1) ^ (w / 268435456) * M * un e;  h2 : rad 6 w = (A - M) * un e
  --> h3 : 0 ≤ m;  h4 : m ≤ M;  h5 : M ≤ A;  h6 : m ≤ 2 ^ 51;  h7 : |↑(iM w e) - m| ≤ 15.1 + m / 2 ^ 30
  --> h9 : w / 268435456 - e ≤ 6845104128 → m = M ∧ A ≤ 2 ^ 51
  --> h8 : |↑(fx (min (w / 268435456 - e) 6979321856)) - A| ≤ 15.1 + A / 2 ^ 30 ∨ 6845104128 < w / 268435456 - e ∧ 2 ^ 52 - 2 ^ 23 ≤ ↑(fx (min (w / 268435456 - e) 6979321856))
  simp only [fits_def, ite_ne_right_iff] at h; obtain ⟨⟨c, h⟩, -⟩ := h
  --> c : w / 268435456 - e ≤ 6845104128
  --> h : dif (p + w / 268435456 % 2 * 2 * iM w e) (n * 4503599627370496 + iM w e) + r + iM w e + (fx (min (w / 268435456 - e) 6979321856) / 134217728 + 48) ≤ fx (min (w / 268435456 - e) 6979321856)
  obtain ⟨rfl, h9⟩ := h9 c
  --> h9✝ : A ≤ 2 ^ 51;  h1 : mid 6 w = (-1) ^ (w / 268435456) * m * un e;  h2 : rad 6 w = (A - m) * un e
  --> h4 : m ≤ m;  h5 : m ≤ A;  h9 : w / 268435456 - e ≤ 6845104128 → m = m ∧ A ≤ 2 ^ 51
  obtain ⟨_, _⟩ := abs_le.1 (h8.resolve_right (by omega)); obtain ⟨_, _⟩ := abs_le.1 h7
  --> left✝¹ : -(15.1 + A / 2 ^ 30) ≤ ↑(fx (min (w / 268435456 - e) 6979321856)) - A
  --> right✝¹ : ↑(fx (min (w / 268435456 - e) 6979321856)) - A ≤ 15.1 + A / 2 ^ 30
  --> left✝ : -(15.1 + m / 2 ^ 30) ≤ ↑(iM w e) - m;  right✝ : ↑(iM w e) - m ≤ 15.1 + m / 2 ^ 30
  generalize fx _ = a at *
  --> a : ℕ;  h8 : |↑a - A| ≤ 15.1 + A / 2 ^ 30 ∨ 6845104128 < w / 268435456 - e ∧ 2 ^ 52 - 2 ^ 23 ≤ ↑a
  --> h : … + (a / 134217728 + 48) ≤ a;  left✝ : -(15.1 + A / 2 ^ 30) ≤ ↑a - A
  --> right✝ : ↑a - A ≤ 15.1 + A / 2 ^ 30
  have : a < 2 ^ 51 + 2 ^ 24 := by rify; /-> ⊢ ↑a < 2 ^ 51 + 2 ^ 24 -/ linarith
  refine ⟨by omega, ?_⟩
  --> ⊢ Sub ((↑p - ↑n * 2 ^ 52) * un e) (↑r * un e) (mid 6 w) (rad 6 w)
  rw [h1, h2]; refine .scale ?_ (un_pos e)
  --> ⊢ Sub (↑p - ↑n * 2 ^ 52) (↑r) ((-1) ^ (w / 268435456) * m) (A - m)
  real h := h; rw [dif_cast] at h
  --> h : |↑… - ↑(n * 4503599627370496 + iM w e)| + ↑r + ↑(iM w e) + (↑(a / 134217728) + 48) ≤ ↑a
  real k : a ≤ a / BIT * BIT + BIT
  --> k : ↑a ≤ ↑(a / 134217728) * 134217728 + 134217728
  rw [Sub, ← le_sub_iff_add_le, abs_le, neg_one_pow_eq]
  --> ⊢ -(A - m - ↑r) ≤ ↑p - ↑n * 2 ^ 52 - (if w / 268435456 % 2 = 0 then 1 else -1) * m ∧ ↑p - ↑n * 2 ^ 52 - (if w / 268435456 % 2 = 0 then 1 else -1) * m ≤ A - m - ↑r
  generalize hx : (_ - _ : ℝ) = x at h
  --> x : ℝ;  hx : ↑(p + w / 268435456 % 2 * 2 * iM w e) - ↑(n * 4503599627370496 + iM w e) = x
  --> h : |x| + ↑r + ↑(iM w e) + (↑(a / 134217728) + 48) ≤ ↑a
  have := le_abs_self x; have := neg_abs_le x
  --> this✝ : x ≤ |x|;  this : -|x| ≤ x
  rcases Nat.mod_two_eq_zero_or_one (w / LU) with s | s <;> norm_num [s] at hx ⊢ <;> constructor <;> linarith

theorem toWord_good {n p r e t} (h : toWord n p r e ≠ 0) (ht : r < 2 ^ 51 + 2 ^ 24 → |t - (p - n * 2 ^ 52) * un e| ≤ r * un e) :
    Good (toWord n p r e) t := by
  revert h; rw [toWord_def]; extract_lets m k lm la d w
  --> m k lm la d w : ℕ
  --> ⊢ (if 268435456 ≤ w then w else 53000000) * fits ((if 268435456 ≤ w then w else 53000000) + 14411518807585587200) n p r e ≠ 0 → Good ((if 268435456 ≤ w then w else 53000000) * fits ((if 268435456 ≤ w then w else 53000000) + 14411518807585587200) n p r e) t
  have : (if LU ≤ w then w else LAM) % LU ≤ LAM := by clear_value lm la; split_ifs <;> omega
  generalize ite (LU ≤ w) _ _ = v at *
  --> v : ℕ;  this : v % 268435456 ≤ 53000000
  --> ⊢ v * fits (v + 14411518807585587200) n p r e ≠ 0 → Good (v * fits (v + 14411518807585587200) n p r e) t
  intro h; have h := right_ne_zero_of_mul h
  --> h✝ : v * fits (v + 14411518807585587200) n p r e ≠ 0;  h : fits (v + 14411518807585587200) n p r e ≠ 0
  rw [show fits _ _ _ _ _ = 1 by simp only [fits_def, ite_ne_right_iff] at h ⊢; exact if_pos h.1, mul_one]
  --> ⊢ Good v t
  exact ⟨this, In_up.1 ((fits_sub h).2.mem (ht (fits_sub h).1))⟩

theorem sum_good {n e} {t : ℕ → ℝ} {p r : ℕ → ℕ} (k : ∀ i < n, r i < 2 ^ 51 + 2 ^ 24 → |t i - (p i - 2 ^ 52) * un e| ≤ r i * un e) :
    let w := toWord n (∑ i ∈ range n, p i) (∑ i ∈ range n, r i) e; w ≠ 0 → Good w (∑ i ∈ range n, t i) := fun h => toWord_good h fun l => by
  --> ⊢ |∑ i ∈ range n, t i - (↑(∑ i ∈ range n, p i) - ↑n * 2 ^ 52) * un e| ≤ ↑(∑ i ∈ range n, r i) * un e
  simpa [← sum_mul] using abs_sum_le fun i hi => k i (mem_range.1 hi) ((single_le_sum (by simp) hi).trans_lt l)
theorem rough_good {n e} {t : ℕ → ℝ} {p r : ℕ → ℕ} (k : ∀ i < n, r i < 2 ^ 51 + 2 ^ 24 → |t i - (p i - 2 ^ 52) * un e| ≤ r i * un e) (h : n < 256) :
    let w := roughWord n (∑ i ∈ range n, rough (p i) (r i)) e; w ≠ 0 → Good w (∑ i ∈ range n, t i) := by
  have : ∑ i ∈ range n, (min (r i) 9007199254740992 / 536870912 + 2) < WW := by grw [sum_le_card_nsmul _ _ (2 ^ 24 + 2) (by omega)]; simp; /-> ⊢ n * 16777218 < 4294967296 -/ omega
  simp only [rough_def, roughWord_def]
  rw [sum_add_distrib, ← sum_mul, Nat.mul_add_mod_of_lt this, add_comm, Nat.add_mul_div_right _ _ (by simp), Nat.div_eq_of_lt this, zero_add, sum_mul, sum_mul]
  --> ⊢ toWord n (∑ i ∈ range n, (p i + 268435456) / 536870912 * 536870912) (∑ i ∈ range n, (min (r i) 9007199254740992 / 536870912 + 2) * 536870912) e ≠ 0 → Good (toWord n (∑ i ∈ range n, (p i + 268435456) / 536870912 * 536870912) (∑ i ∈ range n, (min (r i) 9007199254740992 / 536870912 + 2) * 536870912) e) (∑ i ∈ range n, t i)
  refine sum_good fun i hi l => (Sub.scale ?_ (un_pos e)).mem (k i hi (by omega))
  --> i : ℕ;  hi : i < n;  l : (min (r i) 9007199254740992 / 536870912 + 2) * 536870912 < 2 ^ 51 + 2 ^ 24
  --> ⊢ Sub (↑(p i) - 2 ^ 52) (↑(r i)) (↑((p i + 268435456) / 536870912 * 536870912) - 2 ^ 52) ↑(… * 536870912)
  rw [Sub, sub_sub_sub_cancel_right, ← dif_cast, ← Nat.cast_add, Nat.cast_le, dif_def]; /-> ⊢ max (p i) … - min (p i) ((p i + 268435456) / 536870912 * 536870912) + r i ≤ … * 536870912 -/ omega

def coefR (c : ℕ) : ℝ := (-1) ^ c * (c / 2 : ℕ)

theorem intW_good {c} (h : intW c ≠ 0) : Good (intW c) (coefR c) := by
  revert h; rw [intW_def]; extract_lets k w
  --> k w : ℕ
  --> ⊢ (if c = 2 then 2882303761517117440 else if w = 0 ∨ 4503599627370496 < c / 2 * pow2 k then 0 else w + 2882303761517117440) ≠ 0 → Good (if c = 2 then 2882303761517117440 else if w = 0 ∨ 4503599627370496 < c / 2 * pow2 k then 0 else w + 2882303761517117440) (coefR c)
  split_ifs with a b
  --> a : c = 2  ⊢ 2882303761517117440 ≠ 0 → Good 2882303761517117440 (coefR c)
  · simp [a, Good, In, one_word, coefR]
  --> a : ¬c = 2;  b : w = 0 ∨ 4503599627370496 < c / 2 * pow2 k  ⊢ 0 ≠ 0 → Good 0 (coefR c)
  · simp
  --> a : ¬c = 2;  b : ¬(w = 0 ∨ 4503599627370496 < c / 2 * pow2 k)
  --> ⊢ w + 2882303761517117440 ≠ 0 → Good (w + 2882303761517117440) (coefR c)
  have : Good w (coefR c / E 20480) := toWord_good (not_or.1 b).1 fun _ => by
    --> x✝ : slop k < 2 ^ 51 + 2 ^ 24
    --> ⊢ |coefR c / E 20480 - (↑(4503599627370496 + c / 2 * pow2 k - c % 2 * 2 * (c / 2 * pow2 k)) - ↑1 * 2 ^ 52) * un ((400 - k) * 134217728)| ≤ ↑(slop k) * un ((400 - k) * 134217728)
    have : un ((400 - k) * BIT) = 1 / 2 ^ k / E 20480 := by
      rw [un, E_two, ← E_zero, ← E_sub, ← E_sub, Nat.cast_mul, Nat.cast_sub (by omega)]; push_cast; /-> ⊢ E ((400 - ↑k) * 134217728 / 524288 - 122880) = E (0 - ↑k * 256 - 20480) -/ ring_nf
    have hc : c / 2 * 2 ^ k ≤ 2 ^ 52 := by rw [pow2_def] at b; /-> b : ¬(w = 0 ∨ 4503599627370496 < c / 2 * 2 ^ k) -/ omega
    rw [this, pow2_def, coefR, neg_one_pow_eq]
    --> ⊢ |(if c % 2 = 0 then 1 else -1) * ↑(c / 2) / E 20480 - (↑(4503599627370496 + c / 2 * 2 ^ k - c % 2 * 2 * (c / 2 * 2 ^ k)) - ↑1 * 2 ^ 52) * (1 / 2 ^ k / E 20480)| ≤ ↑(slop k) * (1 / 2 ^ k / E 20480)
    rcases Nat.mod_two_eq_zero_or_one c with s | s <;> rw [s, Nat.cast_sub (by omega)] <;> norm_num <;> field_simp <;> ring_nf <;> simp
  have one : In 0 ONE (E 20480) := by simp only [In, mid, neg_one_pow_eq]; /-> ⊢ |E 20480 - (if True then 1 else -1) * amid 0 2882303761517117440| ≤ rad 0 2882303761517117440 -/ norm_num [rad, amid, mag]
  exact fun _ => ⟨by have := this.1; omega, by simpa [(E_pos _).ne'] using this.2.mul one (by omega)⟩
end RN
namespace RN
open Finset Sealed Function
open scoped Classical

variable {V V' : Type} (K : ℕ → V → V → ℝ) (A : Set V) (G : ℕ → (ℕ → V) → ℝ)

def sumIf (p : V → Prop) (f : V → ℝ) : ℝ := ∑' y, if p y then f y else 0
def New (k : ℕ) (x : ℕ → V) (y : V) : Prop := ∀ i < k, y ≠ x i
def Inj (k : ℕ) (x : ℕ → V) : Prop := ∀ i < k, ∀ j < k, x i = x j → i = j
def leafF (j : ℕ) (a b : V) : ℝ := if j < 20 then K j a b else
  sumIf (· ∈ A) (fun y => K (2 * (j - 20)) a y * K 0 y b) - if j = 20 then (if a = b then 1 else 0) else K (2 * (j - 20) + 1) a b
def facF (f : ℕ) (x : ℕ → V) : ℝ := if f = 0 then 1 else G (fNode f) fun i => x (slot f i)
def termF (v t : ℕ) (x : ℕ → V) : ℝ := coefR (coef t) * ∏ q ∈ range 5, facF G (tFac v t q) x
def bodyF (v : ℕ) (x : ℕ → V) : ℝ := ∑ t ∈ range (numTerms v), termF G v (term0 v + t) x
def stepF (v : ℕ) (x : ℕ → V) : ℝ := if kind v = 0 then leafF K A (prim v) (x 0) (x (arity v - 1)) else
  if kind v = 2 then sumIf (fun y => y ∈ A ∧ New (arity v) x y) fun y => bodyF G v (update x 4 y) else bodyF G v x
/-- The value of node `v` of the plan, with kernels `K` and sums over `A`. -/
@[irreducible] def F (v : ℕ) : (ℕ → V) → ℝ := stepF K A (fun u => if u < v then F u else 0) v

def Used (v a : ℕ) : Prop := a < arity v ∨ a = 4 ∧ kind v = 2
def InjU (v : ℕ) (x : ℕ → V) : Prop := ∀ i j, Used v i → Used v j → x i = x j → i = j
def Code (f k : ℕ) : Prop := nth (fMask f) 7 = k ∧ fPerm f < fact k ∧ 0 < k ∧ k ≤ 4
structure View (f : ℕ) : Prop where
  top : f / 67108864 = fBaseD (fNode f) * 2 + parity (fNode f)
  code : Code f (arity (fNode f))
  node : fNode f < nNode
structure FacOK (v f : ℕ) : Prop extends View f where
  lt : fNode f < v
  twin : lastTwin (fNode f) < v + kind v / 3
  mask : fMask f / 16 = used v 4
  slots : ∀ i < arity (fNode f), Used v (slot f i)

theorem used_eq (v a) : used v a = 1 ↔ Used v a := by rw [used_def, ite_one, Used]
theorem code_mod (f) : fMask (f % 1024) = fMask f ∧ fPerm (f % 1024) = fPerm f ∧ ∀ i, slot (f % 1024) i = slot f i := by
  simp [fMask_def, fPerm_def, slot_def]; /-> ⊢ f % 1024 / 32 % 32 = f / 32 % 32 -/ omega
theorem sel_eq (x : ℕ → ℕ) (y) {i} (h : i < 5) : sel i (x 0) (x 1) (x 2) (x 3) y = update x 4 y i := by interval_cases i <;> simp [sel_def]
theorem sel4_eq (x : ℕ → ℕ) {i} (h : i < 4) : sel4 i (x 0) (x 1) (x 2) (x 3) = x i := by interval_cases i <;> simp [sel4_def]
theorem taken_eq {k} (h : 0 < k ∧ k ≤ 4) (y) (x : ℕ → ℕ) : taken k y (x 0) (x 1) (x 2) (x 3) = if New k x y then 0 else 1 := by
  obtain ⟨a, b⟩ := h
  --> a : 0 < k;  b : k ≤ 4
  interval_cases k <;> simp only [taken_def, New, Nat.forall_lt_succ_right] <;> grind
theorem sumIf_eq (s : Finset V) {p f} (h : ∀ y, p y ↔ y ∈ s) : sumIf p f = ∑ y ∈ s, f y := by
  simp only [sumIf, h]; rw [tsum_eq_sum (s := s) fun _ k => if_neg k]; /-> ⊢ (∑ b ∈ s, if b ∈ s then f b else 0) = ∑ y ∈ s, f y -/ simp
theorem sumIf_map {p q f f' c} (g : V → V') (h : Set.BijOn g {y | p y} {y | q y}) (e : ∀ y, p y → f' (g y) = c * f y) :
    sumIf q f' = c * sumIf p f := by
  have {V : Type} (p : V → Prop) (f) : sumIf p f = ∑' y : {y | p y}, f y := by rw [_root_.tsum_subtype]; /-> ⊢ sumIf p f = ∑' (x : V), {y | p y}.indicator f x -/ rfl
  rw [this, this, ← h.equiv.tsum_eq, ← tsum_mul_left]; /-> ⊢ ∑' (c : ↑{y | p y}), f' ↑((Set.BijOn.equiv g h) c) = ∑' (x : ↑{y | p y}), c * f ↑x -/ exact tsum_congr fun y => e y y.2

variable [Known] {v t q f k : ℕ}

theorem ar (h : v < nNode) : 0 < arity v ∧ arity v ≤ 4 := by have := Known.node v h; /-> this : 0 < arity v ∧ arity v ≤ 4 ∧ kind v < 4 ∧ parity v < 2 ∧ 44 ≤ degree v ∧ degree v ≤ 2000 ∧ Sealed.inner v + arity v ≤ 8 -/ omega
theorem used_four (h : v < nNode) : used v 4 = if kind v = 2 then 1 else 0 := by simp [used_def, (ar h).2.not_gt]
theorem Code.ok (h : Code f k) : codeOK (f % 1024) k ≠ 0 := by
  simp only [codeOK_def, code_mod]; /-> ⊢ (if nth (fMask f) 7 = k ∧ fPerm f < fact k ∧ 0 < k ∧ k ≤ 4 then 1 else 0) ≠ 0 -/ exact (if_pos h).trans_ne one_ne_zero
theorem Code.slot (h : Code f k) : (∀ i < k, slot f i < 5) ∧ Inj k (slot f) := by
  have := (Known.slot _ (by omega) k (by have := h.2; omega)).resolve_left h.ok
  --> this : ∀ i < k, Sealed.slot (f % 1024) i < 5 ∧ ∀ j < k, i = j ∨ Sealed.slot (f % 1024) i ≠ Sealed.slot (f % 1024) j
  simp only [code_mod] at this; /-> this : ∀ i < k, Sealed.slot f i < 5 ∧ ∀ j < k, i = j ∨ Sealed.slot f i ≠ Sealed.slot f j -/ grind [Inj]
theorem facOK (h : v < nNode) (ht : t ∈ range (numTerms v)) (hq : q ∈ range 5) (k : tFac v (term0 v + t) q ≠ 0) :
    FacOK v (tFac v (term0 v + t) q) := by
  have := Known.fac v h _ ((Known.term v h t (mem_range.1 ht)).1 q (mem_range.1 hq))
  --> this : Sealed.facOK v (fac (in0 v + tIn (termW (term0 v + t)) q)) = 1
  rw [← tFac_def] at this; generalize tFac _ _ _ = f at *
  --> f : ℕ;  k : f ≠ 0;  this : Sealed.facOK v f = 1  ⊢ FacOK v f
  simp only [facOK_def, codeOK_def, ite_one, used_eq, view_def] at this
  --> this : f = 0 ∨ f = ((fBaseD (fNode f) * 2 + parity (fNode f)) * 65536 + fNode f) * 1024 + f % 1024 ∧ (nth (fMask f) 7 = arity (fNode f) ∧ fPerm f < fact (arity (fNode f)) ∧ 0 < arity (fNode f) ∧ arity (fNode f) ≤ 4) ∧ fNode f < v ∧ lastTwin (fNode f) < v + kind v / 3 ∧ fMask f / 16 = used v 4 ∧ ∀ i < arity (fNode f), Used v (slot f i)
  obtain ⟨a, b, c, d, e, g⟩ := this.resolve_left k
  --> a : f = ((fBaseD (fNode f) * 2 + parity (fNode f)) * 65536 + fNode f) * 1024 + f % 1024
  --> b : nth (fMask f) 7 = arity (fNode f) ∧ fPerm f < fact (arity (fNode f)) ∧ 0 < arity (fNode f) ∧ arity (fNode f) ≤ 4
  --> c : fNode f < v;  d : lastTwin (fNode f) < v + kind v / 3;  e : fMask f / 16 = used v 4
  --> g : ∀ i < arity (fNode f), Used v (slot f i)
  exact ⟨⟨by have := fNode_def f; omega, b, c.trans h⟩, c, d, e, g⟩
theorem FacOK.inj {x : ℕ → V} (h : FacOK v f) (k : InjU v x) : Inj (arity (fNode f)) fun i => x (slot f i) :=
  fun i a j b e => h.code.slot.2 i a j b (k _ _ (h.slots i a) (h.slots j b) e)
theorem Inj.lin {x : ℕ → V} (h : Inj (arity v) x) (k : kind v ≠ 2) : InjU v x := by grind [Inj, InjU, Used]
theorem Inj.sum {x : ℕ → V} {y} (h : Inj (arity v) x) (hv : v < nNode) (k : New (arity v) x y) : InjU v (update x 4 y) := by
  have := ar hv; unfold Inj InjU Used New at *; /-> h : ∀ i < arity v, ∀ j < arity v, x i = x j → i = j;  k : ∀ i < arity v, y ≠ x i;  this : 0 < arity v ∧ arity v ≤ 4  ⊢ ∀ (i j : ℕ), i < arity v ∨ i = 4 ∧ kind v = 2 → j < arity v ∨ j = 4 ∧ kind v = 2 → update x 4 y i = update x 4 y j → i = j -/ grind

theorem F_eq (h : v < nNode) (x) : F K A v x = if kind v = 0 then leafF K A (prim v) (x 0) (x (arity v - 1)) else
    if kind v = 2 then sumIf (fun y => y ∈ A ∧ New (arity v) x y) fun y => bodyF (F K A) v (update x 4 y) else bodyF (F K A) v x := by
  rw [F, stepF, show bodyF _ v = bodyF (F K A) v from ?_]
  --> ⊢ bodyF (fun u => if u < v then F K A u else 0) v = bodyF (F K A) v
  ext x; unfold bodyF termF facF; congr! 4 with t ht q hq
  --> t : ℕ;  ht : t ∈ range (numTerms v);  q : ℕ;  hq : q ∈ range 5;  a✝ : ¬tFac v (term0 v + t) q = 0
  --> ⊢ (… (fNode (tFac v (term0 v + t) q)) fun i => x (slot (tFac v (term0 v + t) q) i)) = F K A (fNode (tFac v (term0 v + t) q)) fun i => x (slot (tFac v (term0 v + t) q) i)
  simp only [if_pos (facOK h ht hq ‹_›).lt]

theorem F_map {K A K' A' σ} (g : V → V') (hg : Set.BijOn g A A') (hσ : σ ^ 2 = (1 : ℝ))
    (hK : ∀ j < 20, ∀ a ∈ A, ∀ b ∈ A, K' j (g a) (g b) = σ ^ kerPar j * K j a b) (h : v < nNode) {x x'}
    (hx : ∀ i < arity v, x i ∈ A ∧ x' i = g (x i)) : F K' A' v x' = σ ^ parity v * F K A v x := by
  induction v using Nat.strong_induction_on generalizing x x' with | _ v ih
  --> ih : ∀ m < v, m < nNode → ∀ {x : ℕ → V} {x' : ℕ → V'}, (∀ i < arity m, x i ∈ A ∧ x' i = g (x i)) → F K' A' m x' = σ ^ parity m * F K A m x
  have body {x x'} (hx : ∀ i, Used v i → x i ∈ A ∧ x' i = g (x i)) : bodyF (F K' A') v x' = σ ^ parity v * bodyF (F K A) v x := by
    unfold bodyF termF facF; rw [mul_sum]; congr! 1 with t ht
    --> t : ℕ;  ht : t ∈ range (numTerms v)
    --> ⊢ (coefR (coef (term0 v + t)) * ∏ q ∈ range 5, if tFac v (term0 v + t) q = 0 then 1 else F K' A' (fNode (tFac v (term0 v + t) q)) fun i => x' (slot (tFac v (term0 v + t) q) i)) = σ ^ parity v * (coefR (coef (term0 v + t)) * ∏ q ∈ range 5, if tFac v (term0 v + t) q = 0 then 1 else F K A (fNode (tFac v (term0 v + t) q)) fun i => x (slot (tFac v (term0 v + t) q) i))
    rw [mul_left_comm, ← (Known.term v h t (mem_range.1 ht)).2.2.1, ← pow_eq_pow_mod _ hσ, overFacs_def, ← prod_pow_eq_pow_sum, ← prod_mul_distrib]
    --> ⊢ … = coefR (coef (term0 v + t)) * ∏ x_1 ∈ range 5, (σ ^ if tFac v (term0 v + t) x_1 = 0 then 0 else parity (fNode (tFac v (term0 v + t) x_1))) * if tFac v (term0 v + t) x_1 = 0 then 1 else F K A (fNode (tFac v (term0 v + t) x_1)) fun i => x (slot (tFac v (term0 v + t) x_1) i)
    congr! 2 with q hq; split_ifs with k; /-> q : ℕ;  hq : q ∈ range 5;  k : tFac v (term0 v + t) q = 0  ⊢ 1 = σ ^ 0 * 1 -/ simp
    --> q : ℕ;  hq : q ∈ range 5;  k : ¬tFac v (term0 v + t) q = 0
    --> ⊢ (F K' A' (fNode (tFac v (term0 v + t) q)) …) = σ ^ parity (fNode (tFac v (term0 v + t) q)) * F K A (fNode (tFac v (term0 v + t) q)) fun i => x (slot (tFac v (term0 v + t) q) i)
    have o := facOK h ht hq k
    --> o : FacOK v (tFac v (term0 v + t) q)
    exact ih _ o.lt o.node fun i hi => hx _ (o.slots i hi)
  have a := ar h
  --> a : 0 < arity v ∧ arity v ≤ 4
  rw [F_eq _ _ h, F_eq _ _ h]; split_ifs with k0 k2
  --> k0 : kind v = 0
  --> ⊢ leafF K' A' (prim v) (x' 0) (x' (arity v - 1)) = σ ^ parity v * leafF K A (prim v) (x 0) (x (arity v - 1))
  · obtain ⟨a0, e0⟩ := hx 0 a.1; obtain ⟨a1, e1⟩ := hx (arity v - 1) (by omega)
    --> a0 : x 0 ∈ A;  e0 : x' 0 = g (x 0);  a1 : x (arity v - 1) ∈ A
    --> e1 : x' (arity v - 1) = g (x (arity v - 1))
    obtain ⟨p0, -, p1, p2⟩ := Known.kerPar
    --> p0 : kerPar 0 = 1
    --> p1 : ∀ v < nNode, kind v ≠ 0 ∨ parity v = kerPar (if prim v < 20 then prim v else 2 * (prim v - 20) + 1)
    --> p2 : ∀ i < 10, kerPar (2 * i) + kerPar (2 * i + 1) = 1
    have l := Known.leaf v h
    --> l : kind v ≠ 0 ∨ arity v ≤ 2 ∧ (prim v < 20 ∨ 92 ≤ degree v ∧ 0 < Sealed.inner v) ∧ prim v < 30 ∧ (prim v ≠ 1 ∨ arity v = 1)
    rw [e0, e1, (p1 v h).neg_resolve_left k0, leafF, leafF]
    by_cases c : prim v < 20; /-> c : prim v < 20  ⊢ (long) -/ simp [c, hK, a0, a1]
    --> c : ¬prim v < 20  ⊢ (long)
    have p := p2 (prim v - 20) (by omega)
    --> p : kerPar (2 * (prim v - 20)) + kerPar (2 * (prim v - 20) + 1) = 1  ⊢ (long)
    simp only [if_neg c, mul_sub]; congr 1
    --> ⊢ (sumIf (fun x => x ∈ A') fun y => K' (2 * (prim v - 20)) (g (x 0)) y * K' 0 y (g (x (arity v - 1)))) = σ ^ kerPar (2 * (prim v - 20) + 1) * sumIf (fun x => x ∈ A) fun y => K (2 * (prim v - 20)) (x 0) y * K 0 y (x (arity v - 1))
    · refine sumIf_map g hg fun y hy => ?_
      --> y : V;  hy : y ∈ A
      --> ⊢ K' (2 * (prim v - 20)) (g (x 0)) (g y) * K' 0 (g y) (g (x (arity v - 1))) = σ ^ kerPar (2 * (prim v - 20) + 1) * (K (2 * (prim v - 20)) (x 0) y * K 0 y (x (arity v - 1)))
      rw [hK _ (by omega) _ a0 _ hy, hK _ (by omega) _ hy _ a1, mul_mul_mul_comm, ← pow_add, pow_eq_pow_mod _ hσ]
      --> ⊢ σ ^ ((kerPar (2 * (prim v - 20)) + kerPar 0) % 2) * … = σ ^ kerPar (2 * (prim v - 20) + 1) * (K (2 * (prim v - 20)) (x 0) y * K 0 y (x (arity v - 1)))
      congr 2; /-> ⊢ (kerPar (2 * (prim v - 20)) + kerPar 0) % 2 = kerPar (2 * (prim v - 20) + 1) -/ omega
    --> ⊢ (if prim v = 20 then if g (x 0) = g (x (arity v - 1)) then 1 else 0 else K' (2 * (prim v - 20) + 1) (g (x 0)) (g (x (arity v - 1)))) = σ ^ kerPar (2 * (prim v - 20) + 1) * if prim v = 20 then if x 0 = x (arity v - 1) then 1 else 0 else K (2 * (prim v - 20) + 1) (x 0) (x (arity v - 1))
    by_cases c : prim v = 20
    --> c : prim v = 20
    · simp [c, hg.injOn.eq_iff a0 a1, Known.kerPar.2.1]
    --> c : ¬prim v = 20
    · simp only [if_neg c, hK (2 * (prim v - 20) + 1) (by omega) _ a0 _ a1]
  --> k0 : ¬kind v = 0;  k2 : kind v = 2
  --> ⊢ (sumIf (fun y => y ∈ A' ∧ New (arity v) x' y) fun y => bodyF (F K' A') v (update x' 4 y)) = σ ^ parity v * sumIf (fun y => y ∈ A ∧ New (arity v) x y) fun y => bodyF (F K A) v (update x 4 y)
  · have (y) (hy : y ∈ A) : New (arity v) x' (g y) ↔ New (arity v) x y :=
      forall₂_congr fun i hi => by rw [(hx i hi).2, hg.injOn.ne_iff hy (hx i hi).1]
    refine sumIf_map g ⟨fun y k => ⟨hg.1 k.1, (this y k.1).2 k.2⟩, hg.injOn.mono fun _ k => k.1, fun y k => ?_⟩
      fun y hy => body fun i hi => by clear * - hi hx hy a; /-> y : V;  hy : y ∈ A ∧ New (arity v) x y;  i : ℕ;  hi : Used v i  ⊢ update x 4 y i ∈ A ∧ update x' 4 (g y) i = g (update x 4 y i) -/ grind [Used]
    --> y : V';  k : y ∈ {y | y ∈ A' ∧ New (arity v) x' y}  ⊢ y ∈ g '' {y | y ∈ A ∧ New (arity v) x y}
    obtain ⟨z, hz, rfl⟩ := hg.surjOn k.1; /-> z : V;  hz : z ∈ A;  k : g z ∈ {y | y ∈ A' ∧ New (arity v) x' y}  ⊢ g z ∈ g '' {y | y ∈ A ∧ New (arity v) x y} -/ exact ⟨z, ⟨hz, (this z hz).1 k.2⟩, rfl⟩
  --> k0 : ¬kind v = 0;  k2 : ¬kind v = 2  ⊢ bodyF (F K' A') v x' = σ ^ parity v * bodyF (F K A) v x
  · exact body fun i hi => hx i (by grind [Used])

theorem F_congr {K A} {x x' : ℕ → V} (h : v < nNode) (hx : ∀ i < arity v, x i ∈ A ∧ x' i = x i) : F K A v x' = F K A v x := by
  simpa using F_map (σ := 1) (K := K) (K' := K) id (Set.bijOn_id A) (by simp) (by simp) h hx

/-- Multiplication by a variable `ξ x` with `ξ² = ξ + 2`, on coefficients of products of distinct variables. -/
def tau [DecidableEq V] (ψ : Finset V → ℝ) (x : V) (U : Finset V) : ℝ := if x ∈ U then ψ (U.erase x) + ψ U else 2 * ψ (insert x U)
def psi [DecidableEq V] (S : V → V → ℝ) (A : Finset V) : ℕ → V → Finset V → ℝ
  | 0, _, U => if U = ∅ then 1 else 0
  | t + 1, x, U => if U = ∅ then 0 else ∑ y ∈ A, S x y * tau (psi S A t y) y U

def viewDiff (v p : ℕ) (x : ℕ → V) : ℝ :=
  F K A v (fun i => x (perm p i)) - F K A (rowNode (rowFor v p)) fun i => x (perm (rowPerm (rowFor v p)) i)
def rootDiff [DecidableEq V] (A : Finset V) (T : ℝ) (i : ℕ) : ℝ := ∑ x ∈ A, F K A (rootNode i) (fun _ => x) -
  (if i = 0 then T else 1) * ∑ t ∈ range 17, ∑ x ∈ A, mix i t * tau (psi (K 0) A t x) x ∅

theorem perm_lt {p i} (hk : k ≤ 4) (hp : p < fact k) (hi : i < k) : perm p i < k := by
  simpa [hi] using (Known.perm k (by omega) p hp i (by omega)).1
theorem Inj.perm {x : ℕ → V} {p} (h : Inj k x) (hk : k ≤ 4) (hp : p < fact k) : Inj k fun i => x (perm p i) := fun i a j b e =>
  ((Known.perm k (by omega) p hp i (by omega)).2 j (by omega)).neg_resolve_right (h _ (perm_lt hk hp a) _ (perm_lt hk hp b) e)
end RN
namespace RN
open Finset Sealed Function

structure Geom (V : Type) where
  cell : V → V → ℕ
  κ : V → V → ℝ
  symm : ∀ a b, cell a b = cell b a ∧ κ a b = κ b a
  self : ∀ a, cell a a = 0 ∧ κ a a = 0
  ne : ∀ a b, a ≠ b → 0 < cell a b ∧ cell a b < 320
  nonneg : ∀ a b, 0 ≤ κ a b

variable {V : Type} (g : Geom V) {v t f : ℕ} {x : ℕ → V}

def prf (p : ℕ) (a b : V) : ℝ := lgP (p * 320 + g.cell a b) + profAl p * g.κ a b
def lgf (p : ℕ) (a b : V) : ℝ := lgF (640 * p + g.cell a b) + legAl p * g.κ a b
def cnv (t : ℕ) (a b : V) : ℝ := Sealed.conv (t * 320 + g.cell a b) - typeAl t * g.κ a b
def decay (v : ℕ) (x : ℕ → V) : ℝ := ∑ i ∈ range (arity v), ∑ j ∈ range i, prf g (outP v i j) (x i) (x j)
def env (v : ℕ) (x : ℕ → V) : ℝ := lgC v - OFF - decay g v x
def legs (w : ℕ) (x : ℕ → V) (y : V) : ℝ := ∑ e ∈ range 2, lgf g (halfLeg (2 * pType w + e)) y (x (pEnd w e))
def SS (f : ℕ → ℕ → ℝ) : ℝ := ∑ a ∈ range 5, ∑ b ∈ range (a + 1), f a b

theorem SS_sum (s : Finset ℕ) (f : ℕ → ℕ → ℕ → ℝ) : SS (fun a b => ∑ i ∈ s, f i a b) = ∑ i ∈ s, SS (f i) := by
  exact (sum_congr rfl fun _ _ => sum_comm).trans sum_comm
theorem SS_pair {i j} (hi : i < 5) (hj : j < 5) (φ : ℕ → ℕ → ℝ) (h : φ i j = φ j i) :
    SS (fun a b => if max i j = a ∧ min i j = b then φ a b else 0) = φ i j := by
  rcases le_total i j with c | c <;> simp [SS, ite_and, *]
theorem gapTo_ge {n c d v a b o p0 p1 p2 p3 p4 e} (h : c ≤ e ∧ e ≤ c + n) : max d 1 * lgP (o * 320 + e) + (if d = 0 then 0 else extra v a b e) + WW ≤
    gapTo n c d v a b o p0 p1 p2 p3 p4 + max d 1 * (lgP (p0 * 320 + e) + lgP (p1 * 320 + e) + lgP (p2 * 320 + e) + lgP (p3 * 320 + e) + lgP (p4 * 320 + e)) := by
  rw [← tsub_le_iff_right, gapTo_def]
  --> ⊢ … - … ≤ have tot := lgP (p0 * 320 + c) + lgP (p1 * 320 + c) + lgP (p2 * 320 + c) + lgP (p3 * 320 + c) + lgP (p4 * 320 + c); max ((max d 1 * lgP (o * 320 + c) + if d = 0 then 0 else extra v a b c) + 4294967296 - max d 1 * tot) (if n = 0 then 0 else gapTo (n - 1) (c + 1) d v a b o p0 p1 p2 p3 p4)
  by_cases k : c = e
  --> k : c = e
  · subst k; /-> h : c ≤ c ∧ c ≤ c + n  ⊢ … - max d 1 * (lgP (p0 * 320 + c) + lgP (p1 * 320 + c) + lgP (p2 * 320 + c) + lgP (p3 * 320 + c) + lgP (p4 * 320 + c)) ≤ have tot := lgP (p0 * 320 + c) + lgP (p1 * 320 + c) + lgP (p2 * 320 + c) + lgP (p3 * 320 + c) + lgP (p4 * 320 + c); max ((max d 1 * lgP (o * 320 + c) + if d = 0 then 0 else extra v a b c) + 4294967296 - max d 1 * tot) … -/ exact le_max_left _ _
  --> k : ¬c = e
  · exact le_max_of_le_right (by rw [if_neg (show n ≠ 0 by omega), tsub_le_iff_right]; /-> ⊢ … ≤ … + max d 1 * (lgP (p0 * 320 + e) + lgP (p1 * 320 + e) + lgP (p2 * 320 + e) + lgP (p3 * 320 + e) + lgP (p4 * 320 + e)) -/ exact gapTo_ge (by omega))
theorem E_tangent (a b) : E a * (1 + Real.log 2 / 256 * (b - a)) ≤ E b := by
  grw [add_comm, Real.add_one_le_exp]; simp only [E_def, ← Real.exp_add]; gcongr; /-> ⊢ Real.log 2 * (a / 256) + Real.log 2 / 256 * (b - a) ≤ Real.log 2 * (b / 256) -/ linarith

variable [Known]

theorem prf_zero {a b} : prf g 0 a b = 0 := by
  have : g.cell a b < 320 := by by_cases h : a = b; simp [h, g.self]; /-> h : ¬a = b -/ exact (g.ne a b h).2
  rw [prf, lgP_def]; simp [this, Known.decay.1]
theorem Used.lt {a} (h : Used v a) (hv : v < nNode) : a < 5 := by have := ar hv; unfold Used at h; /-> h : a < arity v ∨ a = 4 ∧ kind v = 2;  this : 0 < arity v ∧ arity v ≤ 4 -/ omega
theorem pair_kind {p} (h : v < nNode) (hp : p ∈ range (numPairs v)) : kind v = 2 ∧ 0 < denom v ∧ ∀ e < 2, pEnd (pairOf v p) e < arity v := by
  have := Known.sum v h; have := Known.pair v h p; simp only [Nat.forall_lt_succ_right]; /-> this✝ : if kind v = 2 then numTerms v = 1 ∧ coef (term0 v) = 2 ∧ 0 < denom v ∧ numPairs v < 100 else numPairs v = 0;  this : p < numPairs v → pEnd (pairOf v p) 0 < arity v ∧ pEnd (pairOf v p) 1 < arity v ∧ 0 < pNum (pairOf v p) ∧ 2 * pType (pairOf v p) + 1 < nHalf  ⊢ kind v = 2 ∧ 0 < denom v ∧ ((∀ m < 0, pEnd (pairOf v p) m < arity v) ∧ pEnd (pairOf v p) 0 < arity v) ∧ pEnd (pairOf v p) 1 < arity v -/ grind

theorem decay_view (h : f ≠ 0 → View f) : SS (fun a b => prf g (facProf f a b) (x a) (x b)) = if f = 0 then 0 else decay g (fNode f) fun i => x (slot f i) := by
  simp only [facProf_def]; split_ifs with k; /-> k : f = 0  ⊢ (SS fun a b => prf g 0 (x a) (x b)) = 0 -/ simp [prf_zero, SS]
  --> k : ¬f = 0
  --> ⊢ (SS fun a b => prf g (∑ i ∈ range (arity (fNode f)), ∑ j ∈ range i, if max (slot f i) (slot f j) = a ∧ min (slot f i) (slot f j) = b then outP (fNode f) i j else 0) (x a) (x b)) = …
  obtain ⟨s, i⟩ := (h k).code.slot
  --> s : ∀ i < arity (fNode f), slot f i < 5;  i : Inj (arity (fNode f)) (slot f)
  trans SS fun a b => ∑ i ∈ range (arity (fNode f)), ∑ j ∈ range i,
    if max (slot f i) (slot f j) = a ∧ min (slot f i) (slot f j) = b then prf g (outP (fNode f) i j) (x a) (x b) else 0
  --> ⊢ … = SS fun a b => ∑ i ∈ range (arity (fNode f)), ∑ j ∈ range i, if max (slot f i) (slot f j) = a ∧ min (slot f i) (slot f j) = b then prf g (outP (fNode f) i j) (x a) (x b) else 0
  · congr 1; ext a b; rw [sum_sigma', sum_sigma', ← sum_filter, ← sum_filter]
    --> a b : ℕ
    --> ⊢ prf g (∑ a ∈ (range (arity (fNode f))).sigma range with max (slot f a.fst) (slot f a.snd) = a ∧ min (slot f a.fst) (slot f a.snd) = b, outP (fNode f) a.fst a.snd) (x a) (x b) = ∑ a_1 ∈ (range (arity (fNode f))).sigma range with max (slot f a_1.fst) (slot f a_1.snd) = a ∧ min (slot f a_1.fst) (slot f a_1.snd) = b, prf g (outP (fNode f) a_1.fst a_1.snd) (x a) (x b)
    generalize e : @Finset.filter (Σ _ : ℕ, ℕ) _ (_) _ = S
    --> S : Finset ((_ : ℕ) × ℕ)
    --> e : {a_1 ∈ (range (arity (fNode f))).sigma range | max (slot f a_1.fst) (slot f a_1.snd) = a ∧ min (slot f a_1.fst) (slot f a_1.snd) = b} = S
    --> ⊢ prf g (∑ a ∈ S, outP (fNode f) a.fst a.snd) (x a) (x b) = ∑ a_1 ∈ S, …
    rcases S.eq_empty_or_nonempty with rfl | ⟨z, m⟩; /-> e : {a_1 ∈ (range (arity (fNode f))).sigma range | max (slot f a_1.fst) (slot f a_1.snd) = a ∧ min (slot f a_1.fst) (slot f a_1.snd) = b} = ∅  ⊢ prf g (∑ a ∈ ∅, outP (fNode f) a.fst a.snd) (x a) (x b) = ∑ a_1 ∈ ∅, … -/ simp [prf_zero]
    --> z : (_ : ℕ) × ℕ;  m : z ∈ S
    rw [eq_singleton_iff_unique_mem.2 ⟨m, fun w k => ?_⟩]; /-> ⊢ prf g (∑ a ∈ {z}, outP (fNode f) a.fst a.snd) (x a) (x b) = ∑ a_1 ∈ {z}, … -/ simp
    --> w : (_ : ℕ) × ℕ;  k : w ∈ S  ⊢ w = z
    simp only [← e, mem_filter, mem_sigma, mem_range, Sigma.ext_iff, heq_eq_eq] at k m ⊢
    --> k : (w.fst < arity (fNode f) ∧ w.snd < w.fst) ∧ max (slot f w.fst) (slot f w.snd) = a ∧ min (slot f w.fst) (slot f w.snd) = b
    --> m : (z.fst < arity (fNode f) ∧ z.snd < z.fst) ∧ max (slot f z.fst) (slot f z.snd) = a ∧ min (slot f z.fst) (slot f z.snd) = b
    --> ⊢ w.fst = z.fst ∧ w.snd = z.snd
    have (p q : ℕ) (h : p < _ ∧ q < _ ∧ _) := i p h.1 q h.2.1 h.2.2
    --> this : ∀ (p q : ℕ), p < arity (fNode f) ∧ q < arity (fNode f) ∧ slot f p = slot f q → p = q
    have a := this w.1 z.1; have b := this w.2 z.2; have c := this w.1 z.2; have d := this w.2 z.1; omega
  --> ⊢ (SS fun a b => ∑ i ∈ range (arity (fNode f)), ∑ j ∈ range i, if … then prf g (outP (fNode f) i j) (x a) (x b) else 0) = …
  simp only [SS_sum, decay]; congr! 2 with i hi j hj
  --> i : ℕ;  hi : i ∈ range (arity (fNode f));  j : ℕ;  hj : j ∈ range i
  --> ⊢ (SS fun a b => …) = prf g (outP (fNode f) i j) (x (slot f i)) (x (slot f j))
  exact SS_pair (s i (by grind)) (s j (by grind)) _ (by simp only [prf, g.symm (x (slot f i))])
def decay_fac (h : f ≠ 0 → FacOK v f) := decay_view g (x := x) fun k => (h k).toView

theorem gap_ge (h : v < nNode) (ht : t < numTerms v) (hx : InjU v x) {a b} (ha : a < 5) (hb : b ≤ a) :
    (max (denom v) 1 : ℕ) * prf g (ownProf v a b) (x a) (x b) + ∑ p ∈ range (numPairs v),
      ((∑ e ∈ range 2, if a = 4 ∧ pEnd (pairOf v p) e = b then pNum (pairOf v p) * lgf g (halfLeg (2 * pType (pairOf v p) + e)) (x a) (x b) else 0) +
      if max (pEnd (pairOf v p) 0) (pEnd (pairOf v p) 1) = a ∧ min (pEnd (pairOf v p) 0) (pEnd (pairOf v p) 1) = b then
        pNum (pairOf v p) * cnv g (pType (pairOf v p)) (x a) (x b) else 0) + WW ≤
    (if used v a = 1 ∧ used v b = 1 then gap v (term0 v + t) a b else WW : ℕ) +
      (max (denom v) 1 : ℕ) * ∑ q ∈ range 5, prf g (facProf (tFac v (term0 v + t) q) a b) (x a) (x b) := by
  have k0 := g.nonneg (x a) (x b)
  --> k0 : 0 ≤ g.κ (x a) (x b)
  by_cases u : used v a = 1 ∧ used v b = 1
  swap
  --> u : ¬(used v a = 1 ∧ used v b = 1)
  · rw [if_neg u]; simp only [used_eq, Used] at u
    --> u : ¬((a < arity v ∨ a = 4 ∧ kind v = 2) ∧ (b < arity v ∨ b = 4 ∧ kind v = 2))  ⊢ … ≤ ↑4294967296 + …
    rw [ownProf_def, if_neg (by omega), prf_zero, sum_eq_zero fun p hp => ?_]
    --> ⊢ ↑(max (denom v) 1) * 0 + 0 + 4294967296 ≤ …
    · simp only [prf, mul_zero, zero_add, Nat.cast_ofNat, le_add_iff_nonneg_right]; /-> ⊢ 0 ≤ ↑(max (denom v) 1) * ∑ q ∈ range 5, (↑(lgP (facProf (tFac v (term0 v + t) q) a b * 320 + g.cell (x a) (x b))) + ↑(profAl …) * g.κ (x a) (x b)) -/ positivity
    --> p : ℕ;  hp : p ∈ range (numPairs v)
    --> ⊢ ((∑ e ∈ range 2, if a = 4 ∧ pEnd (pairOf v p) e = b then ↑(pNum (pairOf v p)) * lgf g (halfLeg (2 * pType (pairOf v p) + e)) (x a) (x b) else 0) + if max (pEnd (pairOf v p) 0) (pEnd (pairOf v p) 1) = a ∧ min (pEnd (pairOf v p) 0) (pEnd (pairOf v p) 1) = b then ↑(pNum (pairOf v p)) * cnv g (pType (pairOf v p)) (x a) (x b) else 0) = 0
    obtain ⟨_, -, k⟩ := pair_kind h hp; have := k 0; have := k 1
    --> left✝ : kind v = 2;  k : ∀ e < 2, pEnd (pairOf v p) e < arity v
    --> this✝ : 0 < 2 → pEnd (pairOf v p) 0 < arity v;  this : 1 < 2 → pEnd (pairOf v p) 1 < arity v
    rw [if_neg (by omega), sum_eq_zero fun e he => if_neg (by have := k e (mem_range.1 he); omega), add_zero]
  --> u : used v a = 1 ∧ used v b = 1
  have ne := mt (hx a b ((used_eq ..).1 u.1) ((used_eq ..).1 u.2))
  --> ne : ¬a = b → ¬x a = x b
  have A : max (denom v) 1 * lgP (ownProf v a b * 320 + g.cell (x a) (x b)) + extra v a b (g.cell (x a) (x b)) + WW ≤
      gap v (term0 v + t) a b + max (denom v) 1 * ∑ q ∈ range 5, lgP (facProf (tFac v (term0 v + t) q) a b * 320 + g.cell (x a) (x b)) := by
    simp only [gap_def, sum_range_succ, sum_range_zero, zero_add]
    refine le_trans ?_ (gapTo_ge ?_)
    --> ⊢ … ≤ (max (denom v) 1 * lgP (ownProf v a b * 320 + g.cell (x a) (x b)) + if denom v = 0 then 0 else extra v a b (g.cell (x a) (x b))) + 4294967296
    · gcongr; split_ifs with z; swap; /-> z : ¬denom v = 0  ⊢ extra v a b (g.cell (x a) (x b)) ≤ extra v a b (g.cell (x a) (x b)) -/ rfl
      --> z : denom v = 0  ⊢ extra v a b (g.cell (x a) (x b)) ≤ 0
      simp [extra_def, legSum_def, pairSum_def, show numPairs v = 0 by have := Known.sum v h; /-> this : if kind v = 2 then numTerms v = 1 ∧ coef (term0 v) = 2 ∧ 0 < denom v ∧ numPairs v < 100 else numPairs v = 0 -/ grind]
    --> ⊢ (if a = b then 0 else 1) ≤ g.cell (x a) (x b) ∧ g.cell (x a) (x b) ≤ (if a = b then 0 else 1) + if a = b then 0 else 318
    · split_ifs with z; simp [z, g.self]; have := g.ne _ _ (ne z); /-> z : ¬a = b;  this : 0 < g.cell (x a) (x b) ∧ g.cell (x a) (x b) < 320  ⊢ 1 ≤ g.cell (x a) (x b) ∧ g.cell (x a) (x b) ≤ 1 + 318 -/ omega
  have B : (max (denom v) 1 * profAl (ownProf v a b) + legSum legAl v a b : ℕ) * g.κ (x a) (x b) ≤
      (max (denom v) 1 * ∑ q ∈ range 5, profAl (facProf (tFac v (term0 v + t) q) a b) + pairSum typeAl v a b : ℕ) * g.κ (x a) (x b) := by
    rcases hb.eq_or_lt with z | z; /-> z : b = a -/ simp [z, g.self]
    --> z : b < a
    gcongr Nat.cast ?_ * _; /-> ⊢ … + legSum legAl v a b ≤ … + pairSum typeAl v a b -/ simpa [u, decays_def] using Known.decay.2 v h t ht a ha b z
  rw [if_pos u]; generalize max (denom v) 1 = d at *
  --> d : ℕ;  A : d * … + extra v a b (g.cell (x a) (x b)) + 4294967296 ≤ gap v (term0 v + t) a b + d * …
  --> B : ↑(d * profAl (ownProf v a b) + legSum legAl v a b) * g.κ (x a) (x b) ≤ ↑(d * … + pairSum typeAl v a b) * g.κ (x a) (x b)
  --> ⊢ ↑d * prf g (ownProf v a b) (x a) (x b) + … + 4294967296 ≤ ↑(gap v (term0 v + t) a b) + ↑d * …
  have := add_le_add (toR A) B
  --> this : ↑(d * lgP (ownProf v a b * 320 + g.cell (x a) (x b)) + extra v a b (g.cell (x a) (x b)) + 4294967296) + ↑(d * profAl (ownProf v a b) + legSum legAl v a b) * g.κ (x a) (x b) ≤ ↑(gap v (term0 v + t) a b + d * ∑ q ∈ range 5, lgP (facProf (tFac v (term0 v + t) q) a b * 320 + g.cell (x a) (x b))) + ↑(d * ∑ q ∈ range 5, profAl (facProf (tFac v (term0 v + t) q) a b) + pairSum typeAl v a b) * g.κ (x a) (x b)
  simp only [extra_def, legSum_def, pairSum_def] at this; push_cast at this
  have s1 (c : Prop) [Decidable c] (n a b k : ℝ) : ite c (n * (a + b * k)) 0 = ite c (n * a) 0 + ite c (n * b) 0 * k := by split_ifs <;> ring
  have s2 (c : Prop) [Decidable c] (n a b k : ℝ) : ite c (n * (a - b * k)) 0 = ite c (n * a) 0 - ite c (n * b) 0 * k := by split_ifs <;> ring
  simp only [prf, lgf, cnv, s1, s2, sum_add_distrib, sum_sub_distrib, ← sum_mul]; linarith

theorem termConst_old (h : v < nNode) (ht : t ∈ range (numTerms v)) :
    termConst (fun u => if u < v then lgC u else 0) v (term0 v + t) = termConst lgC v (term0 v + t) := by
  simp only [termConst_def]; congr! 7 with q hq; /-> q : ℕ;  hq : q ∈ range 5;  a✝ : ¬tFac v (term0 v + t) q = 0  ⊢ (if fNode (tFac v (term0 v + t) q) < v then lgC (fNode (tFac v (term0 v + t) q)) else 0) = lgC (fNode (tFac v (term0 v + t) q)) -/ exact if_pos (facOK h ht hq ‹_›).lt

def termEnv (v t : ℕ) (x : ℕ → V) : ℝ := ∑ q ∈ range 5, if tFac v t q = 0 then 0 else env g (fNode (tFac v t q)) fun i => x (slot (tFac v t q) i)

theorem term_env (h : v < nNode) (ht : t ∈ range (numTerms v)) (hx : InjU v x) :
    (max (denom v) 1 : ℕ) * (termEnv g v (term0 v + t) x - termConst lgC v (term0 v + t) + lgC v - env g v x) +
    ∑ p ∈ range (numPairs v), pNum (pairOf v p) * (legs g (pairOf v p) x (x 4) +
      cnv g (pType (pairOf v p)) (x (pEnd (pairOf v p) 0)) (x (pEnd (pairOf v p) 1))) ≤ denom v * OFF := by
  have ⟨_, a4⟩ := ar h
  --> left✝ : 0 < arity v;  a4 : arity v ≤ 4
  have A : SS _ ≤ SS _ := sum_le_sum fun a ha => sum_le_sum fun b hb => gap_ge g h (mem_range.1 ht) hx (mem_range.1 ha) (mem_range_succ_iff.1 hb)
  have s1 (f g : ℕ → ℕ → ℝ) : SS (fun a b => f a b + g a b) = SS f + SS g := by simp only [SS, sum_add_distrib]
  have s2 (c) (f : ℕ → ℕ → ℝ) : SS (fun a b => c * f a b) = c * SS f := by simp only [SS, mul_sum]
  have s3 : SS (fun a b => prf g (ownProf v a b) (x a) (x b)) = decay g v x := by
    simp only [SS, ownProf_def, decay]; /-> ⊢ ∑ x_1 ∈ range 5, ∑ x_2 ∈ range (x_1 + 1), prf g (if x_2 < x_1 ∧ x_1 < arity v then outP v x_1 x_2 else 0) (x x_1) (x x_2) = ∑ i ∈ range (arity v), ∑ j ∈ range i, prf g (outP v i j) (x i) (x j) -/ interval_cases arity v <;> simp [sum_range_succ, prf_zero]
  have s4 : SS (fun _ _ => WW) = 15 * WW := by norm_num [SS, sum_range_succ]
  --> s4 : (SS fun x x_1 => 4294967296) = 15 * 4294967296
  simp only [s1, s2, s3, s4, SS_sum] at A
  rw [sum_congr rfl fun q hq => decay_fac g (facOK h ht hq), sum_congr rfl fun p hp => (?_ : _ = pNum (pairOf v p) * (legs g (pairOf v p) x (x 4) +
      cnv g (pType (pairOf v p)) (x (pEnd (pairOf v p) 0)) (x (pEnd (pairOf v p) 1))))] at A
  swap
  --> p : ℕ;  hp : p ∈ range (numPairs v)
  --> ⊢ ((∑ i ∈ range 2, SS fun a b => if a = 4 ∧ pEnd (pairOf v p) i = b then ↑(pNum (pairOf v p)) * lgf g (halfLeg (2 * pType (pairOf v p) + i)) (x a) (x b) else 0) + SS fun a b => if max (pEnd (pairOf v p) 0) (pEnd (pairOf v p) 1) = a ∧ min (pEnd (pairOf v p) 0) (pEnd (pairOf v p) 1) = b then ↑(pNum (pairOf v p)) * cnv g (pType (pairOf v p)) (x a) (x b) else 0) = …
  · have k (e he) := ((pair_kind h hp).2.2 e he).trans (Nat.lt_succ_of_le a4)
    --> k : ∀ e < 2, pEnd (pairOf v p) e < Nat.succ 4
    rw [SS_pair (k 0 (by simp)) (k 1 (by simp)) _ (by simp only [cnv, g.symm (x (pEnd _ 0))]), mul_add, legs, mul_sum]
    --> ⊢ … + ↑(pNum (pairOf v p)) * … = ∑ i ∈ range 2, ↑(pNum (pairOf v p)) * lgf g (halfLeg (2 * pType (pairOf v p) + i)) (x 4) (x (pEnd (pairOf v p) i)) + ↑(pNum (pairOf v p)) * cnv g (pType (pairOf v p)) (x (pEnd (pairOf v p) 0)) (x (pEnd (pairOf v p) 1))
    congr! 2 with e he; /-> e : ℕ;  he : e ∈ range 2  ⊢ (SS fun a b => if a = 4 ∧ pEnd (pairOf v p) e = b then ↑(pNum (pairOf v p)) * lgf g (halfLeg (2 * pType (pairOf v p) + e)) (x a) (x b) else 0) = ↑(pNum (pairOf v p)) * lgf g (halfLeg (2 * pType (pairOf v p) + e)) (x 4) (x (pEnd (pairOf v p) e)) -/ simp [SS, ite_and, Nat.le_of_lt_succ (k e (mem_range.1 he))]
  have (a b d : ℕ) (h : 0 < d) : a ≤ b + d * ((a - b) / d + 1) := by have := Nat.lt_mul_div_succ (a - b) h; /-> this : a - b < d * ((a - b) / d + 1) -/ omega
  have B : _ ≤ _ + _ * termConst lgC v (term0 v + t) := termConst_def .. ▸ this _ _ (max (denom v) 1) (by simp)
  --> B : (max (denom v) 1 * ∑ q ∈ range 5, if tFac v (term0 v + t) q = 0 then 2097152 else lgC (fNode (tFac v (term0 v + t) q))) + termGap (term0 v + t) ≤ (4 * max (denom v) 1 + denom v) * 2097152 + 64424509440 + max (denom v) 1 * termConst lgC v (term0 v + t)
  generalize max (denom v) 1 = d at *
  --> d : ℕ
  --> B : (d * …) + termGap (term0 v + t) ≤ (4 * d + denom v) * 2097152 + 64424509440 + d * termConst lgC v (term0 v + t)
  --> ⊢ ↑d * … + … ≤ ↑(denom v) * 2097152
  rw [termGap_def, Known.termNode v h t (mem_range.1 ht), gapSum_def] at B
  --> B : (… + ∑ a ∈ range 5, ∑ b ∈ range (a + 1), if used v a = 1 ∧ used v b = 1 then gap v (term0 v + t) a b else 4294967296) ≤ …
  real B := B; unfold SS at A; push_cast at A
  --> B : ((↑d * ∑ x ∈ range 5, if tFac v (term0 v + t) x = 0 then 2097152 else ↑(lgC (fNode (tFac v (term0 v + t) x)))) + ∑ x ∈ range 5, ∑ x_1 ∈ range (x + 1), if used v x = 1 ∧ used v x_1 = 1 then ↑(gap v (term0 v + t) x x_1) else 4294967296) ≤ (4 * ↑d + ↑(denom v)) * 2097152 + 64424509440 + ↑d * ↑(termConst lgC v (term0 v + t))
  have s5 (c : Prop) [Decidable c] (a b : ℝ) : ite c 0 (a - OFF - b) = ite c OFF a - OFF - ite c 0 b := by split_ifs <;> ring
  simp only [termEnv, env, s5, sum_sub_distrib, sum_const, card_range, nsmul_eq_mul]; push_cast; /-> ⊢ ↑d * (((∑ x ∈ range 5, if tFac v (term0 v + t) x = 0 then 2097152 else ↑(lgC (fNode (tFac v (term0 v + t) x)))) - 5 * 2097152 - ∑ x_1 ∈ range 5, if tFac v (term0 v + t) x_1 = 0 then 0 else decay g (fNode (tFac v (term0 v + t) x_1)) fun i => x (slot (tFac v (term0 v + t) x_1) i)) - ↑(termConst lgC v (term0 v + t)) + ↑(lgC v) - (↑(lgC v) - 2097152 - decay g v x)) + … ≤ ↑(denom v) * 2097152 -/ linarith

variable {G : ℕ → (ℕ → V) → ℝ} {D : ℝ} (h : v < nNode) (hD : 0 ≤ D) (ih : ∀ u < v, ∀ x, Inj (arity u) x → |G u x| ≤ E (env g u x + D))
include h hD ih

theorem term_bound (ht : t ∈ range (numTerms v)) (hx : InjU v x) :
    |termF G v (term0 v + t) x| ≤ E (lg (coef (term0 v + t) / 2) + (termEnv g v (term0 v + t) x + 5 * D)) := by
  rw [E_add, show 5 * D = ∑ q ∈ range 5, D by simp, termEnv, ← sum_add_distrib, E_sum]
  --> ⊢ |termF G v (term0 v + t) x| ≤ E ↑(lg (coef (term0 v + t) / 2)) * ∏ i ∈ range 5, E ((if tFac v (term0 v + t) i = 0 then 0 else env g (fNode (tFac v (term0 v + t) i)) fun i_1 => x (slot (tFac v (term0 v + t) i) i_1)) + D)
  refine abs_mul_le (by simpa [coefR] using lg_ge _) ?_
  --> ⊢ |∏ q ∈ range 5, facF G (tFac v (term0 v + t) q) x| ≤ …
  rw [abs_prod]; gcongr with q hq; unfold facF; split_ifs with k
  --> q : ℕ;  hq : q ∈ range 5;  k : tFac v (term0 v + t) q = 0  ⊢ |1| ≤ E (0 + D)
  · simpa using one_le_E hD
  --> q : ℕ;  hq : q ∈ range 5;  k : ¬tFac v (term0 v + t) q = 0
  --> ⊢ |G (fNode (tFac v (term0 v + t) q)) fun i => x (slot (tFac v (term0 v + t) q) i)| ≤ E ((env g (fNode (tFac v (term0 v + t) q)) fun i => x (slot (tFac v (term0 v + t) q) i)) + D)
  · exact ih _ (facOK h ht hq k).lt _ ((facOK h ht hq k).inj hx)

theorem lin_bound (k : kind v = 1) (hx : Inj (arity v) x) : |bodyF G v x| ≤ E (env g v x + 5 * D) := by
  have hx := hx.lin (by omega)
  --> hx : InjU v x
  have n : numPairs v = 0 := by simpa [k] using Known.sum v h
  have : ∑ t ∈ range (numTerms v), E (termConst lgC v (term0 v + t) + lg (coef (term0 v + t) / 2) : ℕ) ≤ E (lgC v) := by
    rw [lgC_def v]; extract_lets old tc l; rw [if_pos k]; clear_value l
    --> old tc : ℕ → ℕ;  l : ℕ  ⊢ … ≤ E ↑(l + lg (∑ i ∈ range (numTerms v), ex (tc i - l)) + 8)
    grw [← Nat.le_add_right _ 8, Nat.cast_add l, E_add, ← lg_ge, Nat.cast_sum, mul_comm, sum_mul]
    --> ⊢ … ≤ ∑ i ∈ range (numTerms v), ↑(ex (tc i - l)) * E ↑l
    gcongr with t ht; rw [← termConst_old h ht]; /-> t : ℕ;  ht : t ∈ range (numTerms v)  ⊢ E ↑(termConst (fun u => if u < v then lgC u else 0) v (term0 v + t) + lg (coef (term0 v + t) / 2)) ≤ ↑(ex (tc t - l)) * E ↑l -/ exact ex_sub_ge ..
  grw [show env g v x + 5 * D = lgC v + (env g v x + 5 * D - lgC v) by ring, E_add, ← this, sum_mul]
  --> ⊢ |bodyF G v x| ≤ ∑ i ∈ range (numTerms v), E ↑(termConst lgC v (term0 v + i) + lg (coef (term0 v + i) / 2)) * E (env g v x + 5 * D - ↑(lgC v))
  refine abs_sum_le fun t ht => (term_bound g h hD ih ht hx).trans ?_
  --> t : ℕ;  ht : t ∈ range (numTerms v)
  --> ⊢ E (↑(lg (coef (term0 v + t) / 2)) + (termEnv g v (term0 v + t) x + 5 * D)) ≤ E ↑(termConst lgC v (term0 v + t) + lg (coef (term0 v + t) / 2)) * E (env g v x + 5 * D - ↑(lgC v))
  have := term_env g h ht hx
  --> this : ↑(max (denom v) 1) * (termEnv g v (term0 v + t) x - ↑(termConst lgC v (term0 v + t)) + ↑(lgC v) - env g v x) + ∑ p ∈ range (numPairs v), ↑(pNum (pairOf v p)) * (legs g (pairOf v p) x (x 4) + cnv g (pType (pairOf v p)) (x (pEnd (pairOf v p) 0)) (x (pEnd (pairOf v p) 1))) ≤ ↑(denom v) * 2097152
  simp [denom_def, n] at this; rw [← E_add]; gcongr E ?_; push_cast; /-> this : termEnv g v (term0 v + t) x - ↑(termConst lgC v (term0 v + t)) + ↑(lgC v) ≤ env g v x  ⊢ ↑(lg (coef (term0 v + t) / 2)) + … ≤ ↑(termConst lgC v (term0 v + t)) + ↑(lg (coef (term0 v + t) / 2)) + (env g v x + 5 * D - ↑(lgC v)) -/ linarith

theorem sum_bound (k : kind v = 2) (hx : Inj (arity v) x) {y} (hy : New (arity v) x y) (B : ℕ → ℝ)
    (hB : ∑ p ∈ range (numPairs v), pNum (pairOf v p) * (env g v x + 5 * D - 9 + OFF - B p -
      cnv g (pType (pairOf v p)) (x (pEnd (pairOf v p) 0)) (x (pEnd (pairOf v p) 1))) ≤ 0) :
    denom v * |bodyF G v (update x 4 y)| ≤ ∑ p ∈ range (numPairs v), pNum (pairOf v p) * E (B p - legs g (pairOf v p) x y) := by
  have n := Known.sum v h; rw [if_pos k] at n
  --> n : numTerms v = 1 ∧ coef (term0 v) = 2 ∧ 0 < denom v ∧ numPairs v < 100
  have ht : 0 ∈ range (numTerms v) := by simp [n]
  have u {i} (hi : i < arity v) : update x 4 y i = x i := update_of_ne (by have := ar h; omega) ..
  have c : lgC v = termConst lgC v (term0 v + 0) + lg (coef (term0 v + 0) / 2) + 9 := by
    rw [lgC_def v, ← termConst_old h ht]; simp [k]
  have A := term_env g h ht (hx.sum h hy)
  --> A : ↑(max (denom v) 1) * (termEnv g v (term0 v + 0) (update x 4 y) - ↑(termConst lgC v (term0 v + 0)) + ↑(lgC v) - env g v (update x 4 y)) + ∑ p ∈ range (numPairs v), ↑(pNum (pairOf v p)) * (legs g (pairOf v p) (update x 4 y) (update x 4 y 4) + cnv g (pType (pairOf v p)) (update x 4 y (pEnd (pairOf v p) 0)) (update x 4 y (pEnd (pairOf v p) 1))) ≤ ↑(denom v) * 2097152
  rw [max_eq_left n.2.2.1, c, show env g v (update x 4 y) = env g v x by unfold env decay; congr! 4 <;> exact u (by grind)] at A
  --> A : ↑(denom v) * (… + ↑(termConst lgC v (term0 v + 0) + lg (coef (term0 v + 0) / 2) + 9) - env g v x) + … ≤ ↑(denom v) * 2097152
  grw [bodyF, n.1, sum_range_one, term_bound g h hD ih ht (hx.sum h hy)]
  --> ⊢ ↑(denom v) * E (↑(lg (coef (term0 v + 0) / 2)) + (termEnv g v (term0 v + 0) (update x 4 y) + 5 * D)) ≤ …
  generalize hz : (_ + (_ + 5 * D) : ℝ) = z
  --> z : ℝ;  hz : ↑(lg (coef (term0 v + 0) / 2)) + (termEnv g v (term0 v + 0) (update x 4 y) + 5 * D) = z
  --> ⊢ ↑(denom v) * E z ≤ ∑ p ∈ range (numPairs v), ↑(pNum (pairOf v p)) * E (B p - legs g (pairOf v p) x y)
  grw [← E_tangent z (B _ - _)]
  --> ⊢ ↑(denom v) * E z ≤ ∑ p ∈ range (numPairs v), ↑(pNum (pairOf v p)) * (E z * (1 + Real.log 2 / 256 * (B p - legs g (pairOf v p) x y - z)))
  have : 0 ≤ ∑ p ∈ range (numPairs v), pNum (pairOf v p) * (B p - legs g (pairOf v p) x y - z) := by
    have := sub_nonneg.2 (add_le_add A hB)
    simp only [denom_def, Nat.cast_sum, sum_mul, add_zero (_ : ℝ), ← sum_add_distrib, ← sum_sub_distrib] at this
    refine this.trans (sum_le_sum fun p hp => ?_)
    --> p : ℕ;  hp : p ∈ range (numPairs v)  ⊢ (long)
    have k := (pair_kind h hp).2.2
    --> k : ∀ e < 2, pEnd (pairOf v p) e < arity v  ⊢ (long)
    simp [legs, sum_range_succ, u (k 0 _), u (k 1 _), ← hz]; linarith
  have := mul_nonneg this (show 0 ≤ E z * (Real.log 2 / 256) by positivity)
  --> this : 0 ≤ (∑ p ∈ range (numPairs v), …) * (E z * (Real.log 2 / 256))
  rw [← sub_nonneg, denom_def, Nat.cast_sum, sum_mul, ← sum_sub_distrib]
  --> ⊢ 0 ≤ ∑ x_1 ∈ range (numPairs v), (↑(pNum (pairOf v x_1)) * (E z * (1 + Real.log 2 / 256 * (B x_1 - legs g (pairOf v x_1) x y - z))) - ↑(pNum (pairOf v x_1)) * E z)
  convert this; rw [sum_mul]; congr! 1; /-> a✝ : x✝ ∈ range (numPairs v)  ⊢ ↑(pNum (pairOf v x✝)) * (E z * (1 + Real.log 2 / 256 * (B x✝ - legs g (pairOf v x✝) x y - z))) - ↑(pNum (pairOf v x✝)) * E z = ↑(pNum (pairOf v x✝)) * (B x✝ - legs g (pairOf v x✝) x y - z) * (E z * (Real.log 2 / 256)) -/ ring
end RN
namespace RN
open Finset Sealed Function

variable {V : Type} [DecidableEq V] {B C : Finset V} {d e : ℤ} {Φ Ψ : Finset V → ℝ}

/-- On supersets of `B`, a sum of terms that each involve at most `d / 2` more sites. -/
inductive Deg (B : Finset V) (d : ℤ) : (Finset V → ℝ) → Prop
  | zero : Deg B d fun _ => 0
  | gen (T : Finset V) (c) : 2 * #T ≤ d → Deg B d fun A => if T ⊆ A then c else 0
  | add {Φ Ψ : Finset V → ℝ} : Deg B d Φ → Deg B d Ψ → Deg B d fun A => Φ A + Ψ A
  | congr {Φ Ψ : Finset V → ℝ} : Deg B d Φ → (∀ A, B ⊆ A → Ψ A = Φ A) → Deg B d Ψ

namespace Deg
theorem const (c) (h : 0 ≤ d) : Deg B d fun _ => c := by simpa using gen (B := B) ∅ c h
theorem restrict (h : Deg C d Φ) (T : Finset V) (c) (hB : C ⊆ T ∪ B) (hd : d + 2 * #T ≤ e) :
    Deg B e fun A => if T ⊆ A then c * Φ A else 0 := by
  induction h with
  --> ⊢ Deg B e fun A => if T ⊆ A then c * (fun x => 0) A else 0
  | zero => simpa using zero
  --> U : Finset V;  b : ℝ;  h : 2 * ↑(#U) ≤ d
  --> ⊢ Deg B e fun A => if T ⊆ A then c * (fun A => if U ⊆ A then b else 0) A else 0
  | gen U b h => exact (gen (T ∪ U) (c * b) (by have := card_union_le T U; omega)).congr (by simp [union_subset_iff, ite_and])
  --> a✝¹ : Deg C d Φ✝;  a✝ : Deg C d Ψ✝;  a : Deg B e fun A => if T ⊆ A then c * Φ✝ A else 0
  --> b : Deg B e fun A => if T ⊆ A then c * Ψ✝ A else 0
  --> ⊢ Deg B e fun A => if T ⊆ A then c * (fun A => Φ✝ A + Ψ✝ A) A else 0
  | add _ _ a b => exact (a.add b).congr (by intros; /-> a✝ : B ⊆ A✝  ⊢ (if T ⊆ A✝ then c * (fun A => Φ✝ A + Ψ✝ A) A✝ else 0) = (if T ⊆ A✝ then c * Φ✝ A✝ else 0) + if T ⊆ A✝ then c * Ψ✝ A✝ else 0 -/ split_ifs <;> ring)
  --> a✝ : Deg C d Φ✝;  h : ∀ (A : Finset V), C ⊆ A → Ψ✝ A = Φ✝ A
  --> a : Deg B e fun A => if T ⊆ A then c * Φ✝ A else 0  ⊢ Deg B e fun A => if T ⊆ A then c * Ψ✝ A else 0
  | congr _ h a => exact a.congr fun A k => by split_ifs with t; rw [h A (hB.trans (union_subset t k))]; /-> A : Finset V;  k : B ⊆ A;  t : ¬T ⊆ A  ⊢ 0 = 0 -/ rfl
theorem mono (h : Deg C d Φ) (hB : C ⊆ B) (hd : d ≤ e) : Deg B e Φ := by simpa using h.restrict (B := B) (e := e) ∅ 1 (by simpa) (by simpa)
theorem mul (h : Deg B d Φ) (k : Deg B e Ψ) : Deg B (d + e) fun A => Φ A * Ψ A := by
  induction h with
  --> ⊢ Deg B (d + e) fun A => (fun x => 0) A * Ψ A
  | zero => simpa using zero
  --> U : Finset V;  b : ℝ;  h : 2 * ↑(#U) ≤ d
  --> ⊢ Deg B (d + e) fun A => (fun A => if U ⊆ A then b else 0) A * Ψ A
  | gen U b h => exact (k.restrict U b (by simp) (by omega)).congr (by simp)
  --> a✝¹ : Deg B d Φ✝;  a✝ : Deg B d Ψ✝;  a : Deg B (d + e) fun A => Φ✝ A * Ψ A
  --> b : Deg B (d + e) fun A => Ψ✝ A * Ψ A  ⊢ Deg B (d + e) fun A => (fun A => Φ✝ A + Ψ✝ A) A * Ψ A
  | add _ _ a b => simpa [add_mul] using a.add b
  --> a✝ : Deg B d Φ✝;  h : ∀ (A : Finset V), B ⊆ A → Ψ✝ A = Φ✝ A;  a : Deg B (d + e) fun A => Φ✝ A * Ψ A
  --> ⊢ Deg B (d + e) fun A => Ψ✝ A * Ψ A
  | congr _ h a => exact a.congr (by simp +contextual [h])
theorem smul (h : Deg B d Φ) (c) : Deg B d fun A => c * Φ A := by simpa using (const c le_rfl).mul h
theorem sub (h : Deg B d Φ) (k : Deg B d Ψ) : Deg B d fun A => Φ A - Ψ A := (h.add (k.smul (-1))).congr (by intros; /-> a✝ : B ⊆ A✝  ⊢ Φ A✝ - Ψ A✝ = Φ A✝ + -1 * Ψ A✝ -/ ring)
theorem sum {ι} {s : Finset ι} {Φ : ι → Finset V → ℝ} (h : ∀ i ∈ s, Deg B d (Φ i)) : Deg B d fun A => ∑ i ∈ s, Φ i A := by
  simpa [sum_fn] using sum_induction Φ (Deg B d) (fun _ _ => add) zero h
theorem prod {ι} {s : Finset ι} {Φ : ι → Finset V → ℝ} {d : ι → ℤ} (h : ∀ i ∈ s, Deg B (d i) (Φ i)) :
    Deg B (∑ i ∈ s, d i) fun A => ∏ i ∈ s, Φ i A := by
  induction s using cons_induction with
  --> h : ∀ i ∈ ∅, Deg B (d i) (Φ i)  ⊢ Deg B (∑ i ∈ ∅, d i) fun A => ∏ i ∈ ∅, Φ i A
  | empty => exact const 1 le_rfl
  --> i : ι;  h✝ : i ∉ s;  ih : (∀ i ∈ s, Deg B (d i) (Φ i)) → Deg B (∑ i ∈ s, d i) fun A => ∏ i ∈ s, Φ i A
  --> h : ∀ i_1 ∈ cons i s h✝, Deg B (d i_1) (Φ i_1)
  --> ⊢ Deg B (∑ i ∈ cons i s h✝, d i) fun A => ∏ i ∈ cons i s h✝, Φ i A
  | cons i s _ ih => simpa only [sum_cons, prod_cons] using (h i (by simp)).mul (ih (by grind))
theorem site [Fintype V] {Φ : V → Finset V → ℝ} (h : ∀ y, Deg (insert y B) (d - 2) (Φ y)) : Deg B d fun A => ∑ y ∈ A, Φ y A :=
  (sum (s := univ) fun y _ => (h y).restrict {y} 1 (by simp) (by simp)).congr (by simp)
theorem vanish (h : Deg B d Φ) (z : ∀ A, B ⊆ A → 2 * #A ≤ 2 * #B + d → Φ A = 0) (C) : Φ (C ∪ B) = 0 := by
  induction C using Finset.strongInduction with | _ C ih
  --> ih : ∀ t ⊂ C, Φ (t ∪ B) = 0
  by_cases c : 2 * #C ≤ d
  --> c : 2 * ↑(#C) ≤ d
  · exact z _ (by simp) (by have := card_union_le C B; /-> this : #(C ∪ B) ≤ #C + #B  ⊢ 2 * ↑(#(C ∪ B)) ≤ 2 * ↑(#B) + d -/ omega)
  --> c : ¬2 * ↑(#C) ≤ d
  suffices ∑ T ∈ C.powerset, (-1) ^ #T * Φ (T ∪ B) = 0 by
    --> this : ∑ T ∈ C.powerset, (-1) ^ #T * Φ (T ∪ B) = 0
    rw [sum_eq_single C (fun T a b => by simp [ih T (by grind)]) (by simp)] at this; /-> this : (-1) ^ #C * Φ (C ∪ B) = 0 -/ simpa using this
  clear ih z
  induction h with
  --> ⊢ ∑ T ∈ C.powerset, (-1) ^ #T * (fun x => 0) (T ∪ B) = 0
  | zero => simp
  | gen U b h =>
    --> U : Finset V;  b : ℝ;  h : 2 * ↑(#U) ≤ d
    --> ⊢ ∑ T ∈ C.powerset, (-1) ^ #T * (fun A => if U ⊆ A then b else 0) (T ∪ B) = 0
    obtain ⟨y, a, b⟩ := exists_mem_notMem_of_card_lt_card (show #U < #C by omega)
    --> y : V;  a : y ∈ C;  b : y ∉ U
    --> ⊢ ∑ T ∈ C.powerset, (-1) ^ #T * (fun A => if U ⊆ A then b✝ else 0) (T ∪ B) = 0
    rw [← insert_erase a, sum_powerset_insert (by simp), ← sum_add_distrib]
    --> ⊢ ∑ x ∈ (C.erase y).powerset, ((-1) ^ #x * (fun A => if U ⊆ A then b✝ else 0) (x ∪ B) + (-1) ^ #(insert y x) * (fun A => if U ⊆ A then b✝ else 0) (insert y x ∪ B)) = 0
    refine sum_eq_zero fun T k => ?_
    --> T : Finset V;  k : T ∈ (C.erase y).powerset
    --> ⊢ (-1) ^ #T * (fun A => if U ⊆ A then b✝ else 0) (T ∪ B) + (-1) ^ #(insert y T) * (fun A => if U ⊆ A then b✝ else 0) (insert y T ∪ B) = 0
    simp only [card_insert_of_notMem (show y ∉ T by grind), insert_union, subset_insert_iff_of_notMem b]; /-> ⊢ (((-1) ^ #T * if U ⊆ T ∪ B then b✝ else 0) + (-1) ^ (#T + 1) * if U ⊆ T ∪ B then b✝ else 0) = 0 -/ ring
  --> a✝¹ : Deg B d Φ✝;  a✝ : Deg B d Ψ✝;  a : ∑ T ∈ C.powerset, (-1) ^ #T * Φ✝ (T ∪ B) = 0
  --> b : ∑ T ∈ C.powerset, (-1) ^ #T * Ψ✝ (T ∪ B) = 0
  --> ⊢ ∑ T ∈ C.powerset, (-1) ^ #T * (fun A => Φ✝ A + Ψ✝ A) (T ∪ B) = 0
  | add _ _ a b => simp [mul_add, sum_add_distrib, a, b]
  --> a✝ : Deg B d Φ✝;  h : ∀ (A : Finset V), B ⊆ A → Ψ✝ A = Φ✝ A
  --> a : ∑ T ∈ C.powerset, (-1) ^ #T * Φ✝ (T ∪ B) = 0  ⊢ ∑ T ∈ C.powerset, (-1) ^ #T * Ψ✝ (T ∪ B) = 0
  | congr _ h a => simpa [h] using a
end Deg

open scoped Classical in
theorem sumIf_new (A : Finset V) (p : V → Prop) (f) : sumIf (fun y => y ∈ (A : Set V) ∧ p y) f = ∑ y ∈ A, if p y then f y else 0 := by
  rw [← sum_filter]; /-> ⊢ sumIf (fun y => y ∈ ↑A ∧ p y) f = ∑ a ∈ A with p a, f a -/ exact sumIf_eq _ (by simp)
theorem sumIf_mem (A : Finset V) (f) : sumIf (· ∈ (A : Set V)) f = ∑ y ∈ A, f y := sumIf_eq _ (by simp)

variable [Fintype V]

theorem tau_deg (S : V → V → ℝ) (t : ℕ) (x U) : Deg (insert x U) (t - 1 - #U + if x ∈ U then 2 else 0) fun A => tau (psi S A t x) x U := by
  suffices ∀ U, Deg (insert x U) (t - #U) (psi S · t x U) by
    --> this : ∀ (U : Finset V), Deg (insert x U) (↑t - ↑(#U)) fun x_1 => psi S x_1 t x U
    unfold tau; split_ifs with h
    --> h : x ∈ U  ⊢ Deg (insert x U) (↑t - 1 - ↑(#U) + 2) fun A => psi S A t x (U.erase x) + psi S A t x U
    · exact ((this _).mono (by grind) (by grind)).add ((this _).mono le_rfl (by omega))
    --> h : x ∉ U  ⊢ Deg (insert x U) (↑t - 1 - ↑(#U) + 0) fun A => 2 * psi S A t x (insert x U)
    · exact ((this _).mono (by simp) (by grind)).smul 2
  intro U; cases t with simp only [psi] <;> split_ifs with h <;> try exact .zero
  --> h : U = ∅  ⊢ Deg (insert x U) (↑0 - ↑(#U)) fun x => 1
  | zero => exact .const 1 (by simp [h])
  | succ t =>
    --> h : ¬U = ∅
    --> ⊢ Deg (insert x U) (↑(t + 1) - ↑(#U)) fun x_1 => ∑ y ∈ x_1, S x y * tau (psi S x_1 t y) y U
    refine (Deg.sum (s := univ) (Φ := fun y A => if y ∈ A then S x y * tau (psi S A t y) y U else 0) fun y _ => ?_).congr (by simp)
    --> y : V;  x✝ : y ∈ univ
    --> ⊢ Deg (insert x U) (↑(t + 1) - ↑(#U)) fun A => if y ∈ A then S x y * tau (psi S A t y) y U else 0
    have := tau_deg S t y U; split_ifs at this with k
    --> k : y ∈ U;  this : Deg (insert y U) (↑t - 1 - ↑(#U) + 2) fun A => tau (psi S A t y) y U
    · exact ((this.mono (by grind) (by omega)).smul _).congr fun A a => if_pos (by grind)
    --> k : y ∉ U;  this : Deg (insert y U) (↑t - 1 - ↑(#U) + 0) fun A => tau (psi S A t y) y U
    · exact (this.restrict {y} (S x y) (by grind) (by simp; omega)).congr (by simp)

variable [Known] {v : ℕ} {K : ℕ → V → V → ℝ}

theorem F_deg (h : v < nNode) (x) : Deg B (2 * Sealed.inner v) fun A => F K A v x := by
  induction v using Nat.strong_induction_on generalizing x B with | _ v ih
  --> ih : ∀ m < v, ∀ {B : Finset V}, m < nNode → ∀ (x : ℕ → V), Deg B (2 * ↑(Sealed.inner m)) fun A => F K (↑A) m x
  have body {B : Finset V} (x) : Deg B (2 * Sealed.inner v - 2 * used v 4) fun A => bodyF (F K A) v x := .sum fun t ht => by
    --> t : ℕ;  ht : t ∈ range (numTerms v)
    --> ⊢ Deg B (2 * ↑(Sealed.inner v) - 2 * ↑(used v 4)) fun A => termF (F K ↑A) v (term0 v + t) x
    refine .smul (.mono (d := 2 * overFacs Sealed.inner v (term0 v + t)) ?_ le_rfl ?_) _
    --> ⊢ Deg B (2 * ↑(overFacs Sealed.inner v (term0 v + t))) fun A => ∏ q ∈ range 5, facF (F K ↑A) (tFac v (term0 v + t) q) x
    · rw [overFacs_def, Nat.cast_sum, mul_sum]; refine .prod fun q hq => ?_
      --> q : ℕ;  hq : q ∈ range 5
      --> ⊢ Deg B (2 * ↑(if tFac v (term0 v + t) q = 0 then 0 else Sealed.inner (fNode (tFac v (term0 v + t) q)))) fun A => …
      unfold facF; split_ifs with k
      --> k : tFac v (term0 v + t) q = 0  ⊢ Deg B (2 * ↑0) fun A => 1
      exacts [.const 1 le_rfl, ih _ (facOK h ht hq k).lt (facOK h ht hq k).node _]
    --> ⊢ 2 * ↑(overFacs Sealed.inner v (term0 v + t)) ≤ 2 * ↑(Sealed.inner v) - 2 * ↑(used v 4)
    · have := (Known.term v h t (mem_range.1 ht)).2.2.2.1; /-> this : overFacs Sealed.inner v (term0 v + t) + used v 4 ≤ Sealed.inner v -/ omega
  have l := Known.leaf v h
  --> l : kind v ≠ 0 ∨ arity v ≤ 2 ∧ (prim v < 20 ∨ 92 ≤ degree v ∧ 0 < Sealed.inner v) ∧ prim v < 30 ∧ (prim v ≠ 1 ∨ arity v = 1)
  simp only [F_eq _ _ h, sumIf_new]; split_ifs with k0 k2
  --> k0 : kind v = 0
  --> ⊢ Deg B (2 * ↑(Sealed.inner v)) fun A => leafF K (↑A) (prim v) (x 0) (x (arity v - 1))
  · by_cases c : prim v < 20 <;> simp only [leafF, c, sumIf_mem, if_true, if_false]
    --> c : prim v < 20  ⊢ Deg B (2 * ↑(Sealed.inner v)) fun A => K (prim v) (x 0) (x (arity v - 1))
    exacts [.const _ (by omega), .sub (.site fun _ => .const _ (by omega)) (.const _ (by omega))]
  --> k0 : ¬kind v = 0;  k2 : kind v = 2
  --> ⊢ Deg B (2 * ↑(Sealed.inner v)) fun A => ∑ y ∈ A, if New (arity v) x y then bodyF (F K ↑A) v (update x 4 y) else 0
  · refine .site fun y => ?_
    --> y : V  ⊢ Deg (insert y B) (2 * ↑(Sealed.inner v) - 2) fun A => …
    split_ifs; /-> h✝ : New (arity v) x y  ⊢ Deg (insert y B) (2 * ↑(Sealed.inner v) - 2) fun A => bodyF (F K ↑A) v (update x 4 y) -/ exacts [(body _).mono le_rfl (by simp [used_four h, k2]), .zero]
  --> k0 : ¬kind v = 0;  k2 : ¬kind v = 2  ⊢ Deg B (2 * ↑(Sealed.inner v)) fun A => bodyF (F K ↑A) v x
  · exact (body _).mono le_rfl (by omega)

def KR (r : ℕ → ℝ) (j a b : ℕ) : ℝ := if j = 0 ∧ a = b then 0 else r (varIx j a b)

/-- The differences that the identity test evaluates. -/
inductive Claim (n : ℕ) : ((ℕ → ℝ) → ℝ) → Prop
  | view {v p x} : v < nNode → p < fact (arity v) → Inj (arity v) x → (∀ i < arity v, x i < n) → Claim n fun r => viewDiff (KR r) (range n) v p x
  | root {i} : i < nOrd → Claim n fun r => rootDiff (KR r) (range n) (r 64) i

class Tested : Prop where out : ∀ n D, 0 < n → n ≤ 8 → Claim n D → ∀ r, D r = 0

variable {T : ℝ} (hK : ∀ a b, K 0 a b = K 0 b a ∧ K 0 a a = 0 ∧ K 1 a b = T)
include hK

theorem model {A : Finset V} (h : A.Nonempty) : ∃ (g : ℕ → V) (r : ℕ → ℝ), Set.BijOn g (range #A) A ∧ r 64 = T ∧
    ∀ j, ∀ a < #A, ∀ b < #A, #A ≤ 8 → K j (g a) (g b) = KR r j a b := by
  have : Nonempty V := h.to_type
  obtain ⟨g, hg⟩ := (range #A).finite_toSet.exists_bijOn_of_encard_eq (t := (A : Set V)) (by simp [-coe_range])
  --> g : ℕ → V;  hg : Set.BijOn g ↑(range #A) ↑A
  refine ⟨g, fun k => K (k / 64) (g (k / 8 % 8)) (g (k % 8)), hg, (hK _ _).2.2, fun j a ha b hb _ => ?_⟩
  --> j a : ℕ;  ha : a < #A;  b : ℕ;  hb : b < #A;  x✝ : #A ≤ 8
  --> ⊢ K j (g a) (g b) = KR (fun k => K (k / 64) (g (k / 8 % 8)) (g (k % 8))) j a b
  have k {j a b i c d} (h : j = i ∧ a = c ∧ b = d) : K j (g a) (g b) = K i (g c) (g d) := by simp [h]
  simp only [KR, varIx_def]; split_ifs with c d e
  --> c : j = 0 ∧ a = b  ⊢ K j (g a) (g b) = 0
  · rw [c.1, c.2, (hK _ (g a)).2.1]
  --> c : ¬(j = 0 ∧ a = b);  d : j = 0
  --> ⊢ K j (g a) (g b) = K ((max a b * 8 + min a b) / 64) (g ((max a b * 8 + min a b) / 8 % 8)) (g ((max a b * 8 + min a b) % 8))
  · subst d; rcases le_total a b with c | c; rw [(hK _ _).1]; /-> c✝ : ¬(0 = 0 ∧ a = b);  c : a ≤ b  ⊢ K 0 (g b) (g a) = … -/ all_goals exact k (by omega)
  --> c : ¬(j = 0 ∧ a = b);  d : ¬j = 0;  e : j = 1
  --> ⊢ K j (g a) (g b) = K (64 / 64) (g (64 / 8 % 8)) (g (64 % 8))
  · rw [e, (hK _ _).2.2]; /-> ⊢ T = K (64 / 64) (g (64 / 8 % 8)) (g (64 % 8)) -/ exact (hK _ _).2.2.symm
  --> c : ¬(j = 0 ∧ a = b);  d : ¬j = 0;  e : ¬j = 1
  --> ⊢ K j (g a) (g b) = K ((j * 64 + a * 8 + b) / 64) (g ((j * 64 + a * 8 + b) / 8 % 8)) (g ((j * 64 + a * 8 + b) % 8))
  · exact k (by omega)

theorem view_eq [t : Tested] {p x} (h : v < nNode) (hp : p < fact (arity v)) (hx : Inj (arity v) x) : viewDiff K .univ v p x = 0 := by
  obtain ⟨r1, r2, r3⟩ := Known.row v h p hp
  --> r1 : rowNode (rowFor v p) < nNode;  r2 : arity (rowNode (rowFor v p)) = arity v
  --> r3 : rowPerm (rowFor v p) < fact (arity v)
  have n1 := Known.node v h; have n2 := Known.node _ r1
  --> n1 : 0 < arity v ∧ arity v ≤ 4 ∧ kind v < 4 ∧ parity v < 2 ∧ 44 ≤ degree v ∧ degree v ≤ 2000 ∧ Sealed.inner v + arity v ≤ 8
  --> n2 : 0 < arity (rowNode (rowFor v p)) ∧ arity (rowNode (rowFor v p)) ≤ 4 ∧ kind (rowNode (rowFor v p)) < 4 ∧ parity (rowNode (rowFor v p)) < 2 ∧ 44 ≤ degree (rowNode (rowFor v p)) ∧ degree (rowNode (rowFor v p)) ≤ 2000 ∧ Sealed.inner (rowNode (rowFor v p)) + arity (rowNode (rowFor v p)) ≤ 8
  have : Deg ((range (arity v)).image x) (16 - 2 * arity v) fun A => viewDiff K A v p x :=
    ((F_deg h _).mono le_rfl (by omega)).sub ((F_deg r1 _).mono le_rfl (by omega))
  refine Eq.trans (by simp) (this.vanish (fun A a b => ?_) univ)
  --> A : Finset V;  a : image x (range (arity v)) ⊆ A
  --> b : 2 * ↑(#A) ≤ 2 * ↑(#(image x (range (arity v)))) + (16 - 2 * ↑(arity v))
  --> ⊢ viewDiff K (↑A) v p x = 0
  rw [card_image_of_injOn fun i a j b => hx i (by simpa using a) j (by simpa using b), card_range] at b
  --> b : 2 * ↑(#A) ≤ 2 * ↑(arity v) + (16 - 2 * ↑(arity v))
  simp only [image_subset_iff, mem_range] at a
  --> a : ∀ x_1 < arity v, x x_1 ∈ A
  have ne : A.Nonempty := ⟨_, a 0 n1.1⟩
  obtain ⟨g, r, hg, -, e⟩ := model hK ne
  --> g : ℕ → V;  r : ℕ → ℝ;  hg : Set.BijOn g ↑(range #A) ↑A
  --> e : ∀ (j a : ℕ), a < #A → ∀ b < #A, #A ≤ 8 → K j (g a) (g b) = KR r j a b
  choose! y y1 y2 using fun i hi => hg.surjOn (a i hi)
  --> y : ℕ → ℕ;  y1 : ∀ i < arity v, y i ∈ ↑(range #A);  y2 : ∀ i < arity v, g (y i) = x i
  have m {u q} (hu : u < nNode) (k : arity u = arity v) (hq : q < fact (arity v)) := F_map (σ := 1) (K := KR r) (K' := K) g hg (by simp)
    (by simp +contextual [e, show #A ≤ 8 by omega]) hu (x' := fun i => x (perm q i)) (x := fun i => y (perm q i))
    fun i hi => have := perm_lt n1.2.1 hq (k ▸ hi); ⟨y1 _ this, (y2 _ this).symm⟩
  --> m : ∀ {u q : ℕ}, u < nNode → arity u = arity v → q < fact (arity v) → (F K (↑A) u fun i => x (perm q i)) = 1 ^ parity u * F (KR r) (↑(range #A)) u fun i => y (perm q i)
  simpa [viewDiff, m h rfl hp, m r1 r2 r3] using
    t.out _ _ ne.card_pos (by omega) (.view (x := y) h hp (fun i a j b e => hx i a j b (by rw [← y2 i a, e, y2 j b])) (by simpa using y1)) r

theorem root_eq [t : Tested] {i} (h : i < nOrd) : rootDiff K univ T i = 0 := by
  obtain ⟨r1, r2, -⟩ := Known.root.1 i h
  --> r1 : rootNode i < nNode;  r2 : arity (rootNode i) = 1
  have n1 := Known.node _ r1
  --> n1 : 0 < arity (rootNode i) ∧ arity (rootNode i) ≤ 4 ∧ kind (rootNode i) < 4 ∧ parity (rootNode i) < 2 ∧ 44 ≤ degree (rootNode i) ∧ degree (rootNode i) ≤ 2000 ∧ Sealed.inner (rootNode i) + arity (rootNode i) ≤ 8
  have : Deg ∅ 17 (rootDiff K · T i) := .sub (.site fun _ => (F_deg r1 _).mono le_rfl (by omega))
    (.smul (.sum fun t ht => .site fun x => ((tau_deg _ t x ∅).mono le_rfl (by simp at ht ⊢; omega)).smul _) _)
  refine Eq.trans (by simp) (this.vanish (fun A _ b => ?_) univ)
  --> A : Finset V;  x✝ : ∅ ⊆ A;  b : 2 * ↑(#A) ≤ 2 * ↑(#∅) + 17  ⊢ rootDiff K A T i = 0
  rcases A.eq_empty_or_nonempty with rfl | ne; /-> x✝ : ∅ ⊆ ∅;  b : 2 * ↑(#∅) ≤ 2 * ↑(#∅) + 17  ⊢ rootDiff K ∅ T i = 0 -/ simp [rootDiff]
  --> ne : A.Nonempty
  have b : #A ≤ 8 := by simp at b; /-> b : 2 * ↑(#A) ≤ 17 -/ omega
  obtain ⟨g, r, hg, rfl, e⟩ := model hK ne
  --> g : ℕ → V;  r : ℕ → ℝ;  hg : Set.BijOn g ↑(range #A) ↑A
  --> e : ∀ (j a : ℕ), a < #A → ∀ b < #A, #A ≤ 8 → K j (g a) (g b) = KR r j a b
  --> hK : ∀ (a b : V), K 0 a b = K 0 b a ∧ K 0 a a = 0 ∧ K 1 a b = r 64
  --> this : Deg ∅ 17 fun x => rootDiff K x (r 64) i  ⊢ rootDiff K A (r 64) i = 0
  have s (f : V → ℝ) : ∑ x ∈ A, f x = ∑ x ∈ range #A, f (g x) := (sum_nbij g hg.1 hg.2.1 hg.2.2 (by simp)).symm
  have step {ψ φ} (h : ∀ U ⊆ range #A, ψ (U.image g) = φ U) {x U} (hx : x ∈ range #A) (hU : U ⊆ range #A) :
      tau ψ (g x) (U.image g) = tau φ x U := by
    have inj (y) (hy : y ∈ U) := hg.injOn.eq_iff (hU hy) hx
    --> inj : ∀ y ∈ U, g y = g x ↔ y = x
    rw [tau, tau, ← h U hU, ← h _ (insert_subset hx hU), ← h _ ((erase_subset ..).trans hU), image_insert]
    --> ⊢ (if g x ∈ image g U then ψ ((image g U).erase (g x)) + ψ (image g U) else 2 * ψ (insert (g x) (image g U))) = if x ∈ U then ψ (image g (U.erase x)) + ψ (image g U) else 2 * ψ (insert (g x) (image g U))
    clear * - inj; simp only [show g x ∈ U.image g ↔ x ∈ U by grind, show (U.image g).erase (g x) = (U.erase x).image g by grind]
  have p (t) : ∀ x ∈ range #A, ∀ U ⊆ range #A, psi (K 0) A t (g x) (U.image g) = psi (KR r 0) (range #A) t x U := by
    induction t with intro x hx U hU <;> simp only [psi, image_eq_empty, s]
    --> ih : ∀ x ∈ range #A, ∀ U ⊆ range #A, psi (K 0) A t (g x) (image g U) = psi (KR r 0) (range #A) t x U
    --> x : ℕ;  hx : x ∈ range #A;  U : Finset ℕ;  hU : U ⊆ range #A
    --> ⊢ (if U = ∅ then 0 else ∑ x_1 ∈ range #A, K 0 (g x) (g x_1) * tau (psi (K 0) A t (g x_1)) (g x_1) (image g U)) = if U = ∅ then 0 else ∑ y ∈ range #A, KR r 0 x y * tau (psi (KR r 0) (range #A) t y) y U
    | succ t ih => congr! 3 with _ _ y hy; /-> a✝ : ¬U = ∅;  y : ℕ;  hy : y ∈ range #A  ⊢ K 0 (g x) (g y) = KR r 0 x y -/ exacts [e _ _ (mem_range.1 hx) _ (mem_range.1 hy) b, step (ih y hy) hy hU]
  rw [← t.out _ _ ne.card_pos b (.root h) r]; simp only [rootDiff, s]
  --> ⊢ (∑ x ∈ range #A, F K (↑A) (rootNode i) fun x_1 => g x) - (if i = 0 then r 64 else 1) * ∑ x ∈ range 17, ∑ x_1 ∈ range #A, ↑(mix i x) * tau (psi (K 0) A x (g x_1)) (g x_1) ∅ = (∑ x ∈ range #A, F (KR r) (↑(range #A)) (rootNode i) fun x_1 => x) - (if i = 0 then r 64 else 1) * ∑ t ∈ range 17, ∑ x ∈ range #A, ↑(mix i t) * tau (psi (KR r 0) (range #A) t x) x ∅
  congr! 2 with x hx
  --> x : ℕ;  hx : x ∈ range #A
  --> ⊢ (F K (↑A) (rootNode i) fun x_1 => g x) = F (KR r) (↑(range #A)) (rootNode i) fun x_1 => x
  · exact (F_map (σ := 1) (K := KR r) g hg (by simp) (by simp +contextual [e, b]) r1 fun _ _ => ⟨hx, rfl⟩).trans (by simp)
  --> ⊢ ∑ x ∈ range 17, ∑ x_1 ∈ range #A, ↑(mix i x) * tau (psi (K 0) A x (g x_1)) (g x_1) ∅ = ∑ t ∈ range 17, ∑ x ∈ range #A, ↑(mix i t) * tau (psi (KR r 0) (range #A) t x) x ∅
  · congr! 3 with t _ x hx; /-> t : ℕ;  a✝ : t ∈ range 17;  x : ℕ;  hx : x ∈ range #A  ⊢ tau (psi (K 0) A t (g x)) (g x) ∅ = tau (psi (KR r 0) (range #A) t x) x ∅ -/ exact step (p t x hx) hx (empty_subset _)
end RN
namespace RN
open Finset Function Filter Topology Sealed Problem

variable {n v j : ℕ}

theorem cond_bounds (k) : 1 ≤ conductance k ∧ conductance k ≤ 4 := by grind [conductance]
theorem power_nonneg (ω : Network n) (u) : 0 ≤ power ω u := by unfold power conductance; /-> ⊢ 0 ≤ ∑ x, ((if ω (x, 0) = 0 then 4 else 1) * (1 + u (x + (1, 0)) - u x) ^ 2 + (if ω (x, 1) = 0 then 4 else 1) * (u (x + (0, 1)) - u x) ^ 2) -/ positivity
theorem inf_power (ω : Network n) (w) : ⨅ u, power ω u ≤ power ω w := ciInf_le ⟨0, Set.forall_mem_range.2 (power_nonneg ω)⟩ w
theorem exists_UU : ∃ u : Ultrafilter ℕ, ↑u ≤ atTop (α := ℕ) ∧ Tendsto (fun n : ℕ => meanPower n / (n + 1) ^ 2) u (𝓝 value) := by
  refine mapClusterPt_iff_ultrafilter.1 (.limsup (isCoboundedUnder_le_of_le (x := 0) _ fun n => ?_) (isBoundedUnder_of ⟨4, fun n => ?_⟩))
  --> n : ℕ  ⊢ 0 ≤ meanPower n / (↑n + 1) ^ 2
  · grw [meanPower, ← Real.iInf_nonneg (power_nonneg _)]; /-> ⊢ 0 ≤ (∑ ω, 0) / ↑(Fintype.card (Network n)) / (↑n + 1) ^ 2 -/ simp
  --> n : ℕ  ⊢ meanPower n / (↑n + 1) ^ 2 ≤ 4
  · grw [meanPower, inf_power _ 0]; simp [power, -Fintype.card_pi]; grw [(cond_bounds _).2]; simp; field_simp; /-> ⊢ 1 ≤ 1 -/ rfl
def UU : Ultrafilter ℕ := exists_UU.choose
theorem UU_le : ↑UU ≤ atTop (α := ℕ) := exists_UU.choose_spec.1
theorem large (k : ℕ) : ∀ᶠ n in UU, k ≤ n := UU_le (eventually_ge_atTop k)
abbrev To (f : ℕ → ℝ) (a : ℝ) : Prop := Tendsto f UU (𝓝 a)
def ulim (f : ℕ → ℝ) : ℝ := limUnder UU f
theorem to_ulim {f : ℕ → ℝ} {C} (h : ∀ᶠ n in UU, |f n| ≤ C) : To f (ulim f) :=
  have ⟨a, _, h⟩ := isCompact_Icc.ultrafilter_le_nhds' (UU.map f) (h.mono fun _ => abs_le.1)
  tendsto_nhds_limUnder ⟨a, h⟩
theorem to_zero {f : ℕ → ℝ} (C : ℝ) (h : ∀ᶠ n : ℕ in UU, |f n| ≤ C * (1 / (n + 1))) : To f 0 :=
  squeeze_zero_norm' h (by simpa using (tendsto_one_div_add_atTop_nhds_zero_nat.const_mul C).mono_left UU_le)
theorem to_const {f : ℕ → ℝ} {a} (h : ∀ᶠ n in UU, f n = a) : To f a := tendsto_nhds_of_eventually_eq h
theorem ev_rep (p) : ∀ᶠ n in UU, rep (pr n p) = p := (large _).mono fun _ => rep_pr
theorem ev_eq (p q) : ∀ᶠ n in UU, pr n p = pr n q ↔ p = q := (large _).mono fun _ h => ⟨(pr_inj · h), congrArg _⟩
theorem ev_all {k} {p : ℕ → ℕ → Prop} (h : ∀ i, ∀ᶠ n in UU, p i n) : ∀ᶠ n in UU, ∀ i < k, p i n := (Set.finite_Iio k).eventually_all.2 fun i _ => h i
theorem Inj.ev {k} {x : ℕ → P} (h : Inj k x) : ∀ᶠ n in UU, Inj k fun i => pr n (x i) :=
  (ev_all fun i => ev_all fun j => ev_eq (x i) (x j)).mono fun _ e i a j b k => h i a j b ((e i a j b).1 k)

def bump (k : ℕ) (x : ℕ → Tor n) (y : Tor n) : ℝ := ∑ i ∈ range k, U (y - x i) ^ (33 / 16 : ℝ)
theorem dominated {f : ∀ n, Tor n → ℝ} {g : P → ℝ} {C} (k) (x : ℕ → P) (c : 0 ≤ C) (h : ∀ p, To (fun n => f n (pr n p)) (g p))
    (b : ∀ᶠ n in UU, ∀ y, |f n y| ≤ C * bump k (fun i => pr n (x i)) y) : To (fun n => ∑' y, f n y) (∑' p, g p) := by
  refine (tendsto_tsum_of_dominated_convergence (f := fun n p => if rep (pr n p) = p then f n (pr n p) else 0)
    ((summable_sum (s := range k) fun i _ => (@uu_sum (33 / 16) (by norm_num)).div_const (uu (x i) ^ (33 / 16 : ℝ))).mul_left C)
    (fun p => (h p).congr' ((ev_rep p).mono fun _ e => (if_pos e).symm)) (b.mono fun n b p => ?_)).congr fun n => ?_
  --> n : ℕ;  b : ∀ (y : Tor n), |f n y| ≤ C * bump k (fun i => (pr n) (x i)) y;  p : P
  --> ⊢ ‖if rep ((pr n) p) = p then f n ((pr n) p) else 0‖ ≤ C * ∑ i ∈ range k, uu p ^ (33 / 16) / uu (x i) ^ (33 / 16)
  · split_ifs with e; swap; rw [norm_zero]; /-> e : ¬rep ((pr n) p) = p  ⊢ 0 ≤ C * ∑ i ∈ range k, uu p ^ (33 / 16) / uu (x i) ^ (33 / 16) -/ positivity
    --> e : rep ((pr n) p) = p
    --> ⊢ ‖f n ((pr n) p)‖ ≤ C * ∑ i ∈ range k, uu p ^ (33 / 16) / uu (x i) ^ (33 / 16)
    grw [Real.norm_eq_abs, b, bump]; gcongr with i; rw [← Real.div_rpow (uu_pos _).le (uu_pos _).le]; gcongr
    --> i : ℕ;  a✝ : i ∈ range k  ⊢ U ((pr n) p - (pr n) (x i)) ≤ uu p / uu (x i)
    real t := (rep_le (x := pr n p) (rep (pr n p - pr n (x i)) + x i)).trans (sup_add _ _)
    --> t : ↑(sup (rep ((pr n) p))) ≤ ↑(sup (rep ((pr n) p - (pr n) (x i)))) + ↑(sup (x i))
    unfold U uu; field_simp; rw [e] at t; grw [t, ← sub_nonneg]; ring_nf; /-> t : ↑(sup p) ≤ ↑(sup (rep ((pr n) p - (pr n) (x i)))) + ↑(sup (x i))  ⊢ 0 ≤ ↑(sup (rep ((pr n) p - (pr n) (x i)))) * ↑(sup (x i)) -/ positivity
  --> n : ℕ  ⊢ (∑' (k : P), if rep ((pr n) k) = k then f n ((pr n) k) else 0) = ∑' (y : Tor n), f n y
  · rw [← (LeftInverse.injective (@pr_rep n)).tsum_eq fun p h => ⟨_, (ite_ne_right_iff.1 h).1⟩]; /-> ⊢ (∑' (c : Tor n), if rep ((pr n) (rep c)) = rep c then f n ((pr n) (rep c)) else 0) = ∑' (y : Tor n), f n y -/ simp

def kP (j : ℕ) (d : P) : ℝ := if j = 0 then ulim fun n => sk 0 (pr n d) else if j = 1 then 1 / OO else DP (j % 2) (potP (j / 2)) d
def KP (j : ℕ) (a b : P) : ℝ := kP j (rel a b)
def KV (n j : ℕ) (a b : Tor n) : ℝ := if j = 0 then sk a b else kP j (rep (relV a b))
abbrev FP := F KP .univ
abbrev FV (n) := F (KV n) .univ

theorem kP_far {d} (h : 1 < j) (k : 100 < sup d) : kP j d = 0 := by
  rw [kP, if_neg (by omega), if_neg (by omega), ← abs_nonpos_iff]
  --> ⊢ |DP (j % 2) (potP (j / 2)) d| ≤ 0
  refine (DP_le' (a := 0) fun e he => ?_).trans (by simp)
  --> e : P;  he : sup e ≤ 1  ⊢ |potP (j / 2) (d - e)| ≤ 0
  have := sup_sub d e; /-> this : sup d ≤ sup (d - e) + sup e ∧ sup (d - e) ≤ sup d + sup e -/ rw [potP, if_neg (by omega), if_neg (by omega), abs_zero]
theorem leaf_small (h : 20 ≤ j) (hn : 200 ≤ n) (a b) : |leafF (KV n) .univ j a b| ≤ 1 / (n + 1) ^ 2 := by
  rw [leafF, if_neg h.not_gt, sumIf_eq univ (by simp)]; simp only [KV.eq_1 n 0, if_true, sk_symm _ b, mul_comm _ (sk _ _), ← SV_apply]
  --> ⊢ |SV (KV n (2 * (j - 20)) a) b - if j = 20 then if a = b then 1 else 0 else KV n (2 * (j - 20) + 1) a b| ≤ 1 / (↑n + 1) ^ 2
  by_cases e : j = 20
  --> e : j = 20
  · simp [e, show KV n 0 = sk from rfl, sk, SV_SV, Pi.single_apply, eq_comm (a := b), card_tor, abs_div]
    --> ⊢ |1 + ε a * ε b| / (2 * (↑n + 1) ^ 2) ≤ ((↑n + 1) ^ 2)⁻¹
    field_simp; /-> ⊢ |1 + ε a * ε b| ≤ 2 -/ rcases ε_cases a with p | p <;> rcases ε_cases b with q | q <;> norm_num [p, q]
  --> e : ¬j = 20
  have (k : ℕ) (hk : k < 2) (y) : KV n (2 * (j - 20) + k) a y = DV k (fun y => potP (j - 20) (rep y)) (relV a y) := by
    rw [periodise (by grind [potP]), KV, if_neg (by omega), kP, if_neg (by omega), if_neg (by omega)]; /-> ⊢ DP ((2 * (j - 20) + k) % 2) (potP ((2 * (j - 20) + k) / 2)) (rep (relV a y)) = DP k (potP (j - 20)) (rep (relV a y)) -/ congr 2 <;> omega
  have s := (@sym_rel n (rep a)).2; have z := this 0 two_pos; simp at s z
  --> s : ∀ (f : Tor n → ℝ) (x : Tor n), SV (fun y => f (lift (rel (rep a)) y)) x = SV f (lift (rel (rep a)) x)
  --> z : ∀ (y : Tor n), KV n (2 * (j - 20)) a y = DV 0 (fun y => potP (j - 20) (rep y)) (relV a y)
  simp [this, z, e, relV, s, SV_D, funext z]; /-> ⊢ 0 ≤ (↑n + 1) ^ 2 -/ positivity

def tg (n : ℕ) : Geom (Tor n) where
  cell a b := if a = b then 0 else 1
  κ a b := -Real.logb 2 (U (a - b)) / 630
  symm a b := by simp only [U_comm a, eq_comm (a := a), and_self]
  self := by simp [uu, sup_eq_zero.2]
  ne := by simp +contextual
  nonneg a b := by linarith [Real.logb_nonpos one_lt_two (uu_pos _).le (uu_le (rep (a - b)))]
theorem E_tg (a b : Tor n) (c) : U (a - b) ^ (c / 161280) = E (-(c * (tg n).κ a b)) := by rw [← E_logb (uu_pos _), tg]; /-> ⊢ E (256 * (c / 161280) * Real.logb 2 (uu (rep (a - b)))) = E (-(c * { cell := fun a b => if a = b then 0 else 1, κ := fun a b => -Real.logb 2 (U (a - b)) / 630, symm := ⋯, self := ⋯, ne := ⋯, nonneg := ⋯ }.κ a b)) -/ ring_nf
theorem U_anti (x : Tor n) {a b : ℝ} (h : a ≤ b) : U x ^ b ≤ U x ^ a := Real.rpow_le_rpow_of_exponent_ge (uu_pos _) (uu_le _) h
def Dec (a : ℝ) (f : ∀ n, Tor n → Tor n → ℝ) : Prop := ∃ C ≥ 0, ∀ n ≥ 200, ∀ x y, |f n x y| ≤ C * U (y - x) ^ a
theorem Dec.mono {a b f} (k : a ≤ b) : Dec b f → Dec a f := fun ⟨C, c, h⟩ => ⟨C, c, fun n hn x y => by grw [h n hn, U_anti _ k]⟩
def alp (v : ℕ) : ℝ := if arity v = 1 then 0 else profAl (outP v 1 0) / 161280

variable [Known]

theorem ell_le {d : ℝ} (h : 0 < d) : ∃ C ≥ 0, ∀ n ≥ 15, 1 + ell n ≤ C * (2 * (n + 1)) ^ d := by
  obtain ⟨C, c, p⟩ := parametrix
  --> C : ℝ;  c : C > 0
  --> p : ∀ n ≥ 15, ell n ≤ C * ∑ x, U x ^ 2 ∧ ∀ (x : Tor n), |sk 0 x - DP 1 (potP 0) (rep x)| ≤ C * (1 + ell n) / (↑n + 1) ^ 2 + U x ^ 2 / 2 ^ 69
  refine ⟨1 + C * ∑' p, uu p ^ (d + 2), by positivity, fun n hn => ?_⟩
  --> n : ℕ;  hn : n ≥ 15  ⊢ 1 + ell n ≤ (1 + C * ∑' (p : P), uu p ^ (d + 2)) * (2 * (↑n + 1)) ^ d
  grw [(p n hn).1, ← @U_sum n _ (by simpa), add_mul, mul_assoc, sum_mul]; gcongr with x
  --> ⊢ 1 ≤ 1 * (2 * (↑n + 1)) ^ d
  · rw [one_mul]; /-> ⊢ 1 ≤ (2 * (↑n + 1)) ^ d -/ exact Real.one_le_rpow (by norm_cast; omega) h.le
  --> x : Tor n;  a✝ : x ∈ univ  ⊢ U x ^ 2 ≤ U x ^ (d + 2) * (2 * (↑n + 1)) ^ d
  · grw [Real.rpow_add (uu_pos _), ← mul_rotate, ← Real.mul_rpow (by positivity) (uu_pos _).le, ← U_ge]; /-> ⊢ U x ^ 2 ≤ 1 ^ d * uu (rep x) ^ 2 -/ simp
omit [Known] in
theorem U_ge' (x : Tor n) : 1 / (n + 1) ^ 2 * (2 * (n + 1)) ^ (1 / 32 : ℝ) ≤ 4 * U x ^ (63 / 32 : ℝ) := by
  grw [← (inv_le_iff_one_le_mul₀' (by positivity)).2 (U_ge x), ← Real.rpow_neg_eq_inv_rpow,
    show -(63 / 32 : ℝ) = 1 / 32 - 2 by norm_num, Real.rpow_sub (by positivity), Real.rpow_two]
  --> ⊢ 1 / (↑n + 1) ^ 2 * (2 * (↑n + 1)) ^ (1 / 32) ≤ 4 * ((2 * (↑n + 1)) ^ (1 / 32) / (2 * (↑n + 1)) ^ 2)
  field_simp; /-> ⊢ 2 ^ 2 ≤ 4 -/ norm_num
theorem KV_dec {a} (h : j = 0 ∧ a ≤ 63 / 32 ∨ 1 < j ∧ 0 ≤ a) : Dec a (KV · j) := by
  obtain ⟨rfl, h⟩ | ⟨h, k⟩ := h
  --> h : a ≤ 63 / 32  ⊢ Dec a fun x => KV x 0
  · obtain ⟨C, c, p⟩ := parametrix; obtain ⟨D, d, q⟩ := ell_le (d := 1 / 32) (by simp)
    --> C : ℝ;  c : C > 0
    --> p : ∀ n ≥ 15, ell n ≤ C * ∑ x, U x ^ 2 ∧ ∀ (x : Tor n), |sk 0 x - DP 1 (potP 0) (rep x)| ≤ C * (1 + ell n) / (↑n + 1) ^ 2 + U x ^ 2 / 2 ^ 69
    --> D : ℝ;  d : D ≥ 0;  q : ∀ n ≥ 15, 1 + ell n ≤ D * (2 * (↑n + 1)) ^ (1 / 32)
    refine .mono h ⟨4 * C * D + 3, by positivity, fun n hn x y => ?_⟩
    --> n : ℕ;  hn : n ≥ 200;  x y : Tor n
    --> ⊢ |(fun x => KV x 0) n x y| ≤ (4 * C * D + 3) * U (y - x) ^ (63 / 32)
    unfold KV; beta_reduce; grw [if_pos rfl, sk_rel, ← U_relV]; generalize relV x y = x
    --> ⊢ |sk 0 x| ≤ (4 * C * D + 3) * U x ^ (63 / 32)
    have := abs_add_le' ((p n (by omega)).2 x) (residual (rep x)).2.1
    --> this : |sk 0 x - DP 1 (potP 0) (rep x) + DP 1 (potP 0) (rep x)| ≤ C * (1 + ell n) / (↑n + 1) ^ 2 + U x ^ 2 / 2 ^ 69 + 2 * uu (rep x) ^ 2
    have u := @U_anti n x (63 / 32) 2 (by norm_num); rw [Real.rpow_two] at u
    --> u : U x ^ 2 ≤ U x ^ (63 / 32)
    grw [sub_add_cancel, q n (by omega)] at this
    --> this : |sk 0 x| ≤ C * (D * (2 * (↑n + 1)) ^ (1 / 32)) / (↑n + 1) ^ 2 + U x ^ 2 / 2 ^ 69 + 2 * uu (rep x) ^ 2
    linear_combination this + C * D * U_ge' x + 3 * u + (1 - 1 / 2 ^ 69) * sq_nonneg (U x)
  --> h : 1 < j;  k : 0 ≤ a
  obtain ⟨C, c⟩ := (Set.Finite.image (fun d => |kP j d| / uu d ^ a) (Set.finite_Icc (-100, -100) (100, 100))).bddAbove
  --> C : ℝ;  c : C ∈ upperBounds ((fun d => |kP j d| / uu d ^ a) '' Set.Icc (-100, -100) (100, 100))
  refine ⟨max C 0, by simp, fun n _ x y => ?_⟩
  --> n : ℕ;  x✝ : n ≥ 200;  x y : Tor n  ⊢ |(fun x => KV x j) n x y| ≤ max C 0 * U (y - x) ^ a
  unfold KV; beta_reduce; grw [if_neg (by omega), ← U_relV, ← div_le_iff₀ (by positivity), U]; generalize rep _ = d
  --> d : P  ⊢ |kP j d| / uu d ^ a ≤ max C 0
  refine le_max_iff.2 ((le_or_gt (sup d) 100).imp (fun s => c ⟨d, ?_, rfl⟩) fun s => by simp [kP_far h s])
  --> s : sup d ≤ 100  ⊢ d ∈ Set.Icc (-100, -100) (100, 100)
  simp only [Set.mem_Icc, Prod.le_def, sup] at s ⊢; /-> s : max d.1.natAbs d.2.natAbs ≤ 100  ⊢ (-100 ≤ d.1 ∧ -100 ≤ d.2) ∧ d.1 ≤ 100 ∧ d.2 ≤ 100 -/ omega
theorem leaf_dec (h : v < nNode) (k : kind v = 0) : Dec (alp v) fun n => leafF (KV n) .univ (prim v) := by
  have l := Known.leaf v h
  --> l : kind v ≠ 0 ∨ arity v ≤ 2 ∧ (prim v < 20 ∨ 92 ≤ degree v ∧ 0 < Sealed.inner v) ∧ prim v < 30 ∧ (prim v ≠ 1 ∨ arity v = 1)
  have a (c : prim v = 0 ∨ 20 ≤ prim v) : alp v ≤ 63 / 32 := by
    rw [alp]; split_ifs with e; /-> e : arity v = 1  ⊢ 0 ≤ 63 / 32 -/ norm_num
    --> e : ¬arity v = 1  ⊢ ↑(profAl (outP v 1 0)) / 161280 ≤ 63 / 32
    grw [((((Known.leafFar v h).neg_resolve_left k).resolve_left e).resolve_left (by omega)).1]; /-> ⊢ ↑317520 / 161280 ≤ 63 / 32 -/ norm_num
  rcases lt_or_ge (prim v) 20 with c | c
  --> c : prim v < 20
  · unfold leafF; simp only [if_pos c]
    --> ⊢ Dec (alp v) fun n a b => KV n (prim v) a b
    by_cases e : prim v = 1
    --> e : prim v = 1
    · exact ⟨1, by norm_num [e, KV, kP, alp, show arity v = 1 by omega]⟩
    --> e : ¬prim v = 1
    · have : 0 ≤ alp v := by unfold alp; /-> ⊢ 0 ≤ if arity v = 1 then 0 else ↑(profAl (outP v 1 0)) / 161280 -/ positivity
      exact KV_dec (by grind)
  --> c : 20 ≤ prim v
  refine .mono (a (.inr c)) ⟨4, by simp, fun n hn x y => ?_⟩
  --> n : ℕ;  hn : n ≥ 200;  x y : Tor n
  --> ⊢ |(fun n => leafF (KV n) Set.univ (prim v)) n x y| ≤ 4 * U (y - x) ^ (63 / 32)
  grw [leaf_small c hn, ← U_ge', ← Real.one_le_rpow (by norm_cast; omega) (by simp), mul_one]
theorem env_two (h : v < nNode) (k : arity v ≤ 2) : ∃ c, ∀ n x, Inj (arity v) x → E (env (tg n) v x) = E c * U (x (arity v - 1) - x 0) ^ alp v := by
  obtain e | e : arity v = 1 ∨ arity v = 2 := by have := ar h; /-> this : 0 < arity v ∧ arity v ≤ 4 -/ omega
  · exact ⟨lgC v - OFF, by simp [env, decay, alp, e]⟩
  refine ⟨lgC v - OFF - lgP (outP v 1 0 * 320 + 1), fun n x i => ?_⟩
  --> n : ℕ;  x : ℕ → Tor n;  i : Inj (arity v) x
  --> ⊢ E (env (tg n) v x) = E (↑(lgC v) - 2097152 - ↑(lgP (outP v 1 0 * 320 + 1))) * U (x (arity v - 1) - x 0) ^ alp v
  have : (tg n).cell (x 1) (x 0) = 1 := if_neg fun q => by simpa [e, q] using i 1 (by omega) 0
  simp [env, decay, alp, e, sum_range_succ, E_tg, ← E_add, prf, this]; /-> ⊢ E (↑(lgC v) - 2097152 - (↑(lgP (outP v 1 0 * 320 + 1)) + ↑(profAl (outP v 1 0)) * (tg n).κ (x 1) (x 0))) = E (↑(lgC v) - 2097152 - ↑(lgP (outP v 1 0 * 320 + 1)) + -(↑(profAl (outP v 1 0)) * (tg n).κ (x 1) (x 0))) -/ ring_nf

def Bdd (v : ℕ) (D : ℝ) : Prop := 0 ≤ D ∧ ∀ n ≥ 200, ∀ u < v, ∀ x, Inj (arity u) x → |FV n u x| ≤ E (env (tg n) u x + D)

open scoped Classical in
theorem sum_dom {D} (h : v < nNode) (k : kind v = 2) (b : Bdd v D) : ∃ C ≥ 0, ∀ n ≥ 200, ∀ x, Inj (arity v) x → ∀ y,
    |if New (arity v) x y then bodyF (FV n) v (update x 4 y) else 0| ≤ C * E (env (tg n) v x) * bump (arity v) x y := by
  obtain ⟨G, g⟩ := ((range (numPairs v)).image fun p => (typeAl (pType (pairOf v p)) / 161280 : ℝ)).exists_le
  --> G : ℝ;  g : ∀ i ∈ image (fun p => ↑(typeAl (pType (pairOf v p))) / 161280) (range (numPairs v)), i ≤ G
  refine ⟨E (5 * D + OFF) * 2 ^ G * 2, by positivity, fun n hn x hx y => ?_⟩
  --> n : ℕ;  hn : n ≥ 200;  x : ℕ → Tor n;  hx : Inj (arity v) x;  y : Tor n
  --> ⊢ … ≤ E (5 * D + 2097152) * 2 ^ G * 2 * E (env (tg n) v x) * bump (arity v) x y
  split_ifs with hy; swap; rw [abs_zero, bump]; /-> hy : ¬New (arity v) x y  ⊢ 0 ≤ E (5 * D + 2097152) * 2 ^ G * 2 * E (env (tg n) v x) * ∑ i ∈ range (arity v), U (y - x i) ^ (33 / 16) -/ positivity
  --> hy : New (arity v) x y
  --> ⊢ |bodyF (FV n) v (update x 4 y)| ≤ E (5 * D + 2097152) * 2 ^ G * 2 * E (env (tg n) v x) * bump (arity v) x y
  refine le_of_mul_le_mul_left ((sum_bound (tg n) h b.1 (b.2 n hn) k hx hy (fun p => env (tg n) v x + 5 * D - 9 + OFF -
    cnv (tg n) (pType (pairOf v p)) (x (pEnd (pairOf v p) 0)) (x (pEnd (pairOf v p) 1))) (by simp)).trans ?_)
    (by have := Known.sum v h; simp [k] at this; /-> this : numTerms v = 1 ∧ coef (term0 v) = 2 ∧ 0 < denom v ∧ numPairs v < 100  ⊢ 0 < ↑(denom v) -/ simp [this])
  --> ⊢ ∑ p ∈ range (numPairs v), ↑(pNum (pairOf v p)) * E (env (tg n) v x + 5 * D - 9 + 2097152 - cnv (tg n) (pType (pairOf v p)) (x (pEnd (pairOf v p) 0)) (x (pEnd (pairOf v p) 1)) - legs (tg n) (pairOf v p) x y) ≤ ↑(denom v) * (… * bump (arity v) x y)
  rw [denom_def, Nat.cast_sum, sum_mul]; gcongr with p hp
  --> p : ℕ;  hp : p ∈ range (numPairs v)  ⊢ … ≤ … * bump (arity v) x y
  obtain ⟨e0, e1, -, t⟩ := Known.pair v h p (mem_range.1 hp)
  --> e0 : pEnd (pairOf v p) 0 < arity v;  e1 : pEnd (pairOf v p) 1 < arity v
  --> t : 2 * pType (pairOf v p) + 1 < nHalf
  specialize g _ (mem_image_of_mem _ hp); generalize pairOf v p = w at *
  --> w : ℕ;  g : ↑(typeAl (pType w)) / 161280 ≤ G;  e0 : pEnd w 0 < arity v;  e1 : pEnd w 1 < arity v
  --> t : 2 * pType w + 1 < nHalf
  --> ⊢ E (… - cnv (tg n) (pType w) (x (pEnd w 0)) (x (pEnd w 1)) - legs (tg n) w x y) ≤ …
  have := Known.type (pType w) (by omega); have := typeAl_def (pType w)
  --> this✝ : 332640 ≤ legAl (halfLeg (2 * pType w)) + legAl (halfLeg (2 * pType w + 1))
  --> this : typeAl (pType w) = min (min (legAl (halfLeg (2 * pType w))) (legAl (halfLeg (2 * pType w + 1)))) (legAl (halfLeg (2 * pType w)) + legAl (halfLeg (2 * pType w + 1)) - 332640)
  have c := U_conv (y - x (pEnd w 0)) (y - x (pEnd w 1)) (a := legAl (halfLeg (2 * pType w)) / 161280) (b := legAl (halfLeg (2 * pType w + 1)) / 161280)
    (c := typeAl (pType w) / 161280) (by positivity) (by gcongr; omega) (by gcongr; omega) (by field_simp; norm_cast; /-> ⊢ typeAl (pType w) * 16 + 161280 * 33 ≤ 16 * (legAl (halfLeg (2 * pType w)) + legAl (halfLeg (2 * pType w + 1))) -/ grind)
  --> c : U (y - x (pEnd w 0)) ^ (↑(legAl (halfLeg (2 * pType w))) / 161280) * U (y - x (pEnd w 1)) ^ (↑(legAl (halfLeg (2 * pType w + 1))) / 161280) ≤ (2 * U (y - x (pEnd w 0) - (y - x (pEnd w 1)))) ^ (↑(typeAl (pType w)) / 161280) * (U (y - x (pEnd w 0)) ^ (33 / 16) + U (y - x (pEnd w 1)) ^ (33 / 16))
  have m {i} (h : i < arity v) : U (y - x i) ^ (33 / 16 : ℝ) ≤ bump (arity v) x y := by
    rw [bump, ← add_sum_erase _ _ (mem_range.2 h)]; simp only [le_add_iff_nonneg_right]; /-> ⊢ 0 ≤ ∑ x_1 ∈ (range (arity v)).erase i, U (y - x x_1) ^ (33 / 16) -/ positivity
  have := le_trans (Real.rpow_nonneg (uu_pos _).le _) (m e0)
  --> this : 0 ≤ bump (arity v) x y
  grw [m e0, m e1, sub_sub_sub_cancel_left, U_comm (x _), Real.mul_rpow (by simp) (uu_pos _).le, E_tg, E_tg, E_tg,
    Real.rpow_le_rpow_of_exponent_le one_le_two g, mul_right_comm, ← div_le_iff₀ (E_pos _), ← E_add, ← E_sub] at c
  --> c : E (-(↑(legAl (halfLeg (2 * pType w))) * (tg n).κ y (x (pEnd w 0))) + -(… * (tg n).κ y (x (pEnd w 1))) - -(↑(typeAl (pType w)) * (tg n).κ (x (pEnd w 0)) (x (pEnd w 1)))) ≤ 2 ^ G * (bump (arity v) x y + bump (arity v) x y)
  grw [show ∀ a b c d : ℝ, a * b * 2 * c * d = a * c * (b * (d + d)) by intros; ring, ← c, ← E_add, ← E_add]
  --> ⊢ … ≤ E (5 * D + 2097152 + env (tg n) v x + (-(↑(legAl (halfLeg (2 * pType w))) * (tg n).κ y (x (pEnd w 0))) + -(↑(legAl (halfLeg (2 * pType w + 1))) * (tg n).κ y (x (pEnd w 1))) - -(↑(typeAl (pType w)) * (tg n).κ (x (pEnd w 0)) (x (pEnd w 1)))))
  apply E_le; simp only [cnv, legs, lgf, sum_range_succ, sum_range_zero, add_zero]; rw [← sub_nonneg]; ring_nf; /-> ⊢ 0 ≤ 9 + ↑(conv (pType w * 320 + (tg n).cell (x (pEnd w 0)) (x (pEnd w 1)))) + ↑(lgF (halfLeg (pType w * 2) * 640 + (tg n).cell y (x (pEnd w 0)))) + ↑(lgF (halfLeg (1 + pType w * 2) * 640 + (tg n).cell y (x (pEnd w 1)))) -/ positivity

theorem tight_eq {V} {K : ℕ → V → V → ℝ} (h : v < nNode) (k : kind v = 3) (x) : F K .univ v x = F K .univ (v - 1) x := by
  obtain ⟨a, b, c, -, d, e, f⟩ := (Known.tight v h).neg_resolve_left k
  --> a : 0 < v;  b : arity v ≤ 2;  c : arity (v - 1) = arity v;  d : numTerms v = 1
  --> e : coef (term0 v) = 2;  f : ∀ q < 5, tFac v (term0 v) q = if q = 0 then plain (v - 1) else 0
  have := ar h; have := Known.plain.2; have p := (plain_def (v - 1)).trans (view_def ..)
  --> this✝ : 0 < arity v ∧ arity v ≤ 4;  this : nNode ≤ 65536
  --> p : plain (v - 1) = ((fBaseD (v - 1) * 2 + parity (v - 1)) * 65536 + (v - 1)) * 1024 + (64 * arity (v - 1) - 32)
  rw [F_eq _ _ h]
  --> ⊢ (if kind v = 0 then leafF K Set.univ (prim v) (x 0) (x (arity v - 1)) else if kind v = 2 then sumIf (fun y => y ∈ Set.univ ∧ New (arity v) x y) fun y => bodyF (F K Set.univ) v (update x 4 y) else bodyF (F K Set.univ) v x) = F K Set.univ (v - 1) x
  simp [k, bodyF, termF, d, e, coefR, prod_range_succ, f, facF, show plain (v - 1) ≠ 0 by omega, show fNode (plain (v - 1)) = v - 1 by rw [fNode_def]; /-> ⊢ plain (v - 1) / 1024 % 65536 = v - 1 -/ omega]
  --> ⊢ (F K Set.univ (v - 1) fun i => x (slot (plain (v - 1)) i)) = F K Set.univ (v - 1) x
  refine F_congr (by omega) fun i hi => ⟨trivial, congrArg x ?_⟩
  --> i : ℕ;  hi : i < arity (v - 1)  ⊢ slot (plain (v - 1)) i = i
  rw [← (code_mod _).2.2]; convert (Known.plain.1 (arity v - 1) (by omega)).2 i (by omega); /-> ⊢ plain (v - 1) % 1024 = 64 * (arity v - 1) + 32 -/ omega

theorem exists_bdd (h : v ≤ nNode) : ∃ D, Bdd v D := by
  induction v with
  --> h : 0 ≤ nNode  ⊢ ∃ D, Bdd 0 D
  | zero => exact ⟨0, by simp [Bdd]⟩
  | succ v ih =>
  --> ih : v ≤ nNode → ∃ D, Bdd v D;  h : v + 1 ≤ nNode  ⊢ ∃ D, Bdd (v + 1) D
  obtain ⟨D, b⟩ := ih (by omega)
  --> D : ℝ;  b : Bdd v D
  suffices ∃ C, ∀ n ≥ 200, ∀ x, Inj (arity v) x → |FV n v x| ≤ E (env (tg n) v x) * C by
    --> this : ∃ C, ∀ n ≥ 200, ∀ (x : ℕ → Tor n), Inj (arity v) x → |FV n v x| ≤ E (env (tg n) v x) * C
    obtain ⟨C, c⟩ := this
    --> C : ℝ;  c : ∀ n ≥ 200, ∀ (x : ℕ → Tor n), Inj (arity v) x → |FV n v x| ≤ E (env (tg n) v x) * C
    refine ⟨max D (256 * 1 * Real.logb 2 (max C 1)), by simp [b.1], fun n hn u hu x hx => ?_⟩
    --> n : ℕ;  hn : n ≥ 200;  u : ℕ;  hu : u < v + 1;  x : ℕ → Tor n;  hx : Inj (arity u) x
    --> ⊢ |FV n u x| ≤ E (env (tg n) u x + max D (256 * 1 * Real.logb 2 (max C 1)))
    obtain hu | rfl := Nat.lt_succ_iff_lt_or_eq.1 hu
    --> hu : u < v
    · grw [b.2 n hn u hu x hx, ← le_max_left D]
    --> ih : u ≤ nNode → ∃ D, Bdd u D;  h : u + 1 ≤ nNode;  b : Bdd u D
    --> c : ∀ n ≥ 200, ∀ (x : ℕ → Tor n), Inj (arity u) x → |FV n u x| ≤ E (env (tg n) u x) * C
    --> hu : u < u + 1
    · grw [c n hn x hx, ← le_max_right D, E_add, E_logb (by simp), Real.rpow_one, ← le_max_left]
  obtain k | k | k | k : kind v = 0 ∨ kind v = 1 ∨ kind v = 2 ∨ kind v = 3 := by have := Known.node v h; omega
  · obtain ⟨C, -, p⟩ := leaf_dec h k; obtain ⟨c, q⟩ := env_two h (by have := Known.leaf v h; /-> C : ℝ;  p : ∀ n ≥ 200, ∀ (x y : Tor n), |(fun n => leafF (KV n) Set.univ (prim v)) n x y| ≤ C * U (y - x) ^ alp v;  this : kind v ≠ 0 ∨ arity v ≤ 2 ∧ (prim v < 20 ∨ 92 ≤ degree v ∧ 0 < Sealed.inner v) ∧ prim v < 30 ∧ (prim v ≠ 1 ∨ arity v = 1)  ⊢ arity v ≤ 2 -/ omega)
    --> C : ℝ
    --> p : ∀ n ≥ 200, ∀ (x y : Tor n), |(fun n => leafF (KV n) Set.univ (prim v)) n x y| ≤ C * U (y - x) ^ alp v
    --> c : ℝ
    --> q : ∀ (n : ℕ) (x : ℕ → Tor n), Inj (arity v) x → E (env (tg n) v x) = E c * U (x (arity v - 1) - x 0) ^ alp v
    exact ⟨C / E c, fun n hn x hx => by grw [FV, F_eq _ _ h, if_pos k, p n hn, q n x hx]; field_simp; /-> n : ℕ;  hn : n ≥ 200;  x : ℕ → Tor n;  hx : Inj (arity v) x  ⊢ C ≤ C -/ rfl⟩
  · exact ⟨E (5 * D), fun n hn x hx => by simpa [F_eq _ _ h, k, E_add] using lin_bound _ h b.1 (b.2 n hn) k hx⟩
  · obtain ⟨C, c, p⟩ := sum_dom h k b
    --> C : ℝ;  c : C ≥ 0
    --> p : ∀ n ≥ 200, ∀ (x : ℕ → Tor n), Inj (arity v) x → ∀ (y : Tor n), |if New (arity v) x y then bodyF (FV n) v (update x 4 y) else 0| ≤ C * E (env (tg n) v x) * bump (arity v) x y
    refine ⟨C * (arity v * 257), fun n hn x hx => ?_⟩
    --> n : ℕ;  hn : n ≥ 200;  x : ℕ → Tor n;  hx : Inj (arity v) x
    --> ⊢ |FV n v x| ≤ E (env (tg n) v x) * (C * (↑(arity v) * 257))
    have := abs_sum_le (s := univ) fun y _ => p n hn x hx y
    --> this : |∑ i, if New (arity v) x i then bodyF (FV n) v (update x 4 i) else 0| ≤ ∑ i, C * E (env (tg n) v x) * bump (arity v) x i
    unfold bump at this; grw [← mul_sum, sum_comm, U_257', mul_comm C] at this
    --> this : … ≤ E (env (tg n) v x) * C * ∑ y ∈ range (arity v), 257
    simp only [F_eq _ _ h, k, Set.mem_univ, true_and]; /-> ⊢ |if 2 = 0 then leafF (KV n) Set.univ (prim v) (x 0) (x (arity v - 1)) else if True then sumIf (fun y => New (arity v) x y) fun y => bodyF (F (KV n) Set.univ) v (update x 4 y) else bodyF (F (KV n) Set.univ) v x| ≤ … -/ simpa [sumIf, mul_assoc] using this
  obtain ⟨a, a2, e, -⟩ := (Known.tight v h).neg_resolve_left k
  --> a : 0 < v;  a2 : arity v ≤ 2;  e : arity (v - 1) = arity v
  obtain ⟨c, p⟩ := env_two h a2; obtain ⟨d, q⟩ := env_two (v := v - 1) (by omega) (by omega)
  --> c : ℝ
  --> p : ∀ (n : ℕ) (x : ℕ → Tor n), Inj (arity v) x → E (env (tg n) v x) = E c * U (x (arity v - 1) - x 0) ^ alp v
  --> d : ℝ
  --> q : ∀ (n : ℕ) (x : ℕ → Tor n), Inj (arity (v - 1)) x → E (env (tg n) (v - 1) x) = E d * U (x (arity (v - 1) - 1) - x 0) ^ alp (v - 1)
  have : alp v ≤ alp (v - 1) := by
    have := (Known.tightOK v h).neg_resolve_left k
    --> this : if arity v = 1 then tightAt v 0 = 1 else profAl (outP v 1 0) ≤ profAl (outP (v - 1) 1 0) ∧ (∀ c < 320, tightFar v c = 1) ∧ ∀ a < 241, ∀ b < 241, a = 120 ∧ b = 120 ∨ tightAt v ((a + 1073741704) * 4294967296 + (b + 1073741704)) = 1
    rw [alp, alp, e]; split_ifs at this ⊢; rfl; /-> h✝ : ¬arity v = 1;  this : profAl (outP v 1 0) ≤ profAl (outP (v - 1) 1 0) ∧ (∀ c < 320, tightFar v c = 1) ∧ ∀ a < 241, ∀ b < 241, a = 120 ∧ b = 120 ∨ tightAt v ((a + 1073741704) * 4294967296 + (b + 1073741704)) = 1  ⊢ ↑(profAl (outP v 1 0)) / 161280 ≤ ↑(profAl (outP (v - 1) 1 0)) / 161280 -/ grw [this.1]
  refine ⟨E d * E D / E c, fun n hn x hx => ?_⟩
  --> n : ℕ;  hn : n ≥ 200;  x : ℕ → Tor n;  hx : Inj (arity v) x
  --> ⊢ |FV n v x| ≤ E (env (tg n) v x) * (E d * E D / E c)
  grw [FV, tight_eq h k, b.2 n hn _ (by omega) x (e ▸ hx), E_add, p n x hx, q n x (e ▸ hx), e, U_anti _ this]; field_simp; rfl

theorem sk_lim (d) : To (fun n => sk 0 (pr n d)) (kP 0 d) := by
  obtain ⟨C, -, h⟩ := KV_dec (j := 0) (a := 0) (by norm_num)
  --> C : ℝ;  h : ∀ n ≥ 200, ∀ (x y : Tor n), |(fun x => KV x 0) n x y| ≤ C * U (y - x) ^ 0
  exact to_ulim (C := C) ((large 200).mono fun n k => by simpa [KV] using h n k 0 (pr n d))
theorem kP_close (d) : |kP 0 d - DP 1 (potP 0) d| ≤ uu d ^ 2 / 2 ^ 69 := by
  obtain ⟨C, c, p⟩ := parametrix; obtain ⟨D, -, q⟩ := ell_le one_pos
  --> C : ℝ;  c : C > 0
  --> p : ∀ n ≥ 15, ell n ≤ C * ∑ x, U x ^ 2 ∧ ∀ (x : Tor n), |sk 0 x - DP 1 (potP 0) (rep x)| ≤ C * (1 + ell n) / (↑n + 1) ^ 2 + U x ^ 2 / 2 ^ 69
  --> D : ℝ;  q : ∀ n ≥ 15, 1 + ell n ≤ D * (2 * (↑n + 1)) ^ 1
  have : To (fun n => C * (1 + ell n) / (n + 1) ^ 2) 0 := to_zero (2 * C * D) ((large 15).mono fun n h => by
    --> n : ℕ;  h : 15 ≤ n  ⊢ |C * (1 + ell n) / (↑n + 1) ^ 2| ≤ 2 * C * D * (1 / (↑n + 1))
    grw [abs_of_nonneg (by unfold ell; positivity), q n h, Real.rpow_one]; field_simp; /-> ⊢ D ≤ D -/ rfl)
  refine (le_of_tendsto_of_tendsto ((sk_lim d).sub_const _).abs (this.add_const _) ?_).trans_eq (zero_add _)
  --> ⊢ (fun x => |sk 0 ((pr x) d) - DP 1 (potP 0) d|) ≤ᶠ[↑UU] fun x => C * (1 + ell x) / (↑x + 1) ^ 2 + uu d ^ 2 / 2 ^ 69
  filter_upwards [large 15, ev_rep d] with n h e; /-> n : ℕ;  h : 15 ≤ n;  e : rep ((pr n) d) = d  ⊢ |sk 0 ((pr n) d) - DP 1 (potP 0) d| ≤ C * (1 + ell n) / (↑n + 1) ^ 2 + uu d ^ 2 / 2 ^ 69 -/ simpa only [U, e] using (p n h).2 (pr n d)
theorem KV_lim (j a b) : To (fun n => KV n j (pr n a) (pr n b)) (KP j a b) := by
  by_cases h : j = 0 <;> simp only [KV, KP, h, if_true, if_false, sk_rel (pr _ a), relV_pr]
  --> h : j = 0  ⊢ To (fun n => sk 0 ((pr n) (rel a b))) (kP 0 (rel a b))
  exacts [sk_lim _, to_const ((ev_rep _).mono fun _ => congrArg _)]

theorem F_lim (h : v < nNode) {x} (hx : Inj (arity v) x) : To (fun n => FV n v fun i => pr n (x i)) (FP v x) := by
  induction v using Nat.strong_induction_on generalizing x with | _ v ih
  --> ih : ∀ m < v, m < nNode → ∀ {x : ℕ → P}, Inj (arity m) x → To (fun n => FV n m fun i => (pr n) (x i)) (FP m x)
  have body {x} (hx : InjU v x) : To (fun n => bodyF (FV n) v fun i => pr n (x i)) (bodyF FP v x) := by
    refine tendsto_finsetSum _ fun t ht => .const_mul _ (tendsto_finsetProd _ fun q hq => ?_)
    --> t : ℕ;  ht : t ∈ range (numTerms v);  q : ℕ;  hq : q ∈ range 5
    --> ⊢ Tendsto (fun n => facF (FV n) (tFac v (term0 v + t) q) fun i => (pr n) (x i)) (↑UU) (𝓝 (facF FP (tFac v (term0 v + t) q) x))
    unfold facF; split_ifs with k; /-> k : tFac v (term0 v + t) q = 0  ⊢ Tendsto (fun n => 1) (↑UU) (𝓝 1) -/ simp
    --> k : ¬tFac v (term0 v + t) q = 0
    --> ⊢ Tendsto (fun n => FV n (fNode (tFac v (term0 v + t) q)) fun i => (fun i => (pr n) (x i)) (slot (tFac v (term0 v + t) q) i)) (↑UU) (𝓝 (FP (fNode (tFac v (term0 v + t) q)) fun i => x (slot (tFac v (term0 v + t) q) i)))
    have o := facOK h ht hq k; /-> o : FacOK v (tFac v (term0 v + t) q) -/ exact ih _ o.lt o.node (o.inj hx)
  simp only [F_eq _ _ h, leafF, Set.mem_univ, true_and]; simp only [sumIf, if_true]; split_ifs with k0 c e f k2
  --> k0 : kind v = 0;  c : prim v < 20
  --> ⊢ To (fun n => KV n (prim v) ((pr n) (x 0)) ((pr n) (x (arity v - 1)))) (KP (prim v) (x 0) (x (arity v - 1)))
  exact KV_lim ..
  --> k0 : kind v = 0;  c : ¬prim v < 20;  e : prim v = 20;  f : x 0 = x (arity v - 1)
  --> ⊢ To (fun n => ∑' (y : Tor n), KV n (2 * (prim v - 20)) ((pr n) (x 0)) y * KV n 0 y ((pr n) (x (arity v - 1))) - if (pr n) (x 0) = (pr n) (x (arity v - 1)) then 1 else 0) (∑' (y : P), KP (2 * (prim v - 20)) (x 0) y * KP 0 y (x (arity v - 1)) - 1)
  iterate 3
    obtain ⟨C, c, p⟩ := KV_dec (j := 2 * (prim v - 20)) (a := 63 / 32) (by norm_num; omega)
    obtain ⟨D, d, q⟩ := KV_dec (.inl ⟨rfl, le_rfl⟩)
    refine .sub (dominated 2 (fun i => x (i * (arity v - 1))) (mul_nonneg c d) (fun y => (KV_lim ..).mul (KV_lim ..))
      ((large 200).mono fun n hn y => ?_)) ?_
    · grw [abs_mul, p n hn, q n hn, U_comm _ y, mul_mul_mul_comm, U_conv _ _ le_rfl] <;> norm_num [bump, sum_range_succ]
    first | (have := f; exact to_const ((ev_eq (x 0) (x (arity v - 1))).mono fun n e => by simp [e, f])) | exact KV_lim ..
  swap; /-> k0 : ¬kind v = 0;  k2 : ¬kind v = 2  ⊢ To (fun n => bodyF (F (KV n) Set.univ) v fun i => (pr n) (x i)) (bodyF (F KP Set.univ) v x) -/ exact body (hx.lin k2)
  --> k0 : ¬kind v = 0;  k2 : kind v = 2
  --> ⊢ To (fun n => ∑' (y : Tor n), if New (arity v) (fun i => (pr n) (x i)) y then bodyF (F (KV n) Set.univ) v (update (fun i => (pr n) (x i)) 4 y) else 0) (∑' (y : P), if New (arity v) x y then bodyF (F KP Set.univ) v (update x 4 y) else 0)
  obtain ⟨D, b⟩ := exists_bdd h.le; obtain ⟨C, c, p⟩ := sum_dom h k2 b
  --> D : ℝ;  b : Bdd v D;  C : ℝ;  c : C ≥ 0
  --> p : ∀ n ≥ 200, ∀ (x : ℕ → Tor n), Inj (arity v) x → ∀ (y : Tor n), |if New (arity v) x y then bodyF (FV n) v (update x 4 y) else 0| ≤ C * E (env (tg n) v x) * bump (arity v) x y
  refine dominated (arity v) x (mul_nonneg c (E_pos (lgC v - OFF)).le) (fun y => ?_) ?_
  --> y : P
  --> ⊢ To (fun n => if New (arity v) (fun i => (pr n) (x i)) ((pr n) y) then bodyF (F (KV n) Set.univ) v (update (fun i => (pr n) (x i)) 4 ((pr n) y)) else 0) (if New (arity v) x y then … else 0)
  · have : ∀ᶠ n in UU, New (arity v) (fun i => pr n (x i)) (pr n y) ↔ New (arity v) x y :=
      (ev_all fun i => ev_eq y (x i)).mono fun n e => forall₂_congr fun i a => (e i a).not
    split_ifs with hy
    --> hy : New (arity v) x y  ⊢ To … (bodyF (F KP Set.univ) v (update x 4 y))
    · exact (body (hx.sum h hy)).congr' (this.mono fun n e => (congrArg _ (comp_update ..)).trans (if_pos (e.2 hy)).symm)
    --> hy : ¬New (arity v) x y
    --> ⊢ To (fun n => if New (arity v) (fun i => (pr n) (x i)) ((pr n) y) then bodyF (F (KV n) Set.univ) v (update (fun i => (pr n) (x i)) 4 ((pr n) y)) else 0) 0
    · exact to_const (this.mono fun n e => if_neg (e.not.2 hy))
  --> ⊢ ∀ᶠ (n : ℕ) in ↑UU, ∀ (y : Tor n), |…| ≤ C * E (↑(lgC v) - 2097152) * bump (arity v) (fun i => (pr n) (x i)) y
  filter_upwards [large 200, hx.ev] with n hn i y
  --> n : ℕ;  hn : 200 ≤ n;  i : Inj (arity v) fun i => (pr n) (x i);  y : Tor n
  refine le_trans (by convert p n hn _ i y) ?_
  --> ⊢ C * E (env (tg n) v fun i => (pr n) (x i)) * … ≤ C * E (↑(lgC v) - 2097152) * bump (arity v) (fun i => (pr n) (x i)) y
  unfold bump; gcongr; /-> ⊢ (env (tg n) v fun i => (pr n) (x i)) ≤ ↑(lgC v) - 2097152 -/ exact sub_le_self _ (sum_nonneg fun _ _ => sum_nonneg fun _ _ => add_nonneg (by simp) (mul_nonneg (by simp) (Geom.nonneg ..)))

theorem FP_zero {x} (h : v < nNode) (hx : Inj (arity v) x) (k : kind v = 0) (p : 20 ≤ prim v) : FP v x = 0 := by
  refine tendsto_nhds_unique (F_lim h hx) (to_zero 1 ((large 200).mono fun n hn => ?_))
  --> n : ℕ;  hn : 200 ≤ n  ⊢ |FV n v fun i => (pr n) (x i)| ≤ 1 * (1 / (↑n + 1))
  grw [FV, F_eq _ _ h, if_pos k, leaf_small p hn]; field_simp; /-> ⊢ 1 ≤ ↑n + 1 -/ simp

variable [Tested]

omit [Known] [Tested] in
theorem KV_ok (a b) : KV n 0 a b = KV n 0 b a ∧ KV n 0 a a = 0 ∧ KV n 1 a b = 1 / OO := ⟨sk_symm a b, sk_self a, rfl⟩
theorem FP_view {p x} (h : v < nNode) (hp : p < fact (arity v)) (hx : Inj (arity v) x) :
    FP v (fun i => x (perm p i)) = FP (rowNode (rowFor v p)) fun i => x (perm (rowPerm (rowFor v p)) i) := by
  obtain ⟨r1, r2, r3⟩ := Known.row v h p hp
  --> r1 : rowNode (rowFor v p) < nNode;  r2 : arity (rowNode (rowFor v p)) = arity v
  --> r3 : rowPerm (rowFor v p) < fact (arity v)
  exact tendsto_nhds_unique_of_eventuallyEq (F_lim h (hx.perm (ar h).2 hp)) (F_lim r1 (r2 ▸ hx.perm (ar h).2 r3))
    (hx.ev.mono fun n i => sub_eq_zero.1 (view_eq KV_ok h hp i))
theorem root_lim {i} (h : i < nOrd) : To (fun n => (if i = 0 then 1 / OO else 1) *
    ∑ t ∈ range 17, mix i t * univ.expect fun x : Tor n => tau (psi sk univ t x) x ∅) (FP (rootNode i) fun _ => 0) := by
  obtain ⟨r1, r2, -⟩ := Known.root.1 i h
  --> r1 : rootNode i < nNode;  r2 : arity (rootNode i) = 1
  refine (F_lim r1 (by simp [Inj, r2])).congr fun n => ?_
  --> n : ℕ  ⊢ (FV n (rootNode i) fun i => (pr n) 0) = …
  have (a : Tor n) := F_map (σ := 1) (K := KV n) (K' := KV n) (x := fun _ => a) (x' := fun _ => 0) (relV a) (@sym_rel n _).1.bij.bijOn_univ (by simp)
    (by simp [KV, sk_rel (relV _ _), relV_relV, ← sk_rel]) r1 (by simp [relV_self])
  --> this : ∀ (a : Tor n), (F (KV n) Set.univ (rootNode i) fun x => 0) = 1 ^ parity (rootNode i) * F (KV n) Set.univ (rootNode i) fun x => a
  have e := root_eq (@KV_ok n) h
  --> e : rootDiff (KV n) univ (1 / 1073741824) i = 0
  simp only [one_pow, one_mul] at this
  --> this : ∀ (a : Tor n), (F (KV n) Set.univ (rootNode i) fun x => 0) = F (KV n) Set.univ (rootNode i) fun x => a
  simp only [rootDiff, coe_univ, ← this, sub_eq_zero, sum_const, nsmul_eq_mul, ← mul_sum, show KV n 0 = sk from rfl] at e
  --> e : (↑(#univ) * F (KV n) Set.univ (rootNode i) fun x => 0) = (if i = 0 then 1 / 1073741824 else 1) * ∑ x ∈ range 17, ↑(mix i x) * ∑ i, tau (psi sk univ x i) i ∅
  simp only [expect_eq_sum_div_card, ← mul_div_assoc, ← sum_div, ← e]; /-> ⊢ (FV n (rootNode i) fun i => (pr n) 0) = (↑(#univ) * F (KV n) Set.univ (rootNode i) fun x => 0) / ↑(#univ) -/ simp
end RN
namespace RN
open Finset Function Filter
open scoped BigOperators

variable {n : ℕ}

theorem abs_expect {ι} [Fintype ι] [Nonempty ι] {f : ι → ℝ} {c} (h : ∀ i, |f i| ≤ c) : |𝔼 i, f i| ≤ c :=
  (abs_expect_le ..).trans (expect_le univ_nonempty fun i _ => h i)
def Near {V} (i : V) (ω ω' : V → Fin 3) : Prop := ∀ j ≠ i, ω j = ω' j
theorem cov_le {V} [Fintype V] [DecidableEq V] {F G : (V → Fin 3) → ℝ} {c}
    (h : ∀ i a b a' b', Near i a b → Near i a' b' → |(F a - F b) * (G a' - G b')| ≤ c) :
    |𝔼 ω, F ω * G ω - (𝔼 ω, F ω) * 𝔼 ω, G ω| ≤ Fintype.card V * c / 2 := by
  let T (A : Finset V) := 𝔼 p : _ × _, F p.1 * G (A.piecewise p.2 p.1)
  suffices ∀ A, |T ∅ - T A| ≤ #A * c / 2 by
    --> this : ∀ (A : Finset V), |T ∅ - T A| ≤ ↑(#A) * c / 2
    have := this univ; simp only [T, ← univ_product_univ, expect_product] at this; /-> this : |𝔼 i, 𝔼 i_1, F i * G (∅.piecewise i_1 i) - 𝔼 i, 𝔼 i_1, F i * G (univ.piecewise i_1 i)| ≤ ↑(#univ) * c / 2 -/ simpa [expect_mul_expect] using this
  intro A; induction A using Finset.induction with
  --> ⊢ |T ∅ - T ∅| ≤ ↑(#∅) * c / 2
  | empty => simp
  | insert i A hi ih =>
  --> i : V;  A : Finset V;  hi : i ∉ A;  ih : |T ∅ - T A| ≤ ↑(#A) * c / 2
  --> ⊢ |T ∅ - T (insert i A)| ≤ ↑(#(insert i A)) * c / 2
  let s (p : (V → Fin 3) × (V → Fin 3)) := (update p.1 i (p.2 i), update p.2 i (p.1 i))
  have b : Bijective s := Involutive.bijective fun p => by simp [s]
  have e (A B : Finset V) (h : ∀ j, (j ∈ A ↔ j ∈ B) ↔ j ≠ i) : 𝔼 p, F (s p).1 * G (A.piecewise p.2 p.1) = T B :=
    Fintype.expect_bijective s b _ _ fun p => by congr 2; funext j; simp only [s, piecewise]; clear * - h; /-> B : Finset V;  h : ∀ (j : V), (j ∈ A ↔ j ∈ B) ↔ j ≠ i;  p : (V → Fin 3) × (V → Fin 3);  j : V  ⊢ (if j ∈ A then p.2 j else p.1 j) = if j ∈ B then update p.2 i (p.1 i) j else update p.1 i (p.2 i) j -/ grind [h j]
  have := abs_expect fun p => h i p.1 (s p).1 (A.piecewise p.2 p.1) ((insert i A).piecewise p.2 p.1) (by simp +contextual [Near, s]) (by simp +contextual [Near])
  --> this : |𝔼 i_1, (F i_1.1 - F (s i_1).1) * (G (A.piecewise i_1.2 i_1.1) - G ((insert i A).piecewise i_1.2 i_1.1))| ≤ c
  simp only [sub_mul, mul_sub, expect_sub_distrib] at this
  --> this : |𝔼 i, F i.1 * G (A.piecewise i.2 i.1) - 𝔼 i, F (s i).1 * G (A.piecewise i.2 i.1) - (𝔼 i_1, F i_1.1 * … - 𝔼 i_1, F (s i_1).1 * G ((insert i A).piecewise i_1.2 i_1.1))| ≤ c
  rw [e A (insert i A) (by clear * - hi; grind), e _ A (by clear * - hi; grind)] at this
  --> this : |… - T (insert i A) - (… - T A)| ≤ c
  exact abs_le_of (abs_add_le' ih (abs_mul_le this (le_refl |1 / 2|))) (by simp only [T]; ring) (by simp [hi]; /-> ⊢ ↑(#A) * c / 2 + c * 2⁻¹ ≤ (↑(#A) + 1) * c / 2 -/ linarith)

abbrev Ω (n : ℕ) := Tor n → Fin 3
def et (k : Fin 3) : ℝ := if k = 0 then 1 else -1
theorem et_sq (k) : et k * et k = 1 ∧ |et k| = 1 := by unfold et; /-> ⊢ ((if k = 0 then 1 else -1) * if k = 0 then 1 else -1) = 1 ∧ |if k = 0 then 1 else -1| = 1 -/ split_ifs <;> simp
inductive Tm | one | eta (f : Tm) | S (f : Tm) | lin (a : ℝ) (f : Tm) (b : ℝ) (g : Tm)
/-- The field that a term makes from the source `s`. -/
def ev (s : Tor n → ℝ) (ω : Ω n) : Tm → Tor n → ℝ
  | .one => s
  | .eta f => fun x => et (ω x) * ev s ω f x
  | .S f => SV (ev s ω f)
  | .lin a f b g => fun x => a * ev s ω f x + b * ev s ω g x
theorem SV_lin (a b) (f g : Tor n → ℝ) (x) : SV (fun x => a * f x + b * g x) x = a * SV f x + b * SV g x := by
  simp only [SV_apply, mul_add, sum_add_distrib, mul_sum, mul_left_comm]
theorem ev_lin {s} (a b) (u v : Tor n → ℝ) (h : ∀ x, s x = a * u x + b * v x) (ω f) : ev s ω f = fun x => a * ev u ω f x + b * ev v ω f x := by
  induction f <;> ext <;> simp only [ev, SV_lin, *] <;> ring
theorem Sym.ev {g s} (h : Sym n g s 1) (u ω f) : ev (fun y => s y * u (lift g y)) (ω ∘ lift g) f = fun y => s y * ev u ω f (lift g y) := by
  induction f <;> ext <;> simp only [RN.ev, h.2, comp_apply, *] <;> ring
theorem ev_rel (a) (ω : Ω n) (f x) : ev 1 (ω ∘ lift (rel a)) f x = ev 1 ω f (lift (rel a) x) := by simpa using! congrFun ((sym_rel a).ev 1 ω f) x
theorem Iso.expect {g} (h : Iso g) (F : Ω n → ℝ) : 𝔼 ω : Ω n, F (ω ∘ lift g) = 𝔼 ω, F ω := Fintype.expect_bijective _ h.bij.comp_right _ _ fun _ => rfl
theorem Iso.av {g} (h : Iso g) (F G : Ω n → Tor n → ℝ) (c) (e : ∀ ω x, F (ω ∘ lift g) x = c * G ω (lift g x)) :
    𝔼 ω, 𝔼 x, F ω x = c * 𝔼 ω, 𝔼 x, G ω x := by
  rw [← h.expect]; simp only [mul_expect]; /-> ⊢ 𝔼 ω, 𝔼 x, F (ω ∘ lift g) x = 𝔼 i, 𝔼 i_1, c * G i i_1 -/ exact expect_congr rfl fun ω _ => Fintype.expect_bijective _ h.bij _ _ (e ω)
theorem Iso.odd {g} (h : Iso g) {F : Ω n → Tor n → ℝ} (e : ∀ ω x, F (ω ∘ lift g) x = -1 * F ω (lift g x)) : 𝔼 ω, 𝔼 x, F ω x = 0 := by
  linarith [h.av F F _ e]
def Bn (s u : Tor n → ℝ) (f g : Tm) : ℝ := 𝔼 ω, 𝔼 x, ev s ω f x * ev u ω g x
theorem Bn_cross (f g) : @Bn n 1 ε f g = 0 := (@sym_rel n (1, 0)).1.odd fun ω x => by
  --> ⊢ ev 1 (ω ∘ lift (rel (1, 0))) f x * ev ε (ω ∘ lift (rel (1, 0))) g x = -1 * (ev 1 ω f (lift (rel (1, 0)) x) * ev ε ω g (lift (rel (1, 0)) x))
  rw [ev_rel, ev_lin (s := ε) (-1) 0 (fun y => (1 : Tor n → ℝ) y * ε (lift (rel (1, 0)) y)) 0 fun y => by simp [lift, eps_rel]; rfl, (sym_rel _).ev]; /-> ⊢ ev 1 ω f (lift (rel (1, 0)) x) * (fun x => -1 * (fun y => 1 y * ev ε ω g (lift (rel (1, 0)) y)) x + 0 * ev 0 (ω ∘ lift (rel (1, 0))) g x) x = … -/ simp
def eh (x : Tor n) : ℝ := 1 / 2 * 1 + 1 / 2 * ε x
theorem Bn_eh (f g) : @Bn n eh eh f g = @Bn n 1 1 f g / 2 := by
  have a := @Bn_cross n f g; have b := @Bn_cross n g f
  --> a : Bn 1 ε f g = 0;  b : Bn 1 ε g f = 0
  have c : @Bn n ε ε f g = 1 * @Bn n 1 1 f g := (@sym_swap n).1.av _ _ _ fun ω x => by
    --> ω : Tor n → Fin 3;  x : Tor n
    --> ⊢ ev ε (ω ∘ lift Prod.swap) f x * ev ε (ω ∘ lift Prod.swap) g x = 1 * (ev 1 ω f (lift Prod.swap x) * ev 1 ω g (lift Prod.swap x))
    simp only [ev_lin (s := ε) (-1) 0 (fun y => -ε y * (1 : Tor n → ℝ) (lift Prod.swap y)) 0 (by simp), sym_swap.ev]
    --> ⊢ (-1 * (-ε x * ev 1 ω f (lift Prod.swap x)) + 0 * ev 0 (ω ∘ lift Prod.swap) f x) * (-1 * (-ε x * ev 1 ω g (lift Prod.swap x)) + 0 * ev 0 (ω ∘ lift Prod.swap) g x) = …
    rcases ε_cases x with e | e <;> simp [e]
  rw [← sub_eq_zero, show (0 : ℝ) = (@Bn n 1 ε f g + @Bn n 1 ε g f + @Bn n ε ε f g - @Bn n 1 1 f g) / 4 by linarith]
  --> ⊢ Bn eh eh f g - Bn 1 1 f g / 2 = (Bn 1 ε f g + Bn 1 ε g f + Bn ε ε f g - Bn 1 1 f g) / 4
  simp only [Bn, ← expect_add_distrib, ← expect_sub_distrib, expect_div, ev_lin (s := @eh n) (1 / 2) (1 / 2) 1 ε fun _ => rfl]
  --> ⊢ 𝔼 i, 𝔼 i_1, ((1 / 2 * ev 1 i f i_1 + 1 / 2 * ev ε i f i_1) * (1 / 2 * ev 1 i g i_1 + 1 / 2 * ev ε i g i_1) - ev 1 i f i_1 * ev 1 i g i_1 / 2) = 𝔼 i, 𝔼 i_1, (ev 1 i f i_1 * ev ε i g i_1 + ev 1 i g i_1 * ev ε i f i_1 + ev ε i f i_1 * ev ε i g i_1 - ev 1 i f i_1 * ev 1 i g i_1) / 4
  congr! 2; /-> i✝¹ : Ω n;  a✝¹ : i✝¹ ∈ univ;  i✝ : Tor n;  a✝ : i✝ ∈ univ  ⊢ (1 / 2 * ev 1 i✝¹ f i✝ + 1 / 2 * ev ε i✝¹ f i✝) * (1 / 2 * ev 1 i✝¹ g i✝ + 1 / 2 * ev ε i✝¹ g i✝) - ev 1 i✝¹ f i✝ * ev 1 i✝¹ g i✝ / 2 = (ev 1 i✝¹ f i✝ * ev ε i✝¹ g i✝ + ev 1 i✝¹ g i✝ * ev ε i✝¹ f i✝ + ev ε i✝¹ f i✝ * ev ε i✝¹ g i✝ - ev 1 i✝¹ f i✝ * ev 1 i✝¹ g i✝) / 4 -/ ring

theorem ev_sq (f) : ∃ C, ∀ n (ω : Ω n), 𝔼 x, ev 1 ω f x ^ 2 ≤ C := by
  induction f with
  --> ⊢ ∃ C, ∀ (n : ℕ) (ω : Ω n), 𝔼 x, ev 1 ω Tm.one x ^ 2 ≤ C
  | one => exact ⟨1, by simp [ev]⟩
  --> h : ∃ C, ∀ (n : ℕ) (ω : Ω n), 𝔼 x, ev 1 ω f x ^ 2 ≤ C
  --> ⊢ ∃ C, ∀ (n : ℕ) (ω : Ω n), 𝔼 x, ev 1 ω f.eta x ^ 2 ≤ C
  | eta f h => simpa [ev, mul_pow, sq (et _), et_sq]
  | S f h =>
    --> h : ∃ C, ∀ (n : ℕ) (ω : Ω n), 𝔼 x, ev 1 ω f x ^ 2 ≤ C
    --> ⊢ ∃ C, ∀ (n : ℕ) (ω : Ω n), 𝔼 x, ev 1 ω f.S x ^ 2 ≤ C
    refine h.imp fun C h n ω => le_trans ?_ (h n ω)
    --> C : ℝ;  h : ∀ (n : ℕ) (ω : Ω n), 𝔼 x, ev 1 ω f x ^ 2 ≤ C;  n : ℕ;  ω : Ω n
    --> ⊢ 𝔼 x, ev 1 ω f.S x ^ 2 ≤ 𝔼 x, ev 1 ω f x ^ 2
    simp only [expect_eq_sum_div_card, ev, sq, SV_dot]; gcongr ?_ / _; /-> ⊢ ∑ x, ev 1 ω f x * ev 1 ω f x - ((∑ y, ev 1 ω f y) * ∑ y, ev 1 ω f y + (∑ y, ev 1 ω f y * ε y) * ∑ y, ev 1 ω f y * ε y) / ↑(Fintype.card (Tor n)) ≤ ∑ i, ev 1 ω f i * ev 1 ω f i -/ exact sub_le_self _ (by simp only [← sq]; /-> ⊢ 0 ≤ ((∑ y, ev 1 ω f y) ^ 2 + (∑ y, ev 1 ω f y * ε y) ^ 2) / ↑(Fintype.card (Tor n)) -/ positivity)
  | lin a f b g h k =>
    --> a b : ℝ;  g : Tm;  h : ∃ C, ∀ (n : ℕ) (ω : Ω n), 𝔼 x, ev 1 ω f x ^ 2 ≤ C
    --> k : ∃ C, ∀ (n : ℕ) (ω : Ω n), 𝔼 x, ev 1 ω g x ^ 2 ≤ C
    --> ⊢ ∃ C, ∀ (n : ℕ) (ω : Ω n), 𝔼 x, ev 1 ω (Tm.lin a f b g) x ^ 2 ≤ C
    obtain ⟨C, h⟩ := h; obtain ⟨D, k⟩ := k
    --> C : ℝ;  h : ∀ (n : ℕ) (ω : Ω n), 𝔼 x, ev 1 ω f x ^ 2 ≤ C;  D : ℝ
    --> k : ∀ (n : ℕ) (ω : Ω n), 𝔼 x, ev 1 ω g x ^ 2 ≤ D
    refine ⟨2 * (a ^ 2 * C + b ^ 2 * D), fun n ω => ?_⟩
    --> n : ℕ;  ω : Ω n  ⊢ 𝔼 x, ev 1 ω (Tm.lin a f b g) x ^ 2 ≤ 2 * (a ^ 2 * C + b ^ 2 * D)
    grw [← h n ω, ← k n ω]; simp only [mul_expect, ← expect_add_distrib, ← mul_pow]; /-> ⊢ 𝔼 x, ev 1 ω (Tm.lin a f b g) x ^ 2 ≤ 𝔼 i, 2 * ((a * ev 1 ω f i) ^ 2 + (b * ev 1 ω g i) ^ 2) -/ exact expect_le_expect fun _ _ => add_sq_le
irreducible_def BB (f g : Tm) : ℝ := ulim (@Bn · 1 1 f g)
theorem to_BB (f g) : To (@Bn · 1 1 f g) (BB f g) := by
  obtain ⟨C, h⟩ := ev_sq f; obtain ⟨D, k⟩ := ev_sq g
  --> C : ℝ;  h : ∀ (n : ℕ) (ω : Ω n), 𝔼 x, ev 1 ω f x ^ 2 ≤ C;  D : ℝ
  --> k : ∀ (n : ℕ) (ω : Ω n), 𝔼 x, ev 1 ω g x ^ 2 ≤ D
  rw [BB_def]; refine to_ulim (C := C + D) (.of_forall fun n => abs_expect fun ω => ?_)
  --> n : ℕ;  ω : Ω n  ⊢ |𝔼 x, ev 1 ω f x * ev 1 ω g x| ≤ C + D
  grw [← h n ω, ← k n ω, ← expect_add_distrib, abs_expect_le]; refine expect_le_expect fun x _ => ?_
  --> x : Tor n;  x✝ : x ∈ univ  ⊢ |ev 1 ω f x * ev 1 ω g x| ≤ ev 1 ω f x ^ 2 + ev 1 ω g x ^ 2
  rw [abs_le]; /-> ⊢ -(ev 1 ω f x ^ 2 + ev 1 ω g x ^ 2) ≤ ev 1 ω f x * ev 1 ω g x ∧ ev 1 ω f x * ev 1 ω g x ≤ ev 1 ω f x ^ 2 + ev 1 ω g x ^ 2 -/ constructor <;> nlinarith
theorem BB_congr {f g f' g'} (h : ∀ n (ω : Ω n), ∑ x, ev 1 ω f x * ev 1 ω g x = ∑ x, ev 1 ω f' x * ev 1 ω g' x) : BB f g = BB f' g' := by
  simp only [BB_def, Bn, expect_eq_sum_div_card, h]
theorem BB_comm (f g) : BB f g = BB g f := BB_congr (by simp [mul_comm])
theorem BB_S (f g) : BB (.S f) g = BB f (.S g) := BB_congr fun _ _ => (SV_symm ..).trans (dotProduct_comm ..)
theorem BB_eta (f g) : BB (.eta f) g = BB f (.eta g) := BB_congr (by simp [ev, mul_assoc, mul_left_comm])
theorem BB_eta2 (f g) : BB f (.eta (.eta g)) = BB f g := BB_congr (by simp [ev, ← mul_assoc (et _), et_sq])
theorem BB_S1 (f) : BB f (.S .one) = 0 := tendsto_nhds_unique (to_BB ..) (to_const (.of_forall fun n => by
  --> ⊢ Bn 1 1 f Tm.one.S = 0
  simp [Bn, ev, show @SV n 1 = 0 by simpa using! @SV_mode n 1 0]))
theorem BB_one : BB .one .one = 1 := tendsto_nhds_unique (to_BB ..) (by simp [Bn, ev])
theorem BB_lin (h a f b g) : BB h (.lin a f b g) = a * BB h f + b * BB h g :=
  tendsto_nhds_unique (to_BB ..) ((((to_BB ..).const_mul a).add ((to_BB ..).const_mul b)).congr fun n => by
    --> ⊢ a * Bn 1 1 h f + b * Bn 1 1 h g = Bn 1 1 h (Tm.lin a f b g)
    simp only [Bn, ev, mul_add, expect_add_distrib, mul_expect, mul_left_comm])
theorem BB_lin' (h a f b g) : BB (.lin a f b g) h = a * BB f h + b * BB g h := by simp only [BB_comm _ h, BB_lin]
theorem BB_nonneg (f) : 0 ≤ BB f f := ge_of_tendsto' (to_BB ..) fun _ => expect_nonneg fun _ _ => expect_nonneg fun _ _ => mul_self_nonneg _

theorem ell_nonneg : 0 ≤ ell n := by unfold ell; positivity
theorem ev_size (f) : ∃ C ≥ 0, ∃ k : ℕ, ∀ n (ω : Ω n), (∀ x, |ev 1 ω f x| ≤ C * (1 + ell n) ^ k) ∧
    ∀ i ω', Near i ω ω' → ∑ x, |ev 1 ω f x - ev 1 ω' f x| ≤ C * (1 + ell n) ^ k := by
  induction f with
  --> ⊢ ∃ C ≥ 0, ∃ k, ∀ (n : ℕ) (ω : Ω n), (∀ (x : Tor n), |ev 1 ω Tm.one x| ≤ C * (1 + ell n) ^ k) ∧ ∀ (i : Tor n) (ω' : Tor n → Fin 3), Near i ω ω' → ∑ x, |ev 1 ω Tm.one x - ev 1 ω' Tm.one x| ≤ C * (1 + ell n) ^ k
  | one => exact ⟨1, by simp, 0, by simp [ev]⟩
  | eta f h =>
    --> h : ∃ C ≥ 0, ∃ k, ∀ (n : ℕ) (ω : Ω n), (∀ (x : Tor n), |ev 1 ω f x| ≤ C * (1 + ell n) ^ k) ∧ ∀ (i : Tor n) (ω' : Tor n → Fin 3), Near i ω ω' → ∑ x, |ev 1 ω f x - ev 1 ω' f x| ≤ C * (1 + ell n) ^ k
    --> ⊢ ∃ C ≥ 0, ∃ k, ∀ (n : ℕ) (ω : Ω n), (∀ (x : Tor n), |ev 1 ω f.eta x| ≤ C * (1 + ell n) ^ k) ∧ ∀ (i : Tor n) (ω' : Tor n → Fin 3), Near i ω ω' → ∑ x, |ev 1 ω f.eta x - ev 1 ω' f.eta x| ≤ C * (1 + ell n) ^ k
    obtain ⟨C, c, k, h⟩ := h
    --> C : ℝ;  c : C ≥ 0;  k : ℕ
    --> h : ∀ (n : ℕ) (ω : Ω n), (∀ (x : Tor n), |ev 1 ω f x| ≤ C * (1 + ell n) ^ k) ∧ ∀ (i : Tor n) (ω' : Tor n → Fin 3), Near i ω ω' → ∑ x, |ev 1 ω f x - ev 1 ω' f x| ≤ C * (1 + ell n) ^ k
    refine ⟨3 * C, by positivity, k, fun n ω => ⟨fun x => ?_, fun i ω' e => ?_⟩⟩
    --> n : ℕ;  ω : Ω n;  x : Tor n  ⊢ |ev 1 ω f.eta x| ≤ 3 * C * (1 + ell n) ^ k
    · simp [ev, et_sq]; /-> ⊢ |ev 1 ω f x| ≤ 3 * C * (1 + ell n) ^ k -/ linarith [(h n ω).1 x, abs_nonneg (ev 1 ω f x)]
    --> n : ℕ;  ω : Ω n;  i : Tor n;  ω' : Tor n → Fin 3;  e : Near i ω ω'
    --> ⊢ ∑ x, |ev 1 ω f.eta x - ev 1 ω' f.eta x| ≤ 3 * C * (1 + ell n) ^ k
    trans ∑ x, (1 * |ev 1 ω f x - ev 1 ω' f x| + (if x = i then 1 + 1 else 0) * |ev 1 ω f x|)
    --> ⊢ … ≤ ∑ x, (1 * |ev 1 ω f x - ev 1 ω' f x| + (if x = i then 1 + 1 else 0) * |ev 1 ω f x|)
    · refine sum_le_sum fun x _ => abs_le_of (abs_add_le' (abs_mul_le (et_sq (ω' x)).2.le le_rfl)
        (abs_mul_le (a := et (ω x) - et (ω' x)) ?_ le_rfl)) (by simp only [ev]; ring) le_rfl
      --> x : Tor n;  x✝ : x ∈ univ  ⊢ |et (ω x) - et (ω' x)| ≤ if x = i then 1 + 1 else 0
      split_ifs with z; exact abs_sub_le' (et_sq _).2.le (et_sq _).2.le; /-> z : ¬x = i  ⊢ |et (ω x) - et (ω' x)| ≤ 0 -/ simp [e x z]
    --> ⊢ ∑ x, (1 * |ev 1 ω f x - ev 1 ω' f x| + (if x = i then 1 + 1 else 0) * |ev 1 ω f x|) ≤ 3 * C * (1 + ell n) ^ k
    · simp [sum_add_distrib]; /-> ⊢ ∑ x, |ev 1 ω f x - ev 1 ω' f x| + (1 + 1) * |ev 1 ω f i| ≤ 3 * C * (1 + ell n) ^ k -/ linarith [(h n ω).1 i, (h n ω).2 i ω' e]
  | S f h =>
    --> h : ∃ C ≥ 0, ∃ k, ∀ (n : ℕ) (ω : Ω n), (∀ (x : Tor n), |ev 1 ω f x| ≤ C * (1 + ell n) ^ k) ∧ ∀ (i : Tor n) (ω' : Tor n → Fin 3), Near i ω ω' → ∑ x, |ev 1 ω f x - ev 1 ω' f x| ≤ C * (1 + ell n) ^ k
    --> ⊢ ∃ C ≥ 0, ∃ k, ∀ (n : ℕ) (ω : Ω n), (∀ (x : Tor n), |ev 1 ω f.S x| ≤ C * (1 + ell n) ^ k) ∧ ∀ (i : Tor n) (ω' : Tor n → Fin 3), Near i ω ω' → ∑ x, |ev 1 ω f.S x - ev 1 ω' f.S x| ≤ C * (1 + ell n) ^ k
    obtain ⟨C, c, k, h⟩ := h
    --> C : ℝ;  c : C ≥ 0;  k : ℕ
    --> h : ∀ (n : ℕ) (ω : Ω n), (∀ (x : Tor n), |ev 1 ω f x| ≤ C * (1 + ell n) ^ k) ∧ ∀ (i : Tor n) (ω' : Tor n → Fin 3), Near i ω ω' → ∑ x, |ev 1 ω f x - ev 1 ω' f x| ≤ C * (1 + ell n) ^ k
    refine ⟨C, c, k + 1, fun n ω => ?_⟩
    --> n : ℕ;  ω : Ω n
    --> ⊢ (∀ (x : Tor n), |ev 1 ω f.S x| ≤ C * (1 + ell n) ^ (k + 1)) ∧ ∀ (i : Tor n) (ω' : Tor n → Fin 3), Near i ω ω' → ∑ x, |ev 1 ω f.S x - ev 1 ω' f.S x| ≤ C * (1 + ell n) ^ (k + 1)
    have := @ell_nonneg n
    --> this : 0 ≤ ell n
    have l : ell n * (C * (1 + ell n) ^ k) ≤ C * (1 + ell n) ^ (k + 1) := by rw [pow_succ', mul_left_comm]; gcongr; /-> ⊢ ell n ≤ 1 + ell n -/ simp
    refine ⟨fun x => (SV_sup (h n ω).1 x).trans l, fun i ω' e => ?_⟩
    --> i : Tor n;  ω' : Tor n → Fin 3;  e : Near i ω ω'
    grw [← l, ← (h n ω).2 i ω' e, ← SV_ell]; /-> ⊢ ∑ x, |ev 1 ω f.S x - ev 1 ω' f.S x| ≤ ∑ x, |SV (fun x => ev 1 ω f x - ev 1 ω' f x) x| -/ simp [ev, SV_apply, mul_sub]
  | lin a f b g h k =>
    --> a b : ℝ;  g : Tm
    --> h : ∃ C ≥ 0, ∃ k, ∀ (n : ℕ) (ω : Ω n), (∀ (x : Tor n), |ev 1 ω f x| ≤ C * (1 + ell n) ^ k) ∧ ∀ (i : Tor n) (ω' : Tor n → Fin 3), Near i ω ω' → ∑ x, |ev 1 ω f x - ev 1 ω' f x| ≤ C * (1 + ell n) ^ k
    --> k : ∃ C ≥ 0, ∃ k, ∀ (n : ℕ) (ω : Ω n), (∀ (x : Tor n), |ev 1 ω g x| ≤ C * (1 + ell n) ^ k) ∧ ∀ (i : Tor n) (ω' : Tor n → Fin 3), Near i ω ω' → ∑ x, |ev 1 ω g x - ev 1 ω' g x| ≤ C * (1 + ell n) ^ k
    --> ⊢ ∃ C ≥ 0, ∃ k, ∀ (n : ℕ) (ω : Ω n), (∀ (x : Tor n), |ev 1 ω (Tm.lin a f b g) x| ≤ C * (1 + ell n) ^ k) ∧ ∀ (i : Tor n) (ω' : Tor n → Fin 3), Near i ω ω' → ∑ x, |ev 1 ω (Tm.lin a f b g) x - ev 1 ω' (Tm.lin a f b g) x| ≤ C * (1 + ell n) ^ k
    obtain ⟨C, c, i, h⟩ := h; obtain ⟨D, d, j, k⟩ := k
    --> C : ℝ;  c : C ≥ 0;  i : ℕ
    --> h : ∀ (n : ℕ) (ω : Ω n), (∀ (x : Tor n), |ev 1 ω f x| ≤ C * (1 + ell n) ^ i) ∧ ∀ (i_1 : Tor n) (ω' : Tor n → Fin 3), Near i_1 ω ω' → ∑ x, |ev 1 ω f x - ev 1 ω' f x| ≤ C * (1 + ell n) ^ i
    --> D : ℝ;  d : D ≥ 0;  j : ℕ
    --> k : ∀ (n : ℕ) (ω : Ω n), (∀ (x : Tor n), |ev 1 ω g x| ≤ D * (1 + ell n) ^ j) ∧ ∀ (i : Tor n) (ω' : Tor n → Fin 3), Near i ω ω' → ∑ x, |ev 1 ω g x - ev 1 ω' g x| ≤ D * (1 + ell n) ^ j
    refine ⟨|a| * C + |b| * D, by positivity, i + j, fun n ω => ?_⟩
    --> n : ℕ;  ω : Ω n
    --> ⊢ (∀ (x : Tor n), |ev 1 ω (Tm.lin a f b g) x| ≤ (|a| * C + |b| * D) * (1 + ell n) ^ (i + j)) ∧ ∀ (i_1 : Tor n) (ω' : Tor n → Fin 3), Near i_1 ω ω' → … ≤ (|a| * C + |b| * D) * (1 + ell n) ^ (i + j)
    have := @ell_nonneg n
    --> this : 0 ≤ ell n
    have l : |a| * (C * (1 + ell n) ^ i) + |b| * (D * (1 + ell n) ^ j) ≤ (|a| * C + |b| * D) * (1 + ell n) ^ (i + j) := by
      simp only [add_mul, mul_assoc]; /-> ⊢ … ≤ |a| * (C * (1 + ell n) ^ (i + j)) + |b| * (D * (1 + ell n) ^ (i + j)) -/ gcongr <;> simp [this]
    refine ⟨fun x => l.trans' <| abs_add_le' (abs_mul_le le_rfl ((h n ω).1 x)) (abs_mul_le le_rfl ((k n ω).1 x)), fun i ω' e => ?_⟩
    --> h : ∀ (n : ℕ) (ω : Ω n), (∀ (x : Tor n), |ev 1 ω f x| ≤ C * (1 + ell n) ^ i✝) ∧ ∀ (i : Tor n) (ω' : Tor n → Fin 3), Near i ω ω' → ∑ x, |ev 1 ω f x - ev 1 ω' f x| ≤ C * (1 + ell n) ^ i✝
    --> l : |a| * (C * (1 + ell n) ^ i✝) + |b| * (D * (1 + ell n) ^ j) ≤ (|a| * C + |b| * D) * (1 + ell n) ^ (i✝ + j)
    --> i : Tor n;  ω' : Tor n → Fin 3;  e : Near i ω ω'
    --> ⊢ ∑ x, |ev 1 ω (Tm.lin a f b g) x - ev 1 ω' (Tm.lin a f b g) x| ≤ (|a| * C + |b| * D) * (1 + ell n) ^ (i✝ + j)
    grw [← l, ← (h n ω).2 i ω' e, ← (k n ω).2 i ω' e]; simp only [mul_sum, ← sum_add_distrib, ← abs_mul, ev]
    --> ⊢ ∑ x, |a * ev 1 ω f x + b * ev 1 ω g x - (a * ev 1 ω' f x + b * ev 1 ω' g x)| ≤ ∑ x, (|a * (ev 1 ω f x - ev 1 ω' f x)| + |b * (ev 1 ω g x - ev 1 ω' g x)|)
    gcongr with x; /-> x : Tor n;  a✝ : x ∈ univ  ⊢ … ≤ |a * (ev 1 ω f x - ev 1 ω' f x)| + |b * (ev 1 ω g x - ev 1 ω' g x)| -/ exact abs_le_of (abs_add_le ..) (by ring) le_rfl

variable [Known]

theorem self_avg (f g) (s : ∀ n, Tor n → ℝ) (hs : ∀ n x, |s n x| = 1) : To (fun n => 𝔼 ω, (𝔼 x, ev 1 ω f x * s n x) * (𝔼 x, ev 1 ω g x * s n x) -
    Bn 1 (s n) f .one * Bn 1 (s n) g .one) 0 := by
  choose C c k h using ev_size
  --> C : Tm → ℝ;  c : ∀ (f : Tm), C f ≥ 0;  k : Tm → ℕ
  --> h : ∀ (f : Tm) (n : ℕ) (ω : Ω n), (∀ (x : Tor n), |ev 1 ω f x| ≤ C f * (1 + ell n) ^ k f) ∧ ∀ (i : Tor n) (ω' : Tor n → Fin 3), Near i ω ω' → ∑ x, |ev 1 ω f x - ev 1 ω' f x| ≤ C f * (1 + ell n) ^ k f
  obtain ⟨D, d, q⟩ := ell_le (d := (k f + k g + 1 : ℕ)⁻¹) (by positivity)
  --> D : ℝ;  d : D ≥ 0;  q : ∀ n ≥ 15, 1 + ell n ≤ D * (2 * (↑n + 1)) ^ (↑(k f + k g + 1))⁻¹
  refine to_zero (C f * C g * D ^ (k f + k g + 1) / 2) ((large 15).mono fun n hn => ?_)
  --> n : ℕ;  hn : 15 ≤ n  ⊢ |…| ≤ C f * C g * D ^ (k f + k g + 1) / 2 * (1 / (↑n + 1))
  have (f : Tm) {i a b} (e : Near i a b) : |𝔼 x, ev 1 a f x * s n x - 𝔼 x, ev 1 b f x * s n x| ≤ C f * (1 + ell n) ^ k f / Fintype.card (Tor n) := by
    grw [← expect_sub_distrib, abs_expect_le, ← (h f n a).2 i b e]; /-> ⊢ 𝔼 i, |ev 1 a f i * s n i - ev 1 b f i * s n i| ≤ (∑ x, |ev 1 a f x - ev 1 b f x|) / ↑(Fintype.card (Tor n)) -/ simp [← sub_mul, hs, expect_eq_sum_div_card]
  refine (cov_le fun _ _ _ _ _ a b => abs_mul_le (this f a) (this g b)).trans ?_
  --> ⊢ ↑(Fintype.card (Tor n)) * (C f * (1 + ell n) ^ k f / ↑(Fintype.card (Tor n)) * (C g * (1 + ell n) ^ k g / ↑(Fintype.card (Tor n)))) / 2 ≤ …
  have l := @ell_nonneg n
  --> l : 0 ≤ ell n
  have := (pow_le_pow_right₀ (by simpa) (k f + k g).le_succ).trans (pow_le_pow_left₀ (by positivity) (q n hn) _)
  --> this : (1 + ell n) ^ (k f + k g) ≤ (D * (2 * (↑n + 1)) ^ (↑(k f + k g + 1))⁻¹) ^ (k f + k g).succ
  rw [mul_pow, Real.rpow_inv_natCast_pow (by positivity) (by simp), pow_add, Nat.succ_eq_add_one] at this
  --> this : (1 + ell n) ^ k f * (1 + ell n) ^ k g ≤ D ^ (k f + k g + 1) * (2 * (↑n + 1))
  rw [card_tor]; push_cast; field_simp; /-> ⊢ C f * (1 + ell n) ^ k f * C g * (1 + ell n) ^ k g ≤ 2 * (↑n + 1) * C f * C g * D ^ (k f + k g + 1) -/ linarith [mul_le_mul_of_nonneg_left this (mul_nonneg (c f) (c g))]
theorem BB_SS (f g) : BB f (.S (.S g)) = BB f g - BB f .one * BB g .one := by
  have := (((to_BB f g).sub ((to_BB f .one).mul (to_BB g .one))).sub (self_avg f g 1 (by simp))).sub
    (self_avg f g @ε fun _ x => (abs_eq zero_le_one).2 (ε_cases x))
  --> this : Tendsto (fun x => Bn 1 1 f g - Bn 1 1 f Tm.one * Bn 1 1 g Tm.one - (𝔼 ω, (𝔼 x_1, ev 1 ω f x_1 * 1 x x_1) * 𝔼 x_1, ev 1 ω g x_1 * 1 x x_1 - Bn 1 (1 x) f Tm.one * Bn 1 (1 x) g Tm.one) - (𝔼 ω, (𝔼 x_1, ev 1 ω f x_1 * ε x_1) * 𝔼 x_1, ev 1 ω g x_1 * ε x_1 - Bn 1 ε f Tm.one * Bn 1 ε g Tm.one)) (↑UU) (nhds (BB f g - BB f Tm.one * BB g Tm.one - 0 - 0))
  simp only [sub_zero] at this; rw [← BB_S]; refine tendsto_nhds_unique (to_BB ..) (this.congr fun n => ?_)
  --> this : Tendsto … (↑UU) (nhds (BB f g - BB f Tm.one * BB g Tm.one));  n : ℕ
  --> ⊢ Bn 1 1 f g - Bn 1 1 f Tm.one * Bn 1 1 g Tm.one - (𝔼 ω, (𝔼 x, ev 1 ω f x * 1 n x) * 𝔼 x, ev 1 ω g x * 1 n x - Bn 1 (1 n) f Tm.one * Bn 1 (1 n) g Tm.one) - (𝔼 ω, (𝔼 x, ev 1 ω f x * ε x) * 𝔼 x, ev 1 ω g x * ε x - Bn 1 ε f Tm.one * Bn 1 ε g Tm.one) = Bn 1 1 f.S g.S
  simp only [Bn_cross, Pi.one_apply, mul_zero, sub_zero, sub_sub, add_sub_cancel]
  --> ⊢ Bn 1 1 f g - (𝔼 i, (𝔼 i_1, ev 1 i f i_1 * 1) * 𝔼 i_1, ev 1 i g i_1 * 1 + …) = Bn 1 1 f.S g.S
  simp only [Bn, ← expect_add_distrib, ← expect_sub_distrib]; congr! 1
  --> i✝ : Ω n;  a✝ : i✝ ∈ univ
  --> ⊢ 𝔼 x, ev 1 i✝ f x * ev 1 i✝ g x - ((𝔼 i, ev 1 i✝ f i * 1) * 𝔼 i, ev 1 i✝ g i * 1 + (𝔼 x, ev 1 i✝ f x * ε x) * 𝔼 x, ev 1 i✝ g x * ε x) = 𝔼 x, ev 1 i✝ f.S x * ev 1 i✝ g.S x
  simp only [expect_eq_sum_div_card, ev, SV_dot, mul_one, card_univ]; ring

def xi (f : Tm) : Tm := .lin (1 / 2) f (3 / 2) f.eta
def phi : ℕ → Tm | 0 => .one | t + 1 => (xi (phi t)).S
def XX (t : ℕ) : ℝ := BB (xi (phi t)) .one

omit [Known] in
theorem tau_eq (t) (x : Tor n) (A) : tau (psi sk univ t x) x A = 𝔼 ω, ev 1 ω (xi (phi t)) x * ∏ y ∈ A, (1 + 3 * et (ω y)) / 4 := by
  suffices ∀ A, psi sk univ t x A = 𝔼 ω, ev 1 ω (phi t) x * ∏ y ∈ A, (1 + 3 * et (ω y)) / 4 by
    --> this : ∀ (A : Finset (Tor n)), psi sk univ t x A = 𝔼 ω, ev 1 ω (phi t) x * ∏ y ∈ A, (1 + 3 * et (ω y)) / 4
    simp only [tau, this, mul_expect, ← expect_add_distrib, xi, ev]
    --> ⊢ (if x ∈ A then 𝔼 i, (ev 1 i (phi t) x * ∏ y ∈ A.erase x, (1 + 3 * et (i y)) / 4 + ev 1 i (phi t) x * ∏ y ∈ A, (1 + 3 * et (i y)) / 4) else 𝔼 i, 2 * (ev 1 i (phi t) x * ∏ y ∈ insert x A, (1 + 3 * et (i y)) / 4)) = 𝔼 i, (1 / 2 * ev 1 i (phi t) x + 3 / 2 * (et (i x) * ev 1 i (phi t) x)) * ∏ y ∈ A, (1 + 3 * et (i y)) / 4
    split_ifs with h <;> refine expect_congr rfl fun ω _ => ?_
    --> h : x ∈ A;  ω : Ω n;  x✝ : ω ∈ univ
    --> ⊢ ev 1 ω (phi t) x * ∏ y ∈ A.erase x, (1 + 3 * et (ω y)) / 4 + ev 1 ω (phi t) x * ∏ y ∈ A, (1 + 3 * et (ω y)) / 4 = (1 / 2 * ev 1 ω (phi t) x + 3 / 2 * (et (ω x) * ev 1 ω (phi t) x)) * ∏ y ∈ A, (1 + 3 * et (ω y)) / 4
    · rw [← mul_prod_erase A _ h, et]; /-> ⊢ … + ev 1 ω (phi t) x * ((1 + 3 * if ω x = 0 then 1 else -1) / 4 * ∏ x ∈ A.erase x, (1 + 3 * et (ω x)) / 4) = (1 / 2 * ev 1 ω (phi t) x + 3 / 2 * ((if ω x = 0 then 1 else -1) * ev 1 ω (phi t) x)) * ((1 + 3 * if ω x = 0 then 1 else -1) / 4 * ∏ x ∈ A.erase x, (1 + 3 * et (ω x)) / 4) -/ split_ifs <;> ring
    --> h : x ∉ A;  ω : Ω n;  x✝ : ω ∈ univ
    --> ⊢ 2 * (ev 1 ω (phi t) x * ∏ y ∈ insert x A, (1 + 3 * et (ω y)) / 4) = (1 / 2 * ev 1 ω (phi t) x + 3 / 2 * (et (ω x) * ev 1 ω (phi t) x)) * ∏ y ∈ A, (1 + 3 * et (ω y)) / 4
    · rw [prod_insert h]; /-> ⊢ 2 * (ev 1 ω (phi t) x * ((1 + 3 * et (ω x)) / 4 * ∏ x ∈ A, (1 + 3 * et (ω x)) / 4)) = … -/ ring
  intro A; cases t with rw [psi]
  | zero =>
    --> ⊢ (if A = ∅ then 1 else 0) = 𝔼 ω, ev 1 ω (phi 0) x * ∏ y ∈ A, (1 + 3 * et (ω y)) / 4
    have := Fintype.prod_sum fun y k => if y ∈ A then (1 + 3 * et k) / 4 else 1
    --> this : (∏ i, ∑ j, if i ∈ A then (1 + 3 * et j) / 4 else 1) = ∑ x, ∏ i, if i ∈ A then (1 + 3 * et (x i)) / 4 else 1
    simp only [prod_ite_mem_eq] at this; simp only [phi, ev, Pi.one_apply, one_mul]; split_ifs with h; /-> this : (∏ i, ∑ j, if i ∈ A then (1 + 3 * et j) / 4 else 1) = ∑ x, ∏ i ∈ A, (1 + 3 * et (x i)) / 4;  h : A = ∅  ⊢ 1 = 𝔼 i, ∏ y ∈ A, (1 + 3 * et (i y)) / 4 -/ simp [h]
    --> this : (∏ i, ∑ j, if i ∈ A then (1 + 3 * et j) / 4 else 1) = ∑ x, ∏ i ∈ A, (1 + 3 * et (x i)) / 4
    --> h : ¬A = ∅  ⊢ 0 = 𝔼 i, ∏ y ∈ A, (1 + 3 * et (i y)) / 4
    obtain ⟨y, h⟩ := nonempty_iff_ne_empty.2 h
    --> y : Tor n;  h : y ∈ A
    rw [expect_eq_sum_div_card, ← this, prod_eq_zero (mem_univ y) (by norm_num [h, Fin.sum_univ_succ, et]), zero_div]
  | succ t =>
    --> ⊢ (if A = ∅ then 0 else ∑ y, sk x y * tau (psi sk univ t y) y A) = 𝔼 ω, ev 1 ω (phi (t + 1)) x * ∏ y ∈ A, (1 + 3 * et (ω y)) / 4
    rw [ite_eq_right_iff.2 fun h => ?_]
    --> ⊢ ∑ y, sk x y * tau (psi sk univ t y) y A = 𝔼 ω, ev 1 ω (phi (t + 1)) x * ∏ y ∈ A, (1 + 3 * et (ω y)) / 4
    · simp only [tau_eq t, phi, ev.eq_3, SV_apply, sum_mul, expect_sum_comm, mul_expect, mul_assoc]
    --> h : A = ∅  ⊢ 0 = ∑ y, sk x y * tau (psi sk univ t y) y A
    have (f : Tm) (y : Tor n) : 𝔼 ω, ev 1 ω f y = 𝔼 ω : Ω n, ev 1 ω f 0 := by
      rw [← (@sym_rel n (rep y)).1.expect]; simp only [ev_rel]; /-> ⊢ 𝔼 i, ev 1 i f (lift (rel (rep y)) y) = 𝔼 ω, ev 1 ω f 0 -/ rw [← relV, relV_self]
    have z := congrFun (@SV_mode n 1 0) x; simp [SV_apply] at z
    --> z : ∑ x_1, sk x x_1 = 0
    simp only [tau_eq t, h, prod_empty, mul_one]; /-> ⊢ 0 = ∑ x_1, sk x x_1 * 𝔼 ω, ev 1 ω (xi (phi t)) x_1 -/ rw [sum_congr rfl fun y _ => congrArg _ (this _ y), ← sum_mul, z, zero_mul]
theorem root_XX [Tested] {i} (h : i < Sealed.nOrd) :
    (FP (Sealed.rootNode i) fun _ => 0) = (if i = 0 then 1 / OO else 1) * ∑ t ∈ range 17, Sealed.mix i t * XX t := by
  refine tendsto_nhds_unique (root_lim h) (.const_mul _ (tendsto_finsetSum _ fun t _ => .const_mul _ ((to_BB ..).congr fun n => ?_)))
  --> t : ℕ;  x✝ : t ∈ range 17;  n : ℕ  ⊢ Bn 1 1 (xi (phi t)) Tm.one = 𝔼 x, tau (psi sk univ t x) x ∅
  rw [Bn, expect_comm]; /-> ⊢ 𝔼 j, 𝔼 i, ev 1 i (xi (phi t)) j * ev 1 i Tm.one j = 𝔼 x, tau (psi sk univ t x) x ∅ -/ simp [tau_eq, ev]
end RN
namespace RN
open Finset Function Filter Problem
open scoped BigOperators

variable {n : ℕ}

theorem power_eq (ω : Ω n) (w : Tor n → ℝ) (c) : power (ω ∘ bond) (fun x => 2 * c * w (site x - pr n (1, 1))) =
    ∑ x, conductance (ω x) * (eh x + c * (DV 0 w x - DV 1 w x)) ^ 2 := by
  rw [← bond_bij.sum_comp, Fintype.sum_prod_type, power]; congr! 1 with x
  --> x : Site n;  a✝ : x ∈ univ
  --> ⊢ conductance ((ω ∘ bond) (x, 0)) * (1 + 2 * c * w (site (x + (1, 0)) - (pr n) (1, 1)) - 2 * c * w (site x - (pr n) (1, 1))) ^ 2 + conductance ((ω ∘ bond) (x, 1)) * (2 * c * w (site (x + (0, 1)) - (pr n) (1, 1)) - 2 * c * w (site x - (pr n) (1, 1))) ^ 2 = ∑ y, conductance (ω (bond (x, y))) * (eh (bond (x, y)) + c * (DV 0 w (bond (x, y)) - DV 1 w (bond (x, y)))) ^ 2
  have (p : P) : site (x + (Int.cast p.1, Int.cast p.2)) = site x + Even' n p := by
    rw [site, site, Even'.eq_1 n p, Even'.eq_1 n (x.1.val, _), ← map_add, even_eq (q := (x.1.val + p.1, x.2.val + p.2)) |>.2 (by simp), Even']
    --> ⊢ (pr n) ((↑x.1.val + p.1, ↑x.2.val + p.2).1 + (↑x.1.val + p.1, ↑x.2.val + p.2).2, (↑x.1.val + p.1, ↑x.2.val + p.2).1 - (↑x.1.val + p.1, ↑x.2.val + p.2).2) = (pr n) (((↑x.1.val, ↑x.2.val).1 + (↑x.1.val, ↑x.2.val).2, (↑x.1.val, ↑x.2.val).1 - (↑x.1.val, ↑x.2.val).2) + (p.1 + p.2, p.1 - p.2))
    congr 1; /-> ⊢ … = … + (p.1 + p.2, p.1 - p.2) -/ ext <;> simp <;> ring
  have a := this (1, 0); have b := this (0, 1); have e : ε (site x) = 1 := ε_even _
  --> a : site (x + (↑(1, 0).1, ↑(1, 0).2)) = site x + Even' n (1, 0)
  --> b : site (x + (↑(0, 1).1, ↑(0, 1).2)) = site x + Even' n (0, 1)
  simp [Even', show pr n (1, -1) = pr n (1, 0) - pr n (0, 1) by simp [← map_sub]] at a b
  --> a : site (x + (1, 0)) = site x + (pr n) (1, 1)
  --> b : site (x + (0, 1)) = site x + ((pr n) (1, 0) - (pr n) (0, 1))
  simp [bond, a, b, eh, DV, ε_shift, e, pr_diag]; congr 3 <;> abel_nf <;> ring_nf
theorem meanPower_eq : meanPower n / (n + 1) ^ 2 = 𝔼 ω : Ω n, (⨅ u, power (ω ∘ bond) u) / (n + 1) ^ 2 := by
  rw [← expect_div, Fintype.expect_bijective _ bond_bij.comp_right _ (⨅ u, power · u) fun _ => rfl, expect_eq_sum_div_card]; /-> ⊢ meanPower n / (↑n + 1) ^ 2 = (∑ i, ⨅ u, power i u) / ↑(#univ) / (↑n + 1) ^ 2 -/ rfl
theorem Bn_sum (f g) : @Bn n 1 1 f g = 𝔼 ω : Ω n, (∑ x, ev eh ω f x * ev eh ω g x) / (n + 1) ^ 2 := by
  rw [← eq_div_iff two_ne_zero |>.1 (Bn_eh f g), Bn, expect_mul]; congr! 1; simp [expect_eq_sum_div_card, card_tor]; /-> i✝ : Ω n;  a✝ : i✝ ∈ univ  ⊢ (∑ x, ev eh i✝ f x * ev eh i✝ g x) / (2 * (↑n + 1) ^ 2) * 2 = (∑ x, ev eh i✝ f x * ev eh i✝ g x) / (↑n + 1) ^ 2 -/ field_simp
theorem to_value : To (fun n => meanPower n / (n + 1) ^ 2) value := exists_UU.choose_spec.2
def trial (a s : ℝ) (f : Tm) : Tm := .lin a .one 1 (.lin 1 f.S s f.S.S)
theorem ev_trial (ω : Ω n) (a s f) : ∃ w, ev eh ω (trial a s f) = fun x => a * eh x + (DV 1 w x + s * DV 0 w x) := by
  obtain ⟨w, a, b, e⟩ := hodge (ev eh ω f); /-> w : Tor n → ℝ;  b : ℝ;  e : ev eh ω f = DV 0 w + fun x => a + b * ε x  ⊢ ∃ w, ev eh ω (trial a✝ s f) = fun x => a✝ * eh x + (DV 1 w x + s * DV 0 w x) -/ exact ⟨w, by simp [trial, ev, SV_eq a b e, SV_D']⟩
theorem value_le {a e f} (h : 0 < a) (he : trial a (-1) f = e) : a ^ 2 * value ≤ BB e (.lin (5 / 2) e (3 / 2) e.eta) := by
  refine le_of_tendsto_of_tendsto' (to_value.const_mul _) (to_BB ..) fun n => ?_
  --> n : ℕ  ⊢ a ^ 2 * (meanPower n / (↑n + 1) ^ 2) ≤ Bn 1 1 e (Tm.lin (5 / 2) e (3 / 2) e.eta)
  rw [meanPower_eq, Bn_sum, mul_expect]; refine expect_le_expect fun ω _ => ?_
  --> ω : Ω n;  x✝ : ω ∈ univ
  --> ⊢ a ^ 2 * ((⨅ u, power (ω ∘ bond) u) / (↑n + 1) ^ 2) ≤ (∑ x, ev eh ω e x * ev eh ω (Tm.lin (5 / 2) e (3 / 2) e.eta) x) / (↑n + 1) ^ 2
  obtain ⟨w, k⟩ := he ▸ ev_trial ω a (-1) f
  --> w : Tor n → ℝ;  k : ev eh ω e = fun x => a * eh x + (DV 1 w x + -1 * DV 0 w x)
  grw [inf_power _ fun x => 2 * (-1 / a) * w (site x - pr n (1, 1)), power_eq, ← mul_div_assoc, mul_sum]; gcongr (∑ x, ?_) / _
  --> x : Tor n;  a✝ : x ∈ univ
  --> ⊢ a ^ 2 * (conductance (ω x) * (eh x + -1 / a * (DV 0 w x - DV 1 w x)) ^ 2) ≤ …
  simp only [ev, k, conductance, et]; apply le_of_eq; /-> ⊢ a ^ 2 * ((if ω x = 0 then 4 else 1) * …) = (a * eh x + (DV 1 w x + -1 * DV 0 w x)) * (5 / 2 * (a * eh x + (DV 1 w x + -1 * DV 0 w x)) + 3 / 2 * ((if ω x = 0 then 1 else -1) * (a * eh x + (DV 1 w x + -1 * DV 0 w x)))) -/ split_ifs <;> field_simp <;> ring
theorem value_ge {a e f} (l) (he : trial a 1 f = e) : 2 * l * a ≤ value + l ^ 2 * BB e (.lin (5 / 8) e (-3 / 8) e.eta) := by
  refine ge_of_tendsto' (to_value.add ((to_BB ..).const_mul _)) fun n => ?_
  --> n : ℕ  ⊢ 2 * l * a ≤ meanPower n / (↑n + 1) ^ 2 + l ^ 2 * Bn 1 1 e (Tm.lin (5 / 8) e (-3 / 8) e.eta)
  rw [meanPower_eq, Bn_sum, mul_expect, ← expect_add_distrib]; refine le_expect univ_nonempty fun ω _ => ?_
  --> ω : Ω n;  x✝ : ω ∈ univ
  --> ⊢ 2 * l * a ≤ (⨅ u, power (ω ∘ bond) u) / (↑n + 1) ^ 2 + l ^ 2 * ((∑ x, ev eh ω e x * ev eh ω (Tm.lin (5 / 8) e (-3 / 8) e.eta) x) / (↑n + 1) ^ 2)
  obtain ⟨w, k⟩ := he ▸ ev_trial ω a 1 f
  --> w : Tor n → ℝ;  k : ev eh ω e = fun x => a * eh x + (DV 1 w x + 1 * DV 0 w x)
  rw [← mul_div_assoc, ← add_div, le_div_iff₀ (by positivity), ← sub_le_iff_le_add]; refine le_ciInf fun u => ?_
  --> u : Site n → ℝ  ⊢ 2 * l * a * (↑n + 1) ^ 2 - l ^ 2 * ∑ x, … ≤ power (ω ∘ bond) u
  obtain ⟨v, rfl⟩ := ((sub_left_injective (b := pr n (1, 1))).comp site_inj).surjective_comp_right u
  --> v : Tor n → ℝ  ⊢ … ≤ power (ω ∘ bond) ((fun g => g ∘ (fun a => a - (pr n) (1, 1)) ∘ site) v)
  have p := power_eq ω v (1 / 2); norm_num at p; refine le_of_le_of_eq ?_ p.symm
  --> p : (power (ω ∘ bond) fun x => v (site x - (pr n) (1, 1))) = ∑ x, conductance (ω x) * (eh x + 1 / 2 * (DV 0 v x - DV 1 v x)) ^ 2
  --> ⊢ … ≤ ∑ x, conductance (ω x) * (eh x + 1 / 2 * (DV 0 v x - DV 1 v x)) ^ 2
  have : ∑ x, (eh x + 1 / 2 * (DV 0 v x - DV 1 v x)) * (a * eh x + (DV 1 w x + 1 * DV 0 w x)) = a * (n + 1) ^ 2 := by
    have m (w : Tor n → ℝ) : DV 0 w ⬝ᵥ eh = 0 ∧ DV 1 w ⬝ᵥ eh = 0 := DV_mode ..
    have s := SV_symm (DV 0 v) (DV 0 w); rw [SV_D, SV_D, dotProduct_comm (DV 1 w)] at s
    --> s : DV 1 v ⬝ᵥ DV 0 w = DV 0 v ⬝ᵥ DV 1 w
    have (x : Tor n) : eh x * eh x = eh x := by rcases ε_cases x with e | e <;> norm_num [eh, e]
    change (eh + (1 / 2 : ℝ) • (DV 0 v - DV 1 v)) ⬝ᵥ (a • eh + (DV 1 w + (1 : ℝ) • DV 0 w)) = _
    --> ⊢ (eh + (1 / 2) • (DV 0 v - DV 1 v)) ⬝ᵥ (a • eh + (DV 1 w + 1 • DV 0 w)) = a * (↑n + 1) ^ 2
    simp [m, s, DV_dot, dotProduct_comm eh (DV _ _), -mul_eq_mul_left_iff]; congr 1
    --> ⊢ a * eh ⬝ᵥ eh + (2⁻¹ * (DV 0 v ⬝ᵥ DV 1 w - DV 0 v ⬝ᵥ DV 0 w) + 2⁻¹ * (DV 0 v ⬝ᵥ DV 0 w - DV 0 v ⬝ᵥ DV 1 w)) = a * (↑n + 1) ^ 2
    simp only [dotProduct, this]; simp [eh, sum_add_distrib, ← mul_sum, sum_ε, card_tor]; /-> ⊢ a * (2 * (↑n + 1) ^ 2 * 2⁻¹) + (2⁻¹ * (∑ i, DV 0 v i * DV 1 w i - ∑ i, DV 0 v i * DV 0 w i) + 2⁻¹ * (∑ i, DV 0 v i * DV 0 w i - ∑ i, DV 0 v i * DV 1 w i)) = a * (↑n + 1) ^ 2 -/ ring
  rw [mul_assoc, ← this, mul_sum, mul_sum, ← sum_sub_distrib]; gcongr with x
  --> x : Tor n;  a✝ : x ∈ univ
  --> ⊢ 2 * l * (… * (a * eh x + (DV 1 w x + 1 * DV 0 w x))) - l ^ 2 * (ev eh ω e x * ev eh ω (Tm.lin (5 / 8) e (-3 / 8) e.eta) x) ≤ conductance (ω x) * (eh x + 1 / 2 * (DV 0 v x - DV 1 v x)) ^ 2
  simp only [ev, k, conductance, et]; generalize a * eh x + _ = J; generalize eh x + _ = F
  --> J F : ℝ
  --> ⊢ 2 * l * (F * J) - l ^ 2 * (J * (5 / 8 * J + -3 / 8 * ((if ω x = 0 then 1 else -1) * J))) ≤ (if ω x = 0 then 4 else 1) * F ^ 2
  split_ifs <;> linarith [sq_nonneg (4 * F - l * J), sq_nonneg (F - l * J)]

def ps : ℕ → Tm | 0 => .one | t + 1 => (ps t).eta.S
def YY (t : ℕ) : ℝ := BB (ps t) (.eta .one)
theorem BB_ps (s t) : BB (ps s) (ps t).eta = YY (s + t) := by
  induction t generalizing s with
  --> ⊢ BB (ps s) (ps 0).eta = YY (s + 0)
  | zero => rfl
  --> ih : ∀ (s : ℕ), BB (ps s) (ps t).eta = YY (s + t)  ⊢ BB (ps s) (ps (t + 1)).eta = YY (s + (t + 1))
  | succ t ih => rw [← BB_eta, ps, ← BB_S, ← ps, ih, Nat.succ_add]; /-> ⊢ YY (s + t).succ = YY (s + (t + 1)) -/ rfl
theorem YY_odd (t) : YY (2 * t + 1) = 0 := tendsto_nhds_unique (to_BB ..) <| to_const <| .of_forall fun n => (@sym_rot n).1.odd fun ω x => by
  --> ⊢ ev 1 (ω ∘ lift rot) (ps (2 * t + 1)) x * ev 1 (ω ∘ lift rot) Tm.one.eta x = -1 * (ev 1 ω (ps (2 * t + 1)) (lift rot x) * ev 1 ω Tm.one.eta (lift rot x))
  have (t : ℕ) : ev 1 (ω ∘ lift rot) (ps t) = fun x => (-1) ^ t * ev 1 ω (ps t) (lift rot x) := by
    induction t with ext x
    --> ⊢ ev 1 (ω ∘ lift rot) (ps 0) x = (-1) ^ 0 * ev 1 ω (ps 0) (lift rot x)
    | zero => simp [ps, ev]
    --> ih : ev 1 (ω ∘ lift rot) (ps t) = fun x => (-1) ^ t * ev 1 ω (ps t) (lift rot x)
    --> ⊢ ev 1 (ω ∘ lift rot) (ps (t + 1)) x = (-1) ^ (t + 1) * ev 1 ω (ps (t + 1)) (lift rot x)
    | succ t ih => simpa [ps, ev, ih, SV_apply, mul_left_comm _ ((-1 : ℝ) ^ t), ← mul_sum, pow_succ] using congr((-1) ^ t * $(sym_rot.2 (ev 1 ω (ps t).eta) x))
  rw [this]; /-> ⊢ (fun x => (-1) ^ (2 * t + 1) * …) x * ev 1 (ω ∘ lift rot) Tm.one.eta x = -1 * (ev 1 ω (ps (2 * t + 1)) (lift rot x) * ev 1 ω Tm.one.eta (lift rot x)) -/ simp [ev, pow_succ]
theorem BB_abs (f g) : |BB f (.eta g)| ≤ (BB f f + BB g g) / 2 := by
  have (s : ℝ) := BB_nonneg (.lin 1 f.eta s g)
  --> this : ∀ (s : ℝ), 0 ≤ BB (Tm.lin 1 f.eta s g) (Tm.lin 1 f.eta s g)
  simp only [BB_lin, BB_lin', BB_comm g f.eta, BB_eta, BB_eta2] at this
  --> this : ∀ (s : ℝ), 0 ≤ 1 * (1 * BB f f + s * BB f g.eta) + s * (1 * BB f g.eta + s * BB g g)
  rw [abs_le]; /-> ⊢ -((BB f f + BB g g) / 2) ≤ BB f g.eta ∧ BB f g.eta ≤ (BB f f + BB g g) / 2 -/ constructor <;> linarith [this 1, this (-1)]
def mm : ℝ := ∑' t, YY t * (1 / 3) ^ (t + 1)

variable [Known]

theorem ps_gram (s t) : BB (ps (s + 1)) (ps (t + 1)) = BB (ps s) (ps t) - YY s * YY t := by rw [ps, ps, BB_S, BB_SS]; /-> ⊢ BB (ps s).eta (ps t).eta - BB (ps s).eta Tm.one * BB (ps t).eta Tm.one = BB (ps s) (ps t) - YY s * YY t -/ simp only [BB_eta, BB_eta2, YY]
theorem ps_norm (t) : BB (ps t) (ps t) = 1 - ∑ i ∈ range t, YY i ^ 2 := by
  induction t; simp [ps, BB_one]; simp only [ps_gram, sum_range_succ, *]; /-> a✝ : BB (ps n✝) (ps n✝) = 1 - ∑ i ∈ range n✝, YY i ^ 2  ⊢ 1 - ∑ i ∈ range n✝, YY i ^ 2 - YY n✝ * YY n✝ = 1 - (∑ i ∈ range n✝, YY i ^ 2 + YY n✝ ^ 2) -/ ring
theorem ps_le (t) : BB (ps t) (ps t) ≤ 1 := ps_norm t ▸ sub_le_self _ (by positivity)
theorem YY_le (t) : |YY t| ≤ 1 := (BB_abs ..).trans (by linarith [ps_le t, BB_one])
theorem mm_sum : HasSum (fun t => YY t * (1 / 3) ^ (t + 1)) mm :=
  (((summable_nat_add_iff 1).2 (summable_geometric_of_lt_one (r := 1 / 3) (by simp) (by norm_num))).of_norm_bounded (by simp [YY_le])).hasSum
theorem mm_close (k) : |mm - ∑ t ∈ range k, YY (2 * t) * (1 / 3) ^ (2 * t + 1)| ≤ BB (ps k) (ps k) * (1 / 3) ^ (2 * k + 1) * (1 - (1 / 3) ^ 2)⁻¹ := by
  have := ((mul_right_injective₀ two_ne_zero).hasSum_iff fun t h => by
    --> t : ℕ;  h : t ∉ Set.range fun x => 2 * x  ⊢ YY t * (1 / 3) ^ (t + 1) = 0
    obtain ⟨t, rfl | rfl⟩ := t.even_or_odd'; simp at h; simp [YY_odd]).2 mm_sum
  --> this : HasSum ((fun t => YY t * (1 / 3) ^ (t + 1)) ∘ fun x => 2 * x) mm
  refine ((hasSum_nat_add_iff' k).2 this).norm_le_of_bounded ((hasSum_geometric_of_lt_one (by simp) (by norm_num)).mul_left _) fun t => ?_
  --> t : ℕ  ⊢ ‖((fun t => YY t * (1 / 3) ^ (t + 1)) ∘ fun x => 2 * x) (t + k)‖ ≤ … * ((1 / 3) ^ 2) ^ t
  refine (abs_mul_le (x := BB (ps k) (ps k)) ?_ (abs_of_pos (by positivity)).le).trans_eq (by rw [← pow_mul]; /-> ⊢ BB (ps k) (ps k) * (1 / 3) ^ ((fun x => 2 * x) (t + k) + 1) = … * (1 / 3) ^ (2 * t) -/ ring)
  --> ⊢ |YY ((fun x => 2 * x) (t + k))| ≤ BB (ps k) (ps k)
  beta_reduce; grw [two_mul, ← BB_ps, BB_abs, add_self_div_two, ps_norm, ps_norm]; gcongr; /-> ⊢ k ≤ t + k -/ simp

theorem value_near (k) {m q} (hm : ∑ t ∈ range k, YY t * (1 / 3) ^ (t + 1) = m) (hq : (1 / 3) ^ k = q) (h : m < 1) (l) :
    (1 - m) ^ 2 * value ≤ 2 * (1 - m ^ 2) + 3 * q ∧ 2 * l * (1 + m) ≤ value + l ^ 2 * ((1 - m ^ 2) / 2 + q) := by
  obtain ⟨τ, t1, t2⟩ : ∃ τ, BB τ .one = m ∧ ∀ f, BB f τ = (BB f.eta (.lin 1 .one 1 τ.S) - q * BB f.eta (ps k)) / 3 := by
    subst hm hq; clear h
    --> ⊢ ∃ τ, BB τ Tm.one = ∑ t ∈ range k, YY t * (1 / 3) ^ (t + 1) ∧ ∀ (f : Tm), BB f τ = (BB f.eta (Tm.lin 1 Tm.one 1 τ.S) - (1 / 3) ^ k * BB f.eta (ps k)) / 3
    induction k with
    --> ⊢ ∃ τ, BB τ Tm.one = ∑ t ∈ range 0, YY t * (1 / 3) ^ (t + 1) ∧ ∀ (f : Tm), BB f τ = (BB f.eta (Tm.lin 1 Tm.one 1 τ.S) - (1 / 3) ^ 0 * BB f.eta (ps 0)) / 3
    | zero => exact ⟨.lin 0 .one 0 .one, by simp [BB_lin, BB_lin', ← BB_S, ps]⟩
    | succ k h =>
      --> h : ∃ τ, BB τ Tm.one = ∑ t ∈ range k, YY t * (1 / 3) ^ (t + 1) ∧ ∀ (f : Tm), BB f τ = (BB f.eta (Tm.lin 1 Tm.one 1 τ.S) - (1 / 3) ^ k * BB f.eta (ps k)) / 3
      --> ⊢ ∃ τ, BB τ Tm.one = ∑ t ∈ range (k + 1), YY t * (1 / 3) ^ (t + 1) ∧ ∀ (f : Tm), BB f τ = (BB f.eta (Tm.lin 1 Tm.one 1 τ.S) - (1 / 3) ^ (k + 1) * BB f.eta (ps (k + 1))) / 3
      obtain ⟨τ, a, b⟩ := h
      --> τ : Tm;  a : BB τ Tm.one = ∑ t ∈ range k, YY t * (1 / 3) ^ (t + 1)
      --> b : ∀ (f : Tm), BB f τ = (BB f.eta (Tm.lin 1 Tm.one 1 τ.S) - (1 / 3) ^ k * BB f.eta (ps k)) / 3
      refine ⟨.lin 1 τ ((1 / 3) ^ (k + 1)) (ps k).eta, by rw [sum_range_succ, BB_lin', a, BB_eta, YY]; ring, fun f => ?_⟩
      --> f : Tm
      --> ⊢ BB f (Tm.lin 1 τ ((1 / 3) ^ (k + 1)) (ps k).eta) = (BB f.eta (Tm.lin 1 Tm.one 1 (Tm.lin 1 τ ((1 / 3) ^ (k + 1)) (ps k).eta).S) - …) / 3
      simp only [BB_lin, ← BB_S, ps, b f, ← BB_eta]; /-> ⊢ 1 * ((1 * BB f.eta Tm.one + 1 * BB f.eta.S τ - (1 / 3) ^ k * BB f.eta (ps k)) / 3) + (1 / 3) ^ (k + 1) * BB f.eta (ps k) = (1 * BB f.eta Tm.one + 1 * (1 * BB f.eta.S τ + (1 / 3) ^ (k + 1) * BB f.eta.S.eta (ps k)) - (1 / 3) ^ (k + 1) * BB f.eta.S.eta (ps k)) / 3 -/ ring
  obtain ⟨A, a⟩ : ∃ A, ∀ f, BB f A = BB f (.lin 1 .one 1 τ.S) := ⟨_, fun _ => rfl⟩
  simp only [← a] at t2; simp only [BB_lin, one_mul] at a
  --> t2 : ∀ (f : Tm), BB f τ = (BB f.eta A - q * BB f.eta (ps k)) / 3
  --> a : ∀ (f : Tm), BB f A = BB f Tm.one + BB f τ.S
  have e (s f) : BB f (trial (1 + s * m) s τ) = BB f A + s * BB f τ := by simp only [trial, BB_lin, BB_SS, t1, a]; /-> ⊢ (1 + s * m) * BB f Tm.one + 1 * (1 * BB f τ.S + s * (BB f τ - BB f Tm.one * m)) = BB f Tm.one + BB f τ.S + s * BB f τ -/ ring
  have nn : BB A A = 1 + BB τ τ - m * m := by rw [a, BB_comm A, BB_comm A, a, a, BB_comm .one τ.S]; simp only [BB_S, BB_S1, BB_SS, t1, BB_one]; /-> ⊢ 1 + 0 + (0 + (BB τ τ - m * m)) = 1 + BB τ τ - m * m -/ ring
  have q0 : 0 ≤ q := hq ▸ by positivity
  have q1 : q ≤ 1 := hq ▸ pow_le_one₀ (by simp) (by norm_num)
  have g := ps_le k; generalize ps k = p at *
  --> p : Tm;  t2 : ∀ (f : Tm), BB f τ = (BB f.eta A - q * BB f.eta p) / 3;  g : BB p p ≤ 1
  have t3 (f) := (BB_comm τ f).trans (t2 f)
  --> t3 : ∀ (f : Tm), BB τ f = (BB f.eta A - q * BB f.eta p) / 3
  have c : BB p A.eta = BB A p.eta := by rw [BB_comm, BB_eta]
  have en (s u v) : BB (trial (1 + s * m) s τ) (.lin u (trial (1 + s * m) s τ) v (trial (1 + s * m) s τ).eta) =
      u * (BB A A + s * BB A τ + s * (BB τ A + s * BB τ τ)) + v * (BB A.eta A + s * BB A.eta τ + s * (BB τ.eta A + s * BB τ.eta τ)) := by
    rw [BB_lin, ← BB_eta, e, e, BB_eta, BB_eta]; /-> ⊢ u * (BB (trial (1 + s * m) s τ) A + s * BB (trial (1 + s * m) s τ) τ) + v * (BB (trial (1 + s * m) s τ) A.eta + s * BB (trial (1 + s * m) s τ) τ.eta) = … -/ simp only [BB_comm (trial ..), e]
  have b1 := abs_le.1 (BB_abs A p); have b2 := abs_le.1 (BB_abs p p); have b3 := BB_nonneg (.lin 1 A q p)
  --> b1 : -((BB A A + BB p p) / 2) ≤ BB A p.eta ∧ BB A p.eta ≤ (BB A A + BB p p) / 2
  --> b2 : -((BB p p + BB p p) / 2) ≤ BB p p.eta ∧ BB p p.eta ≤ (BB p p + BB p p) / 2
  --> b3 : 0 ≤ BB (Tm.lin 1 A q p) (Tm.lin 1 A q p)
  simp only [t2, t3, BB_eta, BB_eta2, c, BB_comm p A] at en nn; simp only [BB_lin, BB_lin', BB_comm p A] at b3
  --> en : ∀ (s u v : ℝ), … = u * (BB A A + s * ((BB A A.eta - q * BB A p.eta) / 3) + s * ((BB A A.eta - q * BB A p.eta) / 3 + s * (((BB A A - q * BB A p) / 3 - q * ((BB A p - q * BB p p) / 3)) / 3))) + v * (BB A A.eta + s * ((BB A A - q * BB A p) / 3) + s * ((BB A A - q * BB A p) / 3 + s * (((BB A A.eta - q * BB A p.eta) / 3 - q * ((BB A p.eta - q * BB p p.eta) / 3)) / 3)))
  --> nn : BB A A = 1 + ((BB A A - q * BB A p) / 3 - q * ((BB A p - q * BB p p) / 3)) / 3 - m * m
  --> b3 : 0 ≤ 1 * (1 * BB A A + q * BB A p) + q * (1 * BB A p + q * BB p p)
  clear t2 t3 e a
  have r := mul_le_mul_of_nonneg_left (mul_le_one₀ q1 (BB_nonneg p) g) q0
  --> r : q * (q * BB p p) ≤ q * 1
  have b : |BB A p.eta| ≤ 9 / 7 := abs_le.2 (by constructor <;> linarith [sq_nonneg m])
  have u := abs_le.1 (abs_mul_le (abs_of_nonneg q0).le b); have v := abs_le.1 (abs_mul_le (abs_sq q).le (BB_abs p p))
  --> u : -(q * (9 / 7)) ≤ q * BB A p.eta ∧ q * BB A p.eta ≤ q * (9 / 7)
  --> v : -(q ^ 2 * ((BB p p + BB p p) / 2)) ≤ q ^ 2 * BB p p.eta ∧ q ^ 2 * BB p p.eta ≤ q ^ 2 * ((BB p p + BB p p) / 2)
  have up := value_le (a := 1 + -1 * m) (f := τ) (by linarith) rfl; have lo := value_ge (a := 1 + 1 * m) (f := τ) l rfl
  --> up : (1 + -1 * m) ^ 2 * value ≤ BB (trial (1 + -1 * m) (-1) τ) (Tm.lin (5 / 2) (trial (1 + -1 * m) (-1) τ) (3 / 2) (trial (1 + -1 * m) (-1) τ).eta)
  --> lo : 2 * l * (1 + 1 * m) ≤ value + l ^ 2 * BB (trial (1 + 1 * m) 1 τ) (Tm.lin (5 / 8) (trial (1 + 1 * m) 1 τ) (-3 / 8) (trial (1 + 1 * m) 1 τ).eta)
  rw [en] at up lo; rw [one_mul m] at lo
  --> up : (1 + -1 * m) ^ 2 * value ≤ 5 / 2 * (BB A A + -1 * ((BB A A.eta - q * BB A p.eta) / 3) + -1 * ((BB A A.eta - q * BB A p.eta) / 3 + -1 * (((BB A A - q * BB A p) / 3 - q * ((BB A p - q * BB p p) / 3)) / 3))) + 3 / 2 * (BB A A.eta + -1 * ((BB A A - q * BB A p) / 3) + -1 * ((BB A A - q * BB A p) / 3 + -1 * (((BB A A.eta - q * BB A p.eta) / 3 - q * ((BB A p.eta - q * BB p p.eta) / 3)) / 3)))
  --> lo : 2 * l * (1 + m) ≤ value + l ^ 2 * (5 / 8 * (BB A A + 1 * ((BB A A.eta - q * BB A p.eta) / 3) + 1 * ((BB A A.eta - q * BB A p.eta) / 3 + 1 * (((BB A A - q * BB A p) / 3 - q * ((BB A p - q * BB p p) / 3)) / 3))) + -3 / 8 * (BB A A.eta + 1 * ((BB A A - q * BB A p) / 3) + 1 * ((BB A A - q * BB A p) / 3 + 1 * (((BB A A.eta - q * BB A p.eta) / 3 - q * ((BB A p.eta - q * BB p p.eta) / 3)) / 3))))
  exact ⟨by linarith, lo.trans (by gcongr _ + _ * ?_; /-> ⊢ 5 / 8 * (BB A A + 1 * ((BB A A.eta - q * BB A p.eta) / 3) + 1 * ((BB A A.eta - q * BB A p.eta) / 3 + 1 * (((BB A A - q * BB A p) / 3 - q * ((BB A p - q * BB p p) / 3)) / 3))) + -3 / 8 * (BB A A.eta + 1 * ((BB A A - q * BB A p) / 3) + 1 * ((BB A A - q * BB A p) / 3 + 1 * (((BB A A.eta - q * BB A p.eta) / 3 - q * ((BB A p.eta - q * BB p p.eta) / 3)) / 3))) ≤ (1 - m ^ 2) / 2 + q -/ linarith)⟩
theorem value_eq : mm < 1 ∧ value * (1 - mm) = 2 * (1 + mm) := by
  have h : mm < 1 := by have := le_of_abs_le (mm_close 0); norm_num [ps, BB_one] at this; /-> this : mm ≤ 3 / 8 -/ linarith
  have s := mm_sum.tendsto_sum_nat
  --> s : Tendsto (fun n => ∑ i ∈ range n, YY i * (1 / 3) ^ (i + 1)) atTop (nhds mm)
  have c : IsClosed {p : ℝ × ℝ | (1 - p.1) ^ 2 * value ≤ 2 * (1 - p.1 ^ 2) + 3 * p.2 ∧ 2 * (2 / (1 - mm)) * (1 + p.1) ≤ value + (2 / (1 - mm)) ^ 2 * ((1 - p.1 ^ 2) / 2 + p.2)} :=
    .and (isClosed_le (by fun_prop) (by fun_prop)) (isClosed_le (by fun_prop) (by fun_prop))
  obtain ⟨a, b⟩ := c.mem_of_tendsto (s.prodMk_nhds (tendsto_pow_atTop_nhds_zero_of_lt_one (r := 1 / 3) (by simp) (by norm_num)))
    ((s.eventually_lt_const h).mono fun k h => value_near k rfl rfl h _)
  --> a : (1 - (mm, 0).1) ^ 2 * value ≤ 2 * (1 - (mm, 0).1 ^ 2) + 3 * (mm, 0).2
  --> b : 2 * (2 / (1 - mm)) * (1 + (mm, 0).1) ≤ value + (2 / (1 - mm)) ^ 2 * ((1 - (mm, 0).1 ^ 2) / 2 + (mm, 0).2)
  have := sub_pos.2 h
  --> this : 0 < 1 - mm
  dsimp only at a b; field_simp at b; /-> a : (1 - mm) ^ 2 * value ≤ 2 * (1 - mm ^ 2) + 3 * 0;  b : 2 ^ 2 * (1 - mm) * (1 + mm) ≤ (1 - mm) ^ 2 * value + 2 * (1 - mm ^ 2 + 2 * 0) -/ exact ⟨h, by nlinarith⟩

/-- The recurrences that give the moments of `η` from those of `ξ`. -/
theorem mixed (t k) : BB (phi (t + 1)) (ps (k + 1)) = (3 * BB (phi t) (ps k) + BB (phi t) (ps k).eta) / 2 - XX t * YY k ∧
    BB (phi t) (ps (k + 1)).eta = (2 * BB (phi (t + 1)) (ps k).eta - BB (phi t) (ps (k + 1))) / 3 := by
  rw [phi, BB_S, BB_S, ps, BB_SS, ← XX]; simp only [xi, BB_lin', BB_eta, BB_eta2, YY]; /-> ⊢ 1 / 2 * BB (phi t) (ps k).eta + 3 / 2 * BB (phi t) (ps k) - XX t * BB (ps k) Tm.one.eta = … - XX t * BB (ps k) Tm.one.eta ∧ BB (phi t) (ps k).eta.S.eta = (2 * (1 / 2 * BB (phi t) (ps k).eta.S + 3 / 2 * BB (phi t) (ps k).eta.S.eta) - BB (phi t) (ps k).eta.S) / 3 -/ constructor <;> ring
theorem mixed0 (t) : BB (phi t) (ps 0) = (if t = 0 then 1 else 0) ∧ BB (phi 0) (ps (t + 1)) = 0 ∧
    BB (phi t) (ps 0).eta = (2 * XX t - BB (phi t) (ps 0)) / 3 := by
  refine ⟨by cases t <;> simp [phi, ps, BB_one, BB_S, BB_S1], by rw [BB_comm, ps, phi, BB_S, BB_S1], ?_⟩
  --> ⊢ BB (phi t) (ps 0).eta = (2 * XX t - BB (phi t) (ps 0)) / 3
  simp only [XX, xi, BB_lin', BB_eta, ps]; /-> ⊢ BB (phi t) Tm.one.eta = (2 * (1 / 2 * BB (phi t) Tm.one + 3 / 2 * BB (phi t) Tm.one.eta) - BB (phi t) Tm.one) / 3 -/ ring
theorem YY_eq (t) : YY t = BB (phi 0) (ps t).eta := by simpa using! (BB_ps 0 t).symm
end RN
namespace RN
open Finset Sealed
open scoped BigOperators

variable {n w : ℕ}

def bit (k : Fin 3) : ℕ := (k + 1) / 2
def Phi : ℕ → Tm | 0 => .one | t + 1 => .lin 1 (Phi t).eta.S (obsA (t + 1) / 2 ^ 24) .one
def mulE (c : ℕ → ℝ) (f : Tm) : Tm := .lin ((c 0 + c 1) / 2) f ((c 0 - c 1) / 2) f.eta
def MM (t e : ℕ) : ℝ := obsM t e - 2 ^ 18
def ZZ (t : ℕ) : Tm := .lin 1 (mulE (2 ^ 24 / obsH t ·) (Phi t)) (-1) (mulE (MM t) .one)
def CC (e : ℕ) : ℝ := obsC e - ∑ t ∈ range 13, MM (t + 1) e ^ 2
/-- The observable. -/
def yy (ω : Ω n) (x : Tor n) : ℝ := (ev 1 ω (mulE CC .one) x + ∑ t ∈ range 13, ev 1 ω (ZZ (t + 1)) x ^ 2) / WW
theorem ev_mulE (ω : Ω n) (c f x) : ev 1 ω (mulE c f) x = c (bit (ω x)) * ev 1 ω f x := by
  simp only [mulE, ev]; generalize ω x = k; /-> k : Fin 3  ⊢ (c 0 + c 1) / 2 * ev 1 ω f x + (c 0 - c 1) / 2 * (et k * ev 1 ω f x) = c (bit k) * ev 1 ω f x -/ fin_cases k <;> simp [et, bit] <;> ring
def yOf (e : ℕ) (φ : ℕ → ℝ) : ℝ := (CC e + ∑ t ∈ range 13, (2 ^ 24 / obsH (t + 1) e * φ (t + 1) - MM (t + 1) e) ^ 2) / WW
theorem yy_eq (ω : Ω n) (x) : yy ω x = yOf (bit (ω x)) fun t => ev 1 ω (Phi t) x := by simp [yy, yOf, ZZ, ev, ev_mulE, sub_eq_add_neg]

def atP (n w p : ℕ) : Tor n := pr n ((p % w : ℕ), (p / w : ℕ))
def D1 (k n w : ℕ) (u : ℕ → ℝ) (p : ℕ) : ℝ :=
  (if k = 0 then ε (atP n w p) else -1) * (u (p + 1 + w) - u p) + (if k = 0 then 1 else ε (atP n w p)) * (u (p + 1) - u (p + w))
theorem atP_eq {u} (v) (h : u < w) : atP n w (v * w + u) = pr n (u, v) := by
  rw [atP, Nat.mul_add_mod_of_lt h, mul_comm, Nat.mul_add_div (by omega), Nat.div_eq_of_lt h]; /-> ⊢ (pr n) (↑u, ↑(v + 0)) = (pr n) (↑u, ↑v) -/ rfl
theorem by_parts {u : ℕ → ℝ} (h : ∀ q, u q ≠ 0 → 0 < q % w ∧ w < q ∧ q < w * w) (f a) :
    ∑ p ∈ range (w * w), (D1 0 n w u p * (SV f (atP n w p) + a) - D1 1 n w u p * f (atP n w p)) = 0 := by
  have s (i j : Fin 2) (G : Tor n → ℝ) : ∑ p ∈ range (w * w), (u (p + i + j * w) * G (atP n w p) - u p * G (atP n w p - pr n (i.1, j.1))) = 0 := by
    have : j * w ≤ w := by nlinarith [j.2]
    have e (p : ℕ) (k : u (p + i + j * w) ≠ 0) : atP n w (p + i + j * w) - pr n (i.1, j.1) = atP n w p := by
      obtain ⟨a, b, c⟩ := h _ k; generalize e : p + i + j * w = q at *
      --> q : ℕ;  e : p + ↑i + ↑j * w = q;  k : u q ≠ 0;  a : 0 < q % w;  b : w < q;  c : q < w * w
      --> ⊢ atP n w q - (pr n) (↑↑i, ↑↑j) = atP n w p
      have w0 : 0 < w := by nlinarith
      have := Nat.mod_lt q w0; have d := Nat.div_pos b.le w0; have := Nat.div_add_mod' q w; have := Nat.le_mul_of_pos_left w d
      --> this✝¹ : q % w < w;  d : 0 < q / w;  this✝ : q / w * w + q % w = q;  this : w ≤ q / w * w
      rw [show p = (q / w - j) * w + (q % w - i) by rw [Nat.sub_mul]; omega, atP_eq _ (by omega), atP, ← map_sub, Nat.cast_sub (by omega), Nat.cast_sub (by omega)]; /-> ⊢ (pr n) ((↑(q % w), ↑(q / w)) - (↑↑i, ↑↑j)) = (pr n) (↑(q % w) - ↑↑i, ↑(q / w) - ↑↑j) -/ rfl
    rw [sum_sub_distrib, sub_eq_zero]
    --> ⊢ ∑ x ∈ range (w * w), u (x + ↑i + ↑j * w) * G (atP n w x) = ∑ x ∈ range (w * w), u x * G (atP n w x - (pr n) (↑↑i, ↑↑j))
    refine sum_bij_ne_zero (fun p _ _ => p + i + j * w) (fun p _ k => mem_range.2 (h _ (left_ne_zero_of_mul k)).2.2) (by intros; omega) (fun q m k => ?_)
      fun p _ k => by rw [e p (left_ne_zero_of_mul k)]
    --> q : ℕ;  m : q ∈ range (w * w);  k : u q * G (atP n w q - (pr n) (↑↑i, ↑↑j)) ≠ 0
    --> ⊢ ∃ a, ∃ (_ : a ∈ range (w * w)) (_ : u (a + ↑i + ↑j * w) * G (atP n w a) ≠ 0), a + ↑i + ↑j * w = q
    have z := left_ne_zero_of_mul k; have := h q z
    --> z : u q ≠ 0;  this : 0 < q % w ∧ w < q ∧ q < w * w
    obtain ⟨p, rfl⟩ : ∃ p, q = p + i + j * w := ⟨q - i - j * w, by omega⟩
    --> ⊢ ∃ a, ∃ (_ : a ∈ range (w * w)) (_ : …), a + ↑i + ↑j * w = p + ↑i + ↑j * w
    exact ⟨p, mem_range.2 (by omega), by rwa [e p z] at k, rfl⟩
  have := congr($(s 1 1 fun x => ε x * (SV f x + a) + f x) + $(s 1 0 fun x => SV f x + a - ε x * f x) - $(s 0 1 fun x => SV f x + a - ε x * f x))
  rw [← sum_add_distrib, ← sum_sub_distrib, add_sub_cancel_left] at this
  refine (sum_congr rfl fun p _ => ?_).trans this
  --> p : ℕ;  x✝ : p ∈ range (w * w)  ⊢ (long)
  obtain ⟨v, b, c, e⟩ := hodge f; rw [SV_eq b c e, e]
  --> v : Tor n → ℝ;  b c : ℝ;  e : f = DV 0 v + fun x => b + c * ε x  ⊢ (long)
  rcases ε_cases (atP n w p) with e | e <;> simp [D1, DV, ε_shift, e] <;> simp only [pr_diag] <;> abel_nf <;> ring_nf

theorem defect_ge {h x : ℕ} (m c g : ℕ) (φ : ℝ) (h0 : 0 < h) (x0 : 0 < x) :
    2 ^ 25 * ((g - c * 2 ^ 20) * φ) + x * (m - 2 ^ 18) ^ 2 ≤ x * (2 ^ 24 / h * φ - (m - 2 ^ 18)) ^ 2 + WW * (defect h m (h * c * 1048576) x g / x) := by
  have d := (div_bounds (dif (h * g + m * x) (h * c * 1048576 + 262144 * x)) 65536).2
  --> d : ↑(dif (h * g + m * x) (h * c * 1048576 + 262144 * x)) + 1 ≤ ↑(dif (h * g + m * x) (h * c * 1048576 + 262144 * x) / 65536) * ↑65536 + ↑65536
  simp only [defect_def]; generalize _ / 65536 = r at d ⊢; rw [dif_cast] at d; push_cast at d ⊢
  --> r : ℕ;  d : |↑h * ↑g + ↑m * ↑x - (↑h * ↑c * 1048576 + 262144 * ↑x)| + 1 ≤ ↑r * 65536 + 65536
  --> ⊢ … ≤ … + 4294967296 * ((↑r + 1) * (↑r + 1) / ↑x)
  have := pow_le_pow_left₀ (abs_nonneg _) ((lt_add_one _).le.trans d) 2; rw [sq_abs] at this
  --> this : (↑h * ↑g + ↑m * ↑x - (↑h * ↑c * 1048576 + 262144 * ↑x)) ^ 2 ≤ (↑r * 65536 + 65536) ^ 2
  obtain ⟨z, rfl⟩ : ∃ z, φ = h * z := ⟨φ / h, by field_simp⟩
  --> ⊢ 2 ^ 25 * ((↑g - ↑c * 2 ^ 20) * (↑h * z)) + ↑x * (↑m - 2 ^ 18) ^ 2 ≤ ↑x * (2 ^ 24 / ↑h * (↑h * z) - (↑m - 2 ^ 18)) ^ 2 + …
  field_simp; /-> ⊢ ↑x * (2 ^ 25 * (↑g - 2 ^ 20 * ↑c) * ↑h * z + ↑x * (↑m - 2 ^ 18) ^ 2) ≤ ↑x ^ 2 * (2 ^ 24 * z - (↑m - 2 ^ 18)) ^ 2 + 4294967296 * (↑r + 1) ^ 2 -/ linarith [sq_nonneg (x * 2 ^ 24 * z - (h * (g - c * 2 ^ 20) + (m - 2 ^ 18) * x))]

variable [Known]

theorem yy_nonneg (ω : Ω n) (x) : 0 ≤ yy ω x := by
  real h := (Known.obs (bit (ω x)) (by unfold bit; omega)).1
  --> h : ∑ x_1 ∈ range 13, ↑(dif (obsM (x_1 + 1) (bit (ω x))) 262144) ^ 2 ≤ ↑(obsC (bit (ω x)))
  have : 0 ≤ CC (bit (ω x)) := by norm_num [dif_cast, CC, MM] at h ⊢; /-> h : ∑ x_1 ∈ range 13, (↑(obsM (x_1 + 1) (bit (ω x))) - 262144) ^ 2 ≤ ↑(obsC (bit (ω x)))  ⊢ ∑ x_1 ∈ range 13, (↑(obsM (x_1 + 1) (bit (ω x))) - 262144) ^ 2 ≤ ↑(obsC (bit (ω x))) -/ exact h
  rw [yy_eq, yOf]; /-> ⊢ 0 ≤ (CC (bit (ω x)) + ∑ t ∈ range 13, (2 ^ 24 / ↑(obsH (t + 1) (bit (ω x))) * ev 1 ω (Phi (t + 1)) x - MM (t + 1) (bit (ω x))) ^ 2) / 4294967296 -/ positivity

theorem deficit_ge (tab m l z) {k} (hk : k ≤ 13) : ∃ U : ℕ → ℕ → ℝ, (∀ t, U t 7 = 0) ∧ U 14 = 0 ∧ ∀ e < 2, ∀ x > 0, ∀ a b c d φ,
    2 ^ 31 + (∑ t ∈ range 13, (U (t + 1) a - U (t + 1) b + (U (t + 1) c - U (t + 1) d) + (U (t + 2) a - U (t + 2) b - (U (t + 2) c - U (t + 2) d))) * φ (t + 1) +
      (U 1 a - U 1 b - (U 1 c - U 1 d))) / 128 ≤ (x : ℕ) * yOf e φ + deficit tab m l z k e x a b c d := by
  obtain ⟨p, hp⟩ : ∃ p : ℕ → ℕ → ℕ, ∀ t a, p t a = potW tab m l ((· - z)^[t] (m + 1)) k t a := ⟨_, fun _ _ => rfl⟩
  have p1 (t a) : p t a ≤ 524288 := by rw [hp, potW_def]; /-> ⊢ (if t ≤ k then potOf tab m l ((fun x => x - z)^[t] (m + 1) + a) % 524288 else 0) ≤ 524288 -/ split_ifs <;> omega
  have p0 (a) : p 14 a = 0 := by rw [hp, potW_def, if_neg (by omega)]
  refine ⟨fun t a => obsK t * (p t a - p t 7), by simp, by ext; simp [p0], fun e he x x0 a b c d φ => ?_⟩
  --> e : ℕ;  he : e < 2;  x : ℕ;  x0 : x > 0;  a b c d : ℕ;  φ : ℕ → ℝ  ⊢ (long)
  let s (t a b) := p t a + 524288 - p t b
  have s1 (t a b) : (s t a b : ℝ) = p t a + 524288 - p t b := by rw [Nat.cast_sub (le_add_left (p1 ..))]; /-> ⊢ ↑(p t a + 524288) - ↑(p t b) = ↑(p t a) + 524288 - ↑(p t b) -/ simp
  have s2 (t a b) : s t a b ≤ 1048576 := by have := p1 t a; dsimp only [s]; /-> this : p t a ≤ 524288  ⊢ p t a + 524288 - p t b ≤ 1048576 -/ omega
  let g (t) := obsK t * (s t a b + s t c d) + obsK (t + 1) * (s (t + 1) a b + 1048576 - s (t + 1) c d)
  let W (j) := obsW (e * 64 % 128 + j)
  have : deficit tab m l z k e x a b c d = (∑ t ∈ range 13, defect (W (t + 1)) (W (t + 17)) (W (t + 33)) x (g (t + 1))) / x +
      ((274877906944 + obsK 1 * s 1 a b - obsK 1 * s 1 c d) * 33554432 - obsC e * x) / WW + 2 := by
    simp only [deficit_def, sum_range_succ, sum_range_zero, zero_add, Nat.reduceAdd, Nat.reduceSub, W, g, s, p0]
    simp only [hp, Nat.iterate]
  rw [this, sum_congr rfl (g := fun t => defect (obsH (t + 1) e) (obsM (t + 1) e) (obsH (t + 1) e * (obsK (t + 1) + obsK (t + 1 + 1)) * 1048576) x (g (t + 1))) fun t h => by
    --> t : ℕ;  h : t ∈ range 13
    --> ⊢ defect (W (t + 1)) (W (t + 17)) (W (t + 33)) x (g (t + 1)) = defect (obsH (t + 1) e) (obsM (t + 1) e) (obsH (t + 1) e * (obsK (t + 1) + obsK (t + 1 + 1)) * 1048576) x (g (t + 1))
    rw [mem_range] at h; clear * - h he; simp (disch := omega) only [W, obsW_def, if_pos, if_neg]; /-> h : t < 13  ⊢ defect (obsH ((e * 64 % 128 + (t + 1)) % 16) ((e * 64 % 128 + (t + 1)) / 64)) (obsM ((e * 64 % 128 + (t + 17)) % 16) ((e * 64 % 128 + (t + 17)) / 64)) (obsH ((e * 64 % 128 + (t + 33)) % 16) ((e * 64 % 128 + (t + 33)) / 64) * (obsK ((e * 64 % 128 + (t + 33)) % 16) + obsK ((e * 64 % 128 + (t + 33)) % 16 + 1)) * 1048576) x (g (t + 1)) = … -/ congr <;> omega]
  clear this hp
  have q := sum_le_sum fun t h => defect_ge (obsM (t + 1) e) (obsK (t + 1) + obsK (t + 1 + 1)) (g (t + 1)) (φ (t + 1)) ((Known.obs e he).2 t (mem_range.1 h)) x0
  --> q : ∑ i ∈ range 13, (2 ^ 25 * ((↑(g (i + 1)) - ↑(obsK (i + 1) + obsK (i + 1 + 1)) * 2 ^ 20) * φ (i + 1)) + ↑x * (↑(obsM (i + 1) e) - 2 ^ 18) ^ 2) ≤ ∑ i ∈ range 13, (↑x * (2 ^ 24 / ↑(obsH (i + 1) e) * φ (i + 1) - (↑(obsM (i + 1) e) - 2 ^ 18)) ^ 2 + 4294967296 * (↑(defect (obsH (i + 1) e) (obsM (i + 1) e) (obsH (i + 1) e * (obsK (i + 1) + obsK (i + 1 + 1)) * 1048576) x (g (i + 1))) / ↑x))
  --> ⊢ (long)
  simp only [sum_add_distrib, ← mul_sum, ← sum_div, ← Nat.cast_sum] at q
  --> q : 2 ^ 25 * ∑ i ∈ range 13, … * φ (i + 1) + ↑x * ∑ i ∈ range 13, (↑(obsM (i + 1) e) - 2 ^ 18) ^ 2 ≤ ↑x * ∑ i ∈ range 13, … + 4294967296 * (↑(∑ x_1 ∈ range 13, defect (obsH (x_1 + 1) e) (obsM (x_1 + 1) e) (obsH (x_1 + 1) e * (obsK (x_1 + 1) + obsK (x_1 + 1 + 1)) * 1048576) x (g (x_1 + 1))) / ↑x)
  --> ⊢ (long)
  generalize ∑ t ∈ range 13, defect _ _ _ _ _ = S at q ⊢
  --> S : ℕ;  q : … ≤ … + 4294967296 * (↑S / ↑x)  ⊢ (long)
  generalize e0 : 274877906944 + _ - _ = T0
  --> T0 : ℕ;  e0 : 274877906944 + obsK 1 * s 1 a b - obsK 1 * s 1 c d = T0  ⊢ (long)
  generalize e1 : T0 * _ - _ = T
  --> T : ℕ;  e1 : T0 * 33554432 - obsC e * x = T  ⊢ (long)
  real u0 := Nat.sub_le_iff_le_add.1 e0.le
  --> u0 : 274877906944 + ↑(obsK 1) * ↑(s 1 a b) ≤ ↑T0 + ↑(obsK 1) * ↑(s 1 c d)  ⊢ (long)
  real u := Nat.sub_le_iff_le_add.1 e1.le
  --> u : ↑T0 * 33554432 ≤ ↑T + ↑(obsC e) * ↑x  ⊢ (long)
  have v : (S / x : ℝ) ≤ (S / x : ℕ) + 1 := by field_simp; /-> ⊢ ↑S ≤ ↑x * (↑(S / x) + 1) -/ linarith [(div_bounds S x x0).2]
  rw [sum_congr rfl (g := fun t => (g (t + 1) - (obsK (t + 1) + obsK (t + 1 + 1) : ℕ) * 2 ^ 20) * φ (t + 1)) fun t _ => by
    --> t : ℕ;  x✝ : t ∈ range 13  ⊢ (long)
    push_cast [g, Nat.cast_sub (le_add_left (s2 ..)), s1]; ring]
  --> ⊢ 2 ^ 31 + (∑ t ∈ range 13, (↑(g (t + 1)) - ↑(obsK (t + 1) + obsK (t + 1 + 1)) * 2 ^ 20) * φ (t + 1) + ((fun t a => ↑(obsK t) * (↑(p t a) - ↑(p t 7))) 1 a - (fun t a => ↑(obsK t) * (↑(p t a) - ↑(p t 7))) 1 b - ((fun t a => ↑(obsK t) * (↑(p t a) - ↑(p t 7))) 1 c - (fun t a => ↑(obsK t) * (↑(p t a) - ↑(p t 7))) 1 d))) / 128 ≤ ↑x * yOf e φ + ↑(S / x + T / 4294967296 + 2)
  push_cast [yOf, CC, MM, s1] at q u u0 ⊢; /-> q : 2 ^ 25 * ∑ x ∈ range 13, (↑(g (x + 1)) - (↑(obsK (x + 1)) + ↑(obsK (x + 1 + 1))) * 2 ^ 20) * φ (x + 1) + … ≤ …;  u0 : 274877906944 + ↑(obsK 1) * (↑(p 1 a) + 524288 - ↑(p 1 b)) ≤ ↑T0 + ↑(obsK 1) * (↑(p 1 c) + 524288 - ↑(p 1 d))  ⊢ (long) -/ linarith [(div_bounds T WW).2]

theorem sum_rows {M} [AddCommMonoid M] (f : ℕ → M) (a) : ∑ v ∈ range a, ∑ u ∈ range w, f (v * w + u) = ∑ p ∈ range (a * w), f p := by
  induction a <;> simp [sum_range_add, add_mul, *]
def FF (i : ℕ) (ω : Ω n) : ℝ := ∑ v ∈ range (winN i), ∑ u ∈ range (winN i), chi i u v * yy ω (pr n (u, v))

theorem cost_ge {i k sign l} (tab m z) (hi : i < nWin) (hk : k ≤ 13) {ω : Ω n} (hs : ∀ p < winN i * winN i, bitOf (sign p) l = bit (ω (atP n (winN i) p))) :
    winN i * winN i * 2 ^ 31 ≤ FF i ω + ∑ v ∈ range (winN i), (rowCost tab sign m l z k (winN i) (winPt i) (v * winN i) : ℝ) := by
  obtain ⟨U, u7, u14, hU⟩ := deficit_ge tab (m % WW) l (z % WW) hk
  --> U : ℕ → ℕ → ℝ;  u7 : ∀ (t : ℕ), U t 7 = 0;  u14 : U 14 = 0
  --> hU : ∀ e < 2, ∀ x > 0, ∀ (a b c d : ℕ) (φ : ℕ → ℝ), 2 ^ 31 + (∑ t ∈ range 13, (U (t + 1) a - U (t + 1) b + (U (t + 1) c - U (t + 1) d) + (U (t + 2) a - U (t + 2) b - (U (t + 2) c - U (t + 2) d))) * φ (t + 1) + (U 1 a - U 1 b - (U 1 c - U 1 d))) / 128 ≤ ↑x * yOf e φ + ↑(deficit tab (m % 4294967296) l (z % 4294967296) k e x a b c d)
  obtain ⟨w1, w2, -⟩ := Known.win i hi
  --> w1 : winN i % 2 = 1;  w2 : winN i < 4096
  have ok (p) (h : p < winN i * winN i) := by
    have a := Nat.div_lt_of_lt_mul h
    --> a : p / winN i < winN i
    have := (Known.pt _ (a.trans w2) i hi).resolve_left a.not_ge _ (Nat.mod_lt p (by omega))
    --> this : ptOK i (winN i) (p / winN i * winN i + p % winN i) = 1
    rw [Nat.div_add_mod', ptOK_def] at this; /-> this : (have x := fun j => ptW (winPt i + (p - j)) / 4294967296; if x 0 = chi i (p % winN i) (p / winN i) ∧ (i = 0 ∨ masked (i - 1) (p % winN i) (p / winN i) ≤ 256 * x 0) ∧ (ptW (winPt i + p) % 4294967296 = 7 ∨ 0 < p % winN i ∧ winN i < p ∧ 0 < min (min (x 0) (x 1)) (min (x (winN i)) (x (winN i + 1)))) ∧ (x 0 = 0 ∨ p + (winN i + 1) < winN i * winN i) then 1 else 0) = 1 -/ exact (ite_one.1 this).imp_right And.right
  unfold FF; generalize winN i = w at *; generalize winPt i = o at *
  --> w : ℕ;  hs : ∀ p < w * w, bitOf (sign p) l = bit (ω (atP n w p));  w1 : w % 2 = 1;  w2 : w < 4096
  --> o : ℕ
  --> ok : ∀ p < w * w, (fun j => ptW (o + (p - j)) / 4294967296) 0 = chi i (p % w) (p / w) ∧ (ptW (o + p) % 4294967296 = 7 ∨ 0 < p % w ∧ w < p ∧ 0 < min (min ((fun j => ptW (o + (p - j)) / 4294967296) 0) ((fun j => ptW (o + (p - j)) / 4294967296) 1)) (min ((fun j => ptW (o + (p - j)) / 4294967296) w) ((fun j => ptW (o + (p - j)) / 4294967296) (w + 1)))) ∧ ((fun j => ptW (o + (p - j)) / 4294967296) 0 = 0 ∨ p + (w + 1) < w * w)
  --> ⊢ ↑w * ↑w * 2 ^ 31 ≤ ∑ v ∈ range w, ∑ u ∈ range w, ↑(chi i u v) * yy ω ((pr n) (↑u, ↑v)) + ∑ v ∈ range w, ↑(rowCost tab sign m l z k w o (v * w))
  let u (t q) := if q < w * w then U t (ptW (o + q) % WW) else 0
  have su (t q) (h : u t q ≠ 0) := have a := ite_ne_right_iff.1 h; And.intro a.1 ((ok q a.1).2.1.resolve_left fun e => a.2 (e ▸ u7 t))
  --> su : ∀ (t q : ℕ), u t q ≠ 0 → q < w * w ∧ 0 < q % w ∧ w < q ∧ 0 < min (min ((fun j => ptW (o + (q - j)) / 4294967296) 0) ((fun j => ptW (o + (q - j)) / 4294967296) 1)) (min ((fun j => ptW (o + (q - j)) / 4294967296) w) ((fun j => ptW (o + (q - j)) / 4294967296) (w + 1)))
  have bp := sum_eq_zero (s := range 13) fun t _ => by_parts (fun q h => have a := su (t + 1) q h; ⟨a.2.1, a.2.2.1, a.1⟩) (ev 1 ω (Phi t).eta) (obsA (t + 1) / 2 ^ 24)
  --> bp : ∑ x ∈ range 13, ∑ p ∈ range (w * w), (D1 0 n w (fun q => u (x + 1) q) p * (SV (ev 1 ω (Phi x).eta) (atP n w p) + ↑(obsA (x + 1)) / 2 ^ 24) - D1 1 n w (fun q => u (x + 1) q) p * ev 1 ω (Phi x).eta (atP n w p)) = 0
  rw [sum_comm] at bp
  --> bp : ∑ y ∈ range (w * w), ∑ x ∈ range 13, (D1 0 n w (fun q => u (x + 1) q) y * (SV (ev 1 ω (Phi x).eta) (atP n w y) + ↑(obsA (x + 1)) / 2 ^ 24) - D1 1 n w (fun q => u (x + 1) q) y * ev 1 ω (Phi x).eta (atP n w y)) = 0
  refine le_of_eq_of_le (.trans (by simp) congr(∑ _ ∈ range (w * w), 2 ^ 31 + $bp.symm / 128)) ?_
  --> ⊢ ∑ x ∈ range (w * w), 2 ^ 31 + (∑ y ∈ range (w * w), ∑ x ∈ range 13, (D1 0 n w (fun q => u (x + 1) q) y * (SV (ev 1 ω (Phi x).eta) (atP n w y) + ↑(obsA (x + 1)) / 2 ^ 24) - D1 1 n w (fun q => u (x + 1) q) y * ev 1 ω (Phi x).eta (atP n w y))) / 128 ≤ …
  rw [sum_div, ← sum_add_distrib, ← sum_rows]; simp only [rowCost_def, Nat.cast_sum, ← sum_add_distrib]
  --> ⊢ ∑ v ∈ range w, ∑ u_1 ∈ range w, (2 ^ 31 + (∑ x ∈ range 13, (D1 0 n w (fun q => u (x + 1) q) (v * w + u_1) * (SV (ev 1 ω (Phi x).eta) (atP n w (v * w + u_1)) + ↑(obsA (x + 1)) / 2 ^ 24) - D1 1 n w (fun q => u (x + 1) q) (v * w + u_1) * ev 1 ω (Phi x).eta (atP n w (v * w + u_1)))) / 128) ≤ ∑ x ∈ range w, ∑ x_1 ∈ range w, (↑(chi i x_1 x) * yy ω ((pr n) (↑x_1, ↑x)) + ↑(bondCost tab sign m l z k w o (x * w + x_1)))
  refine sum_le_sum fun b hb => sum_le_sum fun a ha => ?_
  --> b : ℕ;  hb : b ∈ range w;  a : ℕ;  ha : a ∈ range w
  --> ⊢ 2 ^ 31 + (∑ x ∈ range 13, (D1 0 n w (fun q => u (x + 1) q) (b * w + a) * (SV (ev 1 ω (Phi x).eta) (atP n w (b * w + a)) + ↑(obsA (x + 1)) / 2 ^ 24) - D1 1 n w (fun q => u (x + 1) q) (b * w + a) * ev 1 ω (Phi x).eta (atP n w (b * w + a)))) / 128 ≤ ↑(chi i a b) * yy ω ((pr n) (↑a, ↑b)) + ↑(bondCost tab sign m l z k w o (b * w + a))
  rw [mem_range] at ha hb
  --> hb : b < w;  ha : a < w
  have hp : b * w + a < w * w := by nlinarith
  obtain ⟨c1, -, c2⟩ := ok _ hp; dsimp only [Nat.sub_zero] at c1 c2 su
  --> su : ∀ (t q : ℕ), u t q ≠ 0 → q < w * w ∧ 0 < q % w ∧ w < q ∧ 0 < min (min (ptW (o + q) / 4294967296) (ptW (o + (q - 1)) / 4294967296)) (min (ptW (o + (q - w)) / 4294967296) (ptW (o + (q - (w + 1))) / 4294967296))
  --> c1 : ptW (o + (b * w + a)) / 4294967296 = chi i ((b * w + a) % w) ((b * w + a) / w)
  --> c2 : ptW (o + (b * w + a)) / 4294967296 = 0 ∨ b * w + a + (w + 1) < w * w
  rw [Nat.mul_add_mod_of_lt ha, Nat.div_eq_of_lt_le (n := w) (k := b) (by omega) (by linarith)] at c1
  --> c1 : ptW (o + (b * w + a)) / 4294967296 = chi i a b
  rw [← c1, ← atP_eq b ha, yy_eq]; generalize b * w + a = p at *; clear c1 ha hb bp ok
  --> p : ℕ;  hp : p < w * w;  c2 : ptW (o + p) / 4294967296 = 0 ∨ p + (w + 1) < w * w
  --> ⊢ 2 ^ 31 + (∑ x ∈ range 13, (D1 0 n w (fun q => u (x + 1) q) p * (SV (ev 1 ω (Phi x).eta) (atP n w p) + ↑(obsA (x + 1)) / 2 ^ 24) - D1 1 n w (fun q => u (x + 1) q) p * ev 1 ω (Phi x).eta (atP n w p))) / 128 ≤ (↑(ptW (o + p) / 4294967296) * yOf (bit (ω (atP n w p))) fun t => ev 1 ω (Phi t) (atP n w p)) + ↑(bondCost tab sign m l z k w o p)
  simp only [bondCost_def, hs p hp]; split_ifs with x0
  --> x0 : ptW (o + p) / 4294967296 = 0  ⊢ … ≤ … + ↑2147483648
  · have (t j : ℕ) (h : j = p ∨ j = p + 1 ∨ j = p + w ∨ j = p + 1 + w) : u t j = 0 := by
      by_contra k; have := (su _ _ k).2.2.2
      --> hk : k✝ ≤ 13
      --> hU : ∀ e < 2, ∀ x > 0, ∀ (a b c d : ℕ) (φ : ℕ → ℝ), … ≤ ↑x * yOf e φ + ↑(deficit tab (m % 4294967296) l (z % 4294967296) k✝ e x a b c d)
      --> k : ¬u t j = 0
      --> this : 0 < min (min (ptW (o + j) / 4294967296) (ptW (o + (j - 1)) / 4294967296)) (min (ptW (o + (j - w)) / 4294967296) (ptW (o + (j - (w + 1))) / 4294967296))
      --> ⊢ False
      rcases h with h | h | h | h <;> simp only [h, Nat.add_sub_cancel, show p + 1 + w - (w + 1) = p by omega, x0] at this <;> simp at this
    norm_num [D1, this, x0]
  --> x0 : ¬ptW (o + p) / 4294967296 = 0  ⊢ (long)
  refine le_of_eq_of_le ?_ (hU _ (by unfold bit; omega) _ (Nat.pos_of_ne_zero x0) ..)
  have ph (t) (x : Tor n) : SV (ev 1 ω (Phi t).eta) x + obsA (t + 1) / 2 ^ 24 = ev 1 ω (Phi (t + 1)) x := by simp [Phi, ev]
  have sh (f : ℕ → ℝ) (h : f 13 = 0) : ∑ t ∈ range 13, f t = ∑ t ∈ range 13, f (t + 1) + f 0 := by rw [← sum_range_succ', sum_range_succ _ 13, h, add_zero]
  have ep : ε (atP n w p) = if p % 2 = 0 then 1 else -1 := by
    have := Nat.div_add_mod p w; have m := Nat.mul_mod w (p / w) 2; rw [w1] at m
    --> hU : ∀ e < 2, ∀ x > 0, ∀ (a b c d : ℕ) (φ : ℕ → ℝ), … ≤ ↑x * yOf e φ + ↑(deficit tab (m✝ % 4294967296) l (z % 4294967296) k e x a b c d)
    --> this : w * (p / w) + p % w = p;  m : w * (p / w) % 2 = 1 * (p / w % 2) % 2
    exact (ε_pr _).trans (if_congr (by dsimp only; clear * - this m; omega) rfl rfl)
  have l : p + 1 + w < w * w ∧ p + 1 < w * w ∧ p + w < w * w := by omega
  rw [sum_sub_distrib, sh (fun t => D1 1 n w (u (t + 1)) p * _) (by simp [D1, u, u14]), ← sub_sub, ← sum_sub_distrib, sub_eq_add_neg]
  simp only [ph]; simp only [ev.eq_2, D1, u, l, hp, if_true, ep, Nat.add_mod p _ 2]; generalize ω (atP n w p) = e
  --> e : Fin 3  ⊢ (long)
  congr 3; congr! 1
  --> a✝ : x✝ ∈ range 13  ⊢ (long)
  all_goals rcases p.mod_two_eq_zero_or_one with h | h <;> fin_cases e <;> simp [h, et, bit, Phi.eq_1, ev.eq_1] <;> ring
end RN
namespace RN
open Finset Function Sealed

macro:max f:term:max "⟪" x:term "⟫" : term => `($f ($x 0) ($x 1) ($x 2) ($x 3))

def mv (a : ℕ) (g p : P) : P :=
  let s := if a % 2 = 0 then p else p.swap
  (if a / 2 % 2 = 0 then s.1 - g.1 else g.1 - s.1, if a / 4 % 2 = 0 then s.2 - g.2 else g.2 - s.2)
def Frame (a : ℕ) (g : P) : Prop := (g.1 + g.2 + (a % 2 + a / 2 % 2 + a / 4 % 2 : ℕ)) % 2 = 0

variable {v f k l s j a m : ℕ} {X : ℕ → ℕ} {t : ℝ}

theorem pt_inj : Injective pt := fun x y h => by simp only [pt, xy, Prod.ext_iff] at h; /-> h : ↑(x / 4294967296) - 1073741824 = ↑(y / 4294967296) - 1073741824 ∧ ↑(x % 4294967296) - 1073741824 = ↑(y % 4294967296) - 1073741824  ⊢ x = y -/ omega
theorem pt_mk (a) {b} (h : b < WW) : pt (a * WW + b) = xy a b := by apply congrArg₂ xy <;> omega
theorem pt_point (c i) : pt (point c i) = (↑(cfgT (4 * c + i) / WW), ↑(cfgT (4 * c + i) % WW)) ∧ safe (point c i) ≠ 0 := by
  simp only [pt, xy, point_def, cfgT_def, Prod.ext_iff, safe_def, ite_ne_right_iff, dif_xy]; omega
theorem mv_eq {g x} (h : 0 < mapU a g x) (k : 0 < mapV a g x) : mv a (pt g) (pt x) = (↑(mapU a g x), ↑(mapV a g x)) := by
  simp only [mapU_def, mapV_def, mv, pt, xy] at *; /-> h : 0 < if a / 2 % 2 = 0 then (if a % 2 = 0 then x / 4294967296 else x % 4294967296) - g / 4294967296 else g / 4294967296 - if a % 2 = 0 then x / 4294967296 else x % 4294967296;  k : 0 < if a / 4 % 2 = 0 then (if a % 2 = 0 then x % 4294967296 else x / 4294967296) - g % 4294967296 else g % 4294967296 - if a % 2 = 0 then x % 4294967296 else x / 4294967296  ⊢ (long) -/ split_ifs at * <;> simp only [Prod.swap, Prod.ext_iff] <;> omega

structure Loc (k l : ℕ) (X : ℕ → ℕ) : Prop where
  id : lId l < nCfg
  key : cfgKey (lId l) = lCls l * 8 + k
  perm : lPerm l < fact k
  frame : Frame l (pt (frame l (X 0)))
  eq : ∀ i < k, pt (point (lId l) (Sealed.perm (lPerm l) i)) = mv l (pt (Sealed.frame l (X 0))) (pt (X i))

theorem loc_ok (hk : k ≤ 4) (h : (locOK k l)⟪X⟫ ≠ 0) : Loc k (locOK k l)⟪X⟫ X := by
  simp only [locOK_def, ite_ne_right_iff] at h ⊢; rw [if_pos h.1]; obtain ⟨⟨a, b, c, d, e⟩, -⟩ := h
  --> a : lId l < nCfg;  b : cfgKey (lId l) = lCls l * 8 + k;  c : lPerm l < fact k
  --> d : (frame l (X 0) / 4294967296 + frame l (X 0) % 4294967296 + l % 2 + l / 2 % 2 + l / 4 % 2) % 2 = 0
  --> e : (∑ x ∈ range k, if mapU l (frame l (X 0)) (sel4 x (X 0) (X 1) (X 2) (X 3)) = cfgT (4 * lId l + perm (lPerm l) x) / 4294967296 ∧ mapV l (frame l (X 0)) (sel4 x (X 0) (X 1) (X 2) (X 3)) = cfgT (4 * lId l + perm (lPerm l) x) % 4294967296 ∧ 0 < cfgT (4 * lId l + perm (lPerm l) x) / 4294967296 ∧ 0 < cfgT (4 * lId l + perm (lPerm l) x) % 4294967296 then 0 else 1) = 0
  --> ⊢ Loc k l X
  refine ⟨a, b, c, by simp only [Frame, pt, xy]; omega, fun i hi => ?_⟩
  --> i : ℕ;  hi : i < k  ⊢ pt (point (lId l) (perm (lPerm l) i)) = mv l (pt (frame l (X 0))) (pt (X i))
  have := sum_eq_zero_iff.1 e i (mem_range.2 hi)
  --> this : (if mapU l (frame l (X 0)) (sel4 i (X 0) (X 1) (X 2) (X 3)) = cfgT (4 * lId l + perm (lPerm l) i) / 4294967296 ∧ mapV l (frame l (X 0)) (sel4 i (X 0) (X 1) (X 2) (X 3)) = cfgT (4 * lId l + perm (lPerm l) i) % 4294967296 ∧ 0 < cfgT (4 * lId l + perm (lPerm l) i) / 4294967296 ∧ 0 < cfgT (4 * lId l + perm (lPerm l) i) % 4294967296 then 0 else 1) = 0
  rw [one_ne_zero.symm.ite_eq_left_iff, sel4_eq X (by omega)] at this
  --> this : mapU l (frame l (X 0)) (X i) = … ∧ mapV l (frame l (X 0)) (X i) = … ∧ …
  rw [(pt_point ..).1, mv_eq (by omega) (by omega), this.1, this.2.1]
def Face (m l : ℕ) (X : ℕ → ℕ) : Prop := nth m 7 ≤ 4 → l ≠ 0 → Loc (nth m 7) l fun i => (sel4 (nth m i))⟪X⟫
theorem face_of : Face m (faceOf m)⟪X⟫ X := fun k => by
  --> ⊢ faceOf m (X 0) (X 1) (X 2) (X 3) ≠ 0 → Loc (nth m 7) (faceOf m (X 0) (X 1) (X 2) (X 3)) fun i => sel4 (nth m i) (X 0) (X 1) (X 2) (X 3)
  simp only [faceOf_def, locate_def]; split_ifs; simp; /-> h✝ : ¬walkIn extT (nth m 7) (sel4 (nth m 0) (X 0) (X 1) (X 2) (X 3)) (sel4 (nth m 1) (X 0) (X 1) (X 2) (X 3)) (sel4 (nth m 2) (X 0) (X 1) (X 2) (X 3)) (sel4 (nth m 3) (X 0) (X 1) (X 2) (X 3)) = 0  ⊢ (long) -/ exact loc_ok (X := fun i => (sel4 (nth m i))⟪X⟫) k

/-- Entry `j` of segment `s`, or if `s = 0` a value that isn't stored. -/
structure Ent (s j v : ℕ) (X : ℕ → ℕ) : Prop where
  node : v < nNode
  inj : Inj (arity v) X
  seg : s ≠ 0 → s < nSeg ∧ j < segSize s ∧ v = segNode s ∧ X = point (cfgOf s j)
def anc (s : ℕ) (X : ℕ → ℕ) (i : ℕ) : ℕ := (sel4 (perm (segPerm s) i))⟪X⟫
def Addr (a v : ℕ) (t : ℝ) : Prop := a / 2 ≠ 0 → ∃ s j u X, Ent s j u X ∧ s ≠ 0 ∧ a / 2 = cell0 s + j ∧ segMul s = 0 ∧
  u ≤ lastTwin v ∧ degree u = degree v ∧ t = (-1) ^ a * FP u fun i => pt (anc s X i)
theorem Addr.zero : Addr 0 v t := by simp [Addr]
theorem Ent.face (e : Ent s j v X) : Face (m % 16) (faceFor (cfgFor s j) (m % 16))⟪X⟫ X := by
  simp only [faceFor_def, faceT_def, Nat.mul_add_mod_self_right, Nat.mod_mod, show ∀ c, (c * 16 + m % 16) / 16 = c by omega]
  --> ⊢ Face (m % 16) (if cfgFor s j = 1099511627776 then faceOf (m % 16) (X 0) (X 1) (X 2) (X 3) else if m % 16 < pow2 (cfgKey (cfgFor s j) % 8) then faceOf (m % 16) (point (cfgFor s j) 0) (point (cfgFor s j) 1) (point (cfgFor s j) 2) (point (cfgFor s j) 3) else 0) X
  split_ifs with z
  --> z : cfgFor s j = 1099511627776  ⊢ Face (m % 16) (faceOf (m % 16) (X 0) (X 1) (X 2) (X 3)) X
  exacts [face_of, by rw [cfgFor_def] at z ⊢; split_ifs at z ⊢ with c; omega; exact (e.seg c).2.2.2 ▸ face_of, by simp [Face]]
theorem slot_eq {i} (h : i < 4) : slot f i = nth (fMask f) (perm (fPerm f) i) := by
  rw [slot_def, slotT_def, fMask_def, fPerm_def]; /-> ⊢ nth ((f % 1024 * 4 + i) / 128) (perm ((f % 1024 * 4 + i) / 4 % 32) ((f % 1024 * 4 + i) % 4)) = nth (f / 32 % 32) (perm (f % 32) i) -/ exact congrArg₂ _ (by omega) (congrArg₂ _ (by omega) (by omega))

variable [Known]

theorem fact_spec (h : k ≤ 4) : 0 < fact k ∧ fact k ≤ 24 ∧ fact (k - 1) ≤ fact k ∧ perm 0 k = k := Known.fact k (by omega)
theorem Ent.perm (e : Ent s j v X) : segPerm s < fact (arity v) := by
  by_cases z : s = 0
  --> z : s = 0
  · simp [segPerm_def, z, fact_spec (ar e.node).2]
  --> z : ¬s = 0
  · obtain ⟨a, -, rfl, -⟩ := e.seg z; /-> a : s < nSeg;  e : Ent s j (segNode s) X  ⊢ segPerm s < fact (arity (segNode s)) -/ exact (Known.seg s a).2.1
omit [Known] in
theorem kerVal_eq {u} (h : 0 < u ∧ 0 < v) : kerVal j u v = if j = 0 then DP 1 (potP 0) (xy u v) else if j < 20 then kP j (xy u v) else 0 := by
  rw [kerVal_def, kerT_def, (ite_eq_right_iff (y := kerAt 0 1 u v)).2 (by simp only [dif_def]; intro; /-> a✝ : max u 1073741824 - min u 1073741824 ≤ 128 ∧ max v 1073741824 - min v 1073741824 ≤ 128  ⊢ kerAt 0 1 (u - 1073741696 + 1073741696) (v - 1073741696 + 1073741696) = kerAt 0 1 u v -/ apply congrArg₂ <;> omega)]
  --> ⊢ (if j = 0 then kerAt 0 1 u v else if j = 1 then 1 / 1073741824 else if j < 20 then kerAt (j / 2) (j % 2) u v else 0) = …
  grind [kP, kerAt_eq]
theorem kP_rot (h : j < 20) (d) : kP j (rot d) = (-1) ^ kerPar j * kP j d := by
  obtain _ | _ | j := j
  --> h : 0 < 20  ⊢ kP 0 (rot d) = (-1) ^ kerPar 0 * kP 0 d
  · rw [Known.kerPar.1]; /-> ⊢ kP 0 (rot d) = (-1) ^ 1 * kP 0 d -/ exact tendsto_nhds_unique (sk_lim _) (by simpa [sk_rot] using (sk_lim d).neg)
  --> h : 0 + 1 < 20  ⊢ kP (0 + 1) (rot d) = (-1) ^ kerPar (0 + 1) * kP (0 + 1) d
  · simp [Known.kerPar.2.1, kP]
  --> h : j + 1 + 1 < 20  ⊢ kP (j + 1 + 1) (rot d) = (-1) ^ kerPar (j + 1 + 1) * kP (j + 1 + 1) d
  rcases le_or_gt (sup d) 100 with c | c
  --> c : sup d ≤ 100
  · obtain ⟨a, ha, b, hb, rfl⟩ := exists_xy _ c
    --> a : ℕ;  ha : a < 2 * 100 + 1;  b : ℕ;  hb : b < 2 * 100 + 1
    --> c : sup (xy (a + (1073741824 - 100)) (b + (1073741824 - 100))) ≤ 100
    --> ⊢ kP (j + 1 + 1) (rot (xy (a + (1073741824 - 100)) (b + (1073741824 - 100)))) = (-1) ^ kerPar (j + 1 + 1) * kP (j + 1 + 1) (xy (a + (1073741824 - 100)) (b + (1073741824 - 100)))
    have := Known.rotate j (by omega) a ha b hb
    --> this : kerVal (j + 2) (1073741924 - b) (a + 1073741724) = signed (kerPar (j + 2)) (kerVal (j + 2) (a + 1073741724) (b + 1073741724))
    rw [kerVal_eq (by omega), kerVal_eq (by omega)] at this; simp [signed_eq, show j + 2 < 20 from h] at this
    --> this : kP (j + 2) (xy (1073741924 - b) (a + 1073741724)) = (-1) ^ kerPar (j + 2) * kP (j + 2) (xy (a + 1073741724) (b + 1073741724))
    refine (congrArg _ ?_).trans this; simp only [rot, xy, Prod.ext_iff, and_true]; /-> ⊢ -(↑(b + (1073741824 - 100)) - 1073741824) = ↑(1073741924 - b) - 1073741824 -/ omega
  --> c : 100 < sup d
  · rw [kP_far (by simp) c, kP_far (by simp) (by simpa [sup, rot, or_comm] using c), mul_zero]
theorem FP_sym {g x x'} (o : Frame a g) (h : v < nNode) (e : ∀ i < arity v, x' i = mv a g (x i)) : FP v x = ((-1) ^ a) ^ parity v * FP v x' := by
  rw [FP, F_map (σ := (-1) ^ a) (K := KP) (x := x) (x' := x') (mv a g) (Bijective.bijOn_univ ?_) (by simp [← pow_mul]) ?_ h (by simpa)]
  --> ⊢ F KP Set.univ v x = ((-1) ^ a) ^ parity v * (((-1) ^ a) ^ parity v * F KP Set.univ v x)
  · simp [← mul_assoc, ← mul_pow]
  --> ⊢ Bijective (mv a g)
  · have (c : Prop) [Decidable c] (g : ℤ) : Bijective fun s => if c then s - g else g - s := by
      split_ifs; /-> h✝ : c  ⊢ Bijective fun s => s - g -/ exacts [(Equiv.subRight g).bijective, (Equiv.subLeft g).bijective]
    refine ((this (a / 2 % 2 = 0) g.1).prodMap (this (a / 4 % 2 = 0) g.2)).comp (f := fun p : P => if a % 2 = 0 then p else p.swap) ?_
    --> ⊢ Bijective fun p => if a % 2 = 0 then p else Prod.swap p
    split_ifs; /-> h✝ : a % 2 = 0  ⊢ Bijective fun p => p -/ exacts [bijective_id, Prod.swap_bijective]
  --> ⊢ ∀ j < 20, ∀ a_2 ∈ Set.univ, ∀ b ∈ Set.univ, KP j (mv a g a_2) (mv a g b) = ((-1) ^ a) ^ kerPar j * KP j a_2 b
  rintro j hj p - q -
  --> j : ℕ;  hj : j < 20;  p q : P  ⊢ KP j (mv a g p) (mv a g q) = ((-1) ^ a) ^ kerPar j * KP j p q
  have : let d := if a % 2 = 0 then rel p q else rot (rel p q); rel (mv a g p) (mv a g q) = d ∨ rel (mv a g p) (mv a g q) = rot (rot d) := by
    clear * - o; unfold Frame at o; unfold mv; /-> o : (g.1 + g.2 + ↑(a % 2 + a / 2 % 2 + a / 4 % 2)) % 2 = 0  ⊢ (long) -/ split_ifs <;> simp only [rel, rot, Prod.swap, Prod.ext_iff] <;> split_ifs <;> omega
  rw [KP, KP, neg_one_pow_eq]
  --> ⊢ kP j (rel (mv a g p) (mv a g q)) = (if a % 2 = 0 then 1 else -1) ^ kerPar j * kP j (rel p q)
  rcases this with c | c <;> rw [c] <;> split_ifs <;> simp [kP_rot hj, ← mul_assoc, ← mul_pow]
theorem FP_rel (h : v < nNode) (k : arity v ≤ 2) (x) : FP v x = FP v fun i => if i = 0 then 0 else rel (x 0) (x (arity v - 1)) := by
  refine (FP_sym (a := if ((x 0).1 + (x 0).2) % 2 = 0 then 0 else 2) (g := x 0) (by unfold Frame; split_ifs <;> omega) h
    fun i hi => ?_).trans (Eq.trans (congrArg (· * _) (by split_ifs <;> simp)) (one_mul _))
  --> i : ℕ;  hi : i < arity v
  --> ⊢ (if i = 0 then 0 else rel (x 0) (x (arity v - 1))) = mv (if ((x 0).1 + (x 0).2) % 2 = 0 then 0 else 2) (x 0) (x i)
  by_cases z : i = 0; swap; rw [show arity v - 1 = i by omega]
  --> z : ¬i = 0
  --> ⊢ (if i = 0 then 0 else rel (x 0) (x i)) = mv (if ((x 0).1 + (x 0).2) % 2 = 0 then 0 else 2) (x 0) (x i)
  all_goals simp only [z, if_true, if_false, rel]; split_ifs <;> simp [mv, Prod.ext_iff]

theorem View.ne (h : View f) : f ≠ 0 := by rintro rfl; have := h.code; simp [Code, fMask_def, Known.more.1] at this; /-> h : View 0;  this : 0 = arity (fNode 0) ∧ fPerm 0 < fact (arity (fNode 0)) ∧ 0 < arity (fNode 0) ∧ arity (fNode 0) ≤ 4  ⊢ False -/ omega
theorem View.turn {p} (h : View f) (hp : p < 24) : View (turn p f) ∧ fNode (turn p f) = fNode f ∧ fMask (turn p f) / 16 = fMask f / 16 ∧
    ∀ i < arity (fNode f), slot (turn p f) i = perm p (slot f i) := by
  have a := ((Known.turn p hp).2 (f % 1024) (by omega) _ (Nat.lt_succ_of_le (ar h.node).2)).resolve_left h.code.ok
  --> a : codeOK (Sealed.turn p (f % 1024)) (arity (fNode f)) = 1 ∧ Sealed.turn p (f % 1024) / 512 = f % 1024 / 512 ∧ ∀ i < arity (fNode f), slot (Sealed.turn p (f % 1024)) i = perm p (slot (f % 1024) i)
  have b : Sealed.turn p (f % 1024) = Sealed.turn p f % 1024 ∧ Sealed.turn p f / 1024 = f / 1024 := by simp only [turn_def, Nat.mod_mod]; /-> ⊢ f % 1024 / 1024 * 1024 + turnD (p % 32 * 1024 + f % 1024) % 1024 = (f / 1024 * 1024 + turnD (p % 32 * 1024 + f % 1024) % 1024) % 1024 ∧ (f / 1024 * 1024 + turnD (p % 32 * 1024 + f % 1024) % 1024) / 1024 = f / 1024 -/ omega
  simp only [b.1, code_mod, codeOK_def, ite_one] at a
  --> a : (nth (fMask (Sealed.turn p f)) 7 = arity (fNode f) ∧ fPerm (Sealed.turn p f) < fact (arity (fNode f)) ∧ 0 < arity (fNode f) ∧ arity (fNode f) ≤ 4) ∧ Sealed.turn p f % 1024 / 512 = f % 1024 / 512 ∧ ∀ i < arity (fNode f), slot (Sealed.turn p f) i = perm p (slot f i)
  have n : fNode (Sealed.turn p f) = fNode f := by simp only [fNode_def, b]
  exact ⟨⟨by have := h.top; rw [n]; omega, n ▸ a.1, n ▸ h.node⟩, n, by simp only [fMask_def]; omega, a.2.2⟩
theorem plain_spec (h : v < nNode) (k : arity v ≤ 2) : View (plain v) ∧ fNode (plain v) = v ∧ fMask (plain v) < 16 ∧ ∀ i < arity v, slot (plain v) i = i := by
  have a := ar h; have := Known.plain.2; have p := (plain_def v).trans (view_def ..); have := (Known.node v h).2.2.2.1
  --> a : 0 < arity v ∧ arity v ≤ 4;  this✝ : nNode ≤ 65536
  --> p : plain v = ((fBaseD v * 2 + parity v) * 65536 + v) * 1024 + (64 * arity v - 32)
  --> this : parity v < 2
  have c := Known.plain.1 (arity v - 1) (by omega)
  --> c : codeOK (64 * (arity v - 1) + 32) (arity v - 1 + 1) = 1 ∧ ∀ i < arity v - 1 + 1, slot (64 * (arity v - 1) + 32) i = i
  simp only [show 64 * (arity v - 1) + 32 = plain v % 1024 by omega, Nat.sub_add_cancel a.1, codeOK_def, code_mod, ite_one] at c
  --> c : (nth (fMask (plain v)) 7 = arity v ∧ fPerm (plain v) < fact (arity v) ∧ 0 < arity v ∧ arity v ≤ 4) ∧ ∀ i < arity v, slot (plain v) i = i
  have n : fNode (plain v) = v := by rw [fNode_def]; /-> ⊢ plain v / 1024 % 65536 = v -/ omega
  exact ⟨⟨by rw [n]; omega, n.symm ▸ c.1, by omega⟩, n, by rw [fMask_def]; omega, c.2⟩

variable [Tested]

theorem Loc.addr (o : Loc (arity v) l X) (h : v < nNode) (fn : fNode f = v) (top : f / 67108864 = fBaseD v * 2 + parity v) (hp : fPerm f < fact (arity v)) (r) :
    Addr (addr (fRow f) r l) v (((-1) ^ r) ^ parity v * FP v fun i => pt (X (Sealed.perm (fPerm f) i))) := by
  have ⟨_, a, _, p2, _⟩ := Known.node v h
  --> left✝¹ : 0 < arity v;  a : arity v ≤ 4;  left✝ : kind v < 4;  p2 : parity v < 2
  --> right✝ : 44 ≤ degree v ∧ degree v ≤ 2000 ∧ Sealed.inner v + arity v ≤ 8
  obtain ⟨q1, q2⟩ := Known.permMul _ (by omega) _ o.perm _ hp
  --> q1 : permMul (fPerm f * 32 + lPerm l) < fact (arity v)
  --> q2 : ∀ i < 5, Sealed.perm (permMul (fPerm f * 32 + lPerm l)) i = Sealed.perm (lPerm l) (Sealed.perm (fPerm f) i)
  obtain ⟨c0, c1, c2, c3, -, c4⟩ := Known.cfg _ o.id
  --> c0 : cfgCls (lId l) < nCls;  c1 : clsFirst (cfgCls (lId l)) ≤ lId l
  --> c2 : lId l < clsFirst (cfgCls (lId l) + 1);  c3 : lId l < 16777216
  --> c4 : clsArity (cfgCls (lId l)) ≤ 4
  have ky := o.key; have := cfgKey_def (lId l); have := fact_spec a
  --> ky : cfgKey (lId l) = lCls l * 8 + arity v
  --> this✝ : cfgKey (lId l) = clsCode (cfgCls (lId l)) * 8 + clsArity (cfgCls (lId l))
  --> this : 0 < fact (arity v) ∧ fact (arity v) ≤ 24 ∧ fact (arity v - 1) ≤ fact (arity v) ∧ Sealed.perm 0 (arity v) = arity v
  have d := (Known.desc v h _ c0).resolve_left (by omega); simp only [descOK_def, ite_one] at d
  --> d : ∀ p < fact (arity v), ∀ q < fact (arity v), desc (fBaseD v + 32 * clsCode (cfgCls (lId l)) + p * fact (arity v) + q) % 4294967296 = descOf v (cfgCls (lId l)) (permMul (p * 32 + q))
  rw [addr_def, fRow_def, fn, show fBase f = fBaseD v by rw [fBase_def]; omega, show fPar f = parity v by rw [fPar_def]; omega, Nat.mul_add_mod_of_lt p2,
    show (r % WW + l % WW) % 2 = (r + l) % 2 by clear * -; omega, show desc _ % WW = _ from .trans (congrArg (desc · % WW) ?_) (d _ hp _ o.perm), descOf_def]
  swap; rw [show clsCode _ = lCls l by omega, lCls_def, lPerm_def]; clear * - p2; /-> ⊢ ((fBaseD v + fPerm f * fact (arity v)) * 2 + parity v) / 2 + l / 8 % 1048576 = fBaseD v + 32 * (l / 256 % 32768) + fPerm f * fact (arity v) + l / 8 % 32 -/ omega
  --> ⊢ Addr (if l = 0 then 0 else ((have s := findSeg (rowFor v (permMul (fPerm f * 32 + lPerm l))) (cfgCls (lId l)); if 0 < s ∧ s < nSeg ∧ segCls s = cfgCls (lId l) ∧ segMul s = 0 ∧ segNode s ≤ lastTwin v ∧ rowFor (segNode s) (segPerm s) = rowFor v (permMul (fPerm f * 32 + lPerm l)) then cell0 s + 16777216 - segCfg s else 0) + lId l - 16777216) * 2 + parity v * ((r + l) % 2)) v …
  clear d
  generalize permMul _ = q at *; extract_lets s; clear_value s
  --> q : ℕ;  q1 : q < fact (arity v)
  --> q2 : ∀ i < 5, Sealed.perm q i = Sealed.perm (lPerm l) (Sealed.perm (fPerm f) i);  s : ℕ
  --> ⊢ Addr (if l = 0 then 0 else ((if 0 < s ∧ s < nSeg ∧ segCls s = cfgCls (lId l) ∧ segMul s = 0 ∧ segNode s ≤ lastTwin v ∧ rowFor (segNode s) (segPerm s) = rowFor v q then cell0 s + 16777216 - segCfg s else 0) + lId l - 16777216) * 2 + parity v * ((r + l) % 2)) v …
  split_ifs with z c; exact .zero; swap
  --> z : ¬l = 0
  --> c : ¬(0 < s ∧ s < nSeg ∧ segCls s = cfgCls (lId l) ∧ segMul s = 0 ∧ segNode s ≤ lastTwin v ∧ rowFor (segNode s) (segPerm s) = rowFor v q)
  --> ⊢ Addr ((0 + lId l - 16777216) * 2 + parity v * ((r + l) % 2)) v …
  · intro e; /-> e : ((0 + lId l - 16777216) * 2 + parity v * ((r + l) % 2)) / 2 ≠ 0  ⊢ ∃ s j u X_1, Ent s j u X_1 ∧ s ≠ 0 ∧ … / 2 = cell0 s + j ∧ segMul s = 0 ∧ u ≤ lastTwin v ∧ degree u = degree v ∧ … = (-1) ^ ((0 + lId l - 16777216) * 2 + parity v * ((r + l) % 2)) * FP u fun i => pt (anc s X_1 i) -/ interval_cases parity v <;> omega
  --> z : ¬l = 0
  --> c : 0 < s ∧ s < nSeg ∧ segCls s = cfgCls (lId l) ∧ segMul s = 0 ∧ segNode s ≤ lastTwin v ∧ rowFor (segNode s) (segPerm s) = rowFor v q
  --> ⊢ Addr ((cell0 s + 16777216 - segCfg s + lId l - 16777216) * 2 + parity v * ((r + l) % 2)) v …
  obtain ⟨s0, s1, s2, s3, s4, s5⟩ := c
  --> s0 : 0 < s;  s1 : s < nSeg;  s2 : segCls s = cfgCls (lId l);  s3 : segMul s = 0
  --> s4 : segNode s ≤ lastTwin v;  s5 : rowFor (segNode s) (segPerm s) = rowFor v q
  obtain ⟨n1, n2, -⟩ := Known.seg s s1
  --> n1 : segNode s < nNode;  n2 : segPerm s < fact (arity (segNode s))
  have ea : arity (segNode s) = arity v := by rw [← (Known.row _ n1 _ n2).2.1, s5, (Known.row _ h _ q1).2.1]
  have g := segCfg_def s; rw [s2] at g
  --> g : segCfg s = clsFirst (cfgCls (lId l))
  have inj : Inj (arity v) (point (lId l)) := fun i hi j hj e => by
    --> i : ℕ;  hi : i < arity v;  j : ℕ;  hj : j < arity v;  e : point (lId l) i = point (lId l) j  ⊢ i = j
    have k := Known.more.2.1 _ o.id; have := k i (by omega) j; have := k j (by omega) i; /-> k : ∀ i < cfgKey (lId l) % 8, ∀ j < i, point (lId l) i ≠ point (lId l) j;  this✝ : j < i → point (lId l) i ≠ point (lId l) j;  this : i < j → point (lId l) j ≠ point (lId l) i -/ omega
  have inj' : Inj (arity v) fun i => pt (point (lId l) i) := by simpa only [Inj, pt_inj.eq_iff]
  refine fun _ => ⟨s, lId l - segCfg s, _, _, ⟨n1, ea ▸ inj, fun _ => ⟨s1, by simp [segSize_def, s2, s3]; omega, rfl, by simp [cfgOf_def, s3, g, c1]⟩⟩,
    s0.ne', by interval_cases parity v <;> omega, s3, s4, by rw [← Known.more.2.2 _ n1 _ n2, s5, Known.more.2.2 _ h _ q1], ?_⟩
  --> x✝ : ((cell0 s + 16777216 - segCfg s + lId l - 16777216) * 2 + parity v * ((r + l) % 2)) / 2 ≠ 0
  --> ⊢ … = (-1) ^ ((cell0 s + 16777216 - segCfg s + lId l - 16777216) * 2 + parity v * ((r + l) % 2)) * FP (segNode s) fun i => pt (anc s (point (lId l)) i)
  rw [FP_sym o.frame h (x' := fun i => pt (point (lId l) (Sealed.perm q i))) fun i hi => by rw [q2 i (by omega), o.eq _ (perm_lt a hp hi)],
    FP_view h q1 inj', ← s5, ← FP_view (x := fun i => pt (point (lId l) i)) n1 n2 (ea ▸ inj'), ← mul_assoc]
  --> ⊢ (((-1) ^ r) ^ parity v * ((-1) ^ l) ^ parity v * FP (segNode s) fun i => pt (point (lId l) (Sealed.perm (segPerm s) i))) = …
  refine congrArg₂ _ ?_ (F_congr n1 fun i hi => ⟨trivial, by rw [anc, sel4_eq _ ((perm_lt (ar n1).2 n2 hi).trans_le (ar n1).2)]⟩)
  --> ⊢ ((-1) ^ r) ^ parity v * ((-1) ^ l) ^ parity v = (-1) ^ ((cell0 s + 16777216 - segCfg s + lId l - 16777216) * 2 + parity v * ((r + l) % 2))
  interval_cases parity v <;> simp [pow_add, ← neg_one_pow_eq_pow_mod_two]

theorem face_addr (h : View f) (o : Face (fMask f % 16) l X) (y) :
    Addr ((faceTo l f)⟪X⟫ y) (fNode f) (FP (fNode f) fun i => pt ((arg f i)⟪X⟫ y)) := by
  obtain ⟨top, ⟨c1, c2, -, a⟩, n⟩ := h
  --> top : f / 67108864 = fBaseD (fNode f) * 2 + parity (fNode f);  n : fNode f < nNode
  --> c1 : nth (fMask f) 7 = arity (fNode f);  c2 : fPerm f < fact (arity (fNode f))
  --> a : arity (fNode f) ≤ 4
  obtain ⟨m1, m2, m3⟩ := Known.nth (fMask f % 16) (by omega)
  --> m1 : nth (fMask f % 16 + 16) 7 = nth (fMask f % 16) 7 + 1
  --> m2 : nth (fMask f % 16 + 16) (nth (fMask f % 16) 7) = 4
  --> m3 : ∀ i < nth (fMask f % 16) 7, nth (fMask f % 16) i < 4 ∧ nth (fMask f % 16 + 16) i = nth (fMask f % 16) i
  have s {i} (h : i < 4) : (sel i)⟪X⟫ y = (sel4 i)⟪X⟫ := by rw [sel_eq _ _ (by omega), sel4_eq _ h, update_of_ne h.ne]
  rw [faceTo_def]; by_cases z : l = 0; /-> z : l = 0  ⊢ Addr (if fMask f < 16 then addr (fRow f) 0 l else if l = 0 then 0 else rowAddr (fRow (rowView f l)) (rowOf l) (rowFrame f l (X 0) (X 1) (X 2) (X 3)) y) (fNode f) … -/ simp [z, addr_def, Addr.zero]
  --> z : ¬l = 0
  --> ⊢ Addr (if fMask f < 16 then addr (fRow f) 0 l else if l = 0 then 0 else rowAddr (fRow (rowView f l)) (rowOf l) (rowFrame f l (X 0) (X 1) (X 2) (X 3)) y) (fNode f) …
  rw [if_neg z]; split_ifs with c
  --> c : fMask f < 16
  --> ⊢ Addr (addr (fRow f) 0 l) (fNode f) (FP (fNode f) fun i => pt (arg f i (X 0) (X 1) (X 2) (X 3) y))
  · rw [Nat.mod_eq_of_lt c] at o m3
    --> o : Face (fMask f) l X
    --> m3 : ∀ i < nth (fMask f) 7, nth (fMask f) i < 4 ∧ nth (fMask f + 16) i = nth (fMask f) i
    convert (c1 ▸ o (by omega) z).addr n rfl top c2 0 using 1; simp only [pow_zero, one_pow, one_mul]
    --> ⊢ … = FP (fNode f) fun i => pt (sel4 (nth (fMask f) (perm (fPerm f) i)) (X 0) (X 1) (X 2) (X 3))
    exact F_congr n fun i hi => ⟨trivial, by rw [arg_def, slot_eq (by omega), s (m3 _ (c1 ▸ perm_lt a c2 hi)).1]⟩
  --> c : ¬fMask f < 16  ⊢ Addr (rowAddr (fRow (rowView f l)) (rowOf l) … y) (fNode f) …
  rw [show fMask f % 16 + 16 = fMask f by rw [fMask_def] at c ⊢; omega] at m1 m2 m3
  --> m1 : nth (fMask f) 7 = nth (fMask f % 16) 7 + 1;  m2 : nth (fMask f) (nth (fMask f % 16) 7) = 4
  --> m3 : ∀ i < nth (fMask f % 16) 7, nth (fMask f % 16) i < 4 ∧ nth (fMask f) i = nth (fMask f % 16) i
  specialize o (by omega) z; generalize fMask f % 16 = m at *; generalize nth m 7 = k at *
  --> m k : ℕ;  o : Loc k l fun i => sel4 (nth m i) (X 0) (X 1) (X 2) (X 3);  m1 : nth (fMask f) 7 = k + 1
  --> m2 : nth (fMask f) k = 4;  m3 : ∀ i < k, nth m i < 4 ∧ nth (fMask f) i = nth m i
  have ky : cfgKey (lId l) % 8 = k := by have := o.key; /-> this : cfgKey (lId l) = lCls l * 8 + k -/ omega
  have k0 : 0 < k := by have := Known.cfg _ o.id; rw [cfgKey_def] at ky; /-> ky : (clsCode (cfgCls (lId l)) * 8 + clsArity (cfgCls (lId l))) % 8 = k;  this : cfgCls (lId l) < nCls ∧ clsFirst (cfgCls (lId l)) ≤ lId l ∧ lId l < clsFirst (cfgCls (lId l) + 1) ∧ lId l < 16777216 ∧ 0 < clsArity (cfgCls (lId l)) ∧ clsArity (cfgCls (lId l)) ≤ 4 -/ omega
  have ek : arity (fNode f) = k + 1 := by omega
  have fs := fact_spec a; rw [show arity (fNode f) - 1 = k by omega] at fs
  --> fs : 0 < fact (arity (fNode f)) ∧ fact (arity (fNode f)) ≤ 24 ∧ fact k ≤ fact (arity (fNode f)) ∧ perm 0 (arity (fNode f)) = arity (fNode f)
  obtain ⟨q1, q2⟩ := Known.permMul _ (by omega) _ (o.perm.trans_le fs.2.2.1) _ c2
  --> q1 : permMul (fPerm f * 32 + lPerm l) < fact (arity (fNode f))
  --> q2 : ∀ i < 5, perm (permMul (fPerm f * 32 + lPerm l)) i = perm (lPerm l) (perm (fPerm f) i)
  have r := rowOf_def l; have w := rowView_def f l
  --> r : rowOf l = rowW (lId l) * 8 + l % 8
  --> w : rowView f l = f / 32 * 32 + permMul (fPerm f * 32 + lPerm l)
  have r1 : rowOf l % 2 = l % 2 ∧ rowOf l / 2 % 2 = l / 2 % 2 ∧ rowOf l / 4 % 2 = l / 4 % 2 := by clear * - r; omega
  have r2 : rowOf l / BIT = rowW (lId l) / 16777216 ∧ rowOf l / 8 = rowW (lId l) ∧ rowOf l / 32768 = rowW (lId l) / 4096 := by clear * - r; omega
  have wp : fPerm (rowView f l) = permMul (fPerm f * 32 + lPerm l) := by rw [fPerm_def]; /-> ⊢ rowView f l % 32 = permMul (fPerm f * 32 + lPerm l) -/ omega
  have ⟨id, _, pm, fr, eq⟩ := o
  --> id : lId l < nCfg;  key✝ : cfgKey (lId l) = lCls l * 8 + k;  pm : lPerm l < fact k
  --> fr : Frame l (pt (frame l (sel4 (nth m 0) (X 0) (X 1) (X 2) (X 3))))
  --> eq : ∀ i < k, pt (point (lId l) (perm (lPerm l) i)) = mv l (pt (frame l (sel4 (nth m 0) (X 0) (X 1) (X 2) (X 3)))) (pt (sel4 (nth m i) (X 0) (X 1) (X 2) (X 3)))
  rw [rowAddr_def, rowFrame_def, (m3 0 k0).2]; generalize frame l _ = g at *
  --> g : ℕ;  fr : Frame l (pt g)
  --> eq : ∀ i < k, pt (point (lId l) (perm (lPerm l) i)) = mv l (pt g) (pt (sel4 (nth m i) (X 0) (X 1) (X 2) (X 3)))
  --> ⊢ Addr (addr (fRow (rowView f l)) (rowOf l) (extAt extT (rowOf l) g y)) (fNode f) …
  generalize he : extAt _ _ _ _ = e
  --> e : ℕ;  he : extAt extT (rowOf l) g y = e  ⊢ Addr (addr (fRow (rowView f l)) (rowOf l) e) (fNode f) …
  by_cases z : e = 0; /-> z : e = 0 -/ simp [z, addr_def, Addr.zero]
  --> z : ¬e = 0
  simp only [extAt_def, extIn_def, r2] at he; split_ifs at he with b; swap; /-> b : ¬(0 < mapU (rowOf l) g y ∧ mapU (rowOf l) g y < rowW (lId l) / 4096 % 4096 ∧ 0 < mapV (rowOf l) g y ∧ mapV (rowOf l) g y < rowW (lId l) % 4096);  he : 0 = e -/ omega
  --> b : 0 < mapU (rowOf l) g y ∧ mapU (rowOf l) g y < rowW (lId l) / 4096 % 4096 ∧ 0 < mapV (rowOf l) g y ∧ mapV (rowOf l) g y < rowW (lId l) % 4096
  --> he : extT (rowW (lId l) / 16777216 + (mapU (rowOf l) g y * (rowW (lId l) % 4096) + mapV (rowOf l) g y)) = e
  have x := Known.ext _ id; simp only [rowOK_def, extOK_def, ite_one, ky] at x
  specialize x _ b.2.1 _ b.2.2.2; rw [he, or_iff_right z] at x
  have lo := loc_ok (l := e) (X := fun i => if i < k then point (lId l) i else mapU (rowOf l) g y * WW + mapV (rowOf l) g y + 4611686019501129728) (ek ▸ a)
  beta_reduce at lo; rw [x, ← ek] at lo
  --> lo : e ≠ 0 → Loc (arity (fNode f)) e fun i => if i < k then point (lId l) i else mapU (rowOf l) g y * 4294967296 + mapV (rowOf l) g y + 4611686019501129728
  convert (lo z).addr (f := rowView f l) n (by simp only [fNode_def]; omega) (by omega) (wp ▸ q1) (rowOf l) using 1
  --> ⊢ … = ((-1) ^ rowOf l) ^ parity (fNode f) * FP (fNode f) fun i => pt (if perm (fPerm (rowView f l)) i < k then point (lId l) (perm (fPerm (rowView f l)) i) else mapU (rowOf l) g y * 4294967296 + mapV (rowOf l) g y + 4611686019501129728)
  refine FP_sym (g := pt g) (by simpa only [Frame, r1]) n fun i hi => ?_
  --> i : ℕ;  hi : i < arity (fNode f)  ⊢ … = mv (rowOf l) (pt g) (pt (arg f i (X 0) (X 1) (X 2) (X 3) y))
  have u := perm_lt a c2 hi
  --> u : perm (fPerm f) i < arity (fNode f)
  rw [wp, q2 i (by omega), arg_def, slot_eq (by omega)]; generalize perm (fPerm f) i = j at *
  --> j : ℕ;  u : j < arity (fNode f)
  --> ⊢ pt (if perm (lPerm l) j < k then point (lId l) (perm (lPerm l) j) else …) = mv (rowOf l) (pt g) (pt (sel (nth (fMask f) j) (X 0) (X 1) (X 2) (X 3) y))
  obtain u | rfl : j < k ∨ j = k := by omega
  · rw [if_pos (perm_lt (by omega) pm u), eq j u, (m3 j u).2, s (m3 j u).1]; /-> ⊢ mv l (pt g) (pt (sel4 (nth m j) (X 0) (X 1) (X 2) (X 3))) = mv (rowOf l) (pt g) (pt (sel4 (nth m j) (X 0) (X 1) (X 2) (X 3))) -/ simp only [mv, r1]
  --> ⊢ pt (if perm (lPerm l) j < j then point (lId l) (perm (lPerm l) j) else …) = …
  have p := (Known.perm j (by omega) _ pm j (by omega)).1; rw [if_neg (by simp)] at p
  --> p : perm (lPerm l) j = j
  rw [p, if_neg (by simp), m2, sel_eq _ _ (by simp), update_self, mv_eq b.1 b.2.2.1]
  --> ⊢ pt (… + 4611686019501129728) = (↑(mapU (rowOf l) g y), ↑(mapV (rowOf l) g y))
  simp only [pt, xy, Prod.ext_iff]; clear * - b; /-> ⊢ ↑(… / 4294967296) - 1073741824 = ↑(mapU (rowOf l) g y) ∧ ↑((mapU (rowOf l) g y * 4294967296 + mapV (rowOf l) g y + 4611686019501129728) % 4294967296) - 1073741824 = ↑(mapV (rowOf l) g y) -/ omega
theorem plain_addr (h : v < nNode) (k : arity v ≤ 2) (y) : Addr (plainAddr v y) v (FP v fun i => pt (arg (plain v) i 4611686019501129728 y 0 0 0)) := by
  obtain ⟨a, b, c, -⟩ := plain_spec h k
  --> a : View (plain v);  b : fNode (plain v) = v;  c : fMask (plain v) < 16
  simpa only [faceTo_def, if_pos c, b, Nat.mod_eq_of_lt c, plainAddr_def] using face_addr (X := fun | 0 => 4611686019501129728 | 1 => y | _ => 0) a face_of 0
end RN
namespace RN
open Finset Sealed Chance MeasureTheory ProbabilityTheory

abbrev sig (S : Set (Option ℕ)) : MeasurableSpace Draw :=
  ⨆ i ∈ {k : List ℕ × ℕ | k.1.head? ∈ S}, .comap (fun d : Draw => d i) inferInstance
theorem sig_le (S) : sig S ≤ MeasurableSpace.pi := iSup₂_le fun i _ => (measurable_pi_apply i).comap_le
theorem sig_eval {S} {k : List ℕ × ℕ} (h : k.1.head? ∈ S) : Measurable[sig S] fun d : Draw => d k :=
  .of_comap_le (le_iSup₂_of_le k h le_rfl)

/-- `Y` has mean `t`, and reads only the parts in `S`. -/
structure Mean (S : Set (Option ℕ)) (Y : Draw → ℝ) (t : ℝ) : Prop where
  meas : Measurable[sig S] Y
  int : Integrable Y law
  eq : ∫ d, Y d ∂law = t

variable {S T : Set (Option ℕ)} {Y Z : Draw → ℝ} {s t m r m' r' : ℝ} {n k : ℕ}

theorem Mean.const (t) : Mean S (fun _ => t) t := ⟨measurable_const, by simp, by simp⟩
theorem Mean.add (a : Mean S Y s) (b : Mean S Z t) : Mean S (fun d => Y d + Z d) (s + t) :=
  ⟨a.1.add b.1, a.2.add b.2, by rw [integral_add a.2 b.2, a.3, b.3]⟩
theorem Mean.smul (a : Mean S Y s) (c) : Mean S (fun d => c * Y d) (c * s) :=
  ⟨a.1.const_mul c, a.2.const_mul c, by rw [integral_const_mul, a.3]⟩
theorem Mean.mono (a : Mean S Y s) (h : S ⊆ T) : Mean T Y s := ⟨a.1.mono (biSup_mono fun _ k => h k) le_rfl, a.2, a.3⟩
theorem Mean.mul (a : Mean S Y s) (b : Mean T Z t) (h : Disjoint S T) : Mean (S ∪ T) (fun d => Y d * Z d) (s * t) := by
  have i : iIndepFun (fun i (d : Draw) => d i) law := iIndepFun_infinitePi (X := fun _ => id) fun _ => measurable_id
  have := indep_iSup_of_disjoint (fun i => (measurable_pi_apply i).comap_le) i.iIndep (h.preimage fun k : List ℕ × ℕ => k.1.head?)
  --> this : Indep (⨆ i ∈ (fun k => k.1.head?) ⁻¹' S, MeasurableSpace.comap (fun f => f i) Subtype.instMeasurableSpace) (⨆ i ∈ (fun k => k.1.head?) ⁻¹' T, MeasurableSpace.comap (fun f => f i) Subtype.instMeasurableSpace) law
  have : IndepFun Y Z law := indep_of_indep_of_le_right (indep_of_indep_of_le_left this a.1.comap_le) b.1.comap_le
  exact ⟨(a.mono (by simp)).1.mul (b.mono (by simp)).1, this.integrable_mul a.2 b.2,
    by rw [this.integral_fun_mul_eq_mul_integral a.2.1 b.2.1, a.3, b.3]⟩
theorem Mean.part (a : Mean S Y s) (i) : Mean {some i} (fun d => Y (part d i)) s := by
  have h := a.1.mono (sig_le S) le_rfl
  --> h : Measurable Y
  refine ⟨h.comp (@measurable_pi_lambda _ _ _ (sig _) _ _ fun k => sig_eval rfl), (law_part i).integrable_comp_of_integrable a.2, ?_⟩
  --> ⊢ ∫ (d : Draw), Y (Chance.part d i) ∂law = s
  … (left out)
theorem Mean.sum {ι} {A : Finset ι} {Y : ι → Draw → ℝ} {t : ι → ℝ} (h : ∀ i ∈ A, Mean S (Y i) (t i)) :
    Mean S (fun d => ∑ i ∈ A, Y i d) (∑ i ∈ A, t i) :=
  ⟨measurable_sum _ fun i k => (h i k).1, integrable_finset_sum _ fun i k => (h i k).2,
    (integral_finset_sum _ fun i k => (h i k).2).trans (sum_congr rfl fun i k => (h i k).3)⟩
theorem sig_randint (j n) : Measurable[sig {none}] (randint · j n) := by
  have : Measurable fun u : unitInterval => ⌊(n : ℝ) * u⌋₊ % n :=
    (measurable_from_nat (f := … (left out)
  exact this.comp (sig_eval (S := {none}) (k := ([], j)) rfl)
theorem Mean.event {p : Draw → Prop} [DecidablePred p] (h : MeasurableSet[sig S] {d | p d}) :
    Mean S (fun d => if p d then 1 else 0) (law.real {d | p d}) := by
  rw [show (fun d => _) = Set.indicator {d | p d} (1 : Draw → ℝ) by ext; /-> x✝ : Draw  ⊢ (if p x✝ then 1 else 0) = {d | p d}.indicator 1 x✝ -/ simp [Set.indicator_apply]]
  --> ⊢ Mean S ({d | p d}.indicator 1) (law.real {d | p d})
  exact ⟨measurable_const.indicator h, (integrable_const 1).indicator (sig_le _ _ h), integral_indicator_one (sig_le _ _ h)⟩
theorem Mean.avg {G : ℕ → Draw → ℝ} {t : ℕ → ℝ} (hn : 0 < n) (h : ∀ u < n, Mean .univ (G u) (t u)) :
    Mean .univ (fun d => G (randint d 0 n) (Chance.part d 0)) ((∑ u ∈ range n, t u) / n) := by
  have := Mean.sum fun u k => ((Mean.event (p := (randint · 0 n = u)) (sig_randint 0 n (.singleton u))).mul
    ((h u (mem_range.1 k)).part 0) (by simp)).mono (Set.subset_univ _)
  --> this : Mean Set.univ (fun d => ∑ i ∈ range n, (if randint d 0 n = i then 1 else 0) * G i (Chance.part d 0)) (∑ i ∈ range n, law.real {d | randint d 0 n = i} * t i)
  convert this using 2
  --> x✝ : Draw
  --> ⊢ G (randint x✝ 0 n) (Chance.part x✝ 0) = ∑ i ∈ range n, (if randint x✝ 0 n = i then 1 else 0) * G i (Chance.part x✝ 0)
  · simp [randint_lt, hn]
  --> ⊢ (∑ u ∈ range n, t u) / ↑n = ∑ i ∈ range n, law.real {d | randint d 0 n = i} * t i
  · rw [sum_div]; /-> ⊢ ∑ i ∈ range n, t i / ↑n = ∑ i ∈ range n, law.real {d | randint d 0 n = i} * t i -/ exact sum_congr rfl fun u k => by rw [law_randint _ (mem_range.1 k)]; /-> u : ℕ;  k : u ∈ range n  ⊢ t u / ↑n = 1 / ↑n * t u -/ ring

def del (n : ℕ) : ℝ := (1 + 1 / 2 ^ 35) ^ n - 1
theorem del_nonneg (n) : 0 ≤ del n := sub_nonneg.2 (one_le_pow₀ (by norm_num))

/-- Unless it is `BIG`, `Z` is close to an unbiased estimate of `t` that lies in the ball. -/
def EstOn (S : Set (Option ℕ)) (n : ℕ) (Z : Draw → ℝ) (t m r : ℝ) : Prop :=
  ∃ Y, Mean S Y t ∧ ∀ d, |Y d - m| ≤ r ∧ (Z d < BIG → |Z d - Y d| ≤ del n * r)
abbrev Est := EstOn .univ

namespace EstOn
theorem mem (h : EstOn S n Z t m r) : |t - m| ≤ r := by
  obtain ⟨Y, a, b⟩ := h
  simpa [integral_sub a.2, a.3] using norm_integral_le_of_norm_le_const (μ := law) (f := (Y · - m)) (.of_forall fun d => (b d).1)
theorem big (h : |t - m| ≤ r) : EstOn S n (fun _ => BIG) t m r := ⟨_, .const t, by simp [h]⟩
theorem exact (h : |t - m| ≤ r) : EstOn S n (fun _ => t) t m r :=
  ⟨_, .const t, by simp [h, mul_nonneg (del_nonneg n) ((abs_nonneg _).trans h)]⟩
theorem mono (h : EstOn S n Z t m r) (a : Sub m r m' r') (b : n ≤ k) : Est k Z t m' r' := by
  have := (abs_nonneg _).trans h.mem
  --> this : 0 ≤ r
  obtain ⟨Y, y, h⟩ := h
  refine ⟨Y, y.mono (by simp), fun d => ⟨a.mem (h d).1, fun z => ((h d).2 z).trans (mul_le_mul ?_ ?_ this (del_nonneg _))⟩⟩
  · unfold del; gcongr; norm_num
  · exact le_trans (by simp) a
theorem mono' (h : EstOn S n Z t m r) (a : ∀ t, |t - m| ≤ r → |t - m'| ≤ r') : EstOn S n Z t m' r' := by
  have p := abs_of_nonneg ((abs_nonneg _).trans h.mem)
  --> p : |r| = r
  have : r ≤ r' := by linarith [(abs_le.1 (a (m + r) (by simp [p]))).2, (abs_le.1 (a (m - r) (by simp [p]))).1]
  obtain ⟨Y, y, h⟩ := h
  exact ⟨Y, y, fun d => ⟨a _ (h d).1, fun z => ((h d).2 z).trans (mul_le_mul_of_nonneg_left this (del_nonneg _))⟩⟩
theorem of (h : Est n Z t m r) (a : s = t) (b : m' = m) (c : r ≤ r') : Est n Z s m' r' :=
  a ▸ h.mono (by simpa [Sub, b]) le_rfl
theorem affine {Z'} (h : EstOn S n Z t m r) (a b : ℝ) (e : ∀ d, Z' d < BIG → Z d < BIG ∧ Z' d = a + b * Z d) :
    EstOn S n Z' (a + b * t) (a + b * m) (|b| * r) := by
  obtain ⟨Y, y, h⟩ := h
  refine ⟨_, (Mean.const a).add (y.smul b), fun d => ⟨abs_le_of (abs_mul_le (le_refl |b|) (h d).1), fun z => ?_⟩⟩
  rw [(e d z).2]; exact abs_le_of (abs_mul_le (le_refl |b|) ((h d).2 (e d z).1))
theorem shift (h : Est n Z t m r) (a : ℝ) : Est n (fun d => shift a (Z d)) (a + t) (a + m) r := by
  simpa using h.affine (Z' := fun d => Sealed.shift a (Z d)) a 1 (by grind [shift_def])
theorem scaled (h : Est n Z t m r) (a b : ℕ) : Est n (fun d => scaled a b (Z d)) (a / b * t) (a / b * m) (a / b * r) := by
  refine (h.affine 0 (a / b) fun d => ?_).of (by simp) (by simp) (by rw [abs_of_nonneg (by positivity)])
  --> d : Draw  ⊢ (long)
  rw [scaled_def]; split_ifs with x y
  · simp [y.1, y.2.ne']
  · exact fun _ => ⟨x, by ring⟩
  · simp
theorem times {i} (h : EstOn S n Y s m r) (g : Est k Z t m' r') (hi : some i ∉ S) :
    EstOn (S ∪ {some i}) (n + k) (fun d => times (Y d) (Z (part d i))) (s * t) (m * m') (r * r' + r * |m'| + |m| * r') := by
  have r0 := (abs_nonneg _).trans h.mem; have r1 := (abs_nonneg _).trans g.mem
  --> r0 : 0 ≤ r;  r1 : 0 ≤ r'
  obtain ⟨A, a, h⟩ := h; obtain ⟨B, b, g⟩ := g
  refine ⟨_, a.mul (b.part i) (by simpa), fun d => ⟨mul_close (h d).1 (g _).1 le_rfl le_rfl, ?_⟩⟩
  simp only [times_def]; split_ifs with c
  swap; simp
  refine fun _ => (mul_close ((h d).2 c.1) ((g _).2 c.2) (a := r + |m|) (b := r' + |m'|)
    (abs_le_of (abs_add_le' (h d).1 (le_refl |m|))) (abs_le_of (abs_add_le' (g (part d i)).1 (le_refl |m'|)))).trans ?_
  have := del_nonneg n; have := del_nonneg k
  rw [show del (n + k) = del n + del k + del n * del k by simp only [del, pow_add]; ring, ← sub_nonneg]
  ring_nf; positivity
theorem avg (G : ℕ → Draw → ℝ) (t : ℕ → ℝ) (hk : 0 < k) (h : ∀ u < k, Est n (G u) (t u) m r) :
    Est n (fun d => G (randint d 0 k) (part d 0)) ((∑ u ∈ range k, t u) / k) m r := by
  choose! Y y h using h
  exact ⟨_, .avg hk y, fun d => h _ (randint_lt d 0 hk) _⟩
theorem ite {c : Prop} [Decidable c] (a : c → Est n Y t m r) (b : ¬c → Est n Z t m r) :
    Est n (fun d => if c then Y d else Z d) t m r := by
  by_cases h : c <;> simp_all
end EstOn

/-- `u` falls in the `i`-th of `n` consecutive intervals, or `i = n` and it is beyond them. -/
def Falls (w : ℕ → ℕ) (n u i : ℕ) : Prop := i ≤ n ∧ ∑ j ∈ range i, w j ≤ u ∧ (i < n → u < ∑ j ∈ range (i + 1), w j)

theorem falls_scan (w : ℕ → ℕ) (f : ℕ → ℕ → ℕ → ℕ) (h : ∀ n i u, f n i u = if n = 0 then i else if u < w i then i else f (n - 1) (i + 1) (u - w i))
    (n u) : Falls w n u (f n 0 u) := by
  suffices ∀ i, Falls w (n + i) (∑ j ∈ range i, w j + u) (f n i u) by simpa using this 0
  induction n generalizing u with intro i <;> rw [h]
  --> i : ℕ
  --> ⊢ Falls w (0 + i) (∑ j ∈ range i, w j + u) (if 0 = 0 then i else if u < w i then i else f (0 - 1) (i + 1) (u - w i))
  | zero => simp [Falls]
  | succ n ih =>
    --> ih : ∀ (u i : ℕ), Falls w (n + i) (∑ j ∈ range i, w j + u) (f n i u);  i : ℕ
    --> ⊢ Falls w (n + 1 + i) (∑ j ∈ range i, w j + u) (if n + 1 = 0 then i else if u < w i then i else f (n + 1 - 1) (i + 1) (u - w i))
    rw [if_neg (by simp)]; split_ifs
    --> h✝ : u < w i  ⊢ Falls w (n + 1 + i) (∑ j ∈ range i, w j + u) i
    · simpa [Falls, sum_range_succ]
    --> h✝ : ¬u < w i  ⊢ Falls w (n + 1 + i) (∑ j ∈ range i, w j + u) (f (n + 1 - 1) (i + 1) (u - w i))
    · convert ih (u - w i) (i + 1) using 1 <;> grind [sum_range_succ]

theorem EstOn.pick {w f : ℕ → ℕ} {T : ℕ} (hf : ∀ u, Falls w k u (f u)) (Z : ℕ → Draw → ℝ) (t : ℕ → ℝ) (hT : 0 < T)
    (hw : ∑ i ∈ range k, w i ≤ T) (hr : 0 ≤ r) (h : ∀ i < k, Est n (Z i) (t i) 0 (w i * r)) :
    Est n (fun d => if f (randint d 0 T) < k then Sealed.scaled T (w (f (randint d 0 T))) (Z (f (randint d 0 T)) (part d 0)) else 0)
      (∑ i ∈ range k, t i) 0 (T * r) := by
  refine (avg (fun u d => if f u < k then Sealed.scaled T (w (f u)) (Z (f u) d) else 0)
    (fun u => ∑ i ∈ range k, if f u = i then T / w i * t i else 0) hT fun u _ => ?_).of ?_ rfl le_rfl
  --> u : ℕ;  x✝ : u < T
  --> ⊢ Est n (fun d => if f u < k then Sealed.scaled T (w (f u)) (Z (f u) d) else 0) (∑ i ∈ range k, if f u = i then ↑T / ↑(w i) * t i else 0) 0 (↑T * r)
  · simp only [sum_ite_eq, mem_range]; split_ifs with c
    --> c : f u < k
    --> ⊢ Est n (fun d => Sealed.scaled T (w (f u)) (Z (f u) d)) (↑T / ↑(w (f u)) * t (f u)) 0 (↑T * r)
    · refine ((h _ c).scaled _ _).of rfl (by simp) ?_
      --> ⊢ ↑T / ↑(w (f u)) * (↑(w (f u)) * r) ≤ ↑T * r
      grw [← mul_assoc, div_mul_comm, div_self_le_one, one_mul]
    --> c : ¬f u < k  ⊢ Est n (fun d => 0) 0 0 (↑T * r)
    · exact exact (by simp; /-> ⊢ 0 ≤ ↑T * r -/ positivity)
  --> ⊢ ∑ i ∈ range k, t i = (∑ u ∈ range T, ∑ i ∈ range k, if f u = i then ↑T / ↑(w i) * t i else 0) / ↑T
  rw [sum_comm, sum_div]; refine sum_congr rfl fun i hi => ?_
  --> i : ℕ;  hi : i ∈ range k  ⊢ t i = (∑ x ∈ range T, if f x = i then ↑T / ↑(w i) * t i else 0) / ↑T
  have mono (a b) (h : a ≤ b) : ∑ j ∈ range a, w j ≤ ∑ j ∈ range b, w j := by gcongr
  rw [mem_range] at hi
  --> hi : i < k
  have : {u ∈ range T | f u = i} = Ico (∑ j ∈ range i, w j) (∑ j ∈ range (i + 1), w j) := by
    ext u; obtain ⟨a, b, c⟩ := hf u
    --> u : ℕ;  a : f u ≤ k;  b : ∑ j ∈ range (f u), w j ≤ u;  c : f u < k → u < ∑ j ∈ range (f u + 1), w j
    --> ⊢ u ∈ {u ∈ range T | f u = i} ↔ u ∈ Ico (∑ j ∈ range i, w j) (∑ j ∈ range (i + 1), w j)
    have := mono (i + 1) k; have := mono (i + 1) (f u); have := mono (f u + 1) i
    --> this✝¹ : i + 1 ≤ k → ∑ j ∈ range (i + 1), w j ≤ ∑ j ∈ range k, w j
    --> this✝ : i + 1 ≤ f u → ∑ j ∈ range (i + 1), w j ≤ ∑ j ∈ range (f u), w j
    --> this : f u + 1 ≤ i → ∑ j ∈ range (f u + 1), w j ≤ ∑ j ∈ range i, w j
    simp only [mem_filter, mem_range, mem_Ico]; constructor
    --> ⊢ u < T ∧ f u = i → ∑ j ∈ range i, w j ≤ u ∧ u < ∑ j ∈ range (i + 1), w j
    · rintro ⟨_, rfl⟩; /-> left✝ : u < T;  hi : f u < k;  this✝¹ : f u + 1 ≤ k → ∑ j ∈ range (f u + 1), w j ≤ ∑ j ∈ range k, w j;  this✝ this : f u + 1 ≤ f u → ∑ j ∈ range (f u + 1), w j ≤ ∑ j ∈ range (f u), w j  ⊢ ∑ j ∈ range (f u), w j ≤ u ∧ u < ∑ j ∈ range (f u + 1), w j -/ omega
    --> ⊢ ∑ j ∈ range i, w j ≤ u ∧ u < ∑ j ∈ range (i + 1), w j → u < T ∧ f u = i
    · omega
  rw [← sum_filter, this, sum_const, Nat.card_Ico, sum_range_succ, Nat.add_sub_cancel_left, nsmul_eq_mul]
  --> ⊢ t i = ↑(w i) * (↑T / ↑(w i) * t i) / ↑T
  by_cases z : w i = 0
  --> z : w i = 0
  · simpa [z] using (h i hi).mem
  --> z : ¬w i = 0
  · field_simp

theorem hit_eq (d k) : hit d k = randint d 0 k := by grind [hit_def, randint_lt d 0 one_pos]

theorem EstOn.lottery (h : Est n Z t m r) (hm : k = 1 ∨ |m| ≤ r) (hk : 0 < k) : Est n (fun d => lottery Z d k) t (k * m) (k * r) := by
  simp only [lottery_def, hit_eq]
  --> ⊢ Est n (fun d => if randint d 0 k = 0 then Sealed.scaled k 1 (Z (part d 0)) else 0) t (↑k * m) (↑k * r)
  refine (avg (fun u d => if u = 0 then Sealed.scaled k 1 (Z d) else 0) (fun u => if u = 0 then k * t else 0) hk fun u _ => ?_).of
    (by simp [hk, hk.ne']) rfl le_rfl
  --> u : ℕ;  x✝ : u < k
  --> ⊢ Est n (fun d => if u = 0 then Sealed.scaled k 1 (Z d) else 0) (if u = 0 then ↑k * t else 0) (↑k * m) (↑k * r)
  split_ifs
  --> h✝ : u = 0  ⊢ Est n (fun d => Sealed.scaled k 1 (Z d)) (↑k * t) (↑k * m) (↑k * r)
  · simpa using h.scaled k 1
  --> h✝ : ¬u = 0  ⊢ Est n (fun d => 0) 0 (↑k * m) (↑k * r)
  · exact exact (by simp; /-> ⊢ ↑k * |m| ≤ ↑k * r -/ grw [hm.resolve_left (by omega)])
end RN
namespace RN
open Finset Sealed Chance

def cel (d : P) : ℕ := cellAB (sup d) (inf d)
def kap (d : P) : ℝ := Real.logb 2 (max 1 (nm d / 3221225472)) / 630
def leg (p : ℕ) (d : P) : ℝ := lgF (640 * p + cel d) + legAl p * kap d
def bk (y : P) : ℕ := blkAt (cutIx (y.1 + OO).toNat) (cutIx (y.2 + OO).toNat)
def InBlk (b : ℕ) := InRect (blk b 0) (blk b 1) (blk b 2) (blk b 3)
def dens (h c : ℕ) (y : P) : ℝ := if sup y < LU then E (density h c (bk y) - OFF) else
  E (penalty h 48 - lgF (640 * halfLeg h + 319) - lgF (640 * halfLeg (other h) + 319)) * (sup y / LU : ℝ) ^ (-33 / 16 : ℝ)

theorem dens_nonneg (h c y) : 0 ≤ dens h c y := by unfold dens; /-> ⊢ 0 ≤ if sup y < 268435456 then E (↑(density h c (bk y)) - 2097152) else E (↑(penalty h 48) - ↑(lgF (640 * halfLeg h + 319)) - ↑(lgF (640 * halfLeg (other h) + 319))) * (↑(sup y) / 268435456) ^ (-33 / 16) -/ positivity
theorem cel_eq {d : P} {a b} (h : a = d.1.natAbs) (k : b = d.2.natAbs) : cellAB a b = cel d := by
  simp only [cel, cellAB_def, nrm_def, max_eq_left (inf_le_sup d), min_eq_right (inf_le_sup d)]; /-> ⊢ (if max a b < 12 then max a b * (max a b + 1) / 2 + min a b else ring (12 * max a b + 5 * min a b) + 26) = if sup d < 12 then sup d * (sup d + 1) / 2 + inf d else ring (12 * sup d + 5 * inf d) + 26 -/ rw [h, k, sup, inf]
theorem cellOf_eq (x y) : cellOf x y = cel (pt y - pt x) := by
  rw [cellOf_def]; /-> ⊢ cellAB (dif (x / 4294967296) (y / 4294967296)) (dif (x % 4294967296) (y % 4294967296)) = cel (pt y - pt x) -/ apply cel_eq <;> simp only [dif_def, pt, xy, Prod.mk_sub_mk] <;> omega
theorem nm_ge (d : P) : 12 * d.1.natAbs + 5 * d.2.natAbs ≤ nm d ∧ 12 * d.2.natAbs + 5 * d.1.natAbs ≤ nm d := by
  unfold nm sup inf; /-> ⊢ 12 * d.1.natAbs + 5 * d.2.natAbs ≤ 12 * max d.1.natAbs d.2.natAbs + 5 * min d.1.natAbs d.2.natAbs ∧ 12 * d.2.natAbs + 5 * d.1.natAbs ≤ 12 * max d.1.natAbs d.2.natAbs + 5 * min d.1.natAbs d.2.natAbs -/ omega
theorem nm_tri (d y) : nm d ≤ nm (d - y) + nm y := by
  have := nm_ge (d - y); have := nm_ge y; rw [nm, sup, inf]; simp only [Prod.fst_sub, Prod.snd_sub] at *; /-> this✝ : 12 * (d.1 - y.1).natAbs + 5 * (d.2 - y.2).natAbs ≤ nm (d - y) ∧ 12 * (d.2 - y.2).natAbs + 5 * (d.1 - y.1).natAbs ≤ nm (d - y);  this : 12 * y.1.natAbs + 5 * y.2.natAbs ≤ nm y ∧ 12 * y.2.natAbs + 5 * y.1.natAbs ≤ nm y  ⊢ 12 * max d.1.natAbs d.2.natAbs + 5 * min d.1.natAbs d.2.natAbs ≤ nm (d - y) + nm y -/ omega
theorem kap_nonneg (d) : 0 ≤ kap d := div_nonneg (Real.logb_nonneg one_lt_two (by simp)) (by simp)
theorem floorIx_spec (l t n) : floorIx l t n ≤ t ∧ (edge l 0 ≤ n → edge l (floorIx l t n) ≤ n) ∧ ∀ s ≤ t, edge l s ≤ n → s ≤ floorIx l t n := by
  induction t <;> rw [floorIx_def] <;> grind
theorem ring_eq (n) : ring n = floorIx 0 293 n := by simp [ring_def, ringT_def]
theorem ring_le (n) : ring n ≤ 293 := ring_eq n ▸ (floorIx_spec _ _ _).1
theorem le_ring {n s} (h : s ≤ 293) (k : edge 0 s ≤ n) : s ≤ ring n := ring_eq n ▸ (floorIx_spec _ _ _).2.2 s h k
theorem cel_far {d} (h : 12 ≤ sup d) : cel d = ring (nm d) + 26 := by simp [cel, cellAB_def, nrm_def, inf_le_sup, nm, h.not_gt]
theorem other_spec (h) : other (other h) = h ∧ other h / 2 = h / 2 ∧ other h % 2 = 1 - h % 2 := by simp only [other_def]; /-> ⊢ h + 1 - h % 2 * 2 + 1 - (h + 1 - h % 2 * 2) % 2 * 2 = h ∧ (h + 1 - h % 2 * 2) / 2 = h / 2 ∧ (h + 1 - h % 2 * 2) % 2 = 1 - h % 2 -/ omega

variable [Known]

theorem edge_ring (n) : edge 0 (ring n) ≤ n := ring_eq n ▸ (floorIx_spec _ _ _).2.1 (by simp [Known.edges.1])
theorem cel_spec (d) : cel d < 320 ∧ cellRing (cel d) = ring (nm d) ∧ (cel d < 78 → sup d < 12 ∧ nearU (cel d) = sup d ∧ nearV (cel d) = inf d) := by
  rw [cellRing_def]; have i := inf_le_sup d
  --> i : inf d ≤ sup d
  --> ⊢ cel d < 320 ∧ (if cel d < 78 then ring (nrm (nearU (cel d)) (nearV (cel d))) else cel d - 26) = ring (nm d) ∧ …
  rcases lt_or_ge (sup d) 12 with h | h
  --> h : sup d < 12
  · have := Known.near _ h (inf d) (by omega); rw [← cel] at this
    --> this : nearU (cel d) = max (sup d) (inf d) ∧ nearV (cel d) = min (sup d) (inf d) ∧ cel d < 78
    simp [this, nrm_def, i, nm]; /-> ⊢ cel d < 320 ∧ sup d < 12 -/ omega
  --> h : 12 ≤ sup d
  · have := ring_le (nm d); have := le_ring (n := nm d) (s := 52) (by simp) (by rw [Known.edges.2.1, nm]; /-> this : ring (nm d) ≤ 293  ⊢ 144 ≤ 12 * sup d + 5 * inf d -/ omega)
    --> this✝ : ring (nm d) ≤ 293;  this : 52 ≤ ring (nm d)
    rw [cel_far h]; /-> ⊢ ring (nm d) + 26 < 320 ∧ (if ring (nm d) + 26 < 78 then ring (nrm (nearU (ring (nm d) + 26)) (nearV (ring (nm d) + 26))) else ring (nm d) + 26 - 26) = ring (nm d) ∧ (ring (nm d) + 26 < 78 → sup d < 12 ∧ nearU (ring (nm d) + 26) = sup d ∧ nearV (ring (nm d) + 26) = inf d) -/ split_ifs <;> omega
theorem cel_last {d} (h : 3221225472 ≤ nm d) : cel d = 319 := by
  have := ring_le (nm d); have := le_ring le_rfl (Known.edges.2.2.1.trans_le h); have := inf_le_sup d
  --> this✝¹ : ring (nm d) ≤ 293;  this✝ : 293 ≤ ring (nm d);  this : inf d ≤ sup d
  rw [cel_far (by rw [nm] at h; omega)]; /-> ⊢ ring (nm d) + 26 = 319 -/ omega
theorem lgF_ring {p n d} (hp : p < nLeg) (h : n ≤ nm d) : 320 + ring n < 1024 ∧ lgF (640 * p + (320 + ring n)) ≤ lgF (640 * p + cel d) := by
  have := ring_le n; have := cel_spec d; have := le_ring (ring_le n) ((edge_ring n).trans h)
  --> this✝¹ : ring n ≤ 293
  --> this✝ : cel d < 320 ∧ cellRing (cel d) = ring (nm d) ∧ (cel d < 78 → sup d < 12 ∧ nearU (cel d) = sup d ∧ nearV (cel d) = inf d)
  --> this : ring n ≤ ring (nm d)
  have := Known.legs p hp (cel d) (by omega) (ring n) (by omega); /-> this : cellRing (cel d) < ring n ∨ lgF (640 * p + (320 + ring n)) ≤ lgF (640 * p + cel d) -/ omega

theorem bk_spec {y} (h0 : 0 < sup y) (h : sup y < LU) : InBlk (bk y) y ∧ sup y < edge 1 (blkShell (bk y) + 1) ∧ blkShell (bk y) < 48 ∧
    blkStart (blkShell (bk y)) ≤ bk y ∧ bk y < blkStart (blkShell (bk y) + 1) := by
  have (n) (h : 805306369 ≤ n ∧ n < 1342177280) : cutIx n < nCut ∧ edge 2 (cutIx n) ≤ n ∧ n < edge 2 (cutIx n + 1) := by
    have := floorIx_spec 2 (nCut - 1) n; have := Known.edges
    --> this✝ : floorIx 2 (nCut - 1) n ≤ nCut - 1 ∧ (edge 2 0 ≤ n → edge 2 (floorIx 2 (nCut - 1) n) ≤ n) ∧ ∀ s ≤ nCut - 1, edge 2 s ≤ n → s ≤ floorIx 2 (nCut - 1) n
    --> this : edge 0 0 = 0 ∧ edge 0 52 = 144 ∧ edge 0 293 = 3221225472 ∧ edge 1 0 = 1 ∧ 268435456 ≤ edge 1 49 ∧ edge 2 0 ≤ 805306369 ∧ 1342177280 ≤ edge 2 nCut ∧ 0 < nCut
    rw [show cutIx n = floorIx 2 (nCut - 1) n by grind [cutIx_def, cutT_def]]
    --> ⊢ floorIx 2 (nCut - 1) n < nCut ∧ edge 2 (floorIx 2 (nCut - 1) n) ≤ n ∧ n < edge 2 (floorIx 2 (nCut - 1) n + 1)
    generalize floorIx _ _ _ = i at *
    --> i : ℕ;  this : i ≤ nCut - 1 ∧ (edge 2 0 ≤ n → edge 2 i ≤ n) ∧ ∀ s ≤ nCut - 1, edge 2 s ≤ n → s ≤ i
    --> ⊢ i < nCut ∧ edge 2 i ≤ n ∧ n < edge 2 (i + 1)
    by_cases i + 1 = nCut <;> grind
  unfold sup at *
  --> h0 : 0 < max y.1.natAbs y.2.natAbs;  h : max y.1.natAbs y.2.natAbs < 268435456
  --> ⊢ InBlk (bk y) y ∧ max y.1.natAbs y.2.natAbs < edge 1 (blkShell (bk y) + 1) ∧ …
  obtain ⟨a, a'⟩ := this (y.1 + OO).toNat (by omega); obtain ⟨b, b'⟩ := this (y.2 + OO).toNat (by omega)
  --> a : cutIx (y.1 + 1073741824).toNat < nCut
  --> a' : edge 2 (cutIx (y.1 + 1073741824).toNat) ≤ (y.1 + 1073741824).toNat ∧ (y.1 + 1073741824).toNat < edge 2 (cutIx (y.1 + 1073741824).toNat + 1)
  --> b : cutIx (y.2 + 1073741824).toNat < nCut
  --> b' : edge 2 (cutIx (y.2 + 1073741824).toNat) ≤ (y.2 + 1073741824).toNat ∧ (y.2 + 1073741824).toNat < edge 2 (cutIx (y.2 + 1073741824).toNat + 1)
  rcases Known.cover _ a _ b with c | c
  --> c : edge 2 (cutIx (y.1 + 1073741824).toNat) = 1073741824 ∧ edge 2 (cutIx (y.1 + 1073741824).toNat + 1) = 1073741825 ∧ edge 2 (cutIx (y.2 + 1073741824).toNat) = 1073741824 ∧ edge 2 (cutIx (y.2 + 1073741824).toNat + 1) = 1073741825
  · omega
  --> c : covers (blkAt (cutIx (y.1 + 1073741824).toNat) (cutIx (y.2 + 1073741824).toNat)) 0 (cutIx (y.1 + 1073741824).toNat) = 1 ∧ covers (blkAt (cutIx (y.1 + 1073741824).toNat) (cutIx (y.2 + 1073741824).toNat)) 1 (cutIx (y.2 + 1073741824).toNat) = 1
  rw [← bk] at c; simp only [covers_def, ite_one, Nat.reduceAdd] at c
  obtain ⟨⟨_, _, _, _, k⟩, _, _, _, _, -⟩ := c
  --> left✝⁷ : blk (bk y) 0 ≤ edge 2 (cutIx (y.1 + 1073741824).toNat)
  --> left✝⁶ : edge 2 (cutIx (y.1 + 1073741824).toNat + 1) ≤ blk (bk y) 0 + blk (bk y) 2
  --> left✝⁵ : 1073741824 < blk (bk y) 0 + edge 1 (blkShell (bk y) + 1)
  --> left✝⁴ : blk (bk y) 0 + blk (bk y) 2 ≤ 1073741824 + edge 1 (blkShell (bk y) + 1)
  --> k : blkShell (bk y) < 48 ∧ blkStart (blkShell (bk y)) ≤ bk y ∧ bk y < blkStart (blkShell (bk y) + 1)
  --> left✝³ : blk (bk y) 1 ≤ edge 2 (cutIx (y.2 + 1073741824).toNat)
  --> left✝² : edge 2 (cutIx (y.2 + 1073741824).toNat + 1) ≤ blk (bk y) 1 + blk (bk y) 3
  --> left✝¹ : 1073741824 < blk (bk y) 1 + edge 1 (blkShell (bk y) + 1)
  --> left✝ : blk (bk y) 1 + blk (bk y) 3 ≤ 1073741824 + edge 1 (blkShell (bk y) + 1)
  exact ⟨⟨by omega, by omega, by omega, by omega⟩, max_lt (by omega) (by omega), k⟩

theorem blk_bound {p b y u v} (hp : p < nLeg) (h : InBlk b y) : blkDist b u v ≤ nm (xy u v - y) ∧ (blkArea b = 1 →
    blkDist b u v = nm (xy u v - y) ∧ cellAB (dif (blk b 0) u) (dif (blk b 1) v) = cel (xy u v - y)) := by
  obtain ⟨_, _, _, _⟩ := h
  --> left✝² : ↑(blk b 0) ≤ y.1 + 1073741824;  left✝¹ : y.1 + 1073741824 < ↑(blk b 0) + ↑(blk b 2)
  --> left✝ : ↑(blk b 1) ≤ y.2 + 1073741824;  right✝ : y.2 + 1073741824 < ↑(blk b 1) + ↑(blk b 3)
  have (a b c d : ℕ) (_ : a ≤ c) (_ : b ≤ d) : 12 * max a b + 5 * min a b ≤ 12 * max c d + 5 * min c d := by gcongr
  simp only [blkDist_def, nrm_def, nm, sup, inf, xy, Prod.fst_sub, Prod.snd_sub, blkArea_def, mul_eq_one]
  refine ⟨this _ _ _ _ (by omega) (by omega), fun _ => ⟨by apply le_antisymm <;> apply this <;> omega, cel_eq ?_ ?_⟩⟩ <;>
    simp only [dif_def, Prod.fst_sub, Prod.snd_sub] <;> omega

theorem kap_le {d y h s} (c : nm y ≤ nm (d - y)) (k : min (sup y) LU ≤ edge 1 (s + 1)) :
    typeAl (h / 2) * (kap d - kap (d - y)) ≤ penalty h s := by
  rw [penalty_def]; generalize edge _ _ = e at *
  --> e : ℕ;  k : min (sup y) 268435456 ≤ e
  --> ⊢ … ≤ ↑(typeAl (h / 2) * min (1088 * e) 137438953472 / 86586540687360 + 1)
  have b := (div_bounds (typeAl (h / 2) * min (1088 * e) 137438953472) 86586540687360).2
  --> b : ↑(typeAl (h / 2) * min (1088 * e) 137438953472) + 1 ≤ ↑(typeAl (h / 2) * min (1088 * e) 137438953472 / 86586540687360) * ↑86586540687360 + ↑86586540687360
  suffices kap d - kap (d - y) ≤ (min (1088 * e) 137438953472 : ℕ) / 86586540687360 by grw [this]; push_cast at b ⊢; /-> this : kap d - kap (d - y) ≤ ↑(min (1088 * e) 137438953472) / 86586540687360;  b : ↑(typeAl (h / 2)) * min (1088 * ↑e) 137438953472 + 1 ≤ … * 86586540687360 + 86586540687360  ⊢ ↑(typeAl (h / 2)) * (min (1088 * ↑e) 137438953472 / 86586540687360) ≤ ↑(… / 86586540687360) + 1 -/ linarith
  have l (t : ℕ) (h : nm d ≤ nm (d - y) + t ∨ t = 3221225472) : (kap d - kap (d - y)) * 630 ≤ Real.logb 2 (1 + t / 3221225472) := by
    unfold kap
    --> ⊢ (Real.logb 2 (max 1 (↑(nm d) / 3221225472)) / 630 - Real.logb 2 (max 1 (↑(nm (d - y)) / 3221225472)) / 630) * 630 ≤ Real.logb 2 (1 + ↑t / 3221225472)
    rw [← sub_div, div_mul_cancel₀ _ (by simp), sub_le_iff_le_add, ← Real.logb_mul (by positivity) (by positivity)]
    --> ⊢ … ≤ Real.logb 2 ((1 + ↑t / 3221225472) * max 1 (↑(nm (d - y)) / 3221225472))
    gcongr; /-> ⊢ 1 < 2 -/ simp
    --> ⊢ max 1 (↑(nm d) / 3221225472) ≤ (1 + ↑t / 3221225472) * max 1 (↑(nm (d - y)) / 3221225472)
    have := le_max_left (1 : ℝ) (nm (d - y) / 3221225472); have := le_max_right (1 : ℝ) (nm (d - y) / 3221225472)
    --> this✝ : 1 ≤ max 1 (↑(nm (d - y)) / 3221225472)
    --> this : ↑(nm (d - y)) / 3221225472 ≤ max 1 (↑(nm (d - y)) / 3221225472)
    have := t.cast_nonneg (α := ℝ); real t1 := nm_tri d y; real c := c
    --> this : 0 ≤ ↑t;  t1 : ↑(nm d) ≤ ↑(nm (d - y)) + ↑(nm y);  c : ↑(nm y) ≤ ↑(nm (d - y))
    rify at h; /-> h : ↑(nm d) ≤ ↑(nm (d - y)) + ↑t ∨ ↑t = 3221225472 -/ rcases h with h | h <;> apply max_le <;> nlinarith
  have := nm_tri d y; have := inf_le_sup y
  --> this✝ : nm d ≤ nm (d - y) + nm y;  this : inf y ≤ sup y
  rcases le_total (1088 * e) 137438953472 with m | m
  --> m : 1088 * e ≤ 137438953472
  · have := l (17 * e) (.inl (by have := nm.eq_1 y; /-> this : nm y = 12 * sup y + 5 * inf y  ⊢ nm d ≤ nm (d - y) + 17 * e -/ omega))
    --> this : (kap d - kap (d - y)) * 630 ≤ Real.logb 2 (1 + ↑(17 * e) / 3221225472)
    have := this.trans (div_le_div₀ (by simp; positivity) (Real.log_le_sub_one_of_pos (by positivity)) (by norm_num) Real.log_two_gt_d9.le)
    --> this : (kap d - kap (d - y)) * 630 ≤ (1 + ↑(17 * e) / 3221225472 - 1) / 0.6931471803
    rw [min_eq_left m]; push_cast at this ⊢; norm_num at this; /-> this : (kap d - kap (d - y)) * 630 ≤ 17 * ↑e / 3221225472 / (6931471803 / 10000000000)  ⊢ kap d - kap (d - y) ≤ 1088 * ↑e / 86586540687360 -/ linarith [e.cast_nonneg (α := ℝ)]
  --> m : 137438953472 ≤ 1088 * e
  · have := l _ (.inr rfl); rw [min_eq_right m]; norm_num at this; push_cast; /-> this : (kap d - kap (d - y)) * 630 ≤ 1  ⊢ kap d - kap (d - y) ≤ 137438953472 / 86586540687360 -/ linarith

theorem half_bound {d y h} (hh : h / 2 < nHalf / 2) (hd : 0 ≤ d.2 ∧ d.2 ≤ d.1) (y0 : 0 < sup y) (c : nm y ≤ nm (d - y)) :
    E (typeAl (h / 2) * kap d - leg (halfLeg h) y - leg (halfLeg (other h)) (d - y) - if nm (d - y) = nm y then 256 else 0) ≤ dens h (cel d) y := by
  have o := other_spec h
  --> o : other (other h) = h ∧ other h / 2 = h / 2 ∧ other h % 2 = 1 - h % 2
  have hf := Known.halves h (by omega); have hg := Known.halves (other h) (by omega)
  --> hf : halfLeg h < nLeg;  hg : halfLeg (other h) < nLeg
  have al : typeAl (h / 2) ≤ legAl (halfLeg (other h)) ∧ typeAl (h / 2) + 332640 ≤ legAl (halfLeg h) + legAl (halfLeg (other h)) := by
    have := Known.type _ hh; rw [typeAl_def]
    --> this : 332640 ≤ legAl (halfLeg (2 * (h / 2))) + legAl (halfLeg (2 * (h / 2) + 1))
    --> ⊢ min (min (legAl (halfLeg (2 * (h / 2)))) (legAl (halfLeg (2 * (h / 2) + 1)))) (legAl (halfLeg (2 * (h / 2))) + legAl (halfLeg (2 * (h / 2) + 1)) - 332640) ≤ legAl (halfLeg (other h)) ∧ min (min (legAl (halfLeg (2 * (h / 2)))) (legAl (halfLeg (2 * (h / 2) + 1)))) (legAl (halfLeg (2 * (h / 2))) + legAl (halfLeg (2 * (h / 2) + 1)) - 332640) + 332640 ≤ …
    rcases show 2 * (h / 2) + 1 = h ∧ 2 * (h / 2) = other h ∨ 2 * (h / 2) + 1 = other h ∧ 2 * (h / 2) = h by omega with e | e <;>
      rw [e.1, e.2] at this ⊢ <;> omega
  real a1 := al.1; real a2 := al.2
  --> a1 : ↑(typeAl (h / 2)) ≤ ↑(legAl (halfLeg (other h)))
  --> a2 : ↑(typeAl (h / 2)) + 332640 ≤ ↑(legAl (halfLeg h)) + ↑(legAl (halfLeg (other h)))
  have k0 := kap_nonneg y; have k1 : kap y ≤ kap (d - y) := by unfold kap; gcongr; /-> k0 : 0 ≤ kap y  ⊢ 1 < 2 -/ simp
  --> k0 : 0 ≤ kap y
  have k2 : 332640 * kap y + typeAl (h / 2) * kap (d - y) ≤ legAl (halfLeg h) * kap y + legAl (halfLeg (other h)) * kap (d - y) := by nlinarith
  unfold dens leg
  --> ⊢ E (↑(typeAl (h / 2)) * kap d - (↑(lgF (640 * halfLeg h + cel y)) + ↑(legAl (halfLeg h)) * kap y) - (↑(lgF (640 * halfLeg (other h) + cel (d - y))) + ↑(legAl (halfLeg (other h))) * kap (d - y)) - …) ≤ if sup y < 268435456 then E (↑(density h (cel d) (bk y)) - 2097152) else E (↑(penalty h 48) - ↑(lgF (640 * halfLeg h + 319)) - ↑(lgF (640 * halfLeg (other h) + 319))) * (↑(sup y) / 268435456) ^ (-33 / 16)
  by_cases n : sup y < LU
  swap
  --> n : ¬sup y < 268435456
  · have := kap_le (h := h) (s := 48) c ((min_le_right _ _).trans Known.edges.2.2.2.2.1)
    --> this : ↑(typeAl (h / 2)) * (kap d - kap (d - y)) ≤ ↑(penalty h 48)
    have e := nm.eq_1 y
    --> e : nm y = 12 * sup y + 5 * inf y
    rw [if_neg n, ← E_logb (by positivity), ← E_add, cel_last (d := y) (by omega), cel_last (d := d - y) (by omega)]
    --> ⊢ E (↑(typeAl (h / 2)) * kap d - (↑(lgF (640 * halfLeg h + 319)) + ↑(legAl (halfLeg h)) * kap y) - (… + ↑(legAl (halfLeg (other h))) * kap (d - y)) - if nm (d - y) = nm y then 256 else 0) ≤ E (↑(penalty h 48) - ↑(lgF (640 * halfLeg h + 319)) - ↑(lgF (640 * halfLeg (other h) + 319)) + 256 * (-33 / 16) * Real.logb 2 (↑(sup y) / 268435456))
    real e : 12 * sup y ≤ nm y
    --> e : 12 * ↑(sup y) ≤ ↑(nm y)
    have : Real.logb 2 (sup y / LU) / 630 ≤ kap y := by unfold kap; gcongr; simp; /-> ⊢ ↑(sup y) / 268435456 ≤ max 1 (↑(nm y) / 3221225472) -/ exact le_max_of_le_right (by linarith)
    apply E_le; /-> ⊢ (↑(typeAl (h / 2)) * kap d - (↑(lgF (640 * halfLeg h + 319)) + ↑(legAl (halfLeg h)) * kap y) - (↑(lgF (640 * halfLeg (other h) + 319)) + ↑(legAl (halfLeg (other h))) * kap (d - y)) - if nm (d - y) = nm y then 256 else 0) ≤ ↑(penalty h 48) - ↑(lgF (640 * halfLeg h + 319)) - ↑(lgF (640 * halfLeg (other h) + 319)) + 256 * (-33 / 16) * Real.logb 2 (↑(sup y) / 268435456) -/ split_ifs <;> linarith
  --> n : sup y < 268435456
  obtain ⟨b1, b2, b3, b4, b5⟩ := bk_spec y0 n
  --> b1 : InBlk (bk y) y;  b2 : sup y < edge 1 (blkShell (bk y) + 1);  b3 : blkShell (bk y) < 48
  --> b4 : blkStart (blkShell (bk y)) ≤ bk y;  b5 : bk y < blkStart (blkShell (bk y) + 1)
  have kk := kap_le (h := h) c ((min_le_left _ _).trans b2.le)
  --> kk : ↑(typeAl (h / 2)) * (kap d - kap (d - y)) ≤ ↑(penalty h (blkShell (bk y)))
  rw [if_pos n]; apply E_le; generalize bk y = b at *
  --> b : ℕ;  b1 : InBlk b y;  b2 : sup y < edge 1 (blkShell b + 1);  b3 : blkShell b < 48
  --> b4 : blkStart (blkShell b) ≤ b;  b5 : b < blkStart (blkShell b + 1)
  --> kk : ↑(typeAl (h / 2)) * (kap d - kap (d - y)) ≤ ↑(penalty h (blkShell b))
  --> ⊢ … ≤ ↑(density h (cel d) b) - 2097152
  have hb : b < nBlk := by have := Known.block _ b3 (b - blkStart (blkShell b)) (by omega); /-> this : blkShell (blkStart (blkShell b) + (b - blkStart (blkShell b))) = blkShell b ∧ 0 < blkArea (blkStart (blkShell b) + (b - blkStart (blkShell b))) ∧ blkStart (blkShell b) + (b - blkStart (blkShell b)) < nBlk ∧ blkLg (blkStart (blkShell b) + (b - blkStart (blkShell b))) ≤ 1048576 -/ omega
  have z := blk_bound (u := OO) (v := OO) hf b1
  --> z : blkDist b 1073741824 1073741824 ≤ nm (xy 1073741824 1073741824 - y) ∧ (blkArea b = 1 → blkDist b 1073741824 1073741824 = nm (xy 1073741824 1073741824 - y) ∧ cellAB (dif (blk b 0) 1073741824) (dif (blk b 1) 1073741824) = cel (xy 1073741824 1073741824 - y))
  rw [show xy OO OO - y = -y by simp [xy, Prod.ext_iff], show nm (-y) = nm y by simp [nm], show cel (-y) = cel y by simp [cel]] at z
  --> z : blkDist b 1073741824 1073741824 ≤ nm y ∧ (blkArea b = 1 → blkDist b 1073741824 1073741824 = nm y ∧ … = cel y)
  obtain ⟨-, s2, s3⟩ := cel_spec d
  --> s2 : cellRing (cel d) = ring (nm d)
  --> s3 : cel d < 78 → sup d < 12 ∧ nearU (cel d) = sup d ∧ nearV (cel d) = inf d
  have w := blk_bound (u := OO + nearU (cel d)) (v := OO + nearV (cel d)) hf b1
  have e (k : cel d < 78) : xy (OO + nearU (cel d)) (OO + nearV (cel d)) = d := by
    simp only [(s3 k).2, xy, sup, inf, Prod.ext_iff]; /-> ⊢ ↑(1073741824 + max d.1.natAbs d.2.natAbs) - 1073741824 = d.1 ∧ ↑(1073741824 + min d.1.natAbs d.2.natAbs) - 1073741824 = d.2 -/ omega
  have n1 : nearIx b < 1024 ∧ lgF (640 * halfLeg h + nearIx b) ≤ lgF (640 * halfLeg h + cel y) := by
    rw [nearIx_def]; split_ifs with k
    --> k : blkArea b = 1
    --> ⊢ cellAB (dif (blk b 0) 1073741824) (dif (blk b 1) 1073741824) < 1024 ∧ lgF (640 * halfLeg h + cellAB (dif (blk b 0) 1073741824) (dif (blk b 1) 1073741824)) ≤ lgF (640 * halfLeg h + cel y)
    · rw [(z.2 k).2]; have := (cel_spec y).1; /-> this : cel y < 320  ⊢ cel y < 1024 ∧ lgF (640 * halfLeg h + cel y) ≤ lgF (640 * halfLeg h + cel y) -/ omega
    --> k : ¬blkArea b = 1
    --> ⊢ 320 + ring (blkDist b 1073741824 1073741824) < 1024 ∧ lgF (640 * halfLeg h + (320 + ring (blkDist b 1073741824 1073741824))) ≤ lgF (640 * halfLeg h + cel y)
    · exact lgF_ring hf z.1
  have n2 : farIx (cel d) b < 1024 ∧ lgF (640 * halfLeg (other h) + farIx (cel d) b) ≤ lgF (640 * halfLeg (other h) + cel (d - y)) := by
    simp only [farIx_def]; split_ifs with k l
    --> k : cel d < 78 ∧ blkArea b = 1
    --> ⊢ cellAB (dif (blk b 0) (1073741824 + nearU (cel d))) (dif (blk b 1) (1073741824 + nearV (cel d))) < 1024 ∧ lgF (640 * halfLeg (other h) + cellAB (dif (blk b 0) (1073741824 + nearU (cel d))) (dif (blk b 1) (1073741824 + nearV (cel d)))) ≤ …
    · rw [(w.2 k.2).2, e k.1]; have := (cel_spec (d - y)).1; /-> this : cel (d - y) < 320  ⊢ cel (d - y) < 1024 ∧ lgF (640 * halfLeg (other h) + cel (d - y)) ≤ lgF (640 * halfLeg (other h) + cel (d - y)) -/ omega
    --> k : ¬(cel d < 78 ∧ blkArea b = 1);  l : cel d < 78
    --> ⊢ 320 + ring (max (blkDist b 1073741824 1073741824) (blkDist b (1073741824 + nearU (cel d)) (1073741824 + nearV (cel d)))) < 1024 ∧ lgF (640 * halfLeg (other h) + (320 + ring (max (blkDist b 1073741824 1073741824) (blkDist b (1073741824 + nearU (cel d)) (1073741824 + nearV (cel d)))))) ≤ …
    · exact lgF_ring hg (max_le (z.1.trans c) (by simpa [e l] using w.1))
    --> k : ¬(cel d < 78 ∧ blkArea b = 1);  l : ¬cel d < 78
    --> ⊢ 320 + ring (max (blkDist b 1073741824 1073741824) (edge 0 (cellRing (cel d)) + 18253611025 - (12 * (blk b 0 + blk b 2) + 5 * (blk b 1 + blk b 3)))) < 1024 ∧ lgF (640 * halfLeg (other h) + (320 + ring (max (blkDist b 1073741824 1073741824) (edge 0 (cellRing (cel d)) + 18253611025 - (12 * (blk b 0 + blk b 2) + 5 * (blk b 1 + blk b 3)))))) ≤ …
    · refine lgF_ring hg (max_le (z.1.trans c) ?_)
      --> ⊢ edge 0 (cellRing (cel d)) + 18253611025 - (12 * (blk b 0 + blk b 2) + 5 * (blk b 1 + blk b 3)) ≤ nm (d - y)
      have p := edge_ring (nm d); have q := (nm_ge (d - y)).1; rw [← s2, nm, sup, inf] at p
      --> p : edge 0 (cellRing (cel d)) ≤ 12 * max d.1.natAbs d.2.natAbs + 5 * min d.1.natAbs d.2.natAbs
      --> q : 12 * (d - y).1.natAbs + 5 * (d - y).2.natAbs ≤ nm (d - y)
      simp only [InBlk, InRect, Prod.fst_sub, Prod.snd_sub] at b1 q; clear * - p q b1 hd; /-> b1 : ↑(blk b 0) ≤ y.1 + 1073741824 ∧ y.1 + 1073741824 < ↑(blk b 0) + ↑(blk b 2) ∧ ↑(blk b 1) ≤ y.2 + 1073741824 ∧ y.2 + 1073741824 < ↑(blk b 1) + ↑(blk b 3);  q : 12 * (d.1 - y.1).natAbs + 5 * (d.2 - y.2).natAbs ≤ nm (d - y) -/ omega
  have n3 : OFF - (if nm (d - y) = nm y then 256 else 0) ≤ (share (cel d) b : ℝ) := by
    by_cases k : cel d < 78 ∧ blkArea b = 1
    --> k : cel d < 78 ∧ blkArea b = 1
    · simp only [share_def, if_pos k, (w.2 k.2).1, (z.2 k.2).1, e k.1, if_neg c.not_gt]; /-> ⊢ (2097152 - if nm (d - y) = nm y then 256 else 0) ≤ ↑(if nm (d - y) = nm y then 2096896 else 2097152) -/ split_ifs <;> norm_num
    --> k : ¬(cel d < 78 ∧ blkArea b = 1)
    · simp only [share_def, if_neg k]; /-> ⊢ (2097152 - if nm (d - y) = nm y then 256 else 0) ≤ ↑2097152 -/ split_ifs <;> norm_num
  have : share (cel d) b + penalty h (blkShell b) ≤ density h (cel d) b + lgF (640 * halfLeg h + cel y) + lgF (640 * halfLeg (other h) + cel (d - y)) := by
    have := blkWord_def (cel d * nBlk + b)
    --> this : blkWord (cel d * nBlk + b) = ((share ((cel d * nBlk + b) / nBlk) ((cel d * nBlk + b) % nBlk) + blkLg ((cel d * nBlk + b) % nBlk)) * 1024 + nearIx ((cel d * nBlk + b) % nBlk)) * 1024 + farIx ((cel d * nBlk + b) / nBlk) ((cel d * nBlk + b) % nBlk)
    rw [Nat.mul_add_mod_of_lt hb, show (cel d * nBlk + b) / nBlk = cel d from Nat.div_eq_of_lt_le (by omega) (by linarith)] at this
    --> this : blkWord (cel d * nBlk + b) = ((share (cel d) b + blkLg b) * 1024 + nearIx b) * 1024 + farIx (cel d) b
    simp only [density_def, blkMass_def]; generalize blkWord _ = w at this; clear * - this n1 n2
    --> w : ℕ;  this : w = ((share (cel d) b + blkLg b) * 1024 + nearIx b) * 1024 + farIx (cel d) b
    --> ⊢ … ≤ w / 1048576 - lgF (640 * halfLeg h + w / 1024 % 1024) - lgF (640 * halfLeg (other h) + w % 1024) + penalty h (blkShell b) - blkLg b + lgF (640 * halfLeg h + cel y) + …
    rw [show w / 1024 % 1024 = nearIx b by omega, show w % 1024 = farIx (cel d) b by omega]; /-> ⊢ … ≤ w / 1048576 - lgF (640 * halfLeg h + nearIx b) - lgF (640 * halfLeg (other h) + farIx (cel d) b) + penalty h (blkShell b) - blkLg b + lgF (640 * halfLeg h + cel y) + … -/ omega
  real this := this; /-> this : ↑(share (cel d) b) + ↑(penalty h (blkShell b)) ≤ ↑(density h (cel d) b) + ↑(lgF (640 * halfLeg h + cel y)) + ↑(lgF …) -/ linarith

def densAt (h : ℕ) (a b y : P) : ℝ := dens h (cel (b - a)) (fr (b - a) (y - a))

theorem sub_symm (a b : P) : sup (a - b) = sup (b - a) ∧ nm (a - b) = nm (b - a) ∧ cel (a - b) = cel (b - a) ∧ kap (a - b) = kap (b - a) := by
  rw [← neg_sub b a]; /-> ⊢ sup (-(b - a)) = sup (b - a) ∧ nm (-(b - a)) = nm (b - a) ∧ cel (-(b - a)) = cel (b - a) ∧ kap (-(b - a)) = kap (b - a) -/ simp only [kap, cel, nm, sup_neg, inf_neg, and_self]

theorem pair_bound {h a b y} (hh : h / 2 < nHalf / 2) (ha : y ≠ a) (hb : y ≠ b) :
    E (typeAl (h / 2) * kap (b - a) - leg (halfLeg h) (y - a) - leg (halfLeg (other h)) (y - b)) ≤ densAt h a b y + densAt (other h) b a y := by
  have (h) (a b y : P) (hh) (ha : y ≠ a) := half_bound (h := h) (y := fr (b - a) (y - a)) hh (fr_self (b - a)) (by simpa [pos_iff_ne_zero, sub_eq_zero])
  have f (d y) : nm (fr d y) = nm y ∧ cel (fr d y) = cel y ∧ kap (fr d y) = kap y := by simp [nm, cel, kap]
  simp only [fr_sub, sub_sub_sub_cancel_right, leg, f, ← densAt.eq_1] at this ⊢
  --> this : ∀ (h : ℕ) (a b y : P), h / 2 < nHalf / 2 → y ≠ a → nm (y - a) ≤ nm (b - y) → E (↑(typeAl (h / 2)) * kap (b - a) - (↑(lgF (640 * halfLeg h + cel (y - a))) + ↑(legAl (halfLeg h)) * kap (y - a)) - (↑(lgF (640 * halfLeg (other h) + cel (b - y))) + ↑(legAl (halfLeg (other h))) * kap (b - y)) - if nm (b - y) = nm (y - a) then 256 else 0) ≤ densAt h a b y
  --> ⊢ E (↑(typeAl (h / 2)) * kap (b - a) - (↑(lgF (640 * halfLeg h + cel (y - a))) + ↑(legAl (halfLeg h)) * kap (y - a)) - (↑(lgF (640 * halfLeg (other h) + cel (y - b))) + ↑(legAl (halfLeg (other h))) * kap (y - b))) ≤ …
  have p := this h a b y hh ha; have q := this (other h) b a y (by rwa [(other_spec h).2.1]) hb
  --> p : nm (y - a) ≤ nm (b - y) → E (↑(typeAl (h / 2)) * kap (b - a) - (↑(lgF (640 * halfLeg h + cel (y - a))) + ↑(legAl (halfLeg h)) * kap (y - a)) - (↑(lgF (640 * halfLeg (other h) + cel (b - y))) + ↑(legAl (halfLeg (other h))) * kap (b - y)) - if nm (b - y) = nm (y - a) then 256 else 0) ≤ densAt h a b y
  --> q : nm (y - b) ≤ nm (a - y) → E (↑(typeAl (other h / 2)) * kap (a - b) - (↑(lgF (640 * halfLeg (other h) + cel (y - b))) + ↑(legAl (halfLeg (other h))) * kap (y - b)) - (↑(lgF (640 * halfLeg (other (other h)) + cel (a - y))) + ↑(legAl (halfLeg (other (other h)))) * kap (a - y)) - if nm (a - y) = nm (y - b) then 256 else 0) ≤ densAt (other h) b a y
  simp only [other_spec, sub_symm a b, sub_symm a y, sub_symm b y] at p q
  --> p : nm (y - a) ≤ nm (y - b) → E (… - (↑(lgF (640 * halfLeg (other h) + cel (y - b))) + ↑(legAl (halfLeg (other h))) * kap (y - b)) - if nm (y - b) = nm (y - a) then 256 else 0) ≤ densAt h a b y
  --> q : nm (y - b) ≤ nm (y - a) → E (↑(typeAl (h / 2)) * kap (b - a) - … - (↑(lgF (640 * halfLeg h + cel (y - a))) + ↑(legAl (halfLeg h)) * kap (y - a)) - if nm (y - a) = nm (y - b) then 256 else 0) ≤ densAt (other h) b a y
  rw [sub_right_comm (_ * _)] at q
  --> q : nm (y - b) ≤ nm (y - a) → E (↑(typeAl (h / 2)) * kap (b - a) - … - (↑(lgF (640 * halfLeg (other h) + cel (y - b))) + ↑(legAl (halfLeg (other h))) * kap (y - b)) - …) ≤ densAt (other h) b a y
  have : 0 ≤ densAt h a b y := dens_nonneg ..
  have : 0 ≤ densAt (other h) b a y := dens_nonneg ..
  rw [E_sub] at p q
  --> p : nm (y - a) ≤ nm (y - b) → E (… - …) / E (if nm (y - b) = nm (y - a) then 256 else 0) ≤ densAt h a b y
  --> q : nm (y - b) ≤ nm (y - a) → E (… - …) / E (if nm (y - a) = nm (y - b) then 256 else 0) ≤ densAt (other h) b a y
  rcases lt_trichotomy (nm (y - a)) (nm (y - b)) with c | c | c
  --> c : nm (y - a) < nm (y - b)
  · simp [c.le, c.ne'] at p; /-> p : … ≤ densAt h a b y -/ linarith
  --> c : nm (y - a) = nm (y - b)
  · simp [c, E_256] at p q; /-> p : … / 2 ≤ densAt h a b y;  q : … / 2 ≤ densAt (other h) b a y -/ linarith
  --> c : nm (y - b) < nm (y - a)
  · simp [c.le, c.ne'] at q; /-> q : … ≤ densAt (other h) b a y -/ linarith

theorem tail_ge (h c) {s} (hs : s < 49) : ∑ i ∈ range (49 - s), E (mass ((h * 320 + c) * 49 + s + i)) ≤ E (tail h c s) := by
  rw [tail_def, tailT_def, show 49 - s = 49 - (s + 1) + 1 by omega, sum_range_succ', add_comm]
  --> ⊢ E ↑(mass ((h * 320 + c) * 49 + s + 0)) + ∑ k ∈ range (49 - (s + 1)), E ↑(mass ((h * 320 + c) * 49 + s + (k + 1))) ≤ E ↑(lse (mass (((h * 320 + c) * 49 + (48 - s)) / 49 * 49 + (48 - ((h * 320 + c) * 49 + (48 - s)) % 49))) (if ((h * 320 + c) * 49 + (48 - s)) % 49 = 0 then 0 else tailT ((h * 320 + c) * 49 + (48 - s) - 1)))
  refine le_trans (add_le_add (le_of_eq (by congr 3; omega)) ?_) (lse_ge _ _)
  --> ⊢ ∑ k ∈ range (49 - (s + 1)), E ↑(mass ((h * 320 + c) * 49 + s + (k + 1))) ≤ E ↑(if ((h * 320 + c) * 49 + (48 - s)) % 49 = 0 then 0 else tailT ((h * 320 + c) * 49 + (48 - s) - 1))
  split_ifs
  --> h✝ : ((h * 320 + c) * 49 + (48 - s)) % 49 = 0
  --> ⊢ ∑ k ∈ range (49 - (s + 1)), E ↑(mass ((h * 320 + c) * 49 + s + (k + 1))) ≤ E ↑0
  · simp [show s = 48 by omega]
  --> h✝ : ¬((h * 320 + c) * 49 + (48 - s)) % 49 = 0  ⊢ … ≤ E ↑(tailT ((h * 320 + c) * 49 + (48 - s) - 1))
  · have := tail_ge h c (s := s + 1) (by omega)
    --> this : ∑ i ∈ range (49 - (s + 1)), E ↑(mass ((h * 320 + c) * 49 + (s + 1) + i)) ≤ E ↑(tail h c (s + 1))
    simp only [tail_def, show ∀ a i, a + (s + 1) + i = a + s + (i + 1) by omega] at this
    --> this : ∑ x ∈ range (49 - (s + 1)), E ↑(mass ((h * 320 + c) * 49 + s + (x + 1))) ≤ E ↑(tailT ((h * 320 + c) * 49 + (48 - (s + 1))))
    exact this.trans_eq (by congr 3; /-> ⊢ (h * 320 + c) * 49 + (48 - (s + 1)) = (h * 320 + c) * 49 + (48 - s) - 1 -/ omega)
theorem tail_big {h c s} (hh : h < nHalf) (hc : c < 320) (hs : s < 49) : 10240 ≤ tail h c s := by
  have := (single_le_sum (a := 48 - s) (fun _ _ => by positivity) (by simp; omega)).trans (tail_ge h c hs)
  --> this : E ↑(mass ((h * 320 + c) * 49 + s + (48 - s))) ≤ E ↑(tail h c s)
  rw [E_strict.le_iff_le, Nat.cast_le, add_assoc, show s + (48 - s) = 48 by omega] at this
  --> this : mass ((h * 320 + c) * 49 + 48) ≤ tail h c s
  have := Known.mass h hh c hc; /-> this : 1048576 ≤ mass ((h * 320 + c) * 49 + 48) -/ omega

section
variable {f : P → ℝ} {h c s n : ℕ} {u : ℝ} {Z : Draw → ℕ → ℕ → ℝ} (sf : Summable f) (u0 : 0 ≤ u) (f0 : f 0 = 0)
  (hb : ∀ y, |f y| ≤ dens h c y * u) (hZ : ∀ a b, sup (xy a b) < 2 ^ 26 → Est n (Z · a b) (f (xy a b)) 0 (dens h c (xy a b) * u))

omit [Known] in include sf in
theorem summable_ite (p : P → Prop) [DecidablePred p] : Summable fun y => if p y then f y else 0 :=
  (sf.indicator {y | p y}).congr (by simp [Set.indicator_apply])

include u0 f0 hb hZ in
theorem block_est {k} (hk : 0 < blkArea k) : Est n (blockZ Z · k) (∑' y, if sup y < LU ∧ bk y = k then f y else 0) 0
    (blkArea k * (E (density h c k - OFF) * u)) := by
  simp only [blockZ_def, hit_eq]
  rw [rect_sum (u := blk k 0) (v := blk k 1) (a := blk k 2) (b := blk k 3), ← blkArea_def]
  swap; simp only [ite_ne_right_iff]; rintro y ⟨⟨a, rfl⟩, b⟩; /-> y : P;  b : f y ≠ 0;  a : sup y < 268435456;  hk : 0 < blkArea (bk y)  ⊢ InRect (blk (bk y) 0) (blk (bk y) 1) (blk (bk y) 2) (blk (bk y) 3) y -/ exact (bk_spec (by simp [pos_iff_ne_zero]; grind) a).1
  have (a b : ℕ) : Est n (fun d => if dif a OO < 67108864 ∧ dif b OO < 67108864 then if blkAt (cutIx a) (cutIx b) = k then Z d a b else 0 else BIG)
      (if sup (xy a b) < LU ∧ bk (xy a b) = k then f (xy a b) else 0) 0 (E (density h c k - OFF) * u) := by
    rw [show blkAt _ _ = bk (xy a b) by simp [bk, xy]]
    --> ⊢ Est n (fun d => if … then if bk (xy a b) = k then Z d a b else 0 else …) … 0 …
    refine .ite (fun p => ?_) fun _ => .big ?_
    --> p : dif a 1073741824 < 67108864 ∧ dif b 1073741824 < 67108864  ⊢ Est n (fun d => …) … 0 …
    · have p : sup (xy a b) < 2 ^ 26 := by simp only [dif_def, sup, xy] at p ⊢; /-> p : max a 1073741824 - min a 1073741824 < 67108864 ∧ max b 1073741824 - min b 1073741824 < 67108864  ⊢ max (↑a - 1073741824).natAbs (↑b - 1073741824).natAbs < 2 ^ 26 -/ omega
      have q : sup (xy a b) < LU := by omega
      by_cases e : bk (xy a b) = k
      --> e : bk (xy a b) = k
      · simpa [dens, q, e] using hZ a b p
      --> e : ¬bk (xy a b) = k
      · simp only [e, and_false, if_false]; /-> ⊢ Est n (fun d => 0) 0 0 (E (↑(density h c k) - 2097152) * u) -/ exact .exact (by simp; /-> ⊢ 0 ≤ E (↑(density h c k) - 2097152) * u -/ positivity)
    --> x✝ : ¬(dif a 1073741824 < 67108864 ∧ dif b 1073741824 < 67108864)
    --> ⊢ |… - 0| ≤ E (↑(density h c k) - 2097152) * u
    · split_ifs with e
      --> e : sup (xy a b) < 268435456 ∧ bk (xy a b) = k
      --> ⊢ |f (xy a b) - 0| ≤ E (↑(density h c k) - 2097152) * u
      · simpa [dens, e] using hb (xy a b)
      --> e : ¬(sup (xy a b) < 268435456 ∧ bk (xy a b) = k)  ⊢ |0 - 0| ≤ E (↑(density h c k) - 2097152) * u
      · simp; positivity
  refine (EstOn.avg _ _ hk fun m _ => (this (blk k 0 + m / blk k 3) (blk k 1 + m % blk k 3)).scaled (blkArea k) 1).of ?_ (by simp) (by simp)
  rw [← mul_sum, Nat.cast_one]; field_simp

def shellAt (y : P) : ℕ := if sup y < LU then blkShell (bk y) else 48

include sf u0 f0 hb hZ in
theorem shell_est (hh : h < nHalf) (hc : c < 320) (hs : s < 49) : Est n (fun d => if s < 48 then shellZ Z d h c s else BIG)
    (∑' y, if shellAt y = s then f y else 0) 0 (E (mass ((h * 320 + c) * 49 + s) - OFF) * u) := by
  have m : mass ((h * 320 + c) * 49 + s) = massOf h c s := by rw [mass_def]; /-> ⊢ massOf (((h * 320 + c) * 49 + s) / 49 / 320) (((h * 320 + c) * 49 + s) / 49 % 320) (((h * 320 + c) * 49 + s) % 49) = massOf h c s -/ congr 1 <;> omega
  have sp (y) : f y = 0 ∨ 0 < sup y := by simp [pos_iff_ne_zero]; /-> ⊢ f y = 0 ∨ ¬y = 0 -/ grind
  simp only [massOf_def] at m
  --> m : mass ((h * 320 + c) * 49 + s) = penalty h s + if s < 48 then blkUnit h c s + lg (blkTotal h c s (blkUnit h c s) + 2) else 2113536 - (lgF (640 * halfLeg h + 319) + lgF (640 * halfLeg (other h) + 319))
  refine .ite (fun p => ?_) fun p => .big ?_
  --> p : s < 48  ⊢ Est n (fun d => shellZ Z d h c s) … 0 …
  · simp only [shellZ_def, m, if_pos p, Nat.add_sub_cancel_left]
    have t := blkTotal_def h c s (blkUnit h c s); simp only at t
    --> t : blkTotal h c s (blkUnit h c s) = ∑ i ∈ range (blkStart (s + 1) - blkStart s), ex (blkMass (640 * halfLeg h) (640 * halfLeg (other h)) (c * nBlk + blkStart s + i) - blkUnit h c s)
    --> ⊢ (long)
    have k := Nat.cast_le.1 ((lg_ge (blkTotal h c s (blkUnit h c s) + 2)).trans (ex_ge _))
    --> k : blkTotal h c s (blkUnit h c s) + 2 ≤ ex (lg (blkTotal h c s (blkUnit h c s) + 2))  ⊢ (long)
    refine (EstOn.pick (falls_scan (fun i => ex (blkMass (640 * halfLeg h) (640 * halfLeg (other h)) (c * nBlk + blkStart s + i) - blkUnit h c s))
      (scanBlock · · · _ _ _ _) (fun n _ _ => by rw [scanBlock_def]; by_cases n = 0 <;> simp [*]) _) (fun i d => blockZ Z d (blkStart s + i))
      (fun i => ∑' y, if sup y < LU ∧ bk y = blkStart s + i then f y else 0) (r := E (blkUnit h c s) * (E (penalty h s - OFF) * u))
      (by omega) (by omega) (by positivity) fun i hi => ?_).of ?_ rfl ?_
    --> i : ℕ;  hi : i < blkStart (s + 1) - blkStart s
    --> ⊢ Est n (fun d => blockZ Z d (blkStart s + i)) (∑' (y : P), if sup y < 268435456 ∧ bk y = blkStart s + i then f y else 0) 0 (↑(ex (blkMass (640 * halfLeg h) (640 * halfLeg (other h)) (c * nBlk + blkStart s + i) - blkUnit h c s)) * (E ↑(blkUnit h c s) * (E (↑(penalty h s) - 2097152) * u)))
    · obtain ⟨b1, b2, -, b3⟩ := Known.block s p i hi
      --> b1 : blkShell (blkStart s + i) = s;  b2 : 0 < blkArea (blkStart s + i)
      --> b3 : blkLg (blkStart s + i) ≤ 1048576
      refine (block_est u0 f0 hb hZ b2).of rfl rfl ?_
      --> ⊢ ↑(blkArea (blkStart s + i)) * (E (↑(density h c (blkStart s + i)) - 2097152) * u) ≤ … * …
      grw [lg_ge (blkArea _), ← ex_ge, ← blkLg_def]
      --> ⊢ E ↑(blkLg (blkStart s + i)) * … ≤ E ↑… * …
      simp only [← mul_assoc, ← E_add, ← add_sub_assoc]; gcongr E (?_ - _) * _; norm_cast
      --> ⊢ blkLg (blkStart s + i) + density h c (blkStart s + i) ≤ … - blkUnit h c s + (blkUnit h c s + penalty h s)
      have := blkUnit_def h c s; rw [density_def, b1, ← add_assoc]; /-> this : blkUnit h c s = 1037312 + blkLg (blkStart s) - lgF (640 * halfLeg h + unitIx c s / 1024) - lgF (640 * halfLeg (other h) + unitIx c s % 1024) + 1048576  ⊢ blkLg (blkStart s + i) + (… + penalty h s - blkLg (blkStart s + i)) ≤ blkMass (640 * halfLeg h) (640 * halfLeg (other h)) (c * nBlk + blkStart s + i) - blkUnit h c s + (blkUnit h c s + penalty h s) -/ omega
    --> ⊢ … = ∑ i ∈ range (blkStart (s + 1) - blkStart s), ∑' (y : P), if sup y < 268435456 ∧ bk y = blkStart s + i then f y else 0
    · rw [← Summable.tsum_finsetSum fun _ _ => summable_ite sf _]; refine tsum_congr fun y => ?_
      --> y : P  ⊢ (if shellAt y = s then f y else 0) = ∑ i ∈ …, …
      rcases sp y with z | z; /-> z : f y = 0 -/ simp [z]
      --> z : 0 < sup y
      by_cases q : sup y < LU; swap; /-> q : ¬sup y < 268435456 -/ simp [shellAt, q, p.ne']
      --> q : sup y < 268435456
      have := (bk_spec z q).2.2.2
      --> this : blkStart (blkShell (bk y)) ≤ bk y ∧ bk y < blkStart (blkShell (bk y) + 1)
      simp only [shellAt, q, if_true, true_and]; split_ifs with e
      --> e : blkShell (bk y) = s
      --> ⊢ f y = ∑ x ∈ range (blkStart (s + 1) - blkStart s), if bk y = blkStart s + x then f y else 0
      · rw [sum_eq_single (bk y - blkStart s)] <;> grind
      --> e : ¬blkShell (bk y) = s
      --> ⊢ 0 = ∑ x ∈ range (blkStart (s + 1) - blkStart s), if bk y = blkStart s + x then f y else 0
      · rw [sum_eq_zero fun i hi => if_neg fun k => e (by rw [k, (Known.block s p i (mem_range.1 hi)).1])]
    --> ⊢ ↑(ex (lg (blkTotal h c s (blkUnit h c s) + 2)) - 1) * (E ↑(blkUnit h c s) * (E (↑(penalty h s) - 2097152) * u)) ≤ E (↑(penalty h s + (blkUnit h c s + lg (blkTotal h c s (blkUnit h c s) + 2))) - 2097152) * u
    · grw [Nat.cast_sub (ex_pos _), ex_lt, Nat.cast_one, add_sub_cancel_right]
      --> ⊢ E ↑(lg (blkTotal h c s (blkUnit h c s) + 2)) * (E ↑(blkUnit h c s) * (E (↑(penalty h s) - 2097152) * u)) ≤ E (↑(penalty h s + (blkUnit h c s + lg (blkTotal h c s (blkUnit h c s) + 2))) - 2097152) * u
      simp only [← mul_assoc, ← E_add]; gcongr; push_cast; /-> ⊢ … + (↑(blkUnit h c s) + (↑(penalty h s) - 2097152)) ≤ ↑(penalty h s) + (↑(blkUnit h c s) + ↑(lg …)) - 2097152 -/ linarith
  --> p : ¬s < 48
  --> ⊢ |(∑' (y : P), if shellAt y = s then f y else 0) - 0| ≤ E (↑(mass ((h * 320 + c) * 49 + s)) - 2097152) * u
  obtain rfl : s = 48 := by omega
  --> ⊢ |(∑' (y : P), if shellAt y = 48 then f y else 0) - 0| ≤ E (↑(mass ((h * 320 + c) * 49 + 48)) - 2097152) * u
  rw [sub_zero]; refine (norm_tsum_le_tsum_norm (summable_ite sf _).norm).trans (Real.tsum_le_of_sum_le (fun _ => by simp) fun A => ?_)
  --> A : Finset P
  --> ⊢ ∑ x ∈ A, ‖if shellAt x = 48 then f x else 0‖ ≤ E (↑(mass ((h * 320 + c) * 49 + 48)) - 2097152) * u
  let C := E (penalty h 48 - lgF (640 * halfLeg h + 319) - lgF (640 * halfLeg (other h) + 319)) * u / LU ^ (-33 / 16 : ℝ)
  refine le_trans (b := ∑ y ∈ A with LU ≤ sup y, C * (sup y : ℝ) ^ (-33 / 16 : ℝ)) ?_ ?_
  --> ⊢ ∑ x ∈ A, ‖if shellAt x = 48 then f x else 0‖ ≤ ∑ y ∈ A with 268435456 ≤ sup y, C * ↑(sup y) ^ (-33 / 16)
  · rw [sum_filter]; gcongr with y
    --> y : P;  a✝ : y ∈ A
    --> ⊢ ‖if shellAt y = 48 then f y else 0‖ ≤ if 268435456 ≤ sup y then C * ↑(sup y) ^ (-33 / 16) else 0
    rcases sp y with z | z; simp [z]; /-> z : f y = 0  ⊢ 0 ≤ if 268435456 ≤ sup y then C * ↑(sup y) ^ (-33 / 16) else 0 -/ positivity
    --> z : 0 < sup y
    rcases lt_or_ge (sup y) LU with q | q
    --> q : sup y < 268435456
    · simp [shellAt, q, q.not_ge, (bk_spec z q).2.2.1.ne]
    --> q : 268435456 ≤ sup y
    · simp only [shellAt, q, q.not_gt, if_true, if_false]; refine (hb y).trans_eq ?_
      --> ⊢ dens h c y * u = C * ↑(sup y) ^ (-33 / 16)
      rw [dens, if_neg q.not_gt, Real.div_rpow (by simp) (by simp)]; /-> ⊢ E (↑(penalty h 48) - ↑(lgF (640 * halfLeg h + 319)) - ↑(lgF (640 * halfLeg (other h) + 319))) * (↑(sup y) ^ (-33 / 16) / 268435456 ^ (-33 / 16)) * u = C * ↑(sup y) ^ (-33 / 16) -/ ring
  --> ⊢ ∑ y ∈ A with 268435456 ≤ sup y, C * ↑(sup y) ^ (-33 / 16) ≤ …
  grw [← mul_sum, far_sum (R := LU) (by simp) _ (by simp), m, if_neg p, Nat.cast_add, ← sub_le_cast]
  --> ⊢ C * (256 * ↑268435456 ^ (-1 / 16)) ≤ E (↑(penalty h 48) + (↑2113536 - ↑(lgF (640 * halfLeg h + 319) + lgF (640 * halfLeg (other h) + 319))) - 2097152) * u
  rw [show (-1 / 16 : ℝ) = -33 / 16 + 2 by norm_num, Real.rpow_add (by simp)]
  --> ⊢ C * (256 * (↑268435456 ^ (-33 / 16) * ↑268435456 ^ 2)) ≤ …
  refine le_trans (b := E (penalty h 48 - lgF (640 * halfLeg h + 319) - lgF (640 * halfLeg (other h) + 319)) * 2 ^ 64 * u) (le_of_eq ?_) ?_
  --> ⊢ … = E (↑(penalty h 48) - ↑(lgF (640 * halfLeg h + 319)) - ↑(lgF (640 * halfLeg (other h) + 319))) * 2 ^ 64 * u
  · simp only [C, Real.rpow_two]; push_cast; field_simp; /-> ⊢ u * 256 * 268435456 ^ 2 = u * 2 ^ 64 -/ ring
  --> ⊢ E (↑(penalty h 48) - ↑(lgF (640 * halfLeg h + 319)) - ↑(lgF (640 * halfLeg (other h) + 319))) * 2 ^ 64 * u ≤ …
  · rw [E_two, ← E_add]; gcongr; push_cast; /-> ⊢ … - … + 64 * 256 ≤ ↑(penalty h 48) + (2113536 - (↑(lgF (640 * halfLeg h + 319)) + ↑(lgF (640 * halfLeg (other h) + 319)))) - 2097152 -/ linarith

include sf u0 hb hZ in
theorem leg_est (hh : h < nHalf) (hc : c < 320) (hs : s < 49) (hf : ∀ y, sup y < edge 1 s → f y = 0) :
    Est n (legZ Z · h c s) (∑' y, f y) 0 (1.001 * E (tail h c s - OFF) * u) := by
  have f0 : f 0 = 0 := hf _ (by have := Known.shells s hs 0 (by simp); have := Known.edges; simp [sup]; /-> this✝ : edge 1 0 ≤ edge 1 s;  this : edge 0 0 = 0 ∧ edge 0 52 = 144 ∧ edge 0 293 = 3221225472 ∧ edge 1 0 = 1 ∧ 268435456 ≤ edge 1 49 ∧ edge 2 0 ≤ 805306369 ∧ 1342177280 ≤ edge 2 nCut ∧ 0 < nCut  ⊢ 0 < edge 1 s -/ omega)
  simp only [legZ_def]
  refine (EstOn.pick (falls_scan (fun i => ex (mass ((h * 320 + c) * 49 + s + i) - (tail h c s - 10240))) (scanShell · · · _ _)
    (fun _ _ _ => scanShell_def ..) _) (fun i d => if s + i < 48 then shellZ Z d h c (s + i) else BIG)
    (fun i => ∑' y, if shellAt y = s + i then f y else 0) (r := E (tail h c s - 10240 : ℕ) / E OFF * u)
    (by simp) ?_ (by positivity) fun i hi => (shell_est sf u0 f0 hb hZ hh hc (by omega)).of rfl rfl ?_).of ?_ rfl ?_
  --> ⊢ ∑ i ∈ range (49 - s), ex (mass ((h * 320 + c) * 49 + s + i) - (tail h c s - 10240)) ≤ 1099511627825
  · rify; grw [ex_sub_le, sum_add_distrib, ← sum_div, tail_ge h c hs, ← sub_le_cast, ← E_sub]
    --> ⊢ E (↑(tail h c s) - (↑(tail h c s) - ↑10240)) + ∑ x ∈ range (49 - s), 1 ≤ 1099511627825
    have := E_two 40; real k : 49 - s ≤ 49; norm_num at this ⊢; /-> k : ↑(49 - s) ≤ 49;  this : 1099511627776 = E 10240  ⊢ E 10240 + ↑(49 - s) ≤ 1099511627825 -/ linarith
  --> i : ℕ;  hi : i < 49 - s
  --> ⊢ E (↑(mass ((h * 320 + c) * 49 + (s + i))) - 2097152) * u ≤ ↑(ex (mass ((h * 320 + c) * 49 + s + i) - (tail h c s - 10240))) * (E ↑(tail h c s - 10240) / E 2097152 * u)
  · grw [E_sub, ← add_assoc, ex_sub_ge _ (tail h c s - 10240)]; apply le_of_eq; /-> ⊢ … * E ↑(tail h c s - 10240) / E 2097152 * u = ↑(ex (mass ((h * 320 + c) * 49 + s + i) - (tail h c s - 10240))) * … -/ ring
  --> ⊢ ∑' (y : P), f y = ∑ i ∈ range (49 - s), ∑' (y : P), if shellAt y = s + i then f y else 0
  · rw [← Summable.tsum_finsetSum fun _ _ => summable_ite sf _]; refine tsum_congr fun y => ?_
    --> y : P  ⊢ f y = ∑ i ∈ range (49 - s), if shellAt y = s + i then f y else 0
    by_cases z : f y = 0; simp [z]
    --> z : ¬f y = 0
    have : s ≤ shellAt y ∧ shellAt y < 49 := by
      have := bk_spec (y := y) (by simp [pos_iff_ne_zero]; /-> ⊢ ¬y = 0 -/ grind)
      --> this : sup y < 268435456 → InBlk (bk y) y ∧ sup y < edge 1 (blkShell (bk y) + 1) ∧ blkShell (bk y) < 48 ∧ blkStart (blkShell (bk y)) ≤ bk y ∧ bk y < blkStart (blkShell (bk y) + 1)
      have := mt (hf y) z; have := Known.shells s hs (blkShell (bk y) + 1)
      --> this✝ : ¬sup y < edge 1 s
      --> this : blkShell (bk y) + 1 < s + 1 → edge 1 (blkShell (bk y) + 1) ≤ edge 1 s
      unfold shellAt; /-> ⊢ (s ≤ if sup y < 268435456 then blkShell (bk y) else 48) ∧ (if sup y < 268435456 then blkShell (bk y) else 48) < 49 -/ split_ifs <;> omega
    rw [sum_eq_single_of_mem (shellAt y - s) (by simp; omega) fun _ _ _ => if_neg (by omega), if_pos (by omega)]
  --> ⊢ ↑1099511627825 * (E ↑(tail h c s - 10240) / E 2097152 * u) ≤ 1.001 * E (↑(tail h c s) - 2097152) * u
  · rw [Nat.cast_sub (tail_big hh hc hs), E_sub, E_sub, show E (10240 : ℕ) = 2 ^ 40 by rw [E_two]; norm_num, ← mul_assoc]
    --> ⊢ ↑1099511627825 * (E ↑(tail h c s) / 2 ^ 40 / E 2097152) * u ≤ 1.001 * (E ↑(tail h c s) / E 2097152) * u
    gcongr ?_ * _; have := E_pos OFF; field_simp; /-> this : 0 < E 2097152  ⊢ ↑1099511627825 ≤ 2 ^ 40 * 1.001 -/ norm_num
end

theorem dens_sum {h s} (hh : h < nHalf) (hs : s < 49) (a b) (A : Finset P) (hA : ∀ y ∈ A, edge 1 s ≤ sup (y - a)) :
    ∑ y ∈ A, densAt h a b y ≤ 1.001 * E (tail h (cel (b - a)) s - OFF) := by
  let B := A.map ((Equiv.subRight a).trans (fr (b - a))).toEmbedding
  have hb (y) : |if y ∈ B then dens h (cel (b - a)) y else 0| ≤ dens h (cel (b - a)) y * 1 := by
    split_ifs <;> simp [abs_of_nonneg, dens_nonneg]
  have := (leg_est (n := 0) (summable_of_ne_finset_zero (s := B) fun _ k => if_neg k) zero_le_one hb
    (fun _ _ _ => .big (by simpa using hb _)) hh (cel_spec _).1 hs fun y k => if_neg fun m => by
      --> y : P;  k : sup y < edge 1 s;  m : y ∈ B  ⊢ False
      obtain ⟨x, o, rfl⟩ := mem_map.1 m; simp [(hA x o).not_gt] at k).mem
  --> this : |(∑' (y : P), if y ∈ B then dens h (cel (b - a)) y else 0) - 0| ≤ 1.001 * E (↑(tail h (cel (b - a)) s) - 2097152) * 1
  rw [tsum_eq_sum (s := B) fun _ k => if_neg k, sum_ite_mem, inter_self, sum_map, sub_zero, mul_one] at this
  --> this : |∑ x ∈ A, dens h (cel (b - a)) (((Equiv.subRight a).trans (fr (b - a))).toEmbedding x)| ≤ …
  exact le_of_abs_le this
end RN
namespace RN
open Finset Function Sealed
open scoped Classical

variable {v r1 r2 : ℕ} {x : ℕ → P} {X sh : ℕ → ℕ} {T : ℝ}

def summand (v : ℕ) (x : ℕ → P) (y : P) : ℝ := if New (arity v) x y then bodyF FP v (update x 4 y) else 0
def legX {α} (v : ℕ) (x : ℕ → α) (i : ℕ) : α := x (pEnd (pairOf v (i / 2)) (i % 2))
def legT (v : ℕ) (x : ℕ → P) (sh : ℕ → ℕ) (i : ℕ) : ℕ := tail (legHalf v i) (cel (legX v x (other i) - legX v x i)) (legX v sh i)
def legU (v : ℕ) (x : ℕ → P) (sh : ℕ → ℕ) (i : ℕ) : ℝ := pNum (pairOf v (i / 2)) / E (lse (legT v x sh i) (legT v x sh (other i)))
def legW (v : ℕ) (x : ℕ → P) (sh : ℕ → ℕ) (i : ℕ) (y : P) : ℝ := densAt (legHalf v i) (legX v x i) (legX v x (other i)) y * legU v x sh i

theorem legU_nonneg (v x sh i) : 0 ≤ legU v x sh i := by unfold legU; /-> ⊢ 0 ≤ ↑(pNum (pairOf v (i / 2))) / E ↑(lse (legT v x sh i) (legT v x sh (other i))) -/ positivity
theorem sum_pairs (n) (f : ℕ → ℝ) : ∑ i ∈ range (2 * n), f i = ∑ p ∈ range n, (f (2 * p) + f (other (2 * p))) := by
  induction n <;> simp [mul_add, sum_range_succ, other_def, add_assoc, *]
theorem legHalf_other (v i) : legHalf v (other i) = other (legHalf v i) := by simp only [legHalf_def, other_spec]; rw [other_def]; /-> ⊢ 2 * pType (pairOf v (i / 2)) + (1 - i % 2) = 2 * pType (pairOf v (i / 2)) + i % 2 + 1 - (2 * pType (pairOf v (i / 2)) + i % 2) % 2 * 2 -/ omega
theorem legU_other (i) : legU v x sh (other i) = legU v x sh i := by simp only [legU, other_spec, lse_def, dif_def, max_comm, min_comm]
theorem legU_sum (v x sh) : ∑ i ∈ range (2 * numPairs v), E (legT v x sh i) * legU v x sh i ≤ denom v := by
  rw [sum_pairs, denom_def, Nat.cast_sum]; gcongr
  --> p : ℕ;  a✝ : p ∈ range (numPairs v)
  --> ⊢ E ↑(legT v x sh (2 * p)) * legU v x sh (2 * p) + E ↑(legT v x sh (other (2 * p))) * legU v x sh (other (2 * p)) ≤ ↑(pNum (pairOf v p))
  grw [legU_other, ← add_mul, legU, lse_ge]; field_simp; /-> ⊢ ↑(pNum (pairOf v (2 * p / 2))) ≤ ↑(pNum (pairOf v p)) -/ simp
theorem cel_zero : cel 0 = 0 ∧ kap 0 = 0 := by simp [cel, kap, nm, sup, inf, cellAB_def]

def InR (r : ℕ) := InRect (rU r) (rV r) (rNU r) (rNV r)
def outer (r1 r2 : ℕ) (f : P → ℝ) (y : P) : ℝ := if ¬InR r1 y ∧ ¬InR r2 y then f y else 0
def inAt (r1 r2 : ℕ) (f : P → ℝ) (i : ℕ) : ℝ := if rArea r1 ≤ i ∧ 0 < depth r1 (pointAt r1 r2 i) then 0 else f (pt (pointAt r1 r2 i))
theorem depth_pos (r z) : 0 < depth r z ↔ InR r (pt z) := by simp only [depth_def, lt_min_iff, InR, InRect, pt, xy]; /-> ⊢ (0 < z / 4294967296 + 1 - rU r ∧ 0 < rU r + rNU r - z / 4294967296) ∧ 0 < z % 4294967296 + 1 - rV r ∧ 0 < rV r + rNV r - z % 4294967296 ↔ ↑(rU r) ≤ ↑(z / 4294967296) - 1073741824 + 1073741824 ∧ ↑(z / 4294967296) - 1073741824 + 1073741824 < ↑(rU r) + ↑(rNU r) ∧ ↑(rV r) ≤ ↑(z % 4294967296) - 1073741824 + 1073741824 ∧ ↑(z % 4294967296) - 1073741824 + 1073741824 < ↑(rV r) + ↑(rNV r) -/ omega
theorem depth_le {r y} (h : ¬InR r y) (z) : depth r z ≤ sup (y - pt z) := by
  simp only [depth_def, min_le_iff, le_max_iff, InR, InRect, pt, xy, sup, Prod.fst_sub, Prod.snd_sub] at *; /-> h : ¬(↑(rU r) ≤ y.1 + 1073741824 ∧ y.1 + 1073741824 < ↑(rU r) + ↑(rNU r) ∧ ↑(rV r) ≤ y.2 + 1073741824 ∧ y.2 + 1073741824 < ↑(rV r) + ↑(rNV r))  ⊢ (long) -/ omega
theorem split_sum {f} (h : Summable f) (r1 r2) : ∑' y, f y = ∑ i ∈ range (rArea r1 + rArea r2), inAt r1 r2 f i + ∑' y, outer r1 r2 f y := by
  have e (r) (f : P → ℝ) : ∑' y, (if InR r y then f y else 0) = ∑ i ∈ range (rArea r), f (pt (rPoint r i)) := by
    rw [rect_sum (f := fun y => if InR r y then f y else 0) fun y k => (ite_ne_right_iff.1 k).1, rArea_def]; congr! 1 with i hi
    --> i : ℕ;  hi : i ∈ range (rNU r * rNV r)
    --> ⊢ (if InR r (xy (rU r + i / rNV r) (rV r + i % rNV r)) then f (xy (rU r + i / rNV r) (rV r + i % rNV r)) else 0) = f (pt (rPoint r i))
    have p : 0 < rNV r := by grind
    have := Nat.mod_lt i p; have := (Nat.div_lt_iff_lt_mul p).2 (mem_range.1 hi); have := rV_def r; have := rNV_def r
    --> this✝² : i % rNV r < rNV r;  this✝¹ : i / rNV r < rNU r
    --> this✝ : rV r = r / 4294967296 % 65536 + 1073709056;  this : rNV r = r % 65536
    rw [rPoint_def]; generalize i / _ = a at *; generalize i % _ = b at *
    --> a : ℕ;  this✝ : a < rNU r;  b : ℕ;  this : b < rNV r
    --> ⊢ (if InR r (xy (rU r + a) (rV r + b)) then f (xy (rU r + a) (rV r + b)) else 0) = f (pt ((rU r + a) * 4294967296 + (rV r + b)))
    rw [pt_mk _ (by omega), if_pos (by simp only [InR, InRect, xy]; /-> ⊢ ↑(rU r) ≤ ↑(rU r + a) - 1073741824 + 1073741824 ∧ ↑(rU r + a) - 1073741824 + 1073741824 < ↑(rU r) + ↑(rNU r) ∧ ↑(rV r) ≤ ↑(rV r + b) - 1073741824 + 1073741824 ∧ ↑(rV r + b) - 1073741824 + 1073741824 < ↑(rV r) + ↑(rNV r) -/ omega)]
  trans ∑' y, (if InR r1 y then f y else 0) + ∑' y, (if InR r2 y then if ¬InR r1 y then f y else 0 else 0) + ∑' y, outer r1 r2 f y
  --> ⊢ ∑' (y : P), f y = ((∑' (y : P), if InR r1 y then f y else 0) + ∑' (y : P), if InR r2 y then if ¬InR r1 y then f y else 0 else 0) + ∑' (y : P), outer r1 r2 f y
  · exact (tsum_congr (by grind)).trans (((summable_ite h _).hasSum.add (summable_ite (summable_ite h _) _).hasSum).add (summable_ite h _).hasSum).tsum_eq
  --> ⊢ ((∑' (y : P), if InR r1 y then f y else 0) + ∑' (y : P), if InR r2 y then if ¬InR r1 y then f y else 0 else 0) + ∑' (y : P), outer r1 r2 f y = …
  rw [e, e, sum_range_add]; congr! 3 with i hi
  --> i : ℕ;  hi : i ∈ range (rArea r1)  ⊢ f (pt (rPoint r1 i)) = inAt r1 r2 f i
  · simp [inAt, pointAt_def, mem_range.1 hi]
  --> a✝ : x✝ ∈ range (rArea r2)
  --> ⊢ (if ¬InR r1 (pt (rPoint r2 x✝)) then f (pt (rPoint r2 x✝)) else 0) = inAt r1 r2 f (rArea r1 + x✝)
  · simp [inAt, pointAt_def, depth_pos]
theorem shellOf_lt (z) : shellOf r1 r2 z < 49 := by rw [shellOf_def]; /-> ⊢ min (shell (max (depth r1 z) (depth r2 z))) 31 < 49 -/ omega

variable [Known]

def pg : Geom P where
  cell a b := cel (b - a)
  κ a b := kap (b - a)
  symm a b := by simp only [sub_symm a b, and_self]
  self := by simp [cel_zero]
  ne a b h := ⟨by
    --> ⊢ 0 < cel (b - a)
    have := (cel_spec (b - a)).2.2; have z := (cel_spec 0).2.2; have := sup_eq_zero.not.2 (sub_ne_zero.2 h.symm)
    --> this✝ : cel (b - a) < 78 → sup (b - a) < 12 ∧ nearU (cel (b - a)) = sup (b - a) ∧ nearV (cel (b - a)) = inf (b - a)
    --> z : cel 0 < 78 → sup 0 < 12 ∧ nearU (cel 0) = sup 0 ∧ nearV (cel 0) = inf 0;  this : ¬sup (b - a) = 0
    rw [cel_zero.1, sup_eq_zero.2 rfl] at z; grind, (cel_spec _).1⟩
  nonneg _ _ := kap_nonneg _
def EnvOK (v : ℕ) : Prop := ∀ u < v, ∀ x, Inj (arity u) x → |FP u x| ≤ E (env pg u x + 0)
theorem EnvOK.mono {u} (h : EnvOK v) (k : u ≤ v) : EnvOK u := fun a b => h a (by omega)

theorem envL_eq (h : v < nNode) (X : ℕ → ℕ) : (envL v)⟪X⟫ = lgC v - ∑ i ∈ range (arity v), ∑ j ∈ range i, lgP (outP v i j * 320 + cel (pt (X j) - pt (X i))) := by
  have := (ar h).2
  --> this : arity v ≤ 4
  simp only [envL_def, prof_def, outP_def, cellOf_eq]; interval_cases arity v <;> simp [sum_range_succ, add_assoc]
theorem env_le (h : v < nNode) (X : ℕ → ℕ) : env pg v (fun i => pt (X i)) ≤ (envL v)⟪X⟫ - OFF := by
  grw [envL_eq h, ← sub_le_cast, env, decay, sub_right_comm]; push_cast; gcongr
  --> a✝¹ : x✝ ∈ range (arity v);  x : ℕ;  a✝ : x ∈ range x✝
  --> ⊢ ↑(lgP (outP v x✝ x * 320 + cel (pt (X x) - pt (X x✝)))) ≤ prf pg (outP v x✝ x) (pt (X x✝)) (pt (X x))
  exact le_add_of_nonneg_right (mul_nonneg (by simp) (kap_nonneg _))

theorem leg_lt {i} (h : v < nNode) (hi : i < 2 * numPairs v) : legHalf v i / 2 < nHalf / 2 ∧ pEnd (pairOf v (i / 2)) (i % 2) < arity v :=
  ⟨by have := Known.pair v h (i / 2); rw [legHalf_def]; omega, (pair_kind h (mem_range.2 (by omega))).2.2 _ (by omega)⟩
structure Tail (v : ℕ) (x : ℕ → P) (sh : ℕ → ℕ) (T : ℝ) (f : P → ℝ) : Prop where
  node : v < nNode
  pos : 0 < denom v
  lt : ∀ i, sh i < 49
  zero : ∀ i < arity v, ∀ y, sup (y - x i) < edge 1 (sh i) → f y = 0
  le : ∀ y, |f y| ≤ (∑ i ∈ range (2 * numPairs v), legW v x sh i y) * (E (T - 1) / denom v)

theorem Tail.sum {f} (t : Tail v x sh T f) : Summable f ∧ |∑' y, f y| ≤ E (T - OFF) := by
  suffices h : ∀ A, ∑ y ∈ A, |f y| ≤ E (T - OFF) from have s := summable_of_sum_le (fun _ => abs_nonneg _) h
    ⟨s.of_abs, (norm_tsum_le_tsum_norm s.of_abs.norm).trans (s.tsum_le_of_sum_le h)⟩
  --> ⊢ ∀ (A : Finset P), ∑ y ∈ A, |f y| ≤ E (T - 2097152)
  intro A; have p := t.pos
  --> A : Finset P;  p : 0 < denom v
  grw [← sum_filter_ne_zero, sum_le_sum fun y _ => t.le y, ← sum_mul, sum_comm, sum_le_sum (g := fun i => 1.001 / E OFF * (E (legT v x sh i) * legU v x sh i))]
  --> ⊢ (∑ i ∈ range (2 * numPairs v), 1.001 / E 2097152 * (E ↑(legT v x sh i) * legU v x sh i)) * (E (T - 1) / ↑(denom v)) ≤ E (T - 2097152)
  · grw [← mul_sum, legU_sum, E_sub, E_sub, ← E_one_ge]; field_simp; /-> ⊢ 1.001 ≤ 1.002 -/ norm_num
  --> ⊢ ∀ i ∈ range (2 * numPairs v), ∑ x_1 ∈ A with |f x_1| ≠ 0, legW v x sh i x_1 ≤ 1.001 / E 2097152 * (E ↑(legT v x sh i) * legU v x sh i)
  intro i hi; have l := leg_lt t.node (mem_range.1 hi); have := legU_nonneg v x sh i
  --> i : ℕ;  hi : i ∈ range (2 * numPairs v)
  --> l : legHalf v i / 2 < nHalf / 2 ∧ pEnd (pairOf v (i / 2)) (i % 2) < arity v;  this : 0 ≤ legU v x sh i
  unfold legW; grw [← sum_mul, dens_sum (s := legX v sh i) (by omega) (t.lt _), E_sub, legT]; apply le_of_eq; /-> ⊢ 1.001 * (E ↑(tail (legHalf v i) (cel (legX v x (other i) - legX v x i)) (legX v sh i)) / E 2097152) * legU v x sh i = 1.001 / E 2097152 * (E ↑(tail (legHalf v i) (cel (legX v x (other i) - legX v x i)) (legX v sh i)) * legU v x sh i) -/ ring
  --> ⊢ ∀ y ∈ {x ∈ A | |f x| ≠ 0}, edge 1 (legX v sh i) ≤ sup (y - legX v x i)
  exact fun y k => not_lt.1 fun c => by simp [t.zero _ l.2 y c] at k

theorem Tail.of {f : P → ℝ} (h : v < nNode) (k : kind v = 2) (b : EnvOK v) (hx : Inj (arity v) x) (lt : ∀ i, sh i < 49)
    (hf : ∀ y, f y = 0 ∨ f y = summand v x y ∧ ∀ i, edge 1 (sh i) ≤ max 1 (sup (y - x i)))
    (hT : ∑ p ∈ range (numPairs v), pNum (pairOf v p) * (env pg v x + OFF - 8 + lse (legT v x sh (2 * p)) (legT v x sh (other (2 * p))) -
      Sealed.conv (pType (pairOf v p) * 320 + cel (x (pEnd (pairOf v p) 1) - x (pEnd (pairOf v p) 0)))) ≤ denom v * T) : Tail v x sh T f := by
  have p : 0 < denom v := by have := Known.sum v h; simp [k] at this; /-> this : numTerms v = 1 ∧ coef (term0 v) = 2 ∧ 0 < denom v ∧ numPairs v < 100 -/ omega
  refine ⟨h, p, lt, fun i hi y c => (hf y).elim id fun ⟨e, a⟩ => e.trans (if_neg fun n => n i hi ?_), fun y => ?_⟩
  --> i : ℕ;  hi : i < arity v;  y : P;  c : sup (y - x i) < edge 1 (sh i)
  --> x✝ : f y = summand v x y ∧ ∀ (i : ℕ), edge 1 (sh i) ≤ max 1 (sup (y - x i));  e : f y = summand v x y
  --> a : ∀ (i : ℕ), edge 1 (sh i) ≤ max 1 (sup (y - x i));  n : New (arity v) x y  ⊢ y = x i
  · have := a i; rw [← sub_eq_zero, ← sup_eq_zero]; /-> this : edge 1 (sh i) ≤ max 1 (sup (y - x i))  ⊢ sup (y - x i) = 0 -/ omega
  --> y : P  ⊢ |f y| ≤ (∑ i ∈ range (2 * numPairs v), legW v x sh i y) * (E (T - 1) / ↑(denom v))
  by_cases z : f y = 0
  --> z : f y = 0
  · rw [z, abs_zero]; unfold legW legU densAt dens; positivity
  --> z : ¬f y = 0
  have e := ((hf y).resolve_left z).1; rw [e, summand] at z ⊢; have n := (ite_ne_right_iff.1 z).1
  --> z : ¬(if New (arity v) x y then bodyF FP v (update x 4 y) else 0) = 0;  e : f y = summand v x y
  --> n : New (arity v) x y  ⊢ |if New (arity v) x y then bodyF FP v (update x 4 y) else 0| ≤ …
  rw [if_pos n, ← mul_div_assoc, le_div_iff₀' (by simpa), sum_pairs, sum_mul]
  --> ⊢ ↑(denom v) * |bodyF FP v (update x 4 y)| ≤ ∑ i ∈ range (numPairs v), (legW v x sh (2 * i) y + legW v x sh (other (2 * i)) y) * E (T - 1)
  refine (sum_bound pg h le_rfl b k hx n (fun p => T - 1 - lse (legT v x sh (2 * p)) (legT v x sh (other (2 * p))) +
    typeAl (pType (pairOf v p)) * kap (x (pEnd (pairOf v p) 1) - x (pEnd (pairOf v p) 0))) ?_).trans (sum_le_sum fun p hp => ?_)
  --> ⊢ ∑ p ∈ range (numPairs v), ↑(pNum (pairOf v p)) * (env pg v x + 5 * 0 - 9 + 2097152 - (T - 1 - ↑(lse (legT v x sh (2 * p)) (legT v x sh (other (2 * p)))) + ↑(typeAl (pType (pairOf v p))) * kap (x (pEnd (pairOf v p) 1) - x (pEnd (pairOf v p) 0))) - cnv pg (pType (pairOf v p)) (x (pEnd (pairOf v p) 0)) (x (pEnd (pairOf v p) 1))) ≤ 0
  · rw [← sub_nonpos, denom_def, Nat.cast_sum, sum_mul, ← sum_sub_distrib] at hT
    --> hT : ∑ x_1 ∈ range (numPairs v), (↑(pNum (pairOf v x_1)) * (env pg v x + 2097152 - 8 + ↑(lse (legT v x sh (2 * x_1)) (legT v x sh (other (2 * x_1)))) - ↑(conv (pType (pairOf v x_1) * 320 + cel (x (pEnd (pairOf v x_1) 1) - x (pEnd (pairOf v x_1) 0))))) - ↑(pNum (pairOf v x_1)) * T) ≤ 0
    convert hT using 2; simp only [cnv, pg]; /-> a✝ : x✝ ∈ range (numPairs v)  ⊢ (long) -/ ring
  --> p : ℕ;  hp : p ∈ range (numPairs v)
  --> ⊢ ↑(pNum (pairOf v p)) * E (T - 1 - ↑(lse (legT v x sh (2 * p)) (legT v x sh (other (2 * p)))) + ↑(typeAl (pType (pairOf v p))) * kap (x (pEnd (pairOf v p) 1) - x (pEnd (pairOf v p) 0)) - legs pg (pairOf v p) x y) ≤ (legW v x sh (2 * p) y + legW v x sh (other (2 * p)) y) * E (T - 1)
  have := legU_nonneg v x sh (2 * p); rw [mem_range] at hp
  --> hp : p < numPairs v;  this : 0 ≤ legU v x sh (2 * p)
  have l := @leg_lt v _ (2 * p) h (by omega); have m := @leg_lt v _ (other (2 * p)) h (by rw [other_def]; /-> l : legHalf v (2 * p) / 2 < nHalf / 2 ∧ pEnd (pairOf v (2 * p / 2)) (2 * p % 2) < arity v  ⊢ 2 * p + 1 - 2 * p % 2 * 2 < 2 * numPairs v -/ omega)
  --> l : legHalf v (2 * p) / 2 < nHalf / 2 ∧ pEnd (pairOf v (2 * p / 2)) (2 * p % 2) < arity v
  --> m : legHalf v (other (2 * p)) / 2 < nHalf / 2 ∧ pEnd (pairOf v (other (2 * p) / 2)) (other (2 * p) % 2) < arity v
  grw [legW, legW, legU_other, (other_spec _).1, legHalf_other, ← add_mul, legX, legX, ← pair_bound l.1 (n _ l.2) (n _ m.2), legU,
    show ∀ a b c d : ℝ, a * (b / c) * d = b * (a * d / c) by intros; ring, ← E_add, ← E_sub]
  rw [Nat.mul_div_right _ two_pos]; gcongr _ * E ?_; simp [legs, lgf, pg, leg, sum_range_succ, legHalf_def, other_def, sub_symm y, Nat.mul_add_div]; linarith

theorem both_eq (p) : lse (legT v x sh (2 * p)) (legT v x sh (other (2 * p))) =
    pairTail (pType (pairOf v p)) (cel (x (pEnd (pairOf v p) 1) - x (pEnd (pairOf v p) 0))) (sh (pEnd (pairOf v p) 0)) (sh (pEnd (pairOf v p) 1)) := by
  simp [legT, legX, legHalf_def, other_spec, pairTail_def, sub_symm (x (pEnd _ 0))]
theorem sum_env (h : v < nNode) (k : kind v = 2) (b : EnvOK v) (hx : Inj (arity v) x) :
    FP v x = ∑' y, summand v x y ∧ Summable (summand v x) ∧ |∑' y, summand v x y| ≤ E (env pg v x + OFF - OFF) := by
  refine ⟨by simp only [F_eq _ _ h, k, Set.mem_univ, true_and]; rfl, (Tail.of (sh := 0) h k b hx (by simp) (by simp [Known.edges]) ?_).sum⟩
  --> ⊢ ∑ p ∈ range (numPairs v), ↑(pNum (pairOf v p)) * (env pg v x + 2097152 - 8 + ↑(lse (legT v x 0 (2 * p)) (legT v x 0 (other (2 * p)))) - ↑(conv (pType (pairOf v p) * 320 + cel (x (pEnd (pairOf v p) 1) - x (pEnd (pairOf v p) 0))))) ≤ ↑(denom v) * (env pg v x + 2097152)
  rw [denom_def, Nat.cast_sum, sum_mul]; gcongr
  --> p : ℕ;  a✝ : p ∈ range (numPairs v)  ⊢ … - … ≤ env pg v x + 2097152
  have (t : ℕ) (d : P) : Sealed.conv (t * 320 + cel d) = pairTail t (cel d) 0 0 := by have := (cel_spec d).1; rw [conv_def]; /-> this : cel d < 320  ⊢ pairTail ((t * 320 + cel d) / 320) ((t * 320 + cel d) % 320) 0 0 = pairTail t (cel d) 0 0 -/ congr 1 <;> omega
  simp [both_eq, this]

theorem tail_ok (h : v < nNode) (k : kind v = 2) (b : EnvOK v) (hx : Inj (arity v) X) (r1 r2) :
    Tail v (fun i => pt (X i)) (fun i => shellOf r1 r2 (X i)) (tailL (envL v)⟪X⟫ v r1 r2)⟪X⟫ (outer r1 r2 (summand v fun i => pt (X i))) := by
  refine .of h k b (by simpa only [Inj, pt_inj.eq_iff]) (fun _ => shellOf_lt _) (fun y => ?_) ?_
  --> y : P
  --> ⊢ outer r1 r2 (summand v fun i => pt (X i)) y = 0 ∨ outer r1 r2 (summand v fun i => pt (X i)) y = summand v (fun i => pt (X i)) y ∧ ∀ (i : ℕ), edge 1 (shellOf r1 r2 (X i)) ≤ max 1 (sup (y - pt (X i)))
  · rw [outer]; split_ifs with c; swap; /-> c : ¬(¬InR r1 y ∧ ¬InR r2 y)  ⊢ 0 = 0 ∨ 0 = summand v (fun i => pt (X i)) y ∧ … -/ simp
    --> c : ¬InR r1 y ∧ ¬InR r2 y
    --> ⊢ summand v (fun i => pt (X i)) y = 0 ∨ summand v (fun i => pt (X i)) y = summand v (fun i => pt (X i)) y ∧ …
    refine .inr ⟨rfl, fun i => ?_⟩
    --> i : ℕ
    have := depth_le c.1 (X i); have := depth_le c.2 (X i); have e := Known.edges.2.2.2.1
    --> this✝ : depth r1 (X i) ≤ sup (y - pt (X i));  this : depth r2 (X i) ≤ sup (y - pt (X i))
    --> e : edge 1 0 = 1
    have (t n : ℕ) : edge 1 (floorIx 1 t n) ≤ max 1 n := by clear * - e; induction t <;> rw [floorIx_def] <;> grind
    grw [shellOf_def, shell_def, Known.shells _ (Nat.lt_succ_of_le (floorIx_spec 1 48 _).1) _ (Nat.lt_succ_of_le (min_le_left _ _)), this]; /-> ⊢ max 1 (max (depth r1 (X i)) (depth r2 (X i))) ≤ max 1 (sup (y - pt (X i))) -/ omega
  --> ⊢ ∑ p ∈ range (numPairs v), ↑(pNum (pairOf v p)) * ((env pg v fun i => pt (X i)) + 2097152 - 8 + ↑(lse (legT v (fun i => pt (X i)) (fun i => shellOf r1 r2 (X i)) (2 * p)) (legT v (fun i => pt (X i)) (fun i => shellOf r1 r2 (X i)) (other (2 * p)))) - ↑(conv (pType (pairOf v p) * 320 + cel (pt (X (pEnd (pairOf v p) 1)) - pt (X (pEnd (pairOf v p) 0)))))) ≤ ↑(denom v) * ↑…
  have p : 0 < denom v := by have := Known.sum v h; simp [k] at this; omega
  simp only [tailL_def]; grw [← Nat.cast_mul, ← Nat.lt_mul_div_succ _ p, Nat.cast_sum, env_le h]; gcongr with p hp
  --> p : ℕ;  hp : p ∈ range (numPairs v)  ⊢ (long)
  obtain ⟨e0, e1, -⟩ := Known.pair v h p (mem_range.1 hp); have a := (ar h).2
  --> e0 : pEnd (pairOf v p) 0 < arity v;  e1 : pEnd (pairOf v p) 1 < arity v;  a : arity v ≤ 4  ⊢ (long)
  have s {i} (hi : i < arity v) := (sel4_eq (fun i => if i < arity v then shellOf r1 r2 (X i) else 0) (hi.trans_le a)).trans (if_pos hi)
  --> s : ∀ {i : ℕ}, i < arity v → sel4 i (if 0 < arity v then shellOf r1 r2 (X 0) else 0) (if 1 < arity v then shellOf r1 r2 (X 1) else 0) (if 2 < arity v then shellOf r1 r2 (X 2) else 0) (if 3 < arity v then shellOf r1 r2 (X 3) else 0) = shellOf r1 r2 (X i)
  --> ⊢ (long)
  grw [s e0, s e1, sel4_eq X (by omega), sel4_eq X (by omega), Nat.cast_mul, ← sub_le_cast, cellOf_eq, both_eq]
  push_cast; linarith
end RN
namespace RN
open Finset Function Sealed
open scoped Classical

variable {V v s j i t q f a y u r1 r2 : ℕ} {X get : ℕ → ℕ}

abbrev px (s : ℕ) (X : ℕ → ℕ) (i : ℕ) : P := pt (anc s X i)
abbrev R1 (s j : ℕ) := rectA s j (rectB s j)
set_option hygiene false in
macro:max f:term:max "⟪" s:term:max j:term:max v:term:max "⟫'" : term => `($f $s $j $v r1 r2)
def pv (s v r1 r2 : ℕ) (X : ℕ → ℕ) := inAt r1 r2 (summand v (px s X))
def upTo (s j v : ℕ) (X : ℕ → ℕ) (i : ℕ) := ∑ k ∈ range ((j % max (segMul s) 1 * segParts s + i) * (rArea (R1 s j) + rArea (rectB s j)) / (max (segMul s) 1 * segParts s)), pv s v (R1 s j) (rectB s j) X k
def inW (get : ℕ → ℕ) (c far u : ℕ) (X : ℕ → ℕ) (y : ℕ) := (facW get (boostOf far u) ((facAddr get c far u)⟪X⟫ y) (recF u))⟪X⟫ y
def Rec (u : ℕ) : Prop := View (recF u) ∧ recOK u (recF u) = 1
def Rects (s j v r1 r2 : ℕ) : Prop := s ≠ 0 → kind v = 2 → R1 s j = r1 ∧ rectB s j = r2
def entVal (s j v : ℕ) (X : ℕ → ℕ) : ℝ := if segMul s = 0 then FP v (px s X) else let r1 := R1 s j; let r2 := rectB s j
  ∑ i ∈ Ico (partEdge s j 0 r1 r2) (partEdge s j 1 r1 r2), pv s v r1 r2 X i
def itemVal (s j v r1 r2 : ℕ) (X : ℕ → ℕ) (i : ℕ) : ℝ :=
  let k := itemKind⟪s j v⟫'⟪X⟫ i
  if k = 0 then 0 else if k = 1 then ∑' y, outer r1 r2 (summand v (px s X)) y else
  if k = 2 then entVal (segLink s) (j * segParts s + i) v X else termF FP v (itemTerm v i) (update (px s X) 4 (pt (itemPoint⟪s j v⟫' i)))
def Valid (get : ℕ → ℕ) (V : ℕ) : Prop :=
  get 0 = 0 ∧ ∀ {s j v X}, Ent s j v X → s ≠ 0 → v ≤ V → get (cell0 s + j) ≠ 0 → Good (get (cell0 s + j)) (entVal s j v X)
abbrev fv (f : ℕ) (X : ℕ → ℕ) (y : ℕ) := FP (fNode f) fun i => pt ((arg f i)⟪X⟫ y)
structure Fac (V f : ℕ) (X : ℕ → ℕ) (y : ℕ) : Prop extends View f where
  lt : fNode f < V
  twin : lastTwin (fNode f) ≤ V
  inj : Inj (arity (fNode f)) fun i => (arg f i)⟪X⟫ y

theorem Inj.pt {k} (h : Inj k X) : Inj k fun i => pt (X i) := by simpa only [Inj, pt_inj.eq_iff]
theorem unit_eq (e) : unit e = un (e / BIT * BIT) := by
  trans 2 ^ (e / BIT) / (2 ^ 240) ^ 2; /-> ⊢ unit e = 2 ^ (e / 134217728) / (2 ^ 240) ^ 2 -/ norm_num [unit_def, unitT_def]
  --> ⊢ 2 ^ (e / 134217728) / (2 ^ 240) ^ 2 = un (e / 134217728 * 134217728)
  rw [E_two, E_two, E_pow, ← E_sub, un, Nat.cast_mul]; push_cast; /-> ⊢ E (↑(e / 134217728) * 256 - 2 * (240 * 256)) = E (↑(e / 134217728) * 134217728 / 524288 - 122880) -/ ring_nf
theorem unit_of (l) : unit (unitOf l) = un (unitOf l) := by simp [unit_eq, unitOf_def]
theorem termWord_eq (c z far) : (termWord get c z far t)⟪X⟫ y = coefW t + ∑ q ∈ range 5, if tIn (termW t) q = 0 then ONE else inW get c far (z + 8 * tIn (termW t) q) X y := by
  simp only [termWord_def, sum_range_succ, sum_range_zero, zero_add, inW]
theorem inW_eq (g : get 0 = 0) {c l} (h : a = (recAddr c u)⟪X⟫ y) (k : l = envW ((facEnv (recF u))⟪X⟫ y + recW (u + 6))) :
    let w := if a < 2 then 0 else get (a / 2); (if 0 < w then w + a % 2 * 268435457 else l) = inW get c 0 u X y := by
  simp only [inW, facW_def, facAddr_def, keep_def, boostOf_def, true_or, if_true, ← h, ← k, pos_iff_ne_zero, ite_not]
  --> ⊢ (if (if a < 2 then 0 else get (a / 2)) = 0 then l else (if a < 2 then 0 else get (a / 2)) + a % 2 * 268435457) = if get (a / 2) = 0 then l else get (a / 2) + a % 2 * 268435457
  by_cases h : a < 2; simp [Nat.div_eq_of_lt h, g]; /-> h : ¬a < 2 -/ rw [if_neg h]
theorem partEdge_le (s j r1 r2) : partEdge s j 0 r1 r2 ≤ partEdge s j 1 r1 r2 := by simp only [partEdge_def, edgeAt_def]; gcongr; /-> ⊢ 0 ≤ 1 -/ simp
theorem add_sum {f : ℕ → ℕ} (h : a = u + ∑ q ∈ range i, f q) (k : y = f i) : a + y = u + ∑ q ∈ range (i + 1), f q := by rw [sum_range_succ]; /-> ⊢ a + y = u + (∑ x ∈ range i, f x + f i) -/ omega
theorem nearPart_ne (d) : 0 ≠ nearPart d := by rw [nearPart_def]; /-> ⊢ 0 ≠ d % 274877906944 / 4294967296 * 4294967296 + d % 64 + 9223372036854775808 -/ omega
theorem near_eq {n x d} (s : safe x ≠ 0) (h : d = nearPart d) (e : d = y + (9223372174293729312 - x)) :
    let k := nearKey (n / 4 * 8192 + (x / WW + x % WW) % 2 * 4096) d
    k / 16384 = n / 8 ∧ ∃ z, nearLoc (k % 16384) = faceOf 3 4611686019501129728 z 0 0 ∧ pt z = if n / 4 % 2 = 0 then rel (pt x) (pt y) else rel (pt y) (pt x) := by
  obtain ⟨a, b, p, rfl⟩ : ∃ a b, (a < 64 ∧ b < 64) ∧ d = a * WW + b + 9223372036854775808 := ⟨_, _, by clear * -; omega, h.trans (nearPart_def d)⟩
  --> ⊢ let k := nearKey … (a * 4294967296 + b + 9223372036854775808); …
  simp only [safe_def, ite_ne_right_iff, dif_xy] at s; clear h
  --> s : ((↑(x / 4294967296) - 1073741824).natAbs < 67108864 ∧ (↑(x % 4294967296) - 1073741824).natAbs < 67108864) ∧ 1 ≠ 0
  have q : pt y = ((pt x).1 + a - 32, (pt x).2 + b - 32) := by simp only [pt, xy, Prod.ext_iff]; /-> ⊢ ↑(y / 4294967296) - 1073741824 = ↑(x / 4294967296) - 1073741824 + ↑a - 32 ∧ ↑(y % 4294967296) - 1073741824 = ↑(x % 4294967296) - 1073741824 + ↑b - 32 -/ omega
  have r : ((pt x).1 + (pt x).2) % 2 = ((x / WW + x % WW) % 2 : ℕ) := by simp only [pt, xy]; /-> ⊢ (↑(x / 4294967296) - 1073741824 + (↑(x % 4294967296) - 1073741824)) % 2 = … -/ omega
  clear s e; generalize (x / WW + x % WW) % 2 = c at *; rw [q]; clear q; intro k
  --> c : ℕ;  r : ((pt x).1 + (pt x).2) % 2 = ↑c;  k : ℕ
  --> ⊢ k / 16384 = n / 8 ∧ ∃ z, … ∧ pt z = if n / 4 % 2 = 0 then rel (pt x) ((pt x).1 + ↑a - 32, (pt x).2 + ↑b - 32) else rel ((pt x).1 + ↑a - 32, (pt x).2 + ↑b - 32) (pt x)
  have : k = n / 4 * 8192 + c * 4096 + a * 64 + b := by simp only [k, nearKey_def]; /-> ⊢ n / 4 * 8192 + c * 4096 + ((a * 4294967296 + b + 9223372036854775808) / 67108864 % 4096 + (a * 4294967296 + b + 9223372036854775808) % 64) = … -/ omega
  clear_value k; refine ⟨by omega, _, nearLoc_def _, ?_⟩
  --> ⊢ pt (Sealed.flip (k % 16384 / 4096 + k % 16384 / 8192 * (1 + k % 16384 / 64 + k % 16384)) (k % 16384 / 64 % 64) * 4294967296 + Sealed.flip (k % 16384 / 8192) (k % 16384 % 64)) = …
  replace : k % 16384 = n / 4 % 2 * 8192 + c * 4096 + a * 64 + b := by omega
  generalize k % 16384 = k at *
  --> this : k = n / 4 % 2 * 8192 + c * 4096 + a * 64 + b
  --> ⊢ pt (Sealed.flip (k / 4096 + k / 8192 * (1 + k / 64 + k)) (k / 64 % 64) * 4294967296 + Sealed.flip (k / 8192) (k % 64)) = …
  rw [pt_mk _ (by rw [Sealed.flip_def]; split_ifs <;> omega), show k / 8192 = n / 4 % 2 by omega, show k / 64 % 64 = a by omega, show k % 64 = b by omega, show k / 4096 = n / 4 % 2 * 2 + c by omega, show k / 64 = n / 4 % 2 * 128 + c * 64 + a by omega]
  --> ⊢ xy (Sealed.flip (n / 4 % 2 * 2 + c + n / 4 % 2 * (1 + (n / 4 % 2 * 128 + c * 64 + a) + k)) a) (Sealed.flip (n / 4 % 2) b) = …
  rcases Nat.mod_two_eq_zero_or_one (n / 4) with m | m <;> simp [m, Sealed.flip_def, rel, xy] at this ⊢ <;> split_ifs <;> omega

variable [Known]

theorem Rec.env (h : Rec u) : (envY u (pairCells)⟪X⟫)⟪X⟫ y = envW ((facEnv (recF u))⟪X⟫ y + recW (u + 6)) := by
  obtain ⟨h, r⟩ := h; generalize recF u = f at *; simp only [recOK_def, ite_one, Nat.forall_lt_succ_right] at r; simp only [Nat.reduceAdd] at r
  --> f : ℕ;  h : View f  ⊢ … = envW (facEnv f (X 0) (X 1) (X 2) (X 3) y + recW (u + 6))
  have := decay_view ⟨pg.cell, 0, fun a b => ⟨(pg.symm a b).1, rfl⟩, fun a => ⟨(pg.self a).1, rfl⟩, pg.ne, by simp⟩ (x := fun i => pt ((sel i)⟪X⟫ y)) fun _ => h
  --> this : (SS fun a b => prf { cell := pg.cell, κ := 0, symm := ⋯, self := ⋯, ne := ⋯, nonneg := ⋯ } (facProf f a b) (pt (sel a (X 0) (X 1) (X 2) (X 3) y)) (pt (sel b (X 0) (X 1) (X 2) (X 3) y))) = if f = 0 then 0 else decay { cell := pg.cell, κ := 0, symm := ⋯, self := ⋯, ne := ⋯, nonneg := ⋯ } (fNode f) fun i => pt (sel (slot f i) (X 0) (X 1) (X 2) (X 3) y)
  have d (a) : facProf f a a = 0 := by simp [facProf_def]; intro _ i p j q; have := h.code.slot.2 i p j; /-> a✝ : ¬f = 0;  i : ℕ;  p : i < arity (fNode f);  j : ℕ;  q : j < i;  this : j < arity (fNode f) → slot f i = slot f j → i = j  ⊢ max (slot f i) (slot f j) = a → min (slot f i) (slot f j) = a → outP (fNode f) i j = 0 -/ omega
  have z (d) : lgP (cel d) = 0 := by rw [lgP_def]; /-> ⊢ (have p := cel d / 320; have c := cel d % 320; have old := fun j => if j < 320 then 65536 else if j < cel d then lgP j else 0; if cel d < 320 then 0 else if recipe p 7 = 0 then profRaw (recipe p 0 * 320 + c) else ∑ q ∈ range 5, old (recipe p q * 320 + c) + (4194304 - conv (recipe p 5 * 320 + c)) * recipe p 6 / recipe p 7 - 2097152 * recipe p 6 / recipe p 7 - 262144) = 0 -/ exact if_pos (cel_spec d).1
  have w (p d) : (if p = 0 then 0 else lgP (p * 320 + cel d)) = lgP (p * 320 + cel d) := by simp +contextual [z]
  have m (a d) : (a * 512 + cel d) / 512 = a ∧ (a * 512 + cel d) % 512 = cel d := by clear r; have := (cel_spec d).1; /-> this : cel d < 320 -/ omega
  have n (d) : cel d % 512 = cel d := by simpa using (m 0 d).2
  simp only [if_neg h.ne, SS, decay, prf, pg, Pi.zero_apply, mul_zero, add_zero, ← arg_def] at this; norm_cast at this
  --> this : ∑ x ∈ range 5, ∑ x_1 ∈ range (x + 1), lgP (facProf f x x_1 * 320 + cel (pt (sel x_1 (X 0) (X 1) (X 2) (X 3) y) - pt (sel x (X 0) (X 1) (X 2) (X 3) y))) = ∑ x ∈ range (arity (fNode f)), ∑ x_1 ∈ range x, lgP (outP (fNode f) x x_1 * 320 + cel (pt (arg f x_1 (X 0) (X 1) (X 2) (X 3) y) - pt (arg f x (X 0) (X 1) (X 2) (X 3) y)))
  rw [facEnv_def, envL_eq h.node fun i => (arg f i)⟪X⟫ y, ← this]; simp only [envY_def, ownEnv_def, cellOf_eq, w, threeFar_def, add_zero]
  rw [ite_eq_right_iff.2] <;> simp only [three_def, pairCells_def, cellOf_eq, show BIT = 512 * 512 * 512 from rfl, show 262144 = 512 * 512 from rfl, ← Nat.div_div_eq_div_mul, m, n]
  swap; /-> ⊢ recW (u + 3) = 0 → 0 = lgP (pid (recW (u + 3)) 0 * 320 + cel (pt (X 0) - pt (X 3))) + lgP (pid (recW (u + 3)) 1 * 320 + cel (pt (X 1) - pt (X 3))) + lgP (pid (recW (u + 3)) 2 * 320 + cel (pt (X 2) - pt (X 3))) -/ · simp +contextual [pid_def, z]
  simp [sum_range_succ, d, z, r, sel_def]; clear * -; apply congrArg; omega
theorem Rec.lin (g : get 0 = 0) {face : ℕ → ℕ} {b c z} (hf : ∀ m, face (b + m) = (faceFor c m)⟪X⟫) (r : i ≠ 0 → Rec (z + 8 * i) ∧ fMask (recF (z + 8 * i)) < 16) (e : j = i) :
    let h := if j = 0 then 0 else recW (z + (8 * j + 1)); let a := addr (h / 16) 0 (if j = 0 then 0 else face (b + h % 16)); let w := if a < 2 then 0 else get (a / 2)
    (if 0 < w then w + a % 2 * 268435457 else if j = 0 then ONE else envX (z + 8 * j) (pairCells)⟪X⟫) = if i = 0 then ONE else inW get c 0 (z + 8 * i) X 0 := by
  rw [e]; by_cases p : i = 0; /-> p : i = 0  ⊢ let h := if i = 0 then 0 else recW (z + (8 * i + 1)); let a := addr (h / 16) 0 (if i = 0 then 0 else face (b + h % 16)); let w := if a < 2 then 0 else get (a / 2); (if 0 < w then w + a % 2 * 268435457 else if i = 0 then 2882303761517117440 else envX (z + 8 * i) (pairCells (X 0) (X 1) (X 2) (X 3))) = … -/ simp [p, addr_def]
  --> p : ¬i = 0
  --> ⊢ let h := if i = 0 then 0 else recW (z + (8 * i + 1)); let a := addr (h / 16) 0 (if i = 0 then 0 else face (b + h % 16)); let w := if a < 2 then 0 else get (a / 2); (if 0 < w then w + a % 2 * 268435457 else if i = 0 then 2882303761517117440 else envX (z + 8 * i) (pairCells (X 0) (X 1) (X 2) (X 3))) = …
  obtain ⟨r, m⟩ := r p; have o := r.2; simp only [recOK_def, ite_one, m.not_ge, false_or, false_and, or_false] at o; simp only [if_neg p]
  --> r : Rec (z + 8 * i);  m : fMask (recF (z + 8 * i)) < 16
  --> o : recW (z + 8 * i + 1) = fRow (recF (z + 8 * i)) * 16 + fMask (recF (z + 8 * i)) % 16 ∧ recW (z + 8 * i + 5) = lgC (fNode (recF (z + 8 * i))) ∧ pid (recW (z + 8 * i + 2)) 2 = facProf (recF (z + 8 * i)) 1 0 ∧ (∀ a < 3, ∀ b < a + 2, pid (recW (z + 8 * i + (a + 2))) b = facProf (recF (z + 8 * i)) (a + 2) b) ∧ recW (z + 8 * i + 4) = 0 ∧ recW (z + 8 * i + 7) = 0
  --> ⊢ (long)
  refine inW_eq g ?_ (.trans (by simp [envX_def, envY_def, o.2.2.2.2.1, pid_def]) r.env)
  --> ⊢ addr (recW (z + (8 * i + 1)) / 16) 0 (face (b + recW (z + (8 * i + 1)) % 16)) = recAddr c (z + 8 * i) (X 0) (X 1) (X 2) (X 3) 0
  simp [recAddr_def, nearBase_def, o, nearPart_ne, slowAddr_def, faceTo_def, m, recFace_def, hf, ← add_assoc]; clear * -; congr 1; /-> ⊢ (fRow (recF (z + 8 * i)) * 16 + fMask (recF (z + 8 * i)) % 16) / 16 = fRow (recF (z + 8 * i)) -/ omega
theorem Rec.sum (g0 : get 0 = 0) {p p' : Prop} [Decidable p] [Decidable p'] {c z z'} (r : i ≠ 0 → Rec z' ∧ ¬fMask (recF z') < 16) (e : (p ↔ i ≠ 0) ∧ (p' ↔ i ≠ 0) ∧ (i ≠ 0 → z = z')) :
    let b := if p then (nearBase z)⟪X⟫ else 0; let l := if p ∧ b = 0 then (recFace c z)⟪X⟫ else 0
    let g := if 0 < b then (nearShift z)⟪X⟫ else if l = 0 then 0 else (rowFrame (recF z) l)⟪X⟫; let q := if l = 0 then 0 else rowFar l
    let u := if p' ∧ 0 < l then mapU q g y else 0; let e := extIn extT q u (if u = 0 then 0 else mapV q g y)
    let a := if 0 < e then addr (if l = 0 then 0 else fRow (rowView (recF z) l)) q e else if p' ∧ 0 < b then if y + g = nearPart (y + g) then nearA (nearKey b (y + g)) else (slowAddr c z)⟪X⟫ y else 0
    let w := if a < 2 then 0 else get (a / 2)
    (if 0 < w then w + a % 2 * 268435457 else if p' then (envY z (pairCells)⟪X⟫)⟪X⟫ y else ONE) = if i = 0 then ONE else inW get c 0 z' X y := by
  by_cases k : i = 0; /-> k : i = 0 -/ simp [e, k, extIn_def]
  --> k : ¬i = 0
  obtain ⟨r, m⟩ := r k; simp only [e.1, e.2.1, e.2.2 k, ne_eq, k, not_false_iff, if_true, if_false, true_and]
  --> r : Rec z';  m : ¬fMask (recF z') < 16  ⊢ (long)
  refine inW_eq g0 ?_ r.env
  by_cases b : (nearBase z')⟪X⟫ = 0; swap; /-> b : ¬nearBase z' (X 0) (X 1) (X 2) (X 3) = 0  ⊢ (long) -/ simp [b, recAddr_def, extIn_def, pos_iff_ne_zero]
  --> b : nearBase z' (X 0) (X 1) (X 2) (X 3) = 0  ⊢ (long)
  by_cases l : (recFace c z')⟪X⟫ = 0 <;> simp [b, l, recAddr_def, nearPart_ne, slowAddr_def, faceTo_def, m, rowFar_def, rowAddr_def, extAt_def]; /-> l : recFace c z' (X 0) (X 1) (X 2) (X 3) = 0  ⊢ 0 < extIn extT 0 0 0 → addr 0 0 (extIn extT 0 0 0) = 0 -/ simp [extIn_def]
  --> l : ¬recFace c z' (X 0) (X 1) (X 2) (X 3) = 0  ⊢ (long)
  generalize mapU _ _ _ = u; /-> u : ℕ  ⊢ (long) -/ by_cases c : u = 0 <;> simp +contextual [c, l, pos_iff_ne_zero, extIn_def _ _ 0, addr_def _ _ 0]

theorem Ent.anc (e : Ent s j v X) (hi : i < arity v) : anc s X i = X (Sealed.perm (segPerm s) i) :=
  sel4_eq _ ((perm_lt (ar e.node).2 e.perm hi).trans_le (ar e.node).2)
theorem Ent.inj' (e : Ent s j v X) : Inj (arity v) (RN.anc s X) := by simpa +contextual only [Inj, e.anc] using e.inj.perm (ar e.node).2 e.perm
theorem Ent.new (e : Ent s j v X) : New (arity v) (px s X) (pt y) ↔ New (arity v) X y := by
  have a := (ar e.node).2
  --> a : arity v ≤ 4
  simp +contextual only [New, pt_inj.ne_iff, e.anc]
  --> ⊢ (∀ i < arity v, y ≠ X (Sealed.perm (segPerm s) i)) ↔ ∀ i < arity v, y ≠ X i
  refine ⟨fun h i hi => ?_, fun h i hi => h _ (perm_lt a e.perm hi)⟩
  --> h : ∀ i < arity v, y ≠ X (Sealed.perm (segPerm s) i);  i : ℕ;  hi : i < arity v
  obtain ⟨k, b, rfl⟩ := ((Set.finite_Iio (arity v)).injOn_iff_bijOn_of_mapsTo fun _ => perm_lt a e.perm).1
    (fun i hi => Inj.perm (x := id) (by simp [Inj]) a e.perm i hi) |>.surjOn hi
  --> k : ℕ;  b : k ∈ Set.Iio (arity v);  hi : (fun x => Sealed.perm (segPerm s) x) k < arity v
  --> ⊢ y ≠ X ((fun x => Sealed.perm (segPerm s) x) k)
  exact h k b

theorem Ent.part (e : Ent s j v X) (hi : i < segParts s) : Ent (segLink s) (j * segParts s + i) v X ∧ segLink s ≠ 0 ∧ s ≠ 0 ∧ 
    entVal (segLink s) (j * segParts s + i) v X = upTo s j v X (i + 1) - upTo s j v X i := by
  have p := segParts_def s; simp only at p; split_ifs at p with c; swap; /-> c : ¬(0 < s ∧ segLink s ≠ s ∧ segMul (segLink s) % max (segMul s) 1 = 0 ∧ segLink s < nSeg ∧ segCls (segLink s) = segCls s ∧ segNode (segLink s) = segNode s ∧ segPerm (segLink s) = segPerm s ∧ segHint (segLink s) = segHint s);  p : segParts s = 0 -/ omega
  --> c : 0 < s ∧ segLink s ≠ s ∧ segMul (segLink s) % max (segMul s) 1 = 0 ∧ segLink s < nSeg ∧ segCls (segLink s) = segCls s ∧ segNode (segLink s) = segNode s ∧ segPerm (segLink s) = segPerm s ∧ segHint (segLink s) = segHint s
  --> p : segParts s = segMul (segLink s) / max (segMul s) 1
  generalize segLink s = t at *
  --> t : ℕ
  --> c : 0 < s ∧ t ≠ s ∧ segMul t % max (segMul s) 1 = 0 ∧ t < nSeg ∧ segCls t = segCls s ∧ segNode t = segNode s ∧ segPerm t = segPerm s ∧ segHint t = segHint s
  --> p : segParts s = segMul t / max (segMul s) 1
  --> ⊢ Ent t (j * segParts s + i) v X ∧ t ≠ 0 ∧ s ≠ 0 ∧ entVal t (j * segParts s + i) v X = …
  have u : segMul t ≠ 0 := fun h => by simp [p, h] at hi
  have t0 : t ≠ 0 := fun h => u (h ▸ Known.seg0.1)
  obtain ⟨-, a, b, d⟩ := e.seg c.1.ne'
  --> a : j < segSize s;  b : v = segNode s;  d : X = point (cfgOf s j)
  have m : max (segMul t) 1 = max (segMul s) 1 * segParts s := by rw [p, Nat.mul_div_cancel' (Nat.dvd_of_mod_eq_zero c.2.2.1)]; /-> ⊢ max (segMul t) 1 = segMul t -/ omega
  clear p; have l : (j * segParts s + i) / segParts s = j := Nat.div_eq_of_lt_le (by omega) (by linarith)
  have k : cfgOf t (j * segParts s + i) = cfgOf s j := by simp only [cfgOf_def, segCfg_def, c, m, mul_comm (max _ _), ← Nat.div_div_eq_div_mul, l]
  refine ⟨⟨e.node, e.inj, fun _ => ⟨c.2.2.2.1, ?_, by omega, k ▸ d⟩⟩, t0, c.1.ne', ?_⟩
  --> ⊢ j * segParts s + i < segSize t
  · simp [segSize_def, segCfg_def, c, m, ← mul_assoc] at a ⊢; /-> a : j < (clsFirst (segCls s + 1) - clsFirst (segCls s)) * max (segMul s) 1  ⊢ j * segParts s + i < (clsFirst (segCls s + 1) - clsFirst (segCls s)) * max (segMul s) 1 * segParts s -/ nlinarith
  --> ⊢ entVal t (j * segParts s + i) v X = upTo s j v X (i + 1) - upTo s j v X i
  rw [entVal, if_neg u, sum_Ico_eq_sub _ (partEdge_le ..)]
  --> ⊢ ∑ k ∈ range (partEdge t (j * segParts s + i) 1 (R1 t (j * segParts s + i)) (rectB t (j * segParts s + i))), pv t v (R1 t (j * segParts s + i)) (rectB t (j * segParts s + i)) X k - ∑ k ∈ range (partEdge t (j * segParts s + i) 0 (R1 t (j * segParts s + i)) (rectB t (j * segParts s + i))), pv t v (R1 t (j * segParts s + i)) (rectB t (j * segParts s + i)) X k = …
  simp only [upTo, pv, R1, rectA_def, rectB_def, k, c, partEdge_def, edgeAt_def, m, show px t X = px s X by unfold px RN.anc; simp only [c], mul_comm (max _ _), Nat.mod_mul, l, Nat.mul_add_mod_of_lt hi]
  ring_nf

theorem Ent.val_eq (e : Ent s j v X) (o : Rects⟪s j v⟫') (b : EnvOK v) (k0 : kind v ≠ 0) : entVal s j v X = ∑ i ∈ range itemCount⟪s j v⟫', itemVal s j v r1 r2 X i := by
  by_cases k : kind v = 2; swap
  --> k : ¬kind v = 2
  · have : segMul s = 0 := by have := e.seg; have := Known.seg0.1; have := fun h => (Known.seg s h).2.2.1; /-> this✝¹ : s ≠ 0 → s < nSeg ∧ j < segSize s ∧ v = segNode s ∧ X = point (cfgOf s j);  this✝ : segMul 0 = 0;  this : s < nSeg → segMul s = 0 ∨ kind (segNode s) = 2 -/ grind only
    simp [entVal, this, F_eq _ _ e.node, k, k0, itemCount_def, itemVal, itemKind_def, itemTerm_def, bodyF, termF, facF]
    congr! 4 with t ht q hq; have o := facOK e.node ht hq ‹_›
    --> t : ℕ;  ht : t ∈ range (numTerms v);  q : ℕ;  hq : q ∈ range 5;  a✝ : ¬tFac v (term0 v + t) q = 0
    --> o : FacOK v (tFac v (term0 v + t) q)
    --> ⊢ (F KP Set.univ (fNode (tFac v (term0 v + t) q)) fun i => px s X (slot (tFac v (term0 v + t) q) i)) = FP (fNode (tFac v (term0 v + t) q)) fun i => update (px s X) 4 (pt (itemPoint s j v r1 r2 t)) (slot (tFac v (term0 v + t) q) i)
    exact F_congr o.node fun i hi => ⟨trivial, (update_of_ne (by have := o.slots i hi; have := ar e.node; unfold Used at *; omega) ..).symm⟩
  --> k : kind v = 2
  obtain ⟨p, q, -⟩ := sum_env e.node k b e.inj'.pt
  --> p : (FP v fun i => pt (RN.anc s X i)) = ∑' (y : P), summand v (fun i => pt (RN.anc s X i)) y
  --> q : Summable (summand v fun i => pt (RN.anc s X i))
  rw [entVal, p, split_sum q r1 r2, itemCount_def, if_pos k, sum_range_succ]
  --> ⊢ (if segMul s = 0 then ∑ i ∈ range (rArea r1 + rArea r2), inAt r1 r2 (summand v fun i => pt (RN.anc s X i)) i + ∑' (y : P), outer r1 r2 (summand v fun i => pt (RN.anc s X i)) y else have r1 := R1 s j; have r2 := rectB s j; ∑ i ∈ Ico (partEdge s j 0 r1 r2) (partEdge s j 1 r1 r2), pv s v r1 r2 X i) = ∑ x ∈ range (sumCount s j r1 r2), itemVal s j v r1 r2 X x + itemVal s j v r1 r2 X (sumCount s j r1 r2)
  suffices h : ∑ i ∈ range (sumCount s j r1 r2), itemVal⟪s j v⟫' X i = ∑ i ∈ Ico (partEdge s j 0 r1 r2) (partEdge s j 1 r1 r2), pv s v r1 r2 X i by
    --> h : ∑ i ∈ range (sumCount s j r1 r2), itemVal s j v r1 r2 X i = ∑ i ∈ Ico (partEdge s j 0 r1 r2) (partEdge s j 1 r1 r2), pv s v r1 r2 X i
    rw [h]; split_ifs with m
    --> m : segMul s = 0
    --> ⊢ ∑ i ∈ range (rArea r1 + rArea r2), inAt r1 r2 (summand v fun i => pt (RN.anc s X i)) i + ∑' (y : P), outer r1 r2 (summand v fun i => pt (RN.anc s X i)) y = ∑ i ∈ Ico (partEdge s j 0 r1 r2) (partEdge s j 1 r1 r2), pv s v r1 r2 X i + itemVal s j v r1 r2 X (sumCount s j r1 r2)
    · simp [itemVal, itemKind_def, k, m, partEdge_def, edgeAt_def, Nat.mod_one, pv]
    --> m : ¬segMul s = 0
    --> ⊢ (have r1 := R1 s j; …) = ∑ i ∈ Ico (partEdge s j 0 r1 r2) (partEdge s j 1 r1 r2), pv s v r1 r2 X i + …
    · simp [itemVal, itemKind_def, k, show 1 - segMul s = 0 by omega, o (fun h => m (h ▸ Known.seg0.1)) k]
  by_cases z : segParts s = 0
  --> z : segParts s = 0
  · rw [sum_congr (f := itemVal _ _ _ _ _ _) rfl (g := fun i => pv s v r1 r2 X (partEdge s j 0 r1 r2 + i)) fun i hi => ?_]
    --> ⊢ ∑ i ∈ range (sumCount s j r1 r2), pv s v r1 r2 X (partEdge s j 0 r1 r2 + i) = …
    · simp [sumCount_def, z, sum_Ico_eq_sum_range]
    --> i : ℕ;  hi : i ∈ range (sumCount s j r1 r2)
    --> ⊢ itemVal s j v r1 r2 X i = pv s v r1 r2 X (partEdge s j 0 r1 r2 + i)
    have n := Known.sum v e.node; rw [if_pos k] at n
    --> n : numTerms v = 1 ∧ coef (term0 v) = 2 ∧ 0 < denom v ∧ numPairs v < 100
    simp only [itemVal, itemKind_def, k, z, (mem_range.1 hi).ne, skip_def, taken_eq (ar e.node), itemPoint_def, itemTerm_def, if_true,
      pv, inAt, summand, e.new, bodyF, n, sum_range_one]
    clear * -; grind
  --> z : ¬segParts s = 0
  have r (i hi) := (e.part (i := i) (mem_range.1 hi)).2.2
  --> r : ∀ i ∈ range (segParts s), s ≠ 0 ∧ entVal (segLink s) (j * segParts s + i) v X = upTo s j v X (i + 1) - upTo s j v X i
  rw [sumCount_def, if_neg z, sum_congr (f := itemVal _ _ _ _ _ _) rfl fun i hi => .trans ?_ (r i hi).2, sum_range_sub, sum_Ico_eq_sub _ (partEdge_le ..)]
  --> ⊢ upTo s j v X (segParts s) - upTo s j v X 0 = ∑ k ∈ range (partEdge s j 1 r1 r2), pv s v r1 r2 X k - ∑ k ∈ range (partEdge s j 0 r1 r2), pv s v r1 r2 X k
  · simp only [upTo, o (r 0 (by simp; omega)).1 k, partEdge_def, edgeAt_def, add_zero, ← Nat.add_one_mul, mul_right_comm _ (segParts s), Nat.mul_div_mul_right _ _ (Nat.pos_of_ne_zero z)]
  --> i : ℕ;  hi : i ∈ range (segParts s)
  --> ⊢ itemVal s j v r1 r2 X i = entVal (segLink s) (j * segParts s + i) v X
  · simp [itemVal, itemKind_def, k, sumCount_def, z, (mem_range.1 hi).ne, pos_iff_ne_zero]

theorem Ent.input (e : Ent s j v X) (ht : t ∈ range (numTerms v)) (q) (hq : q ∈ range 5 := by simp) :
    let i := tIn (termW (term0 v + t)) q; let u := recOf v (segPerm s) + 8 * i; let f := tFac v (term0 v + t) q
    (i = 0 ↔ f = 0) ∧ recF u = turn (segPerm s) f ∧ (i ≠ 0 → Rec u ∧ (fMask (recF u) < 16 ↔ kind v ≠ 2)) := by
  intro i u f; have p := e.perm.trans_le (fact_spec (ar e.node).2).2.1
  --> i u f : ℕ;  p : segPerm s < 24
  --> ⊢ (i = 0 ↔ f = 0) ∧ recF u = turn (segPerm s) f ∧ (i ≠ 0 → Rec u ∧ (fMask (recF u) < 16 ↔ kind v ≠ 2))
  have r : recAt u i (turn _ _) = 1 := Known.record v e.node _ e.perm _ ((Known.term v e.node t (mem_range.1 ht)).1 q (mem_range.1 hq))
  --> r : recAt u i (turn (segPerm s) (fac (in0 v + i))) = 1
  rw [← show f = _ from tFac_def .., recAt_def, ite_one] at r; rw [Rec, recF_def, r.1]; replace r := r.2
  --> r : if turn (segPerm s) f = 0 then i = 0 else 0 < i ∧ recOK u (turn (segPerm s) f) = 1
  --> ⊢ (i = 0 ↔ f = 0) ∧ turn (segPerm s) f = turn (segPerm s) f ∧ (i ≠ 0 → (View (turn (segPerm s) f) ∧ recOK u (turn (segPerm s) f) = 1) ∧ (fMask (turn (segPerm s) f) < 16 ↔ kind v ≠ 2))
  by_cases z : f = 0; simp [z, (Known.turn _ p).1] at r ⊢; /-> z : f = 0;  r : i = 0  ⊢ i = 0 ∧ (¬i = 0 → (View 0 ∧ recOK u 0 = 1) ∧ (fMask 0 < 16 ↔ ¬kind v = 2)) -/ simp [r]
  --> z : ¬f = 0
  have o : FacOK v f := facOK e.node ht hq z; obtain ⟨a, -, b, -⟩ := o.turn p
  --> a : View (turn (segPerm s) f);  b : fMask (turn (segPerm s) f) / 16 = fMask f / 16
  rw [if_neg a.ne] at r; rw [o.mask, used_four e.node] at b; /-> r : 0 < i ∧ recOK u (turn (segPerm s) f) = 1;  b : fMask (turn (segPerm s) f) / 16 = if kind v = 2 then 1 else 0 -/ exact ⟨by omega, rfl, fun _ => ⟨⟨a, r.2⟩, by split_ifs at b <;> omega⟩⟩
theorem Ent.fac (e : Ent s j v X) (hV : v ≤ V) (o : FacOK v f) (hy : kind v = 2 → New (arity v) X y) :
    Fac V (Sealed.turn (segPerm s) f) X y ∧ fNode (Sealed.turn (segPerm s) f) = fNode f ∧
    facF FP f (update (px s X) 4 (pt y)) = fv (Sealed.turn (segPerm s) f) X y := by
  have ⟨_, a4, _, _⟩ := Known.node v e.node
  --> left✝¹ : 0 < arity v;  a4 : arity v ≤ 4;  left✝ : kind v < 4
  --> right✝ : parity v < 2 ∧ 44 ≤ degree v ∧ degree v ≤ 2000 ∧ Sealed.inner v + arity v ≤ 8
  obtain ⟨a, b, -, c⟩ := o.turn (e.perm.trans_le (fact_spec a4).2.1)
  --> a : View (turn (segPerm s) f);  b : fNode (turn (segPerm s) f) = fNode f
  --> c : ∀ i < arity (fNode f), slot (turn (segPerm s) f) i = Sealed.perm (segPerm s) (slot f i)
  have k (i) (hi : i < arity (fNode f)) : pt ((arg (Sealed.turn (segPerm s) f) i)⟪X⟫ y) = update (px s X) 4 (pt y) (slot f i) := by
    have p := (Known.perm _ (by omega) _ e.perm _ (o.code.slot.1 i hi)).1
    --> p : if slot f i < arity v then Sealed.perm (segPerm s) (slot f i) < arity v else Sealed.perm (segPerm s) (slot f i) = slot f i
    rw [arg_def, c i hi]; rcases o.slots i hi with u | u
    --> u : slot f i < arity v
    --> ⊢ pt (sel (Sealed.perm (segPerm s) (slot f i)) (X 0) (X 1) (X 2) (X 3) y) = update (px s X) 4 (pt y) (slot f i)
    · rw [if_pos u] at p; /-> p : Sealed.perm (segPerm s) (slot f i) < arity v -/ rw [sel_eq _ _ (by omega), update_of_ne (by omega), update_of_ne (by omega), px, e.anc u]
    --> u : slot f i = 4 ∧ kind v = 2
    --> ⊢ pt (sel (Sealed.perm (segPerm s) (slot f i)) (X 0) (X 1) (X 2) (X 3) y) = update (px s X) 4 (pt y) (slot f i)
    · rw [if_neg (by omega)] at p; rw [p]; /-> p : Sealed.perm (segPerm s) (slot f i) = slot f i  ⊢ pt (sel (slot f i) (X 0) (X 1) (X 2) (X 3) y) = update (px s X) 4 (pt y) (slot f i) -/ simp [u, sel_def]
  have : InjU v (update (px s X) 4 (pt y)) := by
    by_cases k : kind v = 2; /-> k : kind v = 2 -/ exact e.inj'.pt.sum e.node (e.new.2 (hy k))
    --> k : ¬kind v = 2
    refine Inj.lin (fun i a j b => ?_) k; rw [update_of_ne (by omega), update_of_ne (by omega)]; /-> e : Ent s j✝ v X;  i : ℕ;  a : i < arity v;  b : j < arity v  ⊢ px s X i = px s X j → i = j -/ exact e.inj'.pt i a j b
  refine ⟨⟨a, by have := o.lt; omega, by have := o.twin; rw [b]; omega, ?_⟩, b, ?_⟩
  --> ⊢ Inj (arity (fNode (turn (segPerm s) f))) fun i => arg (turn (segPerm s) f) i (X 0) (X 1) (X 2) (X 3) y
  · simpa +contextual only [Inj, b, ← k, pt_inj.eq_iff] using o.inj this
  --> ⊢ facF FP f (update (px s X) 4 (pt y)) = fv (turn (segPerm s) f) X y
  · rw [facF, if_neg o.ne, fv, b]; /-> ⊢ (FP (fNode f) fun i => update (px s X) 4 (pt y) (slot f i)) = FP (fNode f) fun i => pt (arg (turn (segPerm s) f) i (X 0) (X 1) (X 2) (X 3) y) -/ exact F_congr o.node fun i hi => ⟨trivial, (k i hi).symm⟩
theorem Ent.kinds (e : Ent s j v X) (hi : i < itemCount⟪s j v⟫') {k} (h : itemKind⟪s j v⟫'⟪X⟫ i = k) :
    k = 0 ∨ k = 1 ∧ kind v = 2 ∨ k = 2 ∧ kind v = 2 ∧ i < segParts s ∨
    k = 3 ∧ (if kind v = 2 then 0 else i) ∈ range (numTerms v) ∧ (kind v = 2 → New (arity v) X (itemPoint⟪s j v⟫' i)) := by
  have := Known.sum v e.node
  --> this : if kind v = 2 then numTerms v = 1 ∧ coef (term0 v) = 2 ∧ 0 < denom v ∧ numPairs v < 100 else numPairs v = 0
  rw [itemKind_def, skip_def, taken_eq (ar e.node)] at h; rw [itemCount_def] at hi; /-> hi : i < if kind v = 2 then sumCount s j r1 r2 + 1 else numTerms v;  h : (if kind v = 2 then if i = sumCount s j r1 r2 then 1 - segMul s else if 0 < segParts s then 2 else if (if rArea r1 ≤ partEdge s j 0 r1 r2 + i ∧ 0 < depth r1 (itemPoint s j v r1 r2 i) then 1 else if New (arity v) X (itemPoint s j v r1 r2 i) then 0 else 1) = 1 then 0 else 3 else 3) = k -/ grind [sumCount_def]

theorem Ent.lin_item (e : Ent s j v X) (g : get 0 = 0) (k : kind v ≠ 2) (hi : i ∈ range (numTerms v)) {face : ℕ → ℕ} {b} (hf : ∀ m, face (b + m) = (faceFor (cfgFor s j) m)⟪X⟫) :
    linItem get face b (recOf v (segPerm s)) (pairCells)⟪X⟫ (term0 v) i = (itemWord get 0)⟪s j v⟫'⟪X⟫ i := by
  simp only [itemWord_def, itemKind_def, itemTerm_def, itemPoint_def, k, if_false, Nat.reduceEqDiff, termWord_eq, linItem_def]
  iterate 5 refine add_sum ?_ (Rec.lin g hf (fun h => ((e.input hi _).2.2 h).imp_right (·.2 k)) (by simp [tIn_def, sel_def]))
  --> ⊢ coefW (term0 v + i) = coefW (term0 v + i) + ∑ q ∈ range 0, if tIn (termW (term0 v + i)) q = 0 then 2882303761517117440 else inW get (cfgFor s j) 0 (recOf v (segPerm s) + 8 * tIn (termW (term0 v + i)) q) X 0
  simp
theorem Ent.sum_item (e : Ent s j v X) (g : get 0 = 0) (k2 : kind v = 2) :
    (sumItem get (cfgFor s j) (recOf v (segPerm s)) (pairCells)⟪X⟫)⟪s j v⟫'⟪X⟫ i = (itemWord get 0)⟪s j v⟫'⟪X⟫ i := by
  rewrite [sumItem_def, itemWord_def, itemKind_def, if_pos k2, itemPoint_def, if_pos k2]
  by_cases a : i = sumCount s j r1 r2
  --> a : i = sumCount s j r1 r2  ⊢ (long)
  · refine (if_pos a).trans ?_; rw [if_pos a]; cases segMul s <;> simp
  --> a : ¬i = sumCount s j r1 r2  ⊢ (long)
  refine (if_neg a).trans ?_
  by_cases b : 0 < segParts s; /-> b : 0 < segParts s  ⊢ (long) -/ exact (if_pos b).trans (by simp [a, b])
  --> b : ¬0 < segParts s  ⊢ (long)
  by_cases c : (skip r1 (partEdge s j 0 r1 r2 + i) (arity v) (pointAt r1 r2 (partEdge s j 0 r1 r2 + i)))⟪X⟫ = 1
  --> c : skip r1 (partEdge s j 0 r1 r2 + i) (arity v) (pointAt r1 r2 (partEdge s j 0 r1 r2 + i)) (X 0) (X 1) (X 2) (X 3) = 1
  --> ⊢ (long)
  · exact (if_neg b).trans ((if_pos (if_pos (.inr c))).trans (by simp [a, b, c]))
  --> c : ¬skip r1 (partEdge s j 0 r1 r2 + i) (arity v) (pointAt r1 r2 (partEdge s j 0 r1 r2 + i)) (X 0) (X 1) (X 2) (X 3) = 1
  --> ⊢ (long)
  have u := Known.sum v e.node; rw [if_pos k2] at u
  --> u : numTerms v = 1 ∧ coef (term0 v) = 2 ∧ 0 < denom v ∧ numPairs v < 100  ⊢ (long)
  simp only [a, show segParts s = 0 by omega, c, if_true, if_false, lt_irrefl, or_false, Nat.add_one_ne_zero, Nat.reduceEqDiff, termWord_eq, itemTerm_def, k2, Nat.add_zero (pointAt _ _ _)]
  iterate 5
    refine add_sum ?_ (Rec.sum g (fun h => ((e.input (by simp [u]) _).2.2 h).imp_right fun h k => h.1 k k2) (by
      rw [add_zero, (Known.inputs v e.node).neg_resolve_left k2 _ (by simp)]; clear * -; split_ifs <;> omega))
  --> ⊢ 2882303761517117440 = coefW (term0 v + 0) + ∑ q ∈ range 0, if tIn (termW (term0 v + 0)) q = 0 then 2882303761517117440 else inW get (cfgFor s j) 0 (recOf v (segPerm s) + 8 * tIn (termW (term0 v + 0)) q) X (pointAt r1 r2 (partEdge s j 0 r1 r2 + i))
  simp [coefW_def, intW_def, u]

variable [Tested]

theorem Ent.addr (e : Ent s j v X) (h : Rec u) (far) : Addr ((facAddr get (cfgFor s j) far u)⟪X⟫ y) (fNode (recF u)) (fv (recF u) X y) := by
  rw [facAddr_def, keep_def]; split_ifs with c; swap; /-> c : ¬(far = 0 ∨ facW get 0 (recAddr (cfgFor s j) u (X 0) (X 1) (X 2) (X 3) y) (recF u) (X 0) (X 1) (X 2) (X 3) y ≤ envW (facEnv (recF u) (X 0) (X 1) (X 2) (X 3) y))  ⊢ Addr 0 (fNode (recF u)) (fv (recF u) X y) -/ exact .zero
  --> c : far = 0 ∨ facW get 0 (recAddr (cfgFor s j) u (X 0) (X 1) (X 2) (X 3) y) (recF u) (X 0) (X 1) (X 2) (X 3) y ≤ envW (facEnv (recF u) (X 0) (X 1) (X 2) (X 3) y)
  --> ⊢ Addr (recAddr (cfgFor s j) u (X 0) (X 1) (X 2) (X 3) y) (fNode (recF u)) (fv (recF u) X y)
  clear c; rw [recAddr_def, slowAddr_def, recFace_def]; extract_lets b d; split_ifs with c; swap; /-> b d : ℕ;  c : ¬d = nearPart d  ⊢ Addr (faceTo (faceFor (cfgFor s j) (fMask (recF u) % 16) (X 0) (X 1) (X 2) (X 3)) (recF u) (X 0) (X 1) (X 2) (X 3) y) (fNode (recF u)) (fv (recF u) X y) -/ exact face_addr h.1 e.face y
  --> b d : ℕ;  c : d = nearPart d  ⊢ Addr (nearA (nearKey b d)) (fNode (recF u)) (fv (recF u) X y)
  have p : 0 < b := by_contra fun k => nearPart_ne d ((if_neg k).symm.trans c)
  have q : b = _ := nearBase_def ..; have w : d = _ := if_pos p; clear_value d b
  --> q : b = have n := recW (u + 7); have x := sel4 (n % 4) (X 0) (X 1) (X 2) (X 3); if n = 0 ∨ safe x = 0 then 0 else n / 4 * 8192 + (x / 4294967296 + x % 4294967296) % 2 * 4096
  --> w : d = y + nearShift u (X 0) (X 1) (X 2) (X 3)
  simp only at q; split_ifs at q with n; /-> n : recW (u + 7) = 0 ∨ safe (sel4 (recW (u + 7) % 4) (X 0) (X 1) (X 2) (X 3)) = 0;  q : b = 0 -/ omega
  --> n : ¬(recW (u + 7) = 0 ∨ safe (sel4 (recW (u + 7) % 4) (X 0) (X 1) (X 2) (X 3)) = 0)
  --> q : b = recW (u + 7) / 4 * 8192 + (sel4 (recW (u + 7) % 4) (X 0) (X 1) (X 2) (X 3) / 4294967296 + sel4 (recW (u + 7) % 4) (X 0) (X 1) (X 2) (X 3) % 4294967296) % 2 * 4096
  obtain ⟨h, r⟩ := h; simp only [recOK_def, ite_one] at r; generalize recF u = f at *; rw [nearShift_def] at w; generalize recW (u + 7) = k at *
  --> f : ℕ;  h : View f;  k : ℕ;  w : d = y + (9223372174293729312 - sel4 (k % 4) (X 0) (X 1) (X 2) (X 3))
  --> n : ¬(k = 0 ∨ safe (sel4 (k % 4) (X 0) (X 1) (X 2) (X 3)) = 0)
  --> q : b = k / 4 * 8192 + (sel4 (k % 4) (X 0) (X 1) (X 2) (X 3) / 4294967296 + sel4 (k % 4) (X 0) (X 1) (X 2) (X 3) % 4294967296) % 2 * 4096
  --> r : recW (u + 1) = fRow f * 16 + fMask f % 16 ∧ recW (u + 5) = lgC (fNode f) ∧ pid (recW (u + 2)) 2 = facProf f 1 0 ∧ (∀ a < 3, ∀ b < a + 2, pid (recW (u + (a + 2))) b = facProf f (a + 2) b) ∧ (16 ≤ fMask f ∨ recW (u + 4) = 0) ∧ (k = 0 ∨ 16 ≤ fMask f ∧ nearNode (k / 8) = fNode f ∧ arity (fNode f) = 2 ∧ fMask (plain (fNode f)) = 3 ∧ slot f (k / 4 % 2) = k % 4 ∧ slot f (1 - k / 4 % 2) = 4)
  --> ⊢ Addr (nearA (nearKey b d)) (fNode f) (fv f X y)
  obtain ⟨-, r1, r2, r3, r4⟩ := r.2.2.2.2.2.resolve_left (not_or.1 n).1
  --> r1 : nearNode (k / 8) = fNode f;  r2 : arity (fNode f) = 2;  r3 : fMask (plain (fNode f)) = 3
  --> r4 : slot f (k / 4 % 2) = k % 4 ∧ slot f (1 - k / 4 % 2) = 4
  obtain ⟨k1, z, k2, k3⟩ := near_eq (n := k) (not_or.1 n).2 c w
  --> k1 : nearKey (k / 4 * 8192 + (sel4 (k % 4) (X 0) (X 1) (X 2) (X 3) / 4294967296 + sel4 (k % 4) (X 0) (X 1) (X 2) (X 3) % 4294967296) % 2 * 4096) d / 16384 = k / 8
  --> z : ℕ
  --> k2 : nearLoc (nearKey (k / 4 * 8192 + (sel4 (k % 4) (X 0) (X 1) (X 2) (X 3) / 4294967296 + sel4 (k % 4) (X 0) (X 1) (X 2) (X 3) % 4294967296) % 2 * 4096) d % 16384) = faceOf 3 4611686019501129728 z 0 0
  --> k3 : pt z = if k / 4 % 2 = 0 then rel (pt (sel4 (k % 4) (X 0) (X 1) (X 2) (X 3))) (pt y) else rel (pt y) (pt (sel4 (k % 4) (X 0) (X 1) (X 2) (X 3)))
  rw [nearA_def, q, k1, k2, r1, ← r3, ← plainAddr_def, fv, FP_rel h.node r2.le]
  --> ⊢ Addr (plainAddr (fNode f) z) (fNode f) (FP (fNode f) fun i => if i = 0 then 0 else rel (pt (arg f 0 (X 0) (X 1) (X 2) (X 3) y)) (pt (arg f (arity (fNode f) - 1) (X 0) (X 1) (X 2) (X 3) y)))
  convert plain_addr h.node r2.le z using 1; refine F_congr h.node fun i hi => ⟨trivial, ?_⟩
  --> i : ℕ;  hi : i < arity (fNode f)
  --> ⊢ (if i = 0 then 0 else …) = pt (arg (plain (fNode f)) i 4611686019501129728 z 0 0 0)
  have : (sel (k % 4))⟪X⟫ y = (sel4 (k % 4))⟪X⟫ := by clear * -; rw [sel_def, sel4_def]; /-> ⊢ (if k % 4 < 2 then if k % 4 = 0 then X 0 else X 1 else if k % 4 = 2 then X 2 else if k % 4 = 3 then X 3 else y) = if k % 4 < 2 then if k % 4 = 0 then X 0 else X 1 else if k % 4 = 2 then X 2 else X 3 -/ split_ifs <;> omega
  simp only [arg_def, (plain_spec h.node r2.le).2.2.2 i hi, sel_def i, if_pos (r2 ▸ hi), apply_ite pt, k3, r2]; clear * - r4 this
  --> ⊢ (if i = 0 then 0 else rel (pt (sel (slot f 0) (X 0) (X 1) (X 2) (X 3) y)) (pt (sel (slot f (2 - 1)) (X 0) (X 1) (X 2) (X 3) y))) = if i = 0 then pt 4611686019501129728 else if k / 4 % 2 = 0 then rel (pt (sel4 (k % 4) (X 0) (X 1) (X 2) (X 3))) (pt y) else rel (pt y) (pt (sel4 (k % 4) (X 0) (X 1) (X 2) (X 3)))
  refine ite_congr rfl (by simp [pt, xy, Prod.ext_iff]) fun _ => ?_
  --> x✝ : ¬i = 0
  --> ⊢ rel (pt (sel (slot f 0) (X 0) (X 1) (X 2) (X 3) y)) (pt (sel (slot f (2 - 1)) (X 0) (X 1) (X 2) (X 3) y)) = if k / 4 % 2 = 0 then rel (pt (sel4 (k % 4) (X 0) (X 1) (X 2) (X 3))) (pt y) else rel (pt y) (pt (sel4 (k % 4) (X 0) (X 1) (X 2) (X 3)))
  rcases Nat.mod_two_eq_zero_or_one (k / 4) with m | m <;> simp [m] at r4 <;> simp [m, r4, this, sel_def 4]

variable (g : Valid get V) (b : EnvOK V)
include g b

theorem facW_in {n} (o : Fac V f X y) (h : Addr a (fNode f) (fv f X y)) : (facW get n a f)⟪X⟫ y % LU ≤ LAM + 1 ∧ In 1 ((facW get n a f)⟪X⟫ y) (fv f X y) := by
  simp only [facW_def]; split_ifs with z
  --> z : get (a / 2) = 0
  --> ⊢ envW (facEnv f (X 0) (X 1) (X 2) (X 3) y + n) % 268435456 ≤ 53000000 + 1 ∧ In 1 (envW (facEnv f (X 0) (X 1) (X 2) (X 3) y + n)) (fv f X y)
  · simp only [envW_mod, In, centred (envW_mod _).ge, sub_zero, Nat.le_succ, true_and]
    --> ⊢ |fv f X y| ≤ mag 1 (envW (facEnv f (X 0) (X 1) (X 2) (X 3) y + n))
    grw [fv, b _ o.lt _ o.inj.pt, env_le o.node, ← envW_ge, ← Nat.le_add_right _ n, facEnv_def, add_zero]
  --> z : ¬get (a / 2) = 0
  --> ⊢ (get (a / 2) + a % 2 * 268435457) % 268435456 ≤ 53000000 + 1 ∧ In 1 (get (a / 2) + a % 2 * 268435457) (fv f X y)
  obtain ⟨s, j, u, Y, e, s0, p, m, l, -, q⟩ := h fun e => z (e ▸ g.1)
  --> s j u : ℕ;  Y : ℕ → ℕ;  e : Ent s j u Y;  s0 : s ≠ 0;  p : a / 2 = cell0 s + j;  m : segMul s = 0
  --> l : u ≤ lastTwin (fNode f);  q : fv f X y = (-1) ^ a * FP u fun i => pt (anc s Y i)
  obtain ⟨c, d⟩ := g.2 e s0 (l.trans o.twin) (p ▸ z)
  --> c : get (cell0 s + j) % 268435456 ≤ 53000000;  d : In 1 (get (cell0 s + j)) (entVal s j u Y)
  rw [entVal, if_pos m] at d; rw [p, q, neg_one_pow_eq]
  --> d : In 1 (get (cell0 s + j)) (FP u (px s Y))
  --> ⊢ (get (cell0 s + j) + a % 2 * 268435457) % 268435456 ≤ 53000000 + 1 ∧ In 1 (get (cell0 s + j) + a % 2 * 268435457) ((if a % 2 = 0 then 1 else -1) * FP u fun i => pt (anc s Y i))
  rcases Nat.mod_two_eq_zero_or_one a with k | k <;> refine ⟨by rw [k]; clear * - c; omega, ?_⟩
  --> k : a % 2 = 0
  --> ⊢ In 1 (get (cell0 s + j) + a % 2 * 268435457) ((if a % 2 = 0 then 1 else -1) * FP u fun i => pt (anc s Y i))
  exacts [by simpa [k], by simpa [k] using d.mul In_neg (by omega)]
theorem Ent.fac_in (e : Ent s j v X) (hV : v ≤ V) (ht : t ∈ range (numTerms v)) (hy : kind v = 2 → New (arity v) X y) (far) {w : ℕ → ℕ}
    (hw : ∀ q, w q = if tIn (termW (term0 v + t)) q = 0 then ONE else inW get (cfgFor s j) far (recOf v (segPerm s) + 8 * tIn (termW (term0 v + t)) q) X y)
    (n) (hn : n ≤ 5) : (coefW (term0 v + t) + ∑ q ∈ range n, w q) % LU ≤ 2 ^ 20 + n * (LAM + 1) ∧ (n < 5 → w n % LU ≤ LAM + 1) ∧
    In (n + 1) (coefW (term0 v + t) + ∑ q ∈ range n, w q) (coefR (coef (term0 v + t)) * ∏ q ∈ range n, facF FP (tFac v (term0 v + t) q) (update (px s X) 4 (pt y))) := by
  have k (q) (hq : q < 5) : w q % LU ≤ LAM + 1 ∧ In 1 (w q) (facF FP (tFac v (term0 v + t) q) (update (px s X) 4 (pt y))) := by
    obtain ⟨r1, r2, r3⟩ := e.input ht q (mem_range.2 hq)
    --> r1 : tIn (termW (term0 v + t)) q = 0 ↔ tFac v (term0 v + t) q = 0
    --> r2 : recF (recOf v (segPerm s) + 8 * tIn (termW (term0 v + t)) q) = turn (segPerm s) (tFac v (term0 v + t) q)
    --> r3 : tIn (termW (term0 v + t)) q ≠ 0 → Rec (recOf v (segPerm s) + 8 * tIn (termW (term0 v + t)) q) ∧ (fMask (recF (recOf v (segPerm s) + 8 * tIn (termW (term0 v + t)) q)) < 16 ↔ kind v ≠ 2)
    simp only [hw, r1]; split_ifs with z; /-> z : tFac v (term0 v + t) q = 0  ⊢ 2882303761517117440 % 268435456 ≤ 53000000 + 1 ∧ In 1 2882303761517117440 … -/ simp [facF, z, In, one_word]
    --> z : ¬tFac v (term0 v + t) q = 0
    --> ⊢ inW get (cfgFor s j) far (recOf v (segPerm s) + 8 * tIn (termW (term0 v + t)) q) X y % 268435456 ≤ 53000000 + 1 ∧ In 1 (inW get (cfgFor s j) far (recOf v (segPerm s) + 8 * tIn (termW (term0 v + t)) q) X y) …
    obtain ⟨o, -, p⟩ := e.fac hV (facOK e.node ht (mem_range.2 hq) z) hy
    --> o : Fac V (turn (segPerm s) (tFac v (term0 v + t) q)) X y
    --> p : facF FP (tFac v (term0 v + t) q) (update (px s X) 4 (pt y)) = fv (turn (segPerm s) (tFac v (term0 v + t) q)) X y
    rw [← r2] at o p; /-> o : Fac V (recF (recOf v (segPerm s) + 8 * tIn (termW (term0 v + t)) q)) X y;  p : … = fv (recF (recOf v (segPerm s) + 8 * tIn (termW (term0 v + t)) q)) X y -/ exact p ▸ facW_in g b o (e.addr (r3 (r1.not.2 z)).1 far)
  clear hw
  induction n with
  | zero =>
    --> hn : 0 ≤ 5
    --> ⊢ (coefW (term0 v + t) + ∑ q ∈ range 0, w q) % 268435456 ≤ 2 ^ 20 + 0 * (53000000 + 1) ∧ (0 < 5 → w 0 % 268435456 ≤ 53000000 + 1) ∧ In (0 + 1) (coefW (term0 v + t) + ∑ q ∈ range 0, w q) (coefR (coef (term0 v + t)) * ∏ q ∈ range 0, …)
    rw [mem_range] at ht
    --> ht : t < numTerms v
    simpa [(Known.coef v e.node t ht).le, k] using coefW_def _ ▸ (intW_good (coefW_def _ ▸ (Known.term v e.node t ht).2.1.ne')).2
  | succ n ih =>
    --> ih : n ≤ 5 → (coefW (term0 v + t) + ∑ q ∈ range n, w q) % 268435456 ≤ 2 ^ 20 + n * (53000000 + 1) ∧ (n < 5 → w n % 268435456 ≤ 53000000 + 1) ∧ In (n + 1) (coefW (term0 v + t) + ∑ q ∈ range n, w q) (coefR (coef (term0 v + t)) * ∏ q ∈ range n, facF FP (tFac v (term0 v + t) q) (update (px s X) 4 (pt y)))
    --> hn : n + 1 ≤ 5
    --> ⊢ (coefW (term0 v + t) + ∑ q ∈ range (n + 1), w q) % 268435456 ≤ 2 ^ 20 + (n + 1) * (53000000 + 1) ∧ (n + 1 < 5 → w (n + 1) % 268435456 ≤ 53000000 + 1) ∧ In (n + 1 + 1) (coefW (term0 v + t) + ∑ q ∈ range (n + 1), w q) (coefR (coef (term0 v + t)) * ∏ q ∈ range (n + 1), …)
    obtain ⟨p, -, q⟩ := ih (by omega); have := (k n hn).1
    --> p : (coefW (term0 v + t) + ∑ q ∈ range n, w q) % 268435456 ≤ 2 ^ 20 + n * (53000000 + 1)
    --> q : In (n + 1) (coefW (term0 v + t) + ∑ q ∈ range n, w q) (coefR (coef (term0 v + t)) * ∏ q ∈ range n, facF FP (tFac v (term0 v + t) q) (update (px s X) 4 (pt y)))
    --> this : w n % 268435456 ≤ 53000000 + 1
    rw [sum_range_succ, prod_range_succ, ← add_assoc, ← mul_assoc]
    --> ⊢ (coefW (term0 v + t) + ∑ x ∈ range n, w x + w n) % 268435456 ≤ 2 ^ 20 + (n + 1) * (53000000 + 1) ∧ … ∧ In (n + 1 + 1) (coefW (term0 v + t) + ∑ x ∈ range n, w x + w n) ((coefR (coef (term0 v + t)) * ∏ x ∈ range n, facF FP (tFac v (term0 v + t) x) (update (px s X) 4 (pt y))) * facF FP (tFac v (term0 v + t) n) (update (px s X) 4 (pt y)))
    exact ⟨by omega, fun h => (k _ h).1, q.mul (k n hn).2 (by omega)⟩
theorem Ent.item_in (e : Ent s j v X) (hV : v ≤ V) (hp : kind v = 2 → ∀ i < segParts s, get (segPart0 s + j * segParts s + i) ≠ 0) (hi : i < itemCount⟪s j v⟫') :
    In 6 ((itemWord get 0)⟪s j v⟫'⟪X⟫ i) (itemVal s j v r1 r2 X i) := by
  obtain k | ⟨k, c⟩ | ⟨k, c, d⟩ | ⟨k, c, d⟩ := e.kinds hi rfl <;> simp only [itemWord_def, itemVal, k, Nat.reduceEqDiff, if_true, if_false]
  --> k : itemKind s j v r1 r2 (X 0) (X 1) (X 2) (X 3) i = 0  ⊢ In 6 53000000 0
  · exact In_zero
  --> k : itemKind s j v r1 r2 (X 0) (X 1) (X 2) (X 3) i = 1;  c : kind v = 2
  --> ⊢ In 6 (tailW v (segPerm s) 0 r1 r2 (X 0) (X 1) (X 2) (X 3)) (∑' (y : P), outer r1 r2 (summand v (px s X)) y)
  · simp only [tailW_def, In, centred (envI_mod _).ge, sub_zero, tailAt_def, add_assoc]
    grw [← envI_ge, ← Nat.le_add_right (tailL ..)]; exact (tail_ok e.node c (b.mono hV) e.inj' _ _).sum.2
  --> k : itemKind s j v r1 r2 (X 0) (X 1) (X 2) (X 3) i = 2;  c : kind v = 2;  d : i < segParts s
  --> ⊢ In 6 (get (segPart0 s + j * segParts s + i) + 14411518807585587200) (entVal (segLink s) (j * segParts s + i) v X)
  · have := hp c i d; rw [segPart0_def, add_assoc] at this ⊢
    --> this : get (cell0 (segLink s) + (j * segParts s + i)) ≠ 0
    --> ⊢ In 6 (get (cell0 (segLink s) + (j * segParts s + i)) + 14411518807585587200) …
    exact In_up.2 (g.2 (e.part d).1 (e.part d).2.1 hV this).2
  --> k : itemKind s j v r1 r2 (X 0) (X 1) (X 2) (X 3) i = 3
  --> c : (if kind v = 2 then 0 else i) ∈ range (numTerms v)
  --> d : kind v = 2 → New (arity v) X (itemPoint s j v r1 r2 i)
  --> ⊢ In 6 (termWord get (cfgFor s j) (recOf v (segPerm s)) 0 (itemTerm v i) (X 0) (X 1) (X 2) (X 3) (itemPoint s j v r1 r2 i)) (termF FP v (itemTerm v i) (update (px s X) 4 (pt (itemPoint s j v r1 r2 i))))
  · rw [termWord_eq, itemTerm_def]; /-> ⊢ In 6 (coefW (term0 v + if kind v = 2 then 0 else i) + ∑ q ∈ range 5, if tIn (termW (term0 v + if kind v = 2 then 0 else i)) q = 0 then 2882303761517117440 else inW get (cfgFor s j) 0 (recOf v (segPerm s) + 8 * tIn (termW (term0 v + if kind v = 2 then 0 else i)) q) X (itemPoint s j v r1 r2 i)) (termF FP v (term0 v + if kind v = 2 then 0 else i) …) -/ exact (e.fac_in g b hV c d _ (fun _ => rfl) 5 le_rfl).2.2
theorem Ent.total (e : Ent s j v X) (hV : v ≤ V) (k : kind v ≠ 0) (hp : kind v = 2 → ∀ i < segParts s, get (segPart0 s + j * segParts s + i) ≠ 0)
    (o : Rects⟪s j v⟫') {w n u} (hn : n = itemCount⟪s j v⟫') (hw : ∀ h, w h = ∑ i ∈ range n, iBoth ((itemWord get 0)⟪s j v⟫'⟪X⟫ i) u h) :
    total w s n u ≠ 0 → Good (total w s n u) (entVal s j v X) := by
  have p (i) (hi : i < n) (h) := (item_sub (e := u) h).mem (e.item_in g b hV hp (hn ▸ hi))
  --> p : ∀ i < n, iW (itemWord get 0 s j v r1 r2 (X 0) (X 1) (X 2) (X 3) i) u < 2 ^ 51 + 2 ^ 24 → |itemVal s j v r1 r2 X i - (↑(iS (itemWord get 0 s j v r1 r2 (X 0) (X 1) (X 2) (X 3) i) u) - 2 ^ 52) * un u| ≤ ↑(iW (itemWord get 0 s j v r1 r2 (X 0) (X 1) (X 2) (X 3) i) u) * un u
  have (w h : ℕ) : iBoth w u h = if h = 0 then rough (iS w u) (iW w u) else if h = 1 then iS w u else iW w u := by simp +contextual only [iBoth_def, iS_def, iW_def, if_true]
  simp only [Sealed.total_def, hw, this, e.val_eq o (b.mono hV) k, ← hn, Nat.reduceEqDiff, if_true, if_false]
  split_ifs with c; /-> c : n < 256 ∧ segUnit s % 2 = 0  ⊢ roughWord n (∑ x ∈ range n, rough (iS (itemWord get 0 s j v r1 r2 (X 0) (X 1) (X 2) (X 3) x) u) (iW (itemWord get 0 s j v r1 r2 (X 0) (X 1) (X 2) (X 3) x) u)) u ≠ 0 → Good (roughWord n (∑ x ∈ range n, rough (iS (itemWord get 0 s j v r1 r2 (X 0) (X 1) (X 2) (X 3) x) u) (iW (itemWord get 0 s j v r1 r2 (X 0) (X 1) (X 2) (X 3) x) u)) u) (∑ x ∈ range n, itemVal s j v r1 r2 X x) -/ exacts [rough_good p c.1, sum_good p]
end RN
namespace RN
open Finset Function Sealed

variable {V v s j : ℕ} {X get : ℕ → ℕ}

def newCell (get : ℕ → ℕ) (k s j : ℕ) : ℕ := if k = 0 then leafCell s j else if k = 2 then sumCell get s j else linCell get s j
inductive Built : (ℕ → ℕ) → Prop
  | zero : Built fun _ => 0
  | step {g h : ℕ → ℕ} : Built g → (∀ i, h i = g i ∨ h i = 0 ∨
      i ≠ 0 ∧ h i = newCell g (kind (segNode (cellSeg i))) (cellSeg i) (i - cell0 (cellSeg i))) → Built h
theorem Built.next {g h : ℕ → ℕ} (b : Built g) (l k) (e : ∀ i, h i = g i ∨ h i = let s := if i < l then 0 else cellSeg i
    if i < l ∨ i = 0 then g i else if kind (segNode s) = k then newCell g k s (i - cell0 s) else 0) : Built h := b.step fun i => by
  --> ⊢ h i = g i ∨ h i = 0 ∨ i ≠ 0 ∧ h i = newCell g (kind (segNode (cellSeg i))) (cellSeg i) (i - cell0 (cellSeg i))
  specialize e i; /-> e : h i = g i ∨ h i = let s := if i < l then 0 else cellSeg i; if i < l ∨ i = 0 then g i else if kind (segNode s) = k then newCell g k s (i - cell0 s) else 0 -/ grind
theorem built : Built cells := by
  have b : Built get0 := Built.zero.next 0 0 fun i => .inr (by cases i <;> simp [get0_def, tab0_def, newCell])
  replace b : Built get1 := b.next lim0 1 fun i => by
    rw [get1_def]
    rw [tab1_def]; right; simp only [next1_def, new1_def, newCell, Nat.reduceEqDiff, if_true, if_false]
  replace b : Built get2 := b.next lim1 1 fun i => by
    rw [get2_def]
    rw [tab2_def]; right; simp only [next2_def, new2_def, newCell, Nat.reduceEqDiff, if_true, if_false]
  replace b : Built get3 := b.next lim2 1 fun i => by
    rw [get3_def]
    rw [tab3_def]; right; simp only [next3_def, new3_def, newCell, Nat.reduceEqDiff, if_true, if_false]
  replace b : Built get4 := b.next lim3 1 fun i => by
    rw [get4_def]
    rw [tab4_def]; right; simp only [next4_def, new4_def, newCell, Nat.reduceEqDiff, if_true, if_false]
  … (18 more lines like those above)
  replace b : Built get11 := b.next lim10 2 fun i => by
    rw [get11_def, rest11_def, Nat.add_zero i]
    by_cases h10 : i < lim10; left; rw [if_pos h10, get10_def, ]
    rw [if_neg h10]
    rw [tab11_def, Nat.sub_add_cancel (not_lt.1 h10)]; right; simp only [next11_def, new11_def, newCell, Nat.reduceEqDiff, if_true, if_false]
  replace b : Built get12 := b.next lim11 2 fun i => by
    rw [get12_def, rest12_def, Nat.add_zero i]
    by_cases h10 : i < lim10; left; rw [if_pos h10, get11_def, if_pos h10]
    rw [if_neg h10]
    rw [tab12_def, Nat.sub_add_cancel (not_lt.1 h10)]; right; simp only [next12_def, new12_def, newCell, Nat.reduceEqDiff, if_true, if_false]
  replace b : Built get13 := b.next lim12 1 fun i => by
    rw [get13_def, rest13_def, Nat.add_zero i]
    by_cases h10 : i < lim10; left; rw [if_pos h10, get12_def, if_pos h10]
    rw [if_neg h10]
    rw [tab13_def, Nat.sub_add_cancel (not_lt.1 h10)]; right; simp only [next13_def, new13_def, newCell, Nat.reduceEqDiff, if_true, if_false]
  replace b : Built get14 := b.next lim13 1 fun i => by
    rw [get14_def, rest14_def, Nat.add_zero i]
    by_cases h10 : i < lim10; left; rw [if_pos h10, get13_def, if_pos h10]
    rw [if_neg h10]
    rw [tab14_def, Nat.sub_add_cancel (not_lt.1 h10)]; right; simp only [next14_def, new14_def, newCell, Nat.reduceEqDiff, if_true, if_false]
  replace b : Built get15 := b.next lim14 1 fun i => by
    rw [get15_def]
    rw [tab15_def]; right; simp only [next15_def, new15_def, newCell, Nat.reduceEqDiff, if_true, if_false]
  replace b : Built get16 := b.next lim15 2 fun i => by
    rw [get16_def, rest16_def, Nat.add_zero i]
    by_cases h15 : i < lim15; left; rw [if_pos h15, get15_def, ]
    rw [if_neg h15]
    rw [tab16_def, Nat.sub_add_cancel (not_lt.1 h15)]; right; simp only [next16_def, new16_def, newCell, Nat.reduceEqDiff, if_true, if_false]
  replace b : Built get17 := b.next lim16 2 fun i => by
    rw [get17_def, rest17_def, Nat.add_zero i]
    by_cases h15 : i < lim15; left; rw [if_pos h15, get16_def, if_pos h15]
    rw [if_neg h15]
    rw [tab17_def, Nat.sub_add_cancel (not_lt.1 h15)]; right; simp only [next17_def, new17_def, newCell, Nat.reduceEqDiff, if_true, if_false]
  replace b : Built get18 := b.next lim17 1 fun i => by
    rw [get18_def]
    rw [tab18_def]; right; simp only [next18_def, new18_def, newCell, Nat.reduceEqDiff, if_true, if_false]
  replace b : Built get19 := b.next lim18 2 fun i => by
    rw [get19_def]
    rw [tab19_def]; right; simp only [next19_def, new19_def, newCell, Nat.reduceEqDiff, if_true, if_false]
  replace b : Built get20 := b.next lim19 2 fun i => by
    rw [get20_def, rest20_def, Nat.add_zero i]
    by_cases h19 : i < lim19; left; rw [if_pos h19, get19_def, ]
    rw [if_neg h19]
    rw [tab20_def, Nat.sub_add_cancel (not_lt.1 h19)]; right; simp only [next20_def, new20_def, newCell, Nat.reduceEqDiff, if_true, if_false]
  replace b : Built get21 := b.next lim20 1 fun i => by
    … (61 more lines like those above)
    rw [if_neg h34]
    by_cases h35 : i < lim35; left; rw [if_pos h35, get35_def, rest35_def, Nat.add_zero i, if_neg h34, ]
    rw [if_neg h35]
    rw [tab36_def, Nat.sub_add_cancel (not_lt.1 h35)]; right; simp only [next36_def, new36_def, newCell, Nat.reduceEqDiff, if_true, if_false]
  replace b : Built get37 := b.next lim36 1 fun i => by
    rw [get37_def, rest37_def, Nat.add_zero i]
    by_cases h34 : i < lim34; left; rw [if_pos h34, get36_def, if_pos h34]
    rw [if_neg h34]
    by_cases h35 : i < lim35; left; rw [if_pos h35, get36_def, rest36_def, Nat.add_zero i, if_neg h34, if_pos h35]
    rw [if_neg h35]
    by_cases h36 : i < lim36; left; rw [if_pos h36, get36_def, rest36_def, Nat.add_zero i, if_neg h34, if_neg h35, ]
    rw [if_neg h36]
    rw [tab37_def, Nat.sub_add_cancel (not_lt.1 h36)]; right; simp only [next37_def, new37_def, newCell, Nat.reduceEqDiff, if_true, if_false]
  replace b : Built get38 := b.next lim37 2 fun i => by
    rw [get38_def, rest38_def, Nat.add_zero i]
    by_cases h34 : i < lim34; left; rw [if_pos h34, get37_def, if_pos h34]
    rw [if_neg h34]
    by_cases h35 : i < lim35; left; rw [if_pos h35, get37_def, rest37_def, Nat.add_zero i, if_neg h34, if_pos h35]
    rw [if_neg h35]
    by_cases h36 : i < lim36; left; rw [if_pos h36, get37_def, rest37_def, Nat.add_zero i, if_neg h34, if_neg h35, if_pos h36]
    rw [if_neg h36]
    by_cases h37 : i < lim37; left; rw [if_pos h37, get37_def, rest37_def, Nat.add_zero i, if_neg h34, if_neg h35, if_neg h36, ]
    rw [if_neg h37]
    rw [tab38_def, Nat.sub_add_cancel (not_lt.1 h37)]; right; simp only [next38_def, new38_def, newCell, Nat.reduceEqDiff, if_true, if_false]
  replace b : Built get39 := b.next lim38 2 fun i => by
    rw [get39_def, rest39_def, Nat.add_zero i]
    by_cases h34 : i < lim34; left; rw [if_pos h34, get38_def, if_pos h34]
    rw [if_neg h34]
    by_cases h35 : i < lim35; left; rw [if_pos h35, get38_def, rest38_def, Nat.add_zero i, if_neg h34, if_pos h35]
    rw [if_neg h35]
    by_cases h36 : i < lim36; left; rw [if_pos h36, get38_def, rest38_def, Nat.add_zero i, if_neg h34, if_neg h35, if_pos h36]
    rw [if_neg h36]
    by_cases h37 : i < lim37; left; rw [if_pos h37, get38_def, rest38_def, Nat.add_zero i, if_neg h34, if_neg h35, if_neg h36, if_pos h37]
    rw [if_neg h37]
    by_cases h38 : i < lim38; left; rw [if_pos h38, get38_def, rest38_def, Nat.add_zero i, if_neg h34, if_neg h35, if_neg h36, if_neg h37, ]
    rw [if_neg h38]
    rw [tab39_def, Nat.sub_add_cancel (not_lt.1 h38)]; right; simp only [next39_def, new39_def, newCell, Nat.reduceEqDiff, if_true, if_false]
  replace b : Built get40 := b.next lim39 2 fun i => by
    rw [get40_def, rest40_def, Nat.add_zero i]
    by_cases h34 : i < lim34; left; rw [if_pos h34, get39_def, if_pos h34]
    rw [if_neg h34]
    by_cases h35 : i < lim35; left; rw [if_pos h35, get39_def, rest39_def, Nat.add_zero i, if_neg h34, if_pos h35]
    rw [if_neg h35]
    by_cases h36 : i < lim36; left; rw [if_pos h36, get39_def, rest39_def, Nat.add_zero i, if_neg h34, if_neg h35, if_pos h36]
    rw [if_neg h36]
    by_cases h37 : i < lim37; left; rw [if_pos h37, get39_def, rest39_def, Nat.add_zero i, if_neg h34, if_neg h35, if_neg h36, if_pos h37]
    rw [if_neg h37]
    by_cases h38 : i < lim38; left; rw [if_pos h38, get39_def, rest39_def, Nat.add_zero i, if_neg h34, if_neg h35, if_neg h36, if_neg h37, if_pos h38]
    rw [if_neg h38]
    by_cases h39 : i < lim39; left; rw [if_pos h39, get39_def, rest39_def, Nat.add_zero i, if_neg h34, if_neg h35, if_neg h36, if_neg h37, if_neg h38, ]
    rw [if_neg h39]
    rw [tab40_def, Nat.sub_add_cancel (not_lt.1 h39)]; right; simp only [next40_def, new40_def, newCell, Nat.reduceEqDiff, if_true, if_false]
  replace b : Built get41 := b.next lim40 2 fun i => by
    rw [get41_def, rest41_def, Nat.add_zero i]
    by_cases h34 : i < lim34; left; rw [if_pos h34, get40_def, if_pos h34]
    rw [if_neg h34]
    by_cases h35 : i < lim35; left; rw [if_pos h35, get40_def, rest40_def, Nat.add_zero i, if_neg h34, if_pos h35]
    rw [if_neg h35]
    by_cases h36 : i < lim36; left; rw [if_pos h36, get40_def, rest40_def, Nat.add_zero i, if_neg h34, if_neg h35, if_pos h36]
    rw [if_neg h36]
    by_cases h37 : i < lim37; left; rw [if_pos h37, get40_def, rest40_def, Nat.add_zero i, if_neg h34, if_neg h35, if_neg h36, if_pos h37]
    rw [if_neg h37]
    by_cases h38 : i < lim38; left; rw [if_pos h38, get40_def, rest40_def, Nat.add_zero i, if_neg h34, if_neg h35, if_neg h36, if_neg h37, if_pos h38]
    rw [if_neg h38]
    by_cases h39 : i < lim39; left; rw [if_pos h39, get40_def, rest40_def, Nat.add_zero i, if_neg h34, if_neg h35, if_neg h36, if_neg h37, if_neg h38, if_pos h39]
    rw [if_neg h39]
    rw [tab41_def, Nat.sub_add_cancel (not_lt.1 h39)]; right; simp only [next41_def, new41_def, newCell, Nat.reduceEqDiff, if_true, if_false]
  replace b : Built get42 := b.next lim41 2 fun i => by
    rw [get42_def, rest42_def, Nat.add_zero i]
    by_cases h34 : i < lim34; left; rw [if_pos h34, get41_def, if_pos h34]
    rw [if_neg h34]
    by_cases h35 : i < lim35; left; rw [if_pos h35, get41_def, rest41_def, Nat.add_zero i, if_neg h34, if_pos h35]
    rw [if_neg h35]
    by_cases h36 : i < lim36; left; rw [if_pos h36, get41_def, rest41_def, Nat.add_zero i, if_neg h34, if_neg h35, if_pos h36]
    rw [if_neg h36]
    by_cases h37 : i < lim37; left; rw [if_pos h37, get41_def, rest41_def, Nat.add_zero i, if_neg h34, if_neg h35, if_neg h36, if_pos h37]
    rw [if_neg h37]
    by_cases h38 : i < lim38; left; rw [if_pos h38, get41_def, rest41_def, Nat.add_zero i, if_neg h34, if_neg h35, if_neg h36, if_neg h37, if_pos h38]
    rw [if_neg h38]
    by_cases h39 : i < lim39; left; rw [if_pos h39, get41_def, rest41_def, Nat.add_zero i, if_neg h34, if_neg h35, if_neg h36, if_neg h37, if_neg h38, if_pos h39]
    rw [if_neg h39]
    rw [tab42_def, Nat.sub_add_cancel (not_lt.1 h39)]; right; simp only [next42_def, new42_def, newCell, Nat.reduceEqDiff, if_true, if_false]
  replace b : Built get43 := b.next lim42 2 fun i => by
    rw [get43_def, rest43_def, Nat.add_zero i]
    by_cases h34 : i < lim34; left; rw [if_pos h34, get42_def, if_pos h34]
    rw [if_neg h34]
    by_cases h35 : i < lim35; left; rw [if_pos h35, get42_def, rest42_def, Nat.add_zero i, if_neg h34, if_pos h35]
    rw [if_neg h35]
    by_cases h36 : i < lim36; left; rw [if_pos h36, get42_def, rest42_def, Nat.add_zero i, if_neg h34, if_neg h35, if_pos h36]
    rw [if_neg h36]
    by_cases h37 : i < lim37; left; rw [if_pos h37, get42_def, rest42_def, Nat.add_zero i, if_neg h34, if_neg h35, if_neg h36, if_pos h37]
    rw [if_neg h37]
    by_cases h38 : i < lim38; left; rw [if_pos h38, get42_def, rest42_def, Nat.add_zero i, if_neg h34, if_neg h35, if_neg h36, if_neg h37, if_pos h38]
    rw [if_neg h38]
    by_cases h39 : i < lim39; left; rw [if_pos h39, get42_def, rest42_def, Nat.add_zero i, if_neg h34, if_neg h35, if_neg h36, if_neg h37, if_neg h38, if_pos h39]
    rw [if_neg h39]
    rw [tab43_def, Nat.sub_add_cancel (not_lt.1 h39)]; right; simp only [next43_def, new43_def, newCell, Nat.reduceEqDiff, if_true, if_false]
  replace b : Built get44 := b.next lim43 2 fun i => by
    … (43 more lines like those above)
    rw [tab46_def, Nat.sub_add_cancel (not_lt.1 h39)]; right; simp only [next46_def, new46_def, newCell, Nat.reduceEqDiff, if_true, if_false]
  replace b : Built cells := b.next lim46 1 fun i => by
    rw [cells_def, rest47_def, Nat.add_zero i]
    by_cases h34 : i < lim34; left; rw [if_pos h34, get46_def, if_pos h34]
    rw [if_neg h34]
    by_cases h35 : i < lim35; left; rw [if_pos h35, get46_def, rest46_def, Nat.add_zero i, if_neg h34, if_pos h35]
    rw [if_neg h35]
    by_cases h36 : i < lim36; left; rw [if_pos h36, get46_def, rest46_def, Nat.add_zero i, if_neg h34, if_neg h35, if_pos h36]
    rw [if_neg h36]
    by_cases h37 : i < lim37; left; rw [if_pos h37, get46_def, rest46_def, Nat.add_zero i, if_neg h34, if_neg h35, if_neg h36, if_pos h37]
    rw [if_neg h37]
    by_cases h38 : i < lim38; left; rw [if_pos h38, get46_def, rest46_def, Nat.add_zero i, if_neg h34, if_neg h35, if_neg h36, if_neg h37, if_pos h38]
    rw [if_neg h38]
    by_cases h39 : i < lim39; left; rw [if_pos h39, get46_def, rest46_def, Nat.add_zero i, if_neg h34, if_neg h35, if_neg h36, if_neg h37, if_neg h38, if_pos h39]
    rw [if_neg h39]
    rw [tab47_def, Nat.sub_add_cancel (not_lt.1 h39)]; right; simp only [next47_def, new47_def, newCell, Nat.reduceEqDiff, if_true, if_false]
  exact b


def env2 (v : ℕ) (d : P) : ℝ := lgC v - OFF - if arity v = 1 then 0 else lgP (outP v 1 0 * 320 + cel d) + profAl (outP v 1 0) * kap d
theorem below_le {z l} (h : below z l = 1) : 0 < l ∧ z ≤ E (l - OFF) := by
  rw [below_def, ite_one, exT_def] at h
  --> h : 2048512 ≤ l ∧ z ≤ Real.exp (Real.log 2 * (↑(l - 2048512) / 256 - 190))
  exact ⟨by omega, h.2.trans_eq (by rw [E_def, Nat.cast_sub h.1]; push_cast; /-> ⊢ Real.exp (Real.log 2 * ((↑l - 2048512) / 256 - 190)) = Real.exp (Real.log 2 * ((↑l - 2097152) / 256)) -/ ring_nf)⟩
theorem kap_near {d} (h : nm d ≤ 3221225472) : kap d = 0 := by rw [kap, max_eq_left (by real h := h; linarith)]; /-> ⊢ Real.logb 2 1 / 630 = 0 -/ simp
def XY (y : ℕ) : ℕ → ℕ | 0 => 4611686019501129728 | 1 => y | _ => 0
theorem pt_zero : pt 4611686019501129728 = 0 := by simp [pt, xy]

variable [Known]

theorem leaf_val (h : v < nNode) (k : kind v = 0) (i : Inj (arity v) X) {a b e} (ha : X 0 = a) (hb : X (arity v - 1) = b) (sa : safe a ≠ 0) (sb : safe b ≠ 0)
    (c : 0 < prim v ∨ coarse e a b = 1) : |leafVal v a b - FP v fun i => pt (X i)| ≤ if prim v = 0 then un e / 2 ^ 13 else 0 := by
  simp only [safe_def, ite_ne_right_iff, dif_xy] at sa sb
  --> sa : ((↑(a / 4294967296) - 1073741824).natAbs < 67108864 ∧ (↑(a % 4294967296) - 1073741824).natAbs < 67108864) ∧ 1 ≠ 0
  --> sb : ((↑(b / 4294967296) - 1073741824).natAbs < 67108864 ∧ (↑(b % 4294967296) - 1073741824).natAbs < 67108864) ∧ 1 ≠ 0
  rw [leafVal_def, kerVal_eq (by split_ifs <;> omega), show xy _ _ = rel (pt a) (pt b) by simp only [rel, pt, xy, Prod.ext_iff]; clear * - sa sb; /-> ⊢ (↑… - 1073741824 = if (↑(a / 4294967296) - 1073741824 + (↑(a % 4294967296) - 1073741824)) % 2 = 0 then ↑(b / 4294967296) - 1073741824 - (↑(a / 4294967296) - 1073741824) else ↑(a / 4294967296) - 1073741824 - (↑(b / 4294967296) - 1073741824)) ∧ ↑… - 1073741824 = ↑(b % 4294967296) - 1073741824 - (↑(a % 4294967296) - 1073741824) -/ split_ifs <;> omega]
  --> ⊢ |(if prim v = 0 then DP 1 (potP 0) (rel (pt a) (pt b)) else if prim v < 20 then kP (prim v) (rel (pt a) (pt b)) else 0) - FP v fun i => pt (X i)| ≤ …
  by_cases p : prim v < 20; swap; /-> p : ¬prim v < 20 -/ simp [FP_zero h i.pt k (by omega), p, show prim v ≠ 0 by omega]
  --> p : prim v < 20
  rw [FP, F_eq _ _ h, if_pos k, leafF, if_pos p, if_pos p, ha, hb, KP]; split_ifs with z; swap; /-> z : ¬prim v = 0  ⊢ |kP (prim v) (rel (pt a) (pt b)) - kP (prim v) (rel (pt a) (pt b))| ≤ 0 -/ simp
  --> z : prim v = 0
  --> ⊢ |DP 1 (potP 0) (rel (pt a) (pt b)) - kP (prim v) (rel (pt a) (pt b))| ≤ un e / 2 ^ 13
  have c := c.resolve_left (by omega)
  --> c : coarse e a b = 1
  rw [coarse_def, ite_one, show max _ _ = sup (pt b - pt a) by simp only [sup, pt, xy, dif_def, Prod.mk_sub_mk]; apply congrArg₂ <;> omega] at c
  --> c : ex ((57042534400 - e) / 1048576) ≤ sup (pt b - pt a) + 1
  real c := c
  --> c : ↑(ex ((57042534400 - e) / 1048576)) ≤ ↑(sup (pt b - pt a)) + 1
  grw [abs_sub_comm, z, kP_close, uu, (sup_rel ..).1, ← (ex_ge _).trans c, ← E_zero]
  --> ⊢ (E 0 / E ↑((57042534400 - e) / 1048576)) ^ 2 / 2 ^ 69 ≤ un e / 2 ^ 13
  simp only [un, E_two, ← E_sub, E_pow]; apply E_le
  --> ⊢ ↑2 * (0 - ↑((57042534400 - e) / 1048576)) - ↑69 * 256 ≤ ↑e / 524288 - 122880 - ↑13 * 256
  real t : 57042534400 ≤ ((57042534400 - e) / 1048576 + 1) * 1048576 + e
  --> t : 57042534400 ≤ (↑((57042534400 - e) / 1048576) + 1) * 1048576 + ↑e
  push_cast; /-> ⊢ 2 * (0 - ↑((57042534400 - e) / 1048576)) - 69 * 256 ≤ ↑e / 524288 - 122880 - 13 * 256 -/ linarith
theorem leaf_good (e : Ent s j v X) (s0 : s ≠ 0) (k : kind v = 0) : leafCell s j ≠ 0 → Good (leafCell s j) (entVal s j v X) := by
  obtain ⟨a, -, rfl, rfl⟩ := e.seg s0; have := ar e.node
  --> a : s < nSeg;  k : kind (segNode s) = 0;  e : Ent s j (segNode s) (point (cfgOf s j))
  --> this : 0 < arity (segNode s) ∧ arity (segNode s) ≤ 4
  --> ⊢ leafCell s j ≠ 0 → Good (leafCell s j) (entVal s j (segNode s) (point (cfgOf s j)))
  rw [entVal, if_pos ((Known.seg s a).2.2.1.resolve_right (by omega)), leafCell_def]; extract_lets v x y u z p; clear_value p
  --> x y u : ℕ;  z : ℝ;  p : ℕ
  --> ⊢ (if |z - ↑p| < 1 ∧ (0 < prim v ∨ coarse u x y = 1) then toWord 1 p 1048576 u else 0) ≠ 0 → Good (if |z - ↑p| < 1 ∧ (0 < prim v ∨ coarse u x y = 1) then toWord 1 p 1048576 u else 0) (FP (segNode s) (px s (point (cfgOf s j))))
  split_ifs with c; swap; /-> c : ¬(|z - ↑p| < 1 ∧ (0 < prim v ∨ coarse u x y = 1))  ⊢ 0 ≠ 0 → Good 0 (FP (segNode s) (px s (point (cfgOf s j)))) -/ simp
  --> c : |z - ↑p| < 1 ∧ (0 < prim v ∨ coarse u x y = 1)
  --> ⊢ toWord 1 p 1048576 u ≠ 0 → Good (toWord 1 p 1048576 u) (FP (segNode s) (px s (point (cfgOf s j))))
  refine fun h => toWord_good h fun _ => ?_
  --> h : toWord 1 p 1048576 u ≠ 0;  x✝ : 1048576 < 2 ^ 51 + 2 ^ 24
  --> ⊢ |FP (segNode s) (px s (point (cfgOf s j))) - (↑p - ↑1 * 2 ^ 52) * un u| ≤ ↑1048576 * un u
  have u0 := un_pos u
  --> u0 : 0 < un u
  refine abs_le_of (abs_sub_le' (abs_mul_le (abs_sub_le' c.1.le (le_refl |0.3|)) (abs_of_pos u0).le)
    (leaf_val e.node k e.inj' (e.anc this.1) (e.anc (by omega)) (pt_point ..).2 (pt_point ..).2 c.2)) ?_ ?_
  --> ⊢ … = (z - ↑p - 0.3) * un u - (leafVal (segNode s) (point (cfgOf s j) (perm (segPerm s) 0)) (point (cfgOf s j) (perm (segPerm s) (arity (segNode s) - 1))) - FP (segNode s) fun i => pt (anc s (point (cfgOf s j)) i))
  · simp only [z, show unit u = un u from unit_of _, x, y, v]; field_simp; /-> ⊢ … = … + un u * 0.3 + un u * 4503599627370496 - ↑p * un u - un u * 0.3 - (leafVal (segNode s) (point (cfgOf s j) (perm (segPerm s) 0)) (point (cfgOf s j) (perm (segPerm s) (arity (segNode s) - 1))) - FP (segNode s) (px s (point (cfgOf s j)))) -/ ring
  --> ⊢ ((1 + |0.3|) * un u + if prim (segNode s) = 0 then un u / 2 ^ 13 else 0) ≤ ↑1048576 * un u
  · split_ifs <;> norm_num <;> linarith

theorem two_env (h : v < nNode) (k : arity v ≤ 2) (b : ∀ d, (d = 0 ↔ arity v = 1) → Inj (arity v) (fun i => if i = 0 then 0 else d) →
    |FP v fun i => if i = 0 then 0 else d| ≤ E (env2 v d)) (x) (i : Inj (arity v) x) : |FP v x| ≤ E (env pg v x + 0) := by
  have z (a b) : rel a b = 0 ↔ b = a := by rw [← sup_eq_zero, (sup_rel ..).1, sup_eq_zero, sub_eq_zero]
  have c (a b) : cel (rel a b) = cel (a - b) ∧ kap (rel a b) = kap (a - b) := by simp only [sub_symm a b]; /-> ⊢ cel (rel a b) = cel (b - a) ∧ kap (rel a b) = kap (b - a) -/ simp [cel, kap, nm]
  have e : arity v = 1 ∨ arity v = 2 := by have := ar h; omega
  have := (i 1 · 0)
  --> this : 1 < arity v → 0 < arity v → x 1 = x 0 → 1 = 0
  rw [FP_rel h k]; refine (b _ ?_ ?_).trans_eq ?_ <;> clear b i <;> rcases e with e | e <;>
    simp [e, Inj, Nat.le_one_iff_eq_zero_or_eq_one, env, decay, env2, sum_range_succ, prf, pg, c, z, eq_comm (a := (0 : P))] at this ⊢ <;> exact this
theorem envL_two (h : v < nNode) (k : arity v ≤ 2) {y d} (e : arity v = 1 ∨ pt y = d) (s : sup d ≤ 200) (p : 0 < envL v 4611686019501129728 y 0 0) :
    envL v 4611686019501129728 y 0 0 - OFF = env2 v d := by
  have : envL v 4611686019501129728 y 0 0 = _ := envL_eq h fun | 0 => 4611686019501129728 | 1 => y | _ => 0
  --> this : envL v 4611686019501129728 y 0 0 = lgC v - ∑ i ∈ range (arity v), ∑ j ∈ range i, lgP (outP v i j * 320 + cel (pt (match j with | 0 => 4611686019501129728 | 1 => y | x => 0) - pt (match i with | 0 => 4611686019501129728 | 1 => y | x => 0)))
  have z := @kap_near d (by have := inf_le_sup d; unfold nm; /-> this : inf d ≤ sup d  ⊢ 12 * sup d + 5 * inf d ≤ 3221225472 -/ omega)
  --> z : kap d = 0
  rw [this, Nat.cast_sub (by omega), env2]; have := (ar h).1
  --> this : 0 < arity v
  --> ⊢ ↑(lgC v) - ↑(∑ i ∈ range (arity v), ∑ j ∈ range i, lgP (outP v i j * 320 + cel (pt (match j with | 0 => 4611686019501129728 | 1 => y | x => 0) - pt (match i with | 0 => 4611686019501129728 | 1 => y | x => 0)))) - 2097152 = ↑(lgC v) - 2097152 - if arity v = 1 then 0 else ↑(lgP (outP v 1 0 * 320 + cel d)) + ↑(profAl (outP v 1 0)) * kap d
  interval_cases arity v; simp; simp [sum_range_succ, pt_zero, e.resolve_left, z, cel]; ring

theorem leaf_env (h : v < nNode) (k : kind v = 0) : ∀ x, Inj (arity v) x → |FP v x| ≤ E (env pg v x + 0) := by
  have l := Known.leaf v h
  --> l : kind v ≠ 0 ∨ arity v ≤ 2 ∧ (prim v < 20 ∨ 92 ≤ degree v ∧ 0 < Sealed.inner v) ∧ prim v < 30 ∧ (prim v ≠ 1 ∨ arity v = 1)
  refine two_env h (by omega) fun d z i => ?_
  --> d : P;  z : d = 0 ↔ arity v = 1;  i : Inj (arity v) fun i => if i = 0 then 0 else d
  --> ⊢ |FP v fun i => if i = 0 then 0 else d| ≤ E (env2 v d)
  by_cases p : prim v < 20; swap; rw [FP_zero h i k (by omega), abs_zero]; /-> p : ¬prim v < 20  ⊢ 0 ≤ E (env2 v d) -/ positivity
  --> p : prim v < 20
  rw [show FP v _ = kP (prim v) d by
    rw [FP, F_eq _ _ h, if_pos k, leafF, if_pos p, if_pos rfl, ite_eq_right_iff.2 fun _ => (z.2 (by have := ar h; omega)).symm]; /-> ⊢ KP (prim v) 0 d = kP (prim v) d -/ simp [KP, rel]]
  --> ⊢ |kP (prim v) d| ≤ E (env2 v d)
  have cl := abs_add_le' (le_refl |DP 1 (potP 0) d|) (kP_close d); rw [add_sub_cancel] at cl
  --> cl : |kP 0 d| ≤ |DP 1 (potP 0) d| + uu d ^ 2 / 2 ^ 69
  rcases le_or_gt (sup d) 200 with s | s
  --> s : sup d ≤ 200
  · obtain ⟨a, b, e, o, r⟩ : ∃ a b, xy a b = d ∧ leafOK v a b = 1 ∧ b < WW ∧ 0 < a ∧ 0 < b := by
      have := ((Known.leafNear v h).neg_resolve_left k).resolve_left (by omega); split_ifs at this with c
      --> c : arity v = 1;  this : leafOK v 1073741824 1073741824 = 1
      · exact ⟨_, _, by simp [z.2 c, xy], this, by simp⟩
      --> c : ¬arity v = 1
      --> this : ∀ a < 401, ∀ b < 401, a = 200 ∧ b = 200 ∨ leafOK v (a + 1073741624) (b + 1073741624) = 1
      obtain ⟨a, ha, b, hb, rfl⟩ := exists_xy _ s
      --> a : ℕ;  ha : a < 2 * 200 + 1;  b : ℕ;  hb : b < 2 * 200 + 1
      --> z : xy (a + (1073741824 - 200)) (b + (1073741824 - 200)) = 0 ↔ arity v = 1
      --> i : Inj (arity v) fun i => if i = 0 then 0 else xy (a + (1073741824 - 200)) (b + (1073741824 - 200))
      --> cl : |kP 0 (xy (a + (1073741824 - 200)) (b + (1073741824 - 200)))| ≤ |DP 1 (potP 0) (xy (a + (1073741824 - 200)) (b + (1073741824 - 200)))| + uu (xy (a + (1073741824 - 200)) (b + (1073741824 - 200))) ^ 2 / 2 ^ 69
      --> s : sup (xy (a + (1073741824 - 200)) (b + (1073741824 - 200))) ≤ 200
      --> ⊢ ∃ a_1 b_1, xy a_1 b_1 = xy (a + (1073741824 - 200)) (b + (1073741824 - 200)) ∧ leafOK v a_1 b_1 = 1 ∧ b_1 < 4294967296 ∧ 0 < a_1 ∧ 0 < b_1
      exact ⟨_, _, rfl, (this a ha b hb).resolve_left fun e => by simp [e, c, xy] at z, by omega⟩
    rw [leafOK_def, kerVal_eq r.2, e] at o; replace o := below_le o
    --> o : 0 < envL v 4611686019501129728 (a * 4294967296 + b) 0 0 ∧ (|if prim v = 0 then DP 1 (potP 0) d else if prim v < 20 then kP (prim v) d else 0| + if prim v = 0 then 1 / 147573952589676412928 else 0) ≤ E (↑(envL v 4611686019501129728 (a * 4294967296 + b) 0 0) - 2097152)
    grw [← envL_two h (by omega) (.inr ((pt_mk a r.1).trans e)) s o.1, ← o.2]
    --> ⊢ |kP (prim v) d| ≤ |if prim v = 0 then DP 1 (potP 0) d else if prim v < 20 then kP (prim v) d else 0| + if prim v = 0 then 1 / 147573952589676412928 else 0
    split_ifs with c; grw [c, cl, uu_le]; norm_num; /-> c : ¬prim v = 0  ⊢ |kP (prim v) d| ≤ |kP (prim v) d| + 0 -/ simp
  --> s : 200 < sup d
  have a : arity v ≠ 1 := fun e => by simp [z.2 e, sup] at s
  by_cases c : prim v = 0; swap; rw [kP_far (by omega) (by omega), abs_zero]; /-> c : ¬prim v = 0  ⊢ 0 ≤ E (env2 v d) -/ positivity
  --> c : prim v = 0
  obtain ⟨al, f⟩ := (((Known.leafFar v h).neg_resolve_left k).resolve_left a).resolve_left (by omega)
  --> al : profAl (outP v 1 0) ≤ 317520
  --> f : 0 < prim v ∨ ∀ c < 320, c < 78 ∨ below (110 / ↑(edge 0 (cellRing c)) ^ 2) (lgC v - lgP (outP v 1 0 * 320 + c)) = 1 ∧ 0 < edge 0 (cellRing c)
  obtain ⟨c1, c2, c3⟩ := cel_spec d
  --> c1 : cel d < 320;  c2 : cellRing (cel d) = ring (nm d)
  --> c3 : cel d < 78 → sup d < 12 ∧ nearU (cel d) = sup d ∧ nearV (cel d) = inf d
  obtain ⟨f, e⟩ := (f.resolve_left (by omega) _ c1).resolve_left (by omega)
  --> f : below (110 / ↑(edge 0 (cellRing (cel d))) ^ 2) (lgC v - lgP (outP v 1 0 * 320 + cel d)) = 1
  --> e : 0 < edge 0 (cellRing (cel d))
  rw [c2] at f e; obtain ⟨f0, f⟩ := below_le f; rw [Nat.cast_sub (by omega), sub_right_comm] at f
  --> f✝ : below (110 / ↑(edge 0 (ring (nm d))) ^ 2) (lgC v - lgP (outP v 1 0 * 320 + cel d)) = 1
  --> e : 0 < edge 0 (ring (nm d));  f0 : 0 < lgC v - lgP (outP v 1 0 * 320 + cel d)
  --> f : 110 / ↑(edge 0 (ring (nm d))) ^ 2 ≤ E (↑(lgC v) - 2097152 - ↑(lgP (outP v 1 0 * 320 + cel d)))
  have n0 : 0 < nm d := by unfold nm; /-> ⊢ 0 < 12 * sup d + 5 * inf d -/ omega
  have u : uu d ≤ 17 / nm d := by unfold uu; field_simp; have := inf_le_sup d; norm_cast; unfold nm; /-> this : inf d ≤ sup d  ⊢ 12 * sup d + 5 * inf d ≤ (sup d + 1) * 17 -/ omega
  have r := (le_div_iff₀ (by positivity)).2 ((residual d).2.2.resolve_left (by omega))
  --> r : |DP 1 (potP 0) d| ≤ 109.1 / ↑(nm d) ^ 2
  rw [env2, if_neg a, ← sub_sub, E_sub]; have := kap_nonneg d; grw [c, cl, r, u, ← f, al]
  --> this : 0 ≤ kap d
  --> ⊢ 109.1 / ↑(nm d) ^ 2 + (17 / ↑(nm d)) ^ 2 / 2 ^ 69 ≤ 110 / ↑(edge 0 (ring (nm d))) ^ 2 / E (↑317520 * kap d)
  rcases le_total (nm d) 3221225472 with m | m
  --> m : nm d ≤ 3221225472
  · grw [kap_near m, edge_ring]; field_simp; /-> ⊢ (109.1 * 2 ^ 69 + 17 ^ 2) * E (↑317520 * 0) ≤ 2 ^ 69 * 110 -/ norm_num
  --> m : 3221225472 ≤ nm d
  rw [le_antisymm (ring_le _) (le_ring le_rfl (Known.edges.2.2.1.trans_le m)), Known.edges.2.2.1, kap, max_eq_right (by real m := m; /-> m : 3221225472 ≤ ↑(nm d)  ⊢ 1 ≤ ↑(nm d) / 3221225472 -/ linarith),
    show ∀ x : ℝ, (317520 : ℕ) * (x / 630) = 256 * (63 / 32) * x by intro; push_cast; ring, E_logb (by positivity)]
  --> ⊢ 109.1 / ↑(nm d) ^ 2 + (17 / ↑(nm d)) ^ 2 / 2 ^ 69 ≤ 110 / ↑3221225472 ^ 2 / (↑(nm d) / 3221225472) ^ (63 / 32)
  grw [Real.rpow_le_rpow_of_exponent_le (z := 2) (by real m := m; linarith) (by norm_num), Real.rpow_two]; field_simp; /-> ⊢ (109.1 * 2 ^ 69 + 17 ^ 2) * ↑3221225472 ^ 2 ≤ 2 ^ 69 * 110 * 3221225472 ^ 2 -/ norm_num

variable [Tested]

theorem Built.valid (h : Built get) (b : EnvOK V) : Valid get V := by
  induction h with
  --> ⊢ Valid (fun x => 0) V
  | zero => simp [Valid]
  | step _ h g =>
  --> a✝ : Built g✝
  --> h : ∀ (i : ℕ), h✝ i = g✝ i ∨ h✝ i = 0 ∨ i ≠ 0 ∧ h✝ i = newCell g✝ (kind (segNode (cellSeg i))) (cellSeg i) (i - cell0 (cellSeg i))
  --> g : Valid g✝ V  ⊢ Valid h✝ V
  refine ⟨by simpa [g.1] using h 0, fun {s j v X} e s0 hV => ?_⟩
  --> s j v : ℕ;  X : ℕ → ℕ;  e : Ent s j v X;  s0 : s ≠ 0;  hV : v ≤ V
  --> ⊢ h✝ (cell0 s + j) ≠ 0 → Good (h✝ (cell0 s + j)) (entVal s j v X)
  obtain ⟨a, c, hv, hX⟩ := e.seg s0
  --> a : s < nSeg;  c : j < segSize s;  hv : v = segNode s;  hX : X = point (cfgOf s j)
  obtain p | p | ⟨-, p⟩ := h (cell0 s + j) <;> rw [p]; exact g.2 e s0 hV; /-> p : h✝ (cell0 s + j) = 0  ⊢ 0 ≠ 0 → Good 0 (entVal s j v X) -/ simp
  --> p : h✝ (cell0 s + j) = newCell g✝ (kind (segNode (cellSeg (cell0 s + j)))) (cellSeg (cell0 s + j)) (cell0 s + j - cell0 (cellSeg (cell0 s + j)))
  --> ⊢ newCell g✝ (kind (segNode (cellSeg (cell0 s + j)))) (cellSeg (cell0 s + j)) (cell0 s + j - cell0 (cellSeg (cell0 s + j))) ≠ 0 → Good (newCell g✝ (kind (segNode (cellSeg (cell0 s + j)))) (cellSeg (cell0 s + j)) (cell0 s + j - cell0 (cellSeg (cell0 s + j)))) (entVal s j v X)
  rw [(Known.seg s a).2.2.2.2.2 j c, Nat.add_sub_cancel_left, ← hv, newCell]; clear p h
  --> ⊢ (if kind v = 0 then leafCell s j else if kind v = 2 then sumCell g✝ s j else linCell g✝ s j) ≠ 0 → Good (if kind v = 0 then leafCell s j else if kind v = 2 then sumCell g✝ s j else linCell g✝ s j) (entVal s j v X)
  have f : cfgFor s j = cfgOf s j := by rw [cfgFor_def, if_neg s0]
  split_ifs with k0 k2; /-> k0 : kind v = 0  ⊢ leafCell s j ≠ 0 → Good (leafCell s j) (entVal s j v X) -/ exact leaf_good e s0 k0
  --> k0 : ¬kind v = 0;  k2 : kind v = 2  ⊢ sumCell g✝ s j ≠ 0 → Good (sumCell g✝ s j) (entVal s j v X)
  · rewrite [sumCell_def, ← hv]; refine fun h => have z := (ite_ne_right_iff.1 h).1; (congrArg (Good · _) (if_pos z)).mpr ?_
    --> z : ∑ i ∈ range (segParts s), (1 - g✝ (segPart0 s + j * segParts s + i)) = 0  ⊢ (long)
    refine e.total g b hV k0 (fun _ i hi => Nat.one_le_iff_ne_zero.1 (Nat.le_of_sub_eq_zero (sum_eq_zero_iff.1 z i (mem_range.2 hi))))
      (fun _ _ => ⟨rfl, rfl⟩) ((itemCount_def ..).trans (if_pos k2)).symm (fun h => sum_congr rfl fun i _ => congrArg (iBoth · _ h) ?_) (ite_ne_right_iff.1 h).2
    --> h i : ℕ;  x✝ : i ∈ range (sumCount s j (rectA s j (rectB s j)) (rectB s j) + 1)  ⊢ (long)
    refine .trans ?_ (e.sum_item g.1 k2); subst hX
    --> e : Ent s j v (point (cfgOf s j))  ⊢ (long)
    rewrite [f, ← cfgCells_def]; exact (sumItem_def ..).symm
  --> k0 : ¬kind v = 0;  k2 : ¬kind v = 2  ⊢ linCell g✝ s j ≠ 0 → Good (linCell g✝ s j) (entVal s j v X)
  rewrite [linCell_def, ← hv]
  refine e.total g b hV k0 (absurd · k2) (fun _ _ => ⟨rfl, rfl⟩) (by simp [itemCount_def, k2]) fun h => sum_congr rfl fun i hi => congrArg (iBoth · _ h) ?_
  --> h i : ℕ;  hi : i ∈ range (numTerms v)  ⊢ (long)
  refine .trans ?_ (e.lin_item g.1 k2 hi (face := faceT) (b := cfgOf s j * 16) fun m => ?_)
  · rewrite [hX, ← cfgCells_def]; exact (linItem_def ..).symm
  --> m : ℕ  ⊢ faceT (cfgOf s j * 16 + m) = faceFor (cfgFor s j) m (X 0) (X 1) (X 2) (X 3)
  rw [segSize_def, mul_comm] at c; have := Nat.div_lt_of_lt_mul c; have := (Known.seg s a).2.2.2.2.1
  --> c : j < max (segMul s) 1 * (clsFirst (segCls s + 1) - segCfg s)
  --> this✝ : j / max (segMul s) 1 < clsFirst (segCls s + 1) - segCfg s
  --> this : clsFirst (segCls s + 1) ≤ 16777216
  rw [faceFor_def, f, if_neg (by rw [cfgOf_def]; generalize j / _ = q at *; /-> q : ℕ;  this : q < clsFirst (segCls s + 1) - segCfg s  ⊢ ¬segCfg s + q = 1099511627776 -/ omega)]

theorem tight_env (h : v < nNode) (k : kind v = 3) (b : EnvOK v) : ∀ x, Inj (arity v) x → |FP v x| ≤ E (env pg v x + 0) := by
  obtain ⟨v0, a2, ea, tw, -⟩ := (Known.tight v h).neg_resolve_left k
  --> v0 : 0 < v;  a2 : arity v ≤ 2;  ea : arity (v - 1) = arity v;  tw : lastTwin (v - 1) ≤ v
  have t := (Known.tightOK v h).neg_resolve_left k
  --> t : if arity v = 1 then tightAt v 0 = 1 else profAl (outP v 1 0) ≤ profAl (outP (v - 1) 1 0) ∧ (∀ c < 320, tightFar v c = 1) ∧ ∀ a < 241, ∀ b < 241, a = 120 ∧ b = 120 ∨ tightAt v ((a + 1073741704) * 4294967296 + (b + 1073741704)) = 1
  refine two_env h a2 fun d z i => ?_
  --> d : P;  z : d = 0 ↔ arity v = 1;  i : Inj (arity v) fun i => if i = 0 then 0 else d
  --> ⊢ |FP v fun i => if i = 0 then 0 else d| ≤ E (env2 v d)
  rw [FP, tight_eq h k, ← FP]
  --> ⊢ |FP (v - 1) fun i => if i = 0 then 0 else d| ≤ E (env2 v d)
  rcases le_or_gt (sup d) 120 with s | s
  --> s : sup d ≤ 120
  · obtain ⟨y, e, o⟩ : ∃ y, (arity v = 1 ∨ pt y = d) ∧ tightAt v y = 1 := by
      split_ifs at t with c; /-> c : arity v = 1;  t : tightAt v 0 = 1 -/ exact ⟨_, .inl c, t⟩
      --> c : ¬arity v = 1
      --> t : profAl (outP v 1 0) ≤ profAl (outP (v - 1) 1 0) ∧ (∀ c < 320, tightFar v c = 1) ∧ ∀ a < 241, ∀ b < 241, a = 120 ∧ b = 120 ∨ tightAt v ((a + 1073741704) * 4294967296 + (b + 1073741704)) = 1
      obtain ⟨a, ha, b, hb, rfl⟩ := exists_xy _ s
      --> a : ℕ;  ha : a < 2 * 120 + 1;  b : ℕ;  hb : b < 2 * 120 + 1
      --> z : xy (a + (1073741824 - 120)) (b + (1073741824 - 120)) = 0 ↔ arity v = 1
      --> i : Inj (arity v) fun i => if i = 0 then 0 else xy (a + (1073741824 - 120)) (b + (1073741824 - 120))
      --> s : sup (xy (a + (1073741824 - 120)) (b + (1073741824 - 120))) ≤ 120
      --> ⊢ ∃ y, (arity v = 1 ∨ pt y = xy (a + (1073741824 - 120)) (b + (1073741824 - 120))) ∧ tightAt v y = 1
      exact ⟨_, .inr (pt_mk _ (by omega)), (t.2.2 a ha b hb).resolve_left fun e => by simp [e, c, xy] at z⟩
    obtain ⟨p1, p2, -, p3⟩ := plain_spec (v := v - 1) (by omega) (by omega)
    --> p1 : View (plain (v - 1));  p2 : fNode (plain (v - 1)) = v - 1
    --> p3 : ∀ i < arity (v - 1), slot (plain (v - 1)) i = i
    have q (i) (hi : i < arity (v - 1)) : pt (arg (plain (v - 1)) i 4611686019501129728 y 0 0 0) = if i = 0 then 0 else d := by
      rw [arg_def, p3 i hi, sel_def, if_pos (by omega)]; split_ifs; /-> h✝ : i = 0  ⊢ pt 4611686019501129728 = 0 -/ exacts [pt_zero, e.resolve_left (by omega)]
    have := (facW_in (built.valid b) b (X := XY y) (y := 0) (n := 0) (a := keep cells 1 (plainAddr (v - 1) y) (plain (v - 1)) 4611686019501129728 y 0 0 0)
      ⟨p1, by omega, by rwa [p2], by simpa +contextual only [XY, Inj, p2, ← ea, ← q, pt_inj.eq_iff] using i⟩
      (by rw [fv, p2, keep_def]; exact iteInduction (motive := fun a => Addr a (v - 1) (FP (v - 1) fun i => pt (arg (plain (v - 1)) i 4611686019501129728 y 0 0 0))) (fun _ => plain_addr (by omega) (by omega) y) fun _ => .zero)).2.abs_le
    --> this : |fv (plain (v - 1)) (XY y) 0| ≤ mag 1 (facW cells 0 (keep cells 1 (plainAddr (v - 1) y) (plain (v - 1)) 4611686019501129728 y 0 0 0) (plain (v - 1)) (XY y 0) (XY y 1) (XY y 2) (XY y 3) 0)
    simp only [fv, XY, p2] at this; rw [FP, F_congr (by omega) fun i hi => ⟨Set.mem_univ _, q i hi⟩] at this
    --> this : |F KP Set.univ (v - 1) fun i => if i = 0 then 0 else d| ≤ mag 1 (facW cells 0 … (plain (v - 1)) 4611686019501129728 y 0 0 0)
    rw [tightAt_def, ite_one, plainWord_def, facWord_def] at o
    --> o : facW cells 0 (keep cells 1 (plainAddr (v - 1) y) (plain (v - 1)) 4611686019501129728 y 0 0 0) (plain (v - 1)) 4611686019501129728 y 0 0 0 / 140737488355328 + 2076672 < envL v 4611686019501129728 y 0 0
    rw [← envL_two h a2 e (by omega) (by omega)]; refine this.trans (E_le ?_)
    --> ⊢ ↑(facW cells 0 (keep cells 1 (plainAddr (v - 1) y) (plain (v - 1)) 4611686019501129728 y 0 0 0) (plain (v - 1)) 4611686019501129728 y 0 0 0 / 268435456) / 524288 - 20480 * ↑1 ≤ ↑(envL v 4611686019501129728 y 0 0) - 2097152
    generalize facW _ _ _ _ _ _ _ _ _ = w at o; generalize envL _ _ _ _ _ = l at o
    --> w l : ℕ;  o : w / 140737488355328 + 2076672 < l
    --> ⊢ ↑(w / 268435456) / 524288 - 20480 * ↑1 ≤ ↑l - 2097152
    real r : w / LU + 2076672 * 524288 ≤ l * 524288
    --> r : ↑(w / 268435456) + 1088774209536 ≤ ↑l * 524288
    push_cast; /-> ⊢ ↑(w / 268435456) / 524288 - 20480 * 1 ≤ ↑l - 2097152 -/ linarith
  --> s : 120 < sup d
  have a : arity v ≠ 1 := fun e => by simp [z.2 e, sup] at s
  rw [if_neg a] at t; have f := t.2.1 _ (cel_spec d).1
  --> t : profAl (outP v 1 0) ≤ profAl (outP (v - 1) 1 0) ∧ (∀ c < 320, tightFar v c = 1) ∧ ∀ a < 241, ∀ b < 241, a = 120 ∧ b = 120 ∨ tightAt v ((a + 1073741704) * 4294967296 + (b + 1073741704)) = 1
  --> f : tightFar v (cel d) = 1
  rw [tightFar_def, ite_one] at f
  --> f : cel d < cellAB 121 0 ∨ lgC (v - 1) + lgP (outP v 1 0 * 320 + cel d) ≤ lgC v + lgP (outP (v - 1) 1 0 * 320 + cel d)
  have := le_ring (n := nm d) (ring_le 1452) ((edge_ring _).trans (by unfold nm; /-> ⊢ 1452 ≤ 12 * sup d + 5 * inf d -/ omega))
  --> this : ring 1452 ≤ ring (nm d)
  real f := f.resolve_left (by simpa [cel_far (show 12 ≤ sup d by omega), cellAB_def, nrm_def])
  --> f : ↑(lgC (v - 1)) + ↑(lgP (outP v 1 0 * 320 + cel d)) ≤ ↑(lgC v) + ↑(lgP (outP (v - 1) 1 0 * 320 + cel d))
  grw [b _ (by omega) _ (ea ▸ i), env2, if_neg a]; apply E_le
  --> ⊢ (env pg (v - 1) fun i => if i = 0 then 0 else d) + 0 ≤ ↑(lgC v) - 2097152 - (↑(lgP (outP v 1 0 * 320 + cel d)) + ↑(profAl (outP v 1 0)) * kap d)
  have := mul_le_mul_of_nonneg_right (toR t.1) (kap_nonneg d)
  --> this : ↑(profAl (outP v 1 0)) * kap d ≤ ↑(profAl (outP (v - 1) 1 0)) * kap d
  simp [env, decay, ea, show arity v = 2 by have := ar h; omega, sum_range_succ, prf, pg, -zero_sub, sub_symm 0 d]; /-> ⊢ ↑(lgC (v - 1)) ≤ … + (↑(lgP (outP (v - 1) 1 0 * 320 + cel d)) + ↑(profAl (outP (v - 1) 1 0)) * kap d) + 2097152 -/ linarith

theorem env_ok (h : v ≤ nNode) : EnvOK v := by
  induction v with
  --> h : 0 ≤ nNode  ⊢ EnvOK 0
  | zero => simp [EnvOK]
  | succ v ih =>
  --> ih : v ≤ nNode → EnvOK v;  h : v + 1 ≤ nNode  ⊢ EnvOK (v + 1)
  have b := ih (by omega)
  --> b : EnvOK v
  refine Nat.forall_lt_succ_right.2 ⟨b, fun x i => ?_⟩
  --> x : ℕ → P;  i : Inj (arity v) x  ⊢ |FP v x| ≤ E (env pg v x + 0)
  obtain k | k | k | k : kind v = 0 ∨ kind v = 1 ∨ kind v = 2 ∨ kind v = 3 := by have := Known.node v h; omega
  · exact leaf_env h k x i
  · simpa [F_eq _ _ h, k] using lin_bound pg h le_rfl b k i
  · have := sum_env h k b i; /-> this : FP v x = ∑' (y : P), summand v x y ∧ Summable (summand v x) ∧ |∑' (y : P), summand v x y| ≤ E (env pg v x + 2097152 - 2097152) -/ simpa [this.1] using this.2.2
  · exact tight_env h k b x i
theorem cells_ok : Valid cells nNode := built.valid (env_ok le_rfl)
end RN
namespace RN
open Finset Function Sealed Chance

variable {n k v s j a b y w r1 r2 : ℕ} {X : ℕ → ℕ}

theorem falls_search (w : ℕ → ℕ) (h : n < 2048) (u) : Falls w n u (search w n u) := by
  let I (m s) := s % 2048 ≤ n ∧ ∑ i ∈ range (s % 2048), w i + s / 2048 = u ∧ (s % 2048 + m ≤ n → u < ∑ i ∈ range (s % 2048 + m), w i)
  have st {m s} (i : I (m + m) s) : I m (bisect w n m s) := by
    have := sum_range_add w (s % 2048) m
    --> this : ∑ x ∈ range (s % 2048 + m), w x = ∑ x ∈ range (s % 2048), w x + ∑ x ∈ range m, w (s % 2048 + x)
    simp only [I, ← add_assoc] at i; simp only [I, bisect_def]; split_ifs <;> try omega
    --> i : s % 2048 ≤ n ∧ ∑ i ∈ range (s % 2048), w i + s / 2048 = u ∧ (s % 2048 + m + m ≤ n → u < ∑ i ∈ range (s % 2048 + m + m), w i)
    --> h✝¹ : s % 2048 + m ≤ n;  h✝ : s % 2048 + m ≤ n ∧ ∑ x ∈ range m, w (s % 2048 + x) ≤ s / 2048
    --> ⊢ (s + m - 2048 * ∑ x ∈ range m, w (s % 2048 + x)) % 2048 ≤ n ∧ ∑ x ∈ range ((s + m - 2048 * ∑ x ∈ range m, w (s % 2048 + x)) % 2048), w x + (s + m - 2048 * ∑ x ∈ range m, w (s % 2048 + x)) / 2048 = u ∧ ((s + m - 2048 * ∑ x ∈ range m, w (s % 2048 + x)) % 2048 + m ≤ n → u < ∑ x ∈ range ((s + m - 2048 * ∑ x ∈ range m, w (s % 2048 + x)) % 2048 + m), w x)
    rw [show (s + m - _) % 2048 = s % 2048 + m by omega]; /-> ⊢ s % 2048 + m ≤ n ∧ ∑ x ∈ range (s % 2048 + m), w x + … = u ∧ (s % 2048 + m + m ≤ n → u < ∑ x ∈ range (s % 2048 + m + m), w x) -/ omega
  have {s} (i : I 1 s) : Falls w n u (s % 2048) := ⟨i.1, by omega, i.2.2⟩
  simp only [search_def]; apply this
  --> ⊢ I 1 (bisect w n 1 (bisect w n 2 (bisect w n 4 (bisect w n 8 (bisect w n 16 (bisect w n 32 (bisect w n 64 (bisect w n 128 (bisect w n 256 (bisect w n 512 (bisect w n 1024 (2048 * u))))))))))))
  iterate 11 apply st
  --> ⊢ I (1024 + 1024) (2048 * u)
  simp [I]; /-> ⊢ 2048 ≤ n → u < ∑ i ∈ range 2048, w i -/ omega

theorem total_est [Known] {item item' : ℕ → ℕ} {t : ℕ → ℝ} {Z e} (he : unit e = un e) (eq : ∀ i < n, item' i = item i) (m : In 6 w (∑ i ∈ range n, t i))
    (h : ∀ i < n, Est k (Z · i (item i)) (t i) (mid 6 (item i)) (rad 6 (item i))) :
    Est k (fun d => totalZ Z item d (pickItem item' d s w n e) w n e) (∑ i ∈ range n, t i) (mid 6 w) (rad 6 w) := by
  simp only [pickItem_def]; generalize hc : summary _ _ _ _ _ _ = c
  --> c : ℕ
  --> hc : summary (1 + 3 * (1 - s)) w n (∑ i ∈ range n, iS (item' i) e) (∑ x ∈ range n, iW (item' x) e) e = c
  --> ⊢ Est k (fun d => totalZ Z item d (if c = 0 then 0 else c * (n + 1) + search (fun x => iW (item' x) e) n (randint d 0 (radiusOf w n e c))) w n e) (∑ i ∈ range n, t i) (mid 6 w) (rad 6 w)
  by_cases z : c = 0; /-> z : c = 0 -/ simpa only [totalZ_def, z, if_true] using .big m
  --> z : ¬c = 0
  rw [summary_def] at hc; extract_lets a c' at hc; clear_value c'; split_ifs at hc with p; swap; /-> a c' : ℕ;  p : ¬(n < 2048 ∧ centreOf n c' + n * 4503599627370496 = ∑ i ∈ range n, iS (item' i) e + 4503599627370496 ∧ 0 < ∑ x ∈ range n, iW (item' x) e ∧ ∑ x ∈ range n, iW (item' x) e ≤ radiusOf w n e c' ∧ fits w 1 (centreOf n c') (radiusOf w n e c') e = 1);  hc : 0 = c -/ omega
  --> a c' : ℕ
  --> p : n < 2048 ∧ centreOf n c' + n * 4503599627370496 = ∑ i ∈ range n, iS (item' i) e + 4503599627370496 ∧ 0 < ∑ x ∈ range n, iW (item' x) e ∧ ∑ x ∈ range n, iW (item' x) e ≤ radiusOf w n e c' ∧ fits w 1 (centreOf n c') (radiusOf w n e c') e = 1
  --> hc : c' = c
  subst hc; obtain ⟨n1, p, r0, r, f⟩ := p; obtain ⟨f1, f2⟩ := fits_sub (f.trans_ne one_ne_zero)
  --> z : ¬c' = 0;  n1 : n < 2048
  --> p : centreOf n c' + n * 4503599627370496 = ∑ i ∈ range n, iS (item' i) e + 4503599627370496
  --> r0 : 0 < ∑ x ∈ range n, iW (item' x) e;  r : ∑ x ∈ range n, iW (item' x) e ≤ radiusOf w n e c'
  --> f : fits w 1 (centreOf n c') (radiusOf w n e c') e = 1;  f1 : radiusOf w n e c' < 2 ^ 51 + 2 ^ 24
  --> f2 : Sub ((↑(centreOf n c') - ↑1 * 2 ^ 52) * un e) (↑(radiusOf w n e c') * un e) (mid 6 w) (rad 6 w)
  --> ⊢ Est k (fun d => totalZ Z item d (if c' = 0 then 0 else c' * (n + 1) + search (fun x => iW (item' x) e) n (randint d 0 (radiusOf w n e c'))) w n e) (∑ i ∈ range n, t i) (mid 6 w) (rad 6 w)
  have fs := falls_search (fun i => iW (item' i) e) n1
  --> fs : ∀ (u : ℕ), Falls (fun i => iW (item' i) e) n u (search (fun i => iW (item' i) e) n u)
  have := ((EstOn.pick (n := k) fs (fun i d => shift ((2 ^ 52 - iS (item' i) e) * un e) (Z d i (item' i)))
    (fun i => (2 ^ 52 - iS (item' i) e) * un e + t i) (r0.trans_le r) r (un_pos e).le fun i hi => by
      --> i : ℕ;  hi : i < n
      --> ⊢ Est k (fun d => shift ((2 ^ 52 - ↑(iS (item' i) e)) * un e) (Z d i (item' i))) ((2 ^ 52 - ↑(iS (item' i) e)) * un e + t i) 0 (↑(iW (item' i) e) * un e)
      refine (((eq i hi ▸ h i hi).mono (item_sub (e := e) ?_) le_rfl).shift _).of rfl (by ring) le_rfl
      --> ⊢ iW (item' i) e < 2 ^ 51 + 2 ^ 24
      exact ((single_le_sum (f := fun i => iW (item' i) e) (by simp) (mem_range.2 hi)).trans r).trans_lt f1).shift ((centreOf n c' - 2 ^ 52) * un e)).mono
    (m' := mid 6 w) (r' := rad 6 w) (by simpa using f2) le_rfl
  convert this using 2 with d
  --> d : Draw  ⊢ (long)
  · have l := Nat.lt_add_one_of_le (fs (randint d 0 (radiusOf w n e c'))).1
    --> l : search (fun i => iW (item' i) e) n (randint d 0 (radiusOf w n e c')) < n + 1  ⊢ (long)
    generalize search _ _ _ = i at l
    --> i : ℕ;  l : i < n + 1
    --> ⊢ totalZ Z item d (if c' = 0 then 0 else c' * (n + 1) + i) w n e = shift ((↑(centreOf n c') - 2 ^ 52) * un e) (if i < n then scaled (radiusOf w n e c') (iW (item' i) e) (shift ((2 ^ 52 - ↑(iS (item' i) e)) * un e) (Z (part d 0) i (item' i))) else 0)
    norm_num +contextual [totalZ_def, z, he, eq, Nat.mod_eq_of_lt l, add_comm (c' * _), Nat.add_mul_div_right, Nat.div_eq_of_lt l]
  --> ⊢ ∑ i ∈ range n, t i = (↑(centreOf n c') - 2 ^ 52) * un e + ∑ i ∈ range n, ((2 ^ 52 - ↑(iS (item' i) e)) * un e + t i)
  · rify at p; simp [sum_add_distrib, ← sum_mul]; /-> p : ↑(centreOf n c') + ↑n * 4503599627370496 = ∑ x ∈ range n, ↑(iS (item' x) e) + 4503599627370496  ⊢ ∑ i ∈ range n, t i = (↑(centreOf n c') - 2 ^ 52) * un e + ((↑n * 2 ^ 52 - ∑ x ∈ range n, ↑(iS (item' x) e)) * un e + ∑ i ∈ range n, t i) -/ linear_combination -un e * p

theorem pick_zero (f s w n e) : ∃ c, ∀ d, pickItem f d s w n e = 0 ↔ c = 0 := by
  simp only [pickItem_def]; generalize summary _ _ _ _ _ _ = c; /-> c : ℕ  ⊢ ∃ c_1, ∀ (d : Draw), (if c = 0 then 0 else c * (n + 1) + search (fun x => iW (f x) e) n (randint d 0 (radiusOf w n e c))) = 0 ↔ c_1 = 0 -/ exact ⟨c, by by_cases h : c = 0 <;> simp [h]⟩
theorem EstOn.twice {Z t m r} (h : Est n Z t m r) (k) : Est n (twiceZ Z · k) t m r := by
  simp only [twiceZ_def, mean2_def]; refine .ite (fun _ => h) fun _ => ?_
  --> x✝ : ¬k = 0  ⊢ (long)
  obtain ⟨Y, y, h⟩ := h
  have p {a b c r : ℝ} (h : |a| ≤ r) (k : |b| ≤ r) (e : c = (a + b) / 2) : |c| ≤ r := by clear * - h k e; grind
  refine EstOn.of ⟨_, (((y.part 0).mono (by simp)).add ((y.part 1).mono (by simp))).smul (1 / 2), fun d => ?_⟩ (by ring) rfl le_rfl
  have a := h (part d 0); have b := h (part d 1); refine ⟨p a.1 b.1 (by ring), ?_⟩
  beta_reduce; split_ifs with c; exacts [fun _ => p (a.2 c.1) (b.2 c.2) (by ring), by simp]
theorem EstOn.step {S Y Z s t m r m' r' i} {p : Prop} [Decidable p] (h : EstOn S n Y s m r) (a : p → t = 1 ∧ |1 - m'| ≤ r') (g : ¬p → Est k Z t m' r') (hi : some i ∉ S) :
    EstOn (S ∪ {some i}) (n + k) (fun d => if p then Y d else Sealed.times (Y d) (Z (part d i))) (s * t) (m * m') (r * r' + r * |m'| + |m| * r') := by
  split_ifs with c; swap; /-> c : ¬p  ⊢ EstOn (S ∪ {some i}) (n + k) (fun d => Sealed.times (Y d) (Z (part d i))) (s * t) (m * m') (r * r' + r * |m'| + |m| * r') -/ exact h.times (g c) hi
  --> c : p  ⊢ EstOn (S ∪ {some i}) (n + k) (fun d => Y d) (s * t) (m * m') (r * r' + r * |m'| + |m| * r')
  simpa [a c] using (h.times (k := k) (.exact (a c).2) hi).affine (Z' := Y) 0 1 (by simp +contextual [times_def])
theorem dif_nat (a b) : dif a b = (b - a : ℤ).natAbs := by rw [dif_def]; /-> ⊢ max a b - min a b = (↑b - ↑a).natAbs -/ omega
theorem ex_pred (a b : ℕ) : (ex (a - b) - 1 : ℕ) ≤ E a / E b := by simpa [Nat.cast_sub (ex_pos _)] using ex_sub_le a b
theorem fr_from {u} (h : safe a ≠ 0) (k : sup (xy u v) < 2 ^ 26) : fr (pt b - pt a) (pt (fromFrame a b u v) - pt a) = xy u v := by
  simp only [safe_def, ite_ne_right_iff, dif_xy, sup, xy, max_lt_iff] at h k
  --> h : ((↑(a / 4294967296) - 1073741824).natAbs < 67108864 ∧ (↑(a % 4294967296) - 1073741824).natAbs < 67108864) ∧ 1 ≠ 0
  --> k : (↑u - 1073741824).natAbs < 2 ^ 26 ∧ (↑v - 1073741824).natAbs < 2 ^ 26
  rw [fromFrame_def, pt_mk _ (by rw [away_def]; /-> ⊢ (if a % 4294967296 ≤ b % 4294967296 then (a % 4294967296 + if steep a b = 1 then u else v) - 1073741824 else a % 4294967296 + 1073741824 - if steep a b = 1 then u else v) < 4294967296 -/ split_ifs <;> omega)]
  --> ⊢ (fr (pt b - pt a)) (xy (away (a / 4294967296) (b / 4294967296) (if steep a b = 1 then v else u)) (away (a % 4294967296) (b % 4294967296) (if steep a b = 1 then u else v)) - pt a) = xy u v
  simp only [fr_apply, steep_def, ite_one, dif_nat, away_def, pt, xy, Prod.mk_sub_mk, sub_sub_sub_cancel_right, sub_nonneg, Nat.cast_le]
  split_ifs <;> simp only [Prod.swap, id, Prod.ext_iff] <;> clear * - h k <;> omega
theorem blockOf_eq (a b y) : blockOf a b y = bk (fr (pt b - pt a) (pt y - pt a)) := by
  simp only [blockOf_def, bk, fr_apply, steep_def, ite_one, dif_nat, toward_def, pt, xy, Prod.mk_sub_mk, sub_sub_sub_cancel_right, sub_nonneg, Nat.cast_le]
  split_ifs <;> simp only [Prod.swap, id] <;> clear * - <;> apply congrArg₂ <;> apply congrArg <;> omega

def md (c k w : ℕ) : ℝ := if c = 0 then mid k w else 0
def rd (c k w : ℕ) : ℝ := if c = 0 then rad k w else mag k w
theorem md_eq : md (w % LU / LAM) k w = mid k w ∧ rd (w % LU / LAM) k w = rad k w := by simp +contextual [md, rd, centred]
theorem In.md {t} (h : In k w t) (c) : |t - md c k w| ≤ rd c k w := by unfold RN.md rd; split_ifs; exact h; /-> h✝ : ¬c = 0  ⊢ |t - 0| ≤ mag k w -/ simpa using h.abs_le
theorem EstOn.wrap {Z t m r m' r' g M R} (h : Est n Z t m r) (a) (p : ∀ t, |t - m| ≤ r → |(-1) ^ a * t - m'| ≤ r') (k0 : 0 < k)
    (q : k = 1 ∨ |m' - g| ≤ r') (s : Sub (g + k * (m' - g)) (k * r') M R) :
    Est n (fun d => Sealed.shift g (Sealed.lottery (fun d => deviation a g (Z d)) d k)) ((-1) ^ a * t) M R := by
  refine (((((h.affine (-g) ((-1) ^ a) ?_).mono' fun u hu => ?_).lottery q k0).shift g).mono s le_rfl).of (by ring) rfl le_rfl
  · clear * -; grind [deviation_def, signed_eq]
  --> u : ℝ;  hu : |u - (-g + (-1) ^ a * m)| ≤ |(-1) ^ a| * r  ⊢ |u - (m' - g)| ≤ r'
  · apply abs_le_of (p ((-1) ^ a * (u + g)) (abs_le_of (abs_mul_le (abs_neg_one_pow a).le hu) _ (by simp))) _ le_rfl <;>
      rcases neg_one_pow_eq_or ℝ a with e | e <;> rw [e] <;> ring

variable [Known]

theorem tail_est {f term bound} {T : ℕ} (t : Tail v (fun i => pt (X i)) (fun i => shellOf r1 r2 (X i)) T f)
    (h0 : ∀ z, (outside (arity v) r1 r2 z)⟪X⟫ = 0 → f (pt z) = 0)
    (h1 : ∀ k z, (outside (arity v) r1 r2 z)⟪X⟫ ≠ 0 → Est n (term · k z) (f (pt z)) 0 (mag 6 (bound k z))) :
    Est n (fun d => (tailZ term bound d T v r1 r2)⟪X⟫) (∑' y, f y) 0 (E (T + 1 - OFF)) := by
  have p := t.pos
  --> p : 0 < denom v
  have lp {i} (hi : i < 2 * numPairs v) : (legPoint v i)⟪X⟫ = legX v X i ∧ (legPoint v (other i))⟪X⟫ = legX v X (other i) := by
    constructor <;> exact (legPoint_def ..).trans (sel4_eq X ((leg_lt t.node (by have := other_spec i; omega)).2.trans_le (ar t.node).2))
  set x := fun i => pt (X i); set sh := fun i => shellOf r1 r2 (X i)
  have lx (i) : pt (legX v X i) = legX v x i := rfl
  have ls (i) : shellOf r1 r2 (legX v X i) = legX v sh i := rfl
  have lb (i) : legBoth (legHalf v i) r1 r2 (legX v X i) (legX v X (other i)) = lse (legT v x sh i) (legT v x sh (other i)) := by
    simp only [legBoth_def, legT, cellOf_eq, lx, ls, legHalf_other, other_spec, sub_symm (legX v x i)]
  have u0 := legU_nonneg v x sh; have w0 (i y) : 0 ≤ legW v x sh i y := mul_nonneg (dens_nonneg ..) (u0 i)
  --> u0 : ∀ (i : ℕ), 0 ≤ legU v x sh i
  clear_value x sh
  have (y : P) : ∃ θ : ℕ → ℝ, ∑ i ∈ range (2 * numPairs v), θ i * f y = f y ∧ ∀ i < 2 * numPairs v, |θ i * f y| ≤ legW v x sh i y * (E T / denom v) ∧
      ∀ z, pt z = y → safe z ≠ 0 → (outside (arity v) r1 r2 z)⟪X⟫ ≠ 0 →
      Est n (fun d => (shareZ term bound d i T v r1 r2)⟪X⟫ z) (θ i * f y) 0 (legW v x sh i y * (E T / denom v)) := by
    have (z : ℕ) : ∃ k, ∀ d i, (shareZ term bound d i T v r1 r2)⟪X⟫ z = let lo := bound k z / 140737488355328 + 1970177; let om := (allShares v T lo r1 r2)⟪X⟫ z;
        if denom v * 65536 ≤ om then scaled ((legShare v i T lo r1 r2)⟪X⟫ z) om (lottery (term · k z) d (om / (denom v * 524288) + 1)) else BIG := by
      simp only [shareZ_def]; generalize ite (denom v * _ ≤ _) 0 1 = k; /-> k : ℕ  ⊢ (long) -/ exact ⟨k, by by_cases h : k = 0 <;> simp only [h, if_true, if_false, implies_true]⟩
    choose far hs using this; simp only [hs]; clear hs
    --> far : ℕ → ℕ  ⊢ (long)
    by_cases c : ∃ z, pt z = y ∧ safe z ≠ 0 ∧ (outside (arity v) r1 r2 z)⟪X⟫ ≠ 0 ∧ denom v * 65536 ≤ (allShares v T (bound (far z) z / 140737488355328 + 1970177) r1 r2)⟪X⟫ z
    swap
    --> c : ¬∃ z, pt z = y ∧ safe z ≠ 0 ∧ outside (arity v) r1 r2 z (X 0) (X 1) (X 2) (X 3) ≠ 0 ∧ denom v * 65536 ≤ allShares v T (bound (far z) z / 140737488355328 + 1970177) r1 r2 (X 0) (X 1) (X 2) (X 3) z
    --> ⊢ (long)
    · have le := t.le y; have s0 := sum_nonneg (s := range (2 * numPairs v)) fun i _ => w0 i y
      --> le : |f y| ≤ (∑ i ∈ range (2 * numPairs v), legW v x sh i y) * (E (↑T - 1) / ↑(denom v))
      --> s0 : 0 ≤ ∑ i ∈ range (2 * numPairs v), legW v x sh i y  ⊢ (long)
      generalize e : ∑ i ∈ range _, legW v x sh i y = S at le s0
      --> S : ℝ;  e : ∑ i ∈ range (2 * numPairs v), legW v x sh i y = S
      --> le : |f y| ≤ S * (E (↑T - 1) / ↑(denom v));  s0 : 0 ≤ S  ⊢ (long)
      refine ⟨fun i => legW v x sh i y / S, by rw [← sum_mul, ← sum_div, e]; by_cases z : S = 0; simp [z] at le; simp [le]; simp [z], fun i hi => ?_⟩
      --> i : ℕ;  hi : i < 2 * numPairs v  ⊢ (long)
      have := w0 i y
      --> this : 0 ≤ legW v x sh i y  ⊢ (long)
      suffices m : _ from ⟨m, fun z a b d => .ite (fun k => (c ⟨z, a, b, d, k⟩).elim) fun _ => .big (by rwa [sub_zero])⟩
      --> ⊢ |(fun i => legW v x sh i y / S) i * f y| ≤ legW v x sh i y * (E ↑T / ↑(denom v))
      grw [abs_mul, abs_of_nonneg (by positivity), le, ← mul_assoc, div_mul_comm, div_self_le_one, one_mul, sub_le_self _ zero_le_one]
    --> c : ∃ z, pt z = y ∧ safe z ≠ 0 ∧ outside (arity v) r1 r2 z (X 0) (X 1) (X 2) (X 3) ≠ 0 ∧ denom v * 65536 ≤ allShares v T (bound (far z) z / 140737488355328 + 1970177) r1 r2 (X 0) (X 1) (X 2) (X 3) z
    --> ⊢ (long)
    obtain ⟨z, rfl, sz, o, c⟩ := c
    --> z : ℕ;  sz : safe z ≠ 0;  o : outside (arity v) r1 r2 z (X 0) (X 1) (X 2) (X 3) ≠ 0
    --> c : denom v * 65536 ≤ allShares v T (bound (far z) z / 140737488355328 + 1970177) r1 r2 (X 0) (X 1) (X 2) (X 3) z
    --> ⊢ (long)
    simp only [pt_inj.eq_iff, forall_eq, if_pos c]
    generalize hl : bound (far z) z / _ + _ = lo at *; have e := (allShares_def v T lo r1 r2)⟪X⟫ z
    --> lo : ℕ;  hl : bound (far z) z / 140737488355328 + 1970177 = lo
    --> c : denom v * 65536 ≤ allShares v T lo r1 r2 (X 0) (X 1) (X 2) (X 3) z
    --> e : allShares v T lo r1 r2 (X 0) (X 1) (X 2) (X 3) z = ∑ i ∈ range (2 * numPairs v), legShare v i T lo r1 r2 (X 0) (X 1) (X 2) (X 3) z
    --> ⊢ (long)
    generalize (allShares v T lo r1 r2)⟪X⟫ z = om at *; have o0 : 0 < om := by omega
    --> om : ℕ;  c : denom v * 65536 ≤ om
    --> e : om = ∑ i ∈ range (2 * numPairs v), legShare v i T lo r1 r2 (X 0) (X 1) (X 2) (X 3) z
    --> ⊢ ∃ θ, ∑ i ∈ range (2 * numPairs v), θ i * f (pt z) = f (pt z) ∧ ∀ i < 2 * numPairs v, |θ i * f (pt z)| ≤ legW v x sh i (pt z) * (E ↑T / ↑(denom v)) ∧ (safe z ≠ 0 → … → Est n (fun d => scaled (legShare v i T lo r1 r2 (X 0) (X 1) (X 2) (X 3) z) om (lottery (fun x => term x (far z) z) d (om / (denom v * 524288) + 1))) (θ i * f (pt z)) 0 (legW v x sh i (pt z) * (E ↑T / ↑(denom v))))
    refine ⟨fun i => (legShare v i T lo r1 r2)⟪X⟫ z / om, by rw [← sum_mul, ← sum_div, ← Nat.cast_sum, ← e]; field_simp, fun i hi => ?_⟩
    --> i : ℕ;  hi : i < 2 * numPairs v
    --> ⊢ |(fun i => ↑… / ↑om) i * f (pt z)| ≤ legW v x sh i (pt z) * (E ↑T / ↑(denom v)) ∧ (safe z ≠ 0 → outside (arity v) r1 r2 z (X 0) (X 1) (X 2) (X 3) ≠ 0 → Est n (fun d => scaled (legShare v i T lo r1 r2 (X 0) (X 1) (X 2) (X 3) z) om …) ((fun i => ↑(legShare v i T lo r1 r2 (X 0) (X 1) (X 2) (X 3) z) / ↑om) i * f (pt z)) 0 …)
    suffices m : _ from ⟨(congrArg abs (sub_zero _)).ge.trans (EstOn.mem m), fun _ _ => m⟩
    --> ⊢ EstOn Set.univ n … … 0 …
    refine (((h1 _ z o).lottery (.inr (by simp [(mag_pos _ _).le])) (Nat.add_one_pos _)).scaled _ _).of rfl (by simp) ?_
    --> ⊢ … * (↑(om / (denom v * 524288) + 1) * mag 6 (bound (far z) z)) ≤ legW v x sh i (pt z) * (E ↑T / ↑(denom v))
    have := w0 i (pt z); simp only [legShare_def, lp hi, lb, cellOf_eq, blockOf_eq, lx]; split_ifs with sa; simp; /-> this : 0 ≤ legW v x sh i (pt z);  sa : safe (legX v X i) = 0  ⊢ 0 ≤ legW v x sh i (pt z) * (E ↑T / ↑(denom v)) -/ positivity
    --> this : 0 ≤ legW v x sh i (pt z);  sa : ¬safe (legX v X i) = 0
    --> ⊢ ↑(pNum (pairOf v (i / 2)) * (ex (min (density (legHalf v i) (cel (legX v x (other i) - legX v x i)) (bk ((fr (legX v x (other i) - legX v x i)) (pt z - legX v x i))) + T - lse (legT v x sh i) (legT v x sh (other i)) - lo) 13824) - 1)) / ↑om * … ≤ …
    have k : ((om / (denom v * 524288) + 1 : ℕ) : ℝ) ≤ om / denom v / 2 ^ 16 := by
      have a := Nat.div_mul_le_self om (denom v * 524288); generalize om / _ = k at a; clear * - a c p
      --> k : ℕ;  a : k * (denom v * 524288) ≤ om  ⊢ ↑(k + 1) ≤ ↑om / ↑(denom v) / 2 ^ 16
      real r := show (k + 1) * denom v * 65536 ≤ om by cases k <;> nlinarith
      --> r : (↑k + 1) * ↑(denom v) * 65536 ≤ ↑om
      push_cast; field_simp; /-> ⊢ (↑k + 1) * ↑(denom v) * 2 ^ 16 ≤ ↑om -/ linarith
    have m : mag 6 (bound (far z) z) ≤ E (lo - OFF) * 2 ^ 16 := by
      rw [E_two, ← E_add]; apply E_le; real r : bound (far z) z / LU + 1970176 * 524288 ≤ lo * 524288
      --> r : ↑(bound (far z) z / 268435456) + 1032939634688 ≤ ↑lo * 524288
      --> ⊢ ↑(bound (far z) z / 268435456) / 524288 - 20480 * ↑6 ≤ ↑lo - 2097152 + ↑16 * 256
      push_cast; /-> ⊢ ↑(bound (far z) z / 268435456) / 524288 - 20480 * 6 ≤ ↑lo - 2097152 + 16 * 256 -/ linarith
    have := mag_pos 6 (bound (far z) z)
    --> this : 0 < mag 6 (bound (far z) z)
    have e (a b) : ex (min a b) ≤ ex a := by grw [ex_eq, ex_eq, min_le_left]
    grw [k, m, Nat.cast_mul, e, Nat.sub_sub _ _ lo, ex_pred, legW, densAt, dens, if_pos, legU]
    --> ⊢ ↑(pNum (pairOf v (i / 2))) * (E ↑(… + T) / E ↑(… + lo)) / ↑om * (↑om / ↑(denom v) / 2 ^ 16 * (E (↑lo - 2097152) * 2 ^ 16)) ≤ E (↑(density (legHalf v i) (cel (legX v x (other i) - legX v x i)) (bk ((fr (legX v x (other i) - legX v x i)) (pt z - legX v x i)))) - 2097152) * (↑(pNum (pairOf v (i / 2))) / E ↑(lse (legT v x sh i) (legT v x sh (other i)))) * (E ↑T / ↑(denom v))
    · simp only [Nat.cast_add, E_add, E_sub]; field_simp; /-> ⊢ ↑(pNum (pairOf v (i / 2))) ≤ ↑(pNum (pairOf v (i / 2))) -/ rfl
    --> ⊢ sup ((fr (legX v x (other i) - legX v x i)) (pt z - legX v x i)) < 268435456
    rw [sup_fr, ← lx]; apply (sup_sub ..).2.trans_lt; simp only [pt, sup_xy, safe_def, ite_ne_right_iff] at sa sz ⊢; /-> sa : (dif (legX v X i / 4294967296) 1073741824 < 67108864 ∧ dif (legX v X i % 4294967296) 1073741824 < 67108864) ∧ 1 ≠ 0;  sz : (dif (z / 4294967296) 1073741824 < 67108864 ∧ dif (z % 4294967296) 1073741824 < 67108864) ∧ 1 ≠ 0  ⊢ max (dif (z / 4294967296) 1073741824) (dif (z % 4294967296) 1073741824) + max (dif (legX v X i / 4294967296) 1073741824) (dif (legX v X i % 4294967296) 1073741824) < 268435456 -/ omega
  choose θ t1 t2 using this
  --> θ : P → ℕ → ℝ;  t1 : ∀ (y : P), ∑ i ∈ range (2 * numPairs v), θ y i * f y = f y
  --> t2 : ∀ (y : P), ∀ i < 2 * numPairs v, |θ y i * f y| ≤ legW v x sh i y * (E ↑T / ↑(denom v)) ∧ ∀ (z : ℕ), pt z = y → safe z ≠ 0 → outside (arity v) r1 r2 z (X 0) (X 1) (X 2) (X 3) ≠ 0 → Est n (fun d => shareZ term bound d i T v r1 r2 (X 0) (X 1) (X 2) (X 3) z) (θ y i * f y) 0 (legW v x sh i y * (E ↑T / ↑(denom v)))
  have sf {i} (hi : i < 2 * numPairs v) : Summable fun y => θ y i * f y := by
    have l := leg_lt t.node hi; have := u0 i
    --> l : legHalf v i / 2 < nHalf / 2 ∧ pEnd (pairOf v (i / 2)) (i % 2) < arity v;  this : 0 ≤ legU v x sh i
    refine .of_abs (summable_of_sum_le (c := 1.001 * E (legT v x sh i - OFF) * legU v x sh i * (E T / denom v)) (fun _ => abs_nonneg _) fun A => ?_)
    --> A : Finset P
    --> ⊢ ∑ x ∈ A, |θ x i * f x| ≤ 1.001 * E (↑(legT v x sh i) - 2097152) * legU v x sh i * (E ↑T / ↑(denom v))
    grw [← sum_filter_ne_zero, sum_le_sum fun y _ => (t2 y i hi).1]; simp only [legW, ← sum_mul]; gcongr
    --> ⊢ ∑ i_1 ∈ A with |θ i_1 i * f i_1| ≠ 0, densAt (legHalf v i) (legX v x i) (legX v x (other i)) i_1 ≤ …
    exact dens_sum (by omega) (t.lt _) _ _ _ fun y k => not_lt.1 fun c => by simp [t.zero _ l.2 y c] at k
  have lw {i} (hi : i < 2 * numPairs v) : let w : ℝ := 2 ^ 40 * (E (legT v x sh i) * legU v x sh i)
      w ≤ (legWidth v i r1 r2)⟪X⟫ ∧ (legWidth v i r1 r2)⟪X⟫ ≤ w + pNum (pairOf v (i / 2)) := by
    have : 10240 ≤ legT v x sh i := tail_big (by have := leg_lt t.node hi; omega) (cel_spec _).1 (t.lt _)
    simp only [legWidth_def, lp hi, lb, cellOf_eq, lx, ls, ← legT.eq_1, legU, Nat.cast_mul]
    have := lse_def (legT v x sh i) (legT v x sh (other i)); generalize lse _ _ = b at *
    --> b : ℕ
    --> this : b = max (legT v x sh i) (legT v x sh (other i)) + lseT (min (dif (legT v x sh i) (legT v x sh (other i))) 4095)
    --> ⊢ 2 ^ 40 * (E ↑(legT v x sh i) * (↑(pNum (pairOf v (i / 2))) / E ↑b)) ≤ ↑(pNum (pairOf v (i / 2))) * ↑(ex (legT v x sh i - (b - 10240))) ∧ ↑(pNum (pairOf v (i / 2))) * ↑(ex (legT v x sh i - (b - 10240))) ≤ 2 ^ 40 * (E ↑(legT v x sh i) * (↑(pNum (pairOf v (i / 2))) / E ↑b)) + ↑(pNum (pairOf v (i / 2)))
    have e : E (b - 10240 : ℕ) = E b / 2 ^ 40 := by rw [Nat.cast_sub (by omega), E_sub, E_two]; /-> ⊢ E ↑b / E ↑10240 = E ↑b / E (↑40 * 256) -/ norm_num
    constructor <;> [grw [ex_sub_ge (legT v x sh i) (b - 10240)]; grw [ex_sub_le]] <;> rw [e] <;> field_simp <;> rfl
  simp only [tailZ_def]
  refine (EstOn.pick (falls_scan (fun i => (legWidth v i r1 r2)⟪X⟫) (fun n i u => (scanLeg n i u v r1 r2)⟪X⟫)
    (fun n _ _ => by rw [scanLeg_def]; by_cases h : n = 0 <;> simp [h]) _)
    (fun i d => let a := (legPoint v i)⟪X⟫; let b := (legPoint v (other i))⟪X⟫; legZ (fun g u w => let z := fromFrame a b u w
      if safe z = 0 ∨ safe a = 0 then BIG else if (outside (arity v) r1 r2 z)⟪X⟫ = 0 then 0 else (shareZ term bound g i T v r1 r2)⟪X⟫ z)
      d (legHalf v i) (cellOf a b) (shellOf r1 r2 a))
    (fun i => ∑' y, θ y i * f y) (r := 1.001 * E T / E OFF / denom v / 2 ^ 40) (by omega) ?_ (by positivity) fun i hi => ?_).of ?_ rfl ?_
  --> ⊢ ∑ i ∈ range (2 * numPairs v), legWidth v i r1 r2 (X 0) (X 1) (X 2) (X 3) ≤ denom v * 1099511627778
  · rify; grw [sum_le_sum fun i hi => (lw (mem_range.1 hi)).2, sum_add_distrib, ← mul_sum, legU_sum, sum_pairs]
    --> ⊢ 2 ^ 40 * ↑(denom v) + ∑ p ∈ range (numPairs v), (↑(pNum (pairOf v (2 * p / 2))) + ↑(pNum (pairOf v (other (2 * p) / 2)))) ≤ ↑(denom v) * 1099511627778
    simp [other_spec, sum_add_distrib, denom_def]; /-> ⊢ 2 ^ 40 * ∑ x ∈ range (numPairs v), ↑(pNum (pairOf v x)) + (∑ x ∈ range (numPairs v), ↑(pNum (pairOf v x)) + ∑ x ∈ range (numPairs v), ↑(pNum (pairOf v x))) ≤ (∑ x ∈ range (numPairs v), ↑(pNum (pairOf v x))) * 1099511627778 -/ linarith
  --> i : ℕ;  hi : i < 2 * numPairs v  ⊢ (long)
  · let e := (Equiv.subRight (legX v x i)).trans (fr (legX v x (other i) - legX v x i))
    have l := leg_lt t.node hi; have := u0 i
    --> l : legHalf v i / 2 < nHalf / 2 ∧ pEnd (pairOf v (i / 2)) (i % 2) < arity v;  this : 0 ≤ legU v x sh i
    --> ⊢ (long)
    have d (y) (u : ℝ) : legW v x sh i (e.symm y) * u = dens (legHalf v i) (cel (legX v x (other i) - legX v x i)) (e (e.symm y)) * (legU v x sh i * u) := mul_assoc ..
    simp only [e.apply_symm_apply] at d; replace t2 (y) := d y _ ▸ t2 (e.symm y) i hi
    --> d : ∀ (y : P) (u : ℝ), legW v x sh i (e.symm y) * u = dens (legHalf v i) … y * (legU v x sh i * u)
    --> t2 : ∀ (y : P), |θ (e.symm y) i * f (e.symm y)| ≤ dens (legHalf v i) (cel (legX v x (other i) - legX v x i)) y * (legU v x sh i * (E ↑T / ↑(denom v))) ∧ ∀ (z : ℕ), pt z = e.symm y → safe z ≠ 0 → … → Est n … (θ (e.symm y) i * f (e.symm y)) 0 (dens (legHalf v i) (cel (legX v x (other i) - legX v x i)) y * (legU v x sh i * (E ↑T / ↑(denom v))))
    --> ⊢ (long)
    simp only [lp hi, cellOf_eq, lx, ls]
    refine (leg_est (e.symm.summable_iff.2 (sf hi)) (by positivity) (fun y => (t2 y).1) (fun a b s => ?_) (by omega) (cel_spec _).1 (t.lt _)
      (e.surjective.forall.2 fun y c => ?_)).of (e.symm.tsum_eq _).symm rfl ?_
    --> a b : ℕ;  s : sup (xy a b) < 2 ^ 26  ⊢ (long)
    · refine .ite (fun _ => .big (by rw [sub_zero]; exact (t2 _).1)) fun c => ?_
      --> c : ¬(safe (fromFrame (legX v X i) (legX v X (other i)) a b) = 0 ∨ safe (legX v X i) = 0)
      --> ⊢ Est n (fun x => if outside (arity v) r1 r2 (fromFrame (legX v X i) (legX v X (other i)) a b) (X 0) (X 1) (X 2) (X 3) = 0 then 0 else shareZ term bound x i T v r1 r2 (X 0) (X 1) (X 2) (X 3) (fromFrame (legX v X i) (legX v X (other i)) a b)) (((fun y => θ y i * f y) ∘ ⇑e.symm) (xy a b)) 0 (dens (legHalf v i) (cel (legX v x (other i) - legX v x i)) (xy a b) * (legU v x sh i * (E ↑T / ↑(denom v))))
      have q : pt (fromFrame (legX v X i) (legX v X (other i)) a b) = e.symm (xy a b) := e.eq_symm_apply.2 (by simpa [e, ← lx] using fr_from (not_or.1 c).2 s)
      refine .ite (fun o => ?_) ((t2 _).2 _ q (not_or.1 c).1)
      --> o : outside (arity v) r1 r2 (fromFrame (legX v X i) (legX v X (other i)) a b) (X 0) (X 1) (X 2) (X 3) = 0
      --> ⊢ Est n (fun x => 0) … 0 …
      rw [comp_apply, ← q, h0 _ o, mul_zero]; /-> ⊢ Est n (fun x => 0) 0 0 … -/ exact .exact (by rw [sub_zero, abs_zero, dens]; /-> ⊢ 0 ≤ (if sup (xy a b) < 268435456 then E (↑(density (legHalf v i) … (bk (xy a b))) - 2097152) else E (↑(penalty (legHalf v i) 48) - ↑(lgF (640 * halfLeg (legHalf v i) + 319)) - ↑(lgF (640 * halfLeg (other (legHalf v i)) + 319))) * (↑(sup (xy a b)) / 268435456) ^ (-33 / 16)) * … -/ positivity)
    --> y : P;  c : sup (e y) < edge 1 (sh (pEnd (pairOf v (i / 2)) (i % 2)))
    --> ⊢ ((fun y => θ y i * f y) ∘ ⇑e.symm) (e y) = 0
    · simp [t.zero _ l.2 y (by simpa [e] using! c)]
    --> ⊢ 1.001 * E (↑(tail (legHalf v i) (cel (legX v x (other i) - legX v x i)) (sh (pEnd (pairOf v (i / 2)) (i % 2)))) - 2097152) * (legU v x sh i * (E ↑T / ↑(denom v))) ≤ ↑(legWidth v i r1 r2 (X 0) (X 1) (X 2) (X 3)) * (1.001 * E ↑T / E 2097152 / ↑(denom v) / 2 ^ 40)
    · grw [← (lw hi).1, E_sub]; apply le_of_eq; simp only [legT, legX]; /-> ⊢ 1.001 * (E ↑(tail (legHalf v i) (cel (x (pEnd (pairOf v (other i / 2)) (other i % 2)) - x (pEnd (pairOf v (i / 2)) (i % 2)))) …) / E 2097152) * … = 2 ^ 40 * (E ↑(tail (legHalf v i) (cel (x (pEnd (pairOf v (other i / 2)) (other i % 2)) - x (pEnd (pairOf v (i / 2)) (i % 2)))) (sh (pEnd (pairOf v (i / 2)) (i % 2)))) * legU v x sh i) * … -/ ring
  --> ⊢ ∑' (y : P), f y = ∑ i ∈ range (2 * numPairs v), ∑' (y : P), θ y i * f y
  · rw [← Summable.tsum_finsetSum fun _ h => sf (mem_range.1 h)]; /-> ⊢ ∑' (y : P), f y = ∑' (b : P), ∑ i ∈ range (2 * numPairs v), θ b i * f b -/ simp only [t1]
  --> ⊢ ↑(denom v * 1099511627778) * (1.001 * E ↑T / E 2097152 / ↑(denom v) / 2 ^ 40) ≤ E (↑T + 1 - 2097152)
  · grw [E_sub, E_add, ← E_one_ge]; push_cast; field_simp; /-> ⊢ 1099511627778 * 1.001 ≤ 2 ^ 40 * 1.002 -/ norm_num

structure RecOK (Z : Draw → ℕ → ℕ → ℕ → ℕ → ℕ → ℕ → ℕ → ℕ → ℝ) : Prop where
  fac : ∀ {c a f X y}, Fac nNode f X y → Addr a (fNode f) (fv f X y) →
    Est (degree (fNode f)) (fun d => (Z d c a f)⟪X⟫ y) (fv f X y) (md (c % 2) 1 ((facW cells (c / 2) a f)⟪X⟫ y)) (rd (c % 2) 1 ((facW cells (c / 2) a f)⟪X⟫ y))
  part : ∀ {s j v X}, Ent s j v X → s ≠ 0 → cells (cell0 s + j) ≠ 0 →
    Est (degree v) (Z · 0 (2 * (cell0 s + j)) 0 0 0 0 0 0) (entVal s j v X) (mid 1 (cells (cell0 s + j))) (rad 1 (cells (cell0 s + j)))

variable [Tested]

theorem RecOK.term {Z t} (r : RecOK Z) (e : Ent s j v X) (ht : t ∈ range (numTerms v)) (hy : kind v = 2 → New (arity v) X y) (c far) :
    let w := (termWord cells (cfgFor s j) (recOf v (segPerm s)) far (term0 v + t))⟪X⟫ y
    Est (degree v) (fun d => (termZ Z d c (cfgFor s j) (recOf v (segPerm s)) far (term0 v + t))⟪X⟫ y) (termF FP v (term0 v + t) (update (px s X) 4 (pt y))) (md c 6 w) (rd c 6 w) := by
  let f := tFac v (term0 v + t); let i := tIn (termW (term0 v + t)); let u (q) := recOf v (segPerm s) + 8 * i q
  let w (q) := if i q = 0 then ONE else inW cells (cfgFor s j) far (u q) X y
  let z (q d) := (Z d (min c 1 + 2 * boostOf far (u q)) ((facAddr cells (cfgFor s j) far (u q))⟪X⟫ y) (recF (u q)))⟪X⟫ y
  let D (q) := if f q = 0 then 0 else degree (fNode (f q))
  have m := e.fac_in cells_ok (env_ok le_rfl) e.node.le ht hy far (w := w) fun _ => rfl
  --> m : ∀ n ≤ 5, (coefW (term0 v + t) + ∑ q ∈ range n, w q) % 268435456 ≤ 2 ^ 20 + n * (53000000 + 1) ∧ (n < 5 → w n % 268435456 ≤ 53000000 + 1) ∧ In (n + 1) (coefW (term0 v + t) + ∑ q ∈ range n, w q) (coefR (coef (term0 v + t)) * ∏ q ∈ range n, facF FP (tFac v (term0 v + t) q) (update (px s X) 4 (pt y)))
  have k (q) (hq : q ∈ range 5) (h : f q ≠ 0) : Est (D q) (z q) (facF FP (f q) (update (px s X) 4 (pt y))) (md c 1 (w q)) (rd c 1 (w q)) := by
    obtain ⟨r1, r2, r3⟩ := e.input ht q hq
    --> r1 : tIn (termW (term0 v + t)) q = 0 ↔ tFac v (term0 v + t) q = 0
    --> r2 : recF (recOf v (segPerm s) + 8 * tIn (termW (term0 v + t)) q) = turn (segPerm s) (tFac v (term0 v + t) q)
    --> r3 : tIn (termW (term0 v + t)) q ≠ 0 → Rec (recOf v (segPerm s) + 8 * tIn (termW (term0 v + t)) q) ∧ (fMask (recF (recOf v (segPerm s) + 8 * tIn (termW (term0 v + t)) q)) < 16 ↔ kind v ≠ 2)
    simp only [w, z, D, if_neg h, i, if_neg (r1.not.2 h)]
    --> ⊢ Est (degree (fNode (f q))) (fun d => Z d (min c 1 + 2 * boostOf far (u q)) (facAddr cells (cfgFor s j) far (u q) (X 0) (X 1) (X 2) (X 3) y) (recF (u q)) (X 0) (X 1) (X 2) (X 3) y) … (md c 1 (inW cells (cfgFor s j) far (u q) X y)) (rd c 1 (inW cells (cfgFor s j) far (u q) X y))
    obtain ⟨o, a, b⟩ := e.fac e.node.le (facOK e.node ht hq h) hy
    --> o : Fac nNode (turn (segPerm s) (tFac v (term0 v + t) q)) X y
    --> a : fNode (turn (segPerm s) (tFac v (term0 v + t) q)) = fNode (tFac v (term0 v + t) q)
    --> b : facF FP (tFac v (term0 v + t) q) (update (px s X) 4 (pt y)) = fv (turn (segPerm s) (tFac v (term0 v + t) q)) X y
    rw [← r2] at o a b; have := r.fac (c := min c 1 + 2 * boostOf far (u q)) o (e.addr (get := cells) (r3 (r1.not.2 h)).1 far)
    --> o : Fac nNode (recF (recOf v (segPerm s) + 8 * tIn (termW (term0 v + t)) q)) X y
    --> a : fNode (recF (recOf v (segPerm s) + 8 * tIn (termW (term0 v + t)) q)) = fNode (tFac v (term0 v + t) q)
    --> b : … = fv (recF (recOf v (segPerm s) + 8 * tIn (termW (term0 v + t)) q)) X y
    have p (k) : (min c 1 + 2 * k) / 2 = k ∧ ((min c 1 + 2 * k) % 2 = 0 ↔ c = 0) := by clear * -; omega
    simpa only [md, rd, p, a, b, f, inW] using this
  have (n : ℕ) (hn : n ≤ 5) : let W := coefW (term0 v + t) + ∑ q ∈ range n, w q
      EstOn (some '' .Iio n) (∑ q ∈ range n, D q) (fun d => (List.range n).foldl (fun a q => if i q = 0 then a else times a (z q (Chance.part d q))) (coefR (coef (term0 v + t))))
      (coefR (coef (term0 v + t)) * ∏ q ∈ range n, facF FP (f q) (update (px s X) 4 (pt y))) (md c (n + 1) W) (rd c (n + 1) W) := by
    clear_value z D
    induction n with
    --> hn : 0 ≤ 5
    --> ⊢ let W := coefW (term0 v + t) + ∑ q ∈ range 0, w q; EstOn (some '' Set.Iio 0) (∑ q ∈ range 0, D q) (fun d => List.foldl … (coefR (coef (term0 v + t))) (List.range 0)) (coefR (coef (term0 v + t)) * ∏ q ∈ range 0, …) (md c (0 + 1) W) (rd c (0 + 1) W)
    | zero => simpa using EstOn.exact ((m 0 hn).2.2.md c)
    | succ n ih =>
    --> ih : n ≤ 5 → let W := coefW (term0 v + t) + ∑ q ∈ range n, w q; EstOn (some '' Set.Iio n) (∑ q ∈ range n, D q) (fun d => List.foldl (fun a q => if i q = 0 then a else times a (z q (Chance.part d q))) (coefR (coef (term0 v + t))) (List.range n)) (coefR (coef (term0 v + t)) * ∏ q ∈ range n, facF FP (f q) (update (px s X) 4 (pt y))) (md c (n + 1) W) (rd c (n + 1) W)
    --> hn : n + 1 ≤ 5
    --> ⊢ let W := coefW (term0 v + t) + ∑ q ∈ range (n + 1), w q; EstOn (some '' Set.Iio (n + 1)) (∑ q ∈ range (n + 1), D q) (fun d => List.foldl … (coefR (coef (term0 v + t))) (List.range (n + 1))) (coefR (coef (term0 v + t)) * ∏ q ∈ range (n + 1), …) (md c (n + 1 + 1) W) (rd c (n + 1 + 1) W)
    simp only [sum_range_succ, prod_range_succ, ← add_assoc, ← mul_assoc, List.range_succ, List.foldl_concat]
    rw [show some '' .Iio (n + 1) = some '' .Iio n ∪ {some n} by clear * -; grind]
    have r1 : i n = 0 ↔ f n = 0 := (e.input ht n (mem_range.2 hn)).1
    refine ((ih (by omega)).step (fun h => by simp [r1.1 h, facF, w, h, In.md (show In 1 ONE 1 by simp [In, one_word])]) (fun h => k n (mem_range.2 hn) (r1.not.1 h)) (by simp)).mono' fun _ => Sub.mem ?_
    --> x✝ : ℝ  ⊢ (long)
    obtain ⟨a, b, -⟩ := m n (by omega)
    --> a : (coefW (term0 v + t) + ∑ q ∈ range n, w q) % 268435456 ≤ 2 ^ 20 + n * (53000000 + 1)
    --> b : n < 5 → w n % 268435456 ≤ 53000000 + 1  ⊢ (long)
    unfold md rd; split_ifs; /-> h✝ : c = 0  ⊢ (long) -/ exact sub_add_word _ _ (by omega)
    --> h✝ : ¬c = 0
    --> ⊢ Sub (0 * 0) (mag (n + 1) (coefW (term0 v + t) + ∑ q ∈ range n, w q) * mag 1 (w n) + mag (n + 1) (coefW (term0 v + t) + ∑ q ∈ range n, w q) * |0| + |0| * mag 1 (w n)) 0 (mag (n + 1 + 1) (coefW (term0 v + t) + ∑ q ∈ range n, w q + w n))
    rw [mag_add (n + 1) 1 (by omega)]; /-> ⊢ Sub (0 * 0) … 0 (mag (n + 1) (coefW (term0 v + t) + ∑ q ∈ range n, w q) * mag 1 (w n)) -/ simp [Sub]
  convert (this 5 le_rfl).mono (by simp [Sub] : Sub (md c 6 _) (rd c 6 _) (md c 6 (coefW (term0 v + t) + ∑ q ∈ range 5, w q)) (rd c 6 (coefW (term0 v + t) + ∑ q ∈ range 5, w q)))
    ((overFacs_def degree ..).ge.trans (show _ ≤ degree v by have := (Known.term v e.node t (mem_range.1 ht)).2.2.2.2; omega)) using 0
  --> ⊢ (let w := …; …) ↔ Est (degree v) (fun d => List.foldl (fun a q => if i q = 0 then a else times a (z q (Chance.part d q))) (coefR (coef (term0 v + t))) (List.range 5)) (coefR (coef (term0 v + t)) * ∏ q ∈ range 5, facF FP (f q) (update (px s X) 4 (pt y))) (md c 6 (coefW (term0 v + t) + ∑ q ∈ range 5, w q)) (rd c 6 (coefW (term0 v + t) + ∑ q ∈ range 5, w q))
  simp only [termWord_eq, termZ_def, signed_eq, addrOf_def, List.range_succ, List.foldl_concat, List.range_zero, List.foldl_nil, coefR, termF, w, z, u, i, f]

theorem RecOK.follow {Z f u} (r : RecOK Z) (e : Ent s j v X) (h : s ≠ 0 → cells (cell0 s + j) ≠ 0) (m : In 6 w (entVal s j v X)) (k0 : kind v ≠ 0) (hu : unit u = un u) (far)
    (o : Rects⟪s j v⟫') (w1 : ∀ i < itemCount⟪s j v⟫', f i = (itemWord cells far)⟪s j v⟫'⟪X⟫ i) :
    Est (degree v) (fun d => (followZ Z d (pickItem f d s w itemCount⟪s j v⟫' u) w u (cfgFor s j) (recOf v (segPerm s)) far)⟪s j v⟫'⟪X⟫) (entVal s j v X) (mid 6 w) (rad 6 w) := by
  have b := env_ok e.node.le
  --> b : EnvOK v
  have hp (i) (hi : i < segParts s) : cells (segPart0 s + j * segParts s + i) ≠ 0 :=
    have z := (e.part hi).2.2.1
    (((Known.parts s (e.seg z).1).resolve_left (by omega) j (e.seg z).2.1 i hi).resolve_left (h z)).ne'
  simp only [followZ_def, itemOf_def, termOf_def]
  rw [e.val_eq o b k0] at m ⊢; refine total_est hu w1 m fun i hi => ?_
  --> m : In 6 w (∑ i ∈ range (itemCount s j v r1 r2), itemVal s j v r1 r2 X i);  i : ℕ
  --> hi : i < itemCount s j v r1 r2  ⊢ (long)
  obtain k | ⟨k, c⟩ | ⟨k, c, d⟩ | ⟨k, c, d⟩ := e.kinds hi rfl <;> simp only [itemWord_def, itemVal, k, Nat.reduceEqDiff, if_true, if_false]
  --> k : itemKind s j v r1 r2 (X 0) (X 1) (X 2) (X 3) i = 0
  --> ⊢ Est (degree v) (fun x => 0) 0 (mid 6 53000000) (rad 6 53000000)
  · exact .exact In_zero
  --> k : itemKind s j v r1 r2 (X 0) (X 1) (X 2) (X 3) i = 1;  c : kind v = 2  ⊢ (long)
  · simp only [tailW_def, centred (envI_mod _).ge, tailAt_def, anchor_def]
    have o (r1 r2 z) : (outside (arity v) r1 r2 z)⟪anc s X⟫ ≠ 0 ↔ (¬InR r1 (pt z) ∧ ¬InR r2 (pt z)) ∧ New (arity v) (px s X) (pt z) := by
      rw [outside_def, taken_eq (ar e.node), ← depth_pos, ← depth_pos, show New _ _ (pt z) ↔ New (arity v) (anc s X) z by simp [New, pt_inj.eq_iff]]
      --> ⊢ (if depth r1 z = 0 ∧ depth r2 z = 0 ∧ (if New (arity v) (anc s X) z then 0 else 1) = 0 then 1 else 0) ≠ 0 ↔ (¬0 < depth r1 z ∧ ¬0 < depth r2 z) ∧ New (arity v) (anc s X) z
      clear * -; grind
    refine (((tail_est (tail_ok e.node c b e.inj' _ _) (fun z h => ?_) fun _ z h => ?_).twice _).twice _).of rfl rfl (by grw [← envI_ge, ← Nat.le_add_right (_ + 1)]; push_cast; rfl)
    --> z : ℕ;  h : outside (arity v) r1 r2 z (anc s X 0) (anc s X 1) (anc s X 2) (anc s X 3) = 0
    --> ⊢ outer r1 r2 (summand v fun i => pt (anc s X i)) (pt z) = 0
    · rw [outer, summand]; split_ifs with a b; /-> a : ¬InR r1 (pt z) ∧ ¬InR r2 (pt z);  b : New (arity v) (fun i => pt (anc s X i)) (pt z)  ⊢ bodyF FP v (update (fun i => pt (anc s X i)) 4 (pt z)) = 0 -/ exacts [absurd h ((o ..).2 ⟨a, b⟩), rfl, rfl]
    --> z : ℕ;  h : outside (arity v) r1 r2 z (anc s X 0) (anc s X 1) (anc s X 2) (anc s X 3) ≠ 0
    --> ⊢ Est (degree v) (fun x => termZ Z x 1 (cfgFor s j) (recOf v (segPerm s)) x✝ (term0 v) (X 0) (X 1) (X 2) (X 3) z) (outer r1 r2 (summand v fun i => pt (anc s X i)) (pt z)) 0 (mag 6 (termWord cells (cfgFor s j) (recOf v (segPerm s)) x✝ (term0 v) (X 0) (X 1) (X 2) (X 3) z))
    have n := Known.sum v e.node; rw [if_pos c] at n; rw [o] at h
    --> h : (¬InR r1 (pt z) ∧ ¬InR r2 (pt z)) ∧ New (arity v) (px s X) (pt z)
    --> n : numTerms v = 1 ∧ coef (term0 v) = 2 ∧ 0 < denom v ∧ numPairs v < 100
    rw [outer, if_pos h.1, summand, if_pos h.2, bodyF, n.1, sum_range_one]
    --> ⊢ Est (degree v) … (termF FP v (term0 v + 0) (update (fun i => pt (anc s X i)) 4 (pt z))) 0 …
    exact r.term (t := 0) e (by simp [n]) (fun _ => e.new.1 h.2) 1 _
  --> k : itemKind s j v r1 r2 (X 0) (X 1) (X 2) (X 3) i = 2;  c : kind v = 2;  d : i < segParts s
  --> ⊢ Est (degree v) (fun x => Z x 0 (2 * (segPart0 s + j * segParts s + i)) 0 0 0 0 0 0) (entVal (segLink s) (j * segParts s + i) v X) (mid 6 (cells (segPart0 s + j * segParts s + i) + 14411518807585587200)) (rad 6 (cells (segPart0 s + j * segParts s + i) + 14411518807585587200))
  · specialize hp i d; simp only [up_word, segPart0_def, add_assoc] at hp ⊢
    --> hp : cells (cell0 (segLink s) + (j * segParts s + i)) ≠ 0
    --> ⊢ Est (degree v) (fun x => Z x 0 (2 * (cell0 (segLink s) + (j * segParts s + i))) 0 0 0 0 0 0) … (mid 1 (cells (cell0 (segLink s) + (j * segParts s + i)))) (rad 1 (cells (cell0 (segLink s) + (j * segParts s + i))))
    exact r.part (e.part d).1 (e.part d).2.1 hp
  --> k : itemKind s j v r1 r2 (X 0) (X 1) (X 2) (X 3) i = 3
  --> c : (if kind v = 2 then 0 else i) ∈ range (numTerms v)
  --> d : kind v = 2 → New (arity v) X (itemPoint s j v r1 r2 i)  ⊢ (long)
  · rw [itemTerm_def]; exact (r.term e c d _ _).of rfl md_eq.1.symm md_eq.2.le
theorem RecOK.entry {Z} (r : RecOK Z) (e : Ent s j v X) (h : s ≠ 0 → cells (cell0 s + j) ≠ 0) (m : In 6 w (entVal s j v X)) (b) :
    Est (degree v) (fun d => (entryZ Z d w b s j v)⟪X⟫) (entVal s j v X) (mid 6 w) (rad 6 w) := by
  simp only [entryZ_def, unitAt_def]; generalize h2 : ite (s = 0 ∨ kind v ≠ 2) 0 _ = r2; generalize h1 : ite (kind v ≠ 2) 0 _ = r1; generalize _ - 16384 = l
  --> r2 : ℕ;  h2 : (if s = 0 ∨ kind v ≠ 2 then 0 else rectB s j) = r2;  r1 : ℕ
  --> h1 : (if kind v ≠ 2 then 0 else if s = 0 then flyRect (arity v) (X 0) (X 1) (X 2) (X 3) else rectA s j r2) = r1
  --> l : ℕ  ⊢ (long)
  obtain ⟨f, w1, w2⟩ : ∃ f, (∀ i < itemCount⟪s j v⟫', f i = (itemWord cells 0)⟪s j v⟫'⟪X⟫ i) ∧ ∀ d u, (if kind v = 2 then (sumPick d w u (cfgFor s j) (recOf v (segPerm s)) (pairCells)⟪X⟫)⟪s j v⟫'⟪X⟫
      else (linPick d w u (cfgFor s j) (recOf v (segPerm s)) (pairCells)⟪X⟫ s v)⟪X⟫) = pickItem f d s w itemCount⟪s j v⟫' u := by
    rewrite [itemCount_def]; by_cases k : kind v = 2 <;> simp only [k, if_true, if_false]
    --> k : kind v = 2
    --> ⊢ ∃ f, (∀ i < sumCount s j r1 r2 + 1, …) ∧ ∀ (d : Draw) (u : ℕ), … = pickItem f d s w (sumCount s j r1 r2 + 1) u
    · refine ⟨_, fun i _ => e.sum_item cells_ok.1 k, fun d u => ?_⟩
      --> d : Draw;  u : ℕ
      --> ⊢ … = pickItem (fun i => sumItem cells (cfgFor s j) (recOf v (segPerm s)) (pairCells (X 0) (X 1) (X 2) (X 3)) s j v r1 r2 (X 0) (X 1) (X 2) (X 3) i) d s w (sumCount s j r1 r2 + 1) u
      rewrite [sumPick_def, sumPickIn_def]; exact congrArg (pickItem · d s w _ u) (funext fun i => (sumItem_def ..).symm)
    --> k : ¬kind v = 2
    --> ⊢ ∃ f, (∀ i < numTerms v, …) ∧ ∀ (d : Draw) (u : ℕ), … = pickItem f d s w (numTerms v) u
    exact ⟨_, fun i hi => e.lin_item cells_ok.1 k (mem_range.2 hi) (face := fun m => (faceFor (cfgFor s j) m)⟪X⟫) (b := 0) (by simp), fun d u => linPick_def ..⟩
  obtain ⟨c, z⟩ := pick_zero f s w itemCount⟪s j v⟫' (unitOf l); simp only [w2, z, rawPick_def]
  --> c : ℕ;  z : ∀ (d : Draw), pickItem f d s w (itemCount s j v r1 r2) (unitOf l) = 0 ↔ c = 0  ⊢ (long)
  refine .ite (fun _ => .big m) fun k => .ite ?_ fun _ => r.follow e h m k (unit_of l) 0 (fun a b => by simp [← h1, ← h2, a, b]) w1
  --> k : ¬kind v = 0
  --> ⊢ c = 0 ∧ s = 0 → Est (degree v) (fun d => followZ Z d (pickItem (fun i => itemOf 1 0 j v 0 0 (X 0) (X 1) (X 2) (X 3) i) d 0 w (itemCount 0 j v 0 0) (unitOf l)) w (unitOf l) (cfgFor s j) (recOf v (segPerm s)) 1 s j v 0 0 (X 0) (X 1) (X 2) (X 3)) (entVal s j v X) (mid 6 w) (rad 6 w)
  rintro ⟨-, rfl⟩; exact r.follow e h m k (unit_of l) 1 (absurd rfl) fun _ _ => itemOf_def ..

omit [Known] [Tested] in
theorem farEnd_eq (w) : farEnd w = (-1) ^ (w / LU) * mag 1 w := by
  simp only [farEnd_def, unit_eq, un, fracHi_def, fracLo_def, sgn_eq, mag, E_def]; generalize w / LU = l
  --> l : ℕ
  --> ⊢ Real.exp (Real.log 2 * ((↑(l / 134217728 * 134217728) / 524288 - 122880) / 256)) * Real.exp (Real.log 2 * (↑(l / 16384 % 8192) / 8192 + 400)) * ((-1) ^ (l % 16384) * Real.exp (Real.log 2 * (↑(l % 16384) / 134217728))) = (-1) ^ l * Real.exp (Real.log 2 * ((↑l / 524288 - 20480 * ↑1) / 256))
  rw [mul_left_comm, neg_one_pow_eq, neg_one_pow_eq, show l % 16384 % 2 = l % 2 by omega, ← Real.exp_add, ← Real.exp_add]
  --> ⊢ (if l % 2 = 0 then 1 else -1) * Real.exp (Real.log 2 * … + Real.log 2 * (↑(l / 16384 % 8192) / 8192 + 400) + Real.log 2 * (↑(l % 16384) / 134217728)) = (if l % 2 = 0 then 1 else -1) * …
  have : (l : ℝ) = (l / BIT * BIT : ℕ) + (l / 16384 % 8192 : ℕ) * 16384 + (l % 16384 : ℕ) := by norm_cast; /-> ⊢ l = l / 134217728 * 134217728 + l / 16384 % 8192 * 16384 + l % 16384 -/ omega
  rw [this]; /-> ⊢ … = (if l % 2 = 0 then 1 else -1) * Real.exp (Real.log 2 * (((↑(l / 134217728 * 134217728) + ↑(l / 16384 % 8192) * 16384 + ↑(l % 16384)) / 524288 - 20480 * ↑1) / 256)) -/ ring_nf

theorem RecOK.stored {Z} (r : RecOK Z) (e : Ent s j v X) (s0 : s ≠ 0) (h : cells (cell0 s + j) ≠ 0) (ha : a / 2 = cell0 s + j)
    (hw : cells (cell0 s + j) + a % 2 * 268435457 = w) (c f x0 x1 x2 x3 y) :
    Est (degree v) (facZ Z · c a f x0 x1 x2 x3 y) ((-1) ^ a * entVal s j v X) (md (c % 2) 1 w) (rd (c % 2) 1 w) := by
  obtain ⟨g, p⟩ := cells_ok.2 e s0 e.node.le h; replace p := r.entry e (fun _ => h) (In_up.2 p) (c / 2)
  --> g : cells (cell0 s + j) % 268435456 ≤ 53000000
  --> p : Est (degree v) (fun d => entryZ Z d (cells (cell0 s + j) + 14411518807585587200) (c / 2) s j v (X 0) (X 1) (X 2) (X 3)) (entVal s j v X) (mid 6 (cells (cell0 s + j) + 14411518807585587200)) (rad 6 (cells (cell0 s + j) + 14411518807585587200))
  obtain ⟨s1, s2, rfl, rfl⟩ := e.seg s0
  --> s1 : s < nSeg;  s2 : j < segSize s;  e : Ent s j (segNode s) (point (cfgOf s j))
  --> p : Est (degree (segNode s)) (fun d => entryZ Z d … (c / 2) s j (segNode s) (point (cfgOf s j) 0) (point (cfgOf s j) 1) (point (cfgOf s j) 2) (point (cfgOf s j) 3)) (entVal s j (segNode s) (point (cfgOf s j))) … …
  --> ⊢ Est (degree (segNode s)) … ((-1) ^ a * entVal s j (segNode s) (point (cfgOf s j))) (md (c % 2) 1 w) (rd (c % 2) 1 w)
  simp only [facZ_def, segOf_def, ha, h, (Known.seg s s1).2.2.2.2.2 j s2, if_false, nodeOf_def, pointOf_def, s0, Nat.add_sub_cancel_left,
    Nat.pos_of_ne_zero s0, or_true, if_true, show min s 1 = 1 by omega, one_mul, odds_def, hw, guess_def, or_false, up_word] at p ⊢
  --> p : Est (degree (segNode s)) … … (mid 1 (cells (cell0 s + j))) (rad 1 (cells (cell0 s + j)))
  --> ⊢ (long)
  generalize hk : max _ 1 = k
  --> k : ℕ;  hk : max (if c % 2 = 0 then 0 else 2097152 / (w % 268435456 + 1)) 1 = k
  --> ⊢ Est (degree (segNode s)) (fun x => shift (if k = 1 then 0 else farEnd w) (lottery (fun g => deviation a (if k = 1 then 0 else farEnd w) (twiceZ (fun g => entryZ Z g (cells (cell0 s + j) + 14411518807585587200) (c / 2) s j (segNode s) (point (cfgOf s j) 0) (point (cfgOf s j) 1) (point (cfgOf s j) 2) (point (cfgOf s j) 3)) g (f * (repeats (fNode f) / 4)))) x k)) … (md (c % 2) 1 w) (rd (c % 2) 1 w)
  have d : |mid 1 w - farEnd w| = rad 1 w := by rw [abs_sub_comm, farEnd_eq]; /-> ⊢ |(-1) ^ (w / 268435456) * mag 1 w - mid 1 w| = rad 1 w -/ simp [mid, ← mul_sub, rad, amid_le]
  refine (p.twice _).wrap (m' := mid 1 w) (r' := rad 1 w) a (fun t i => ?_) (by omega) (by split_ifs with z; exacts [.inl z, .inr d.le]) ?_
  --> t : ℝ;  i : |t - mid 1 (cells (cell0 s + j))| ≤ rad 1 (cells (cell0 s + j))
  --> ⊢ |(-1) ^ a * t - mid 1 w| ≤ rad 1 w
  · rw [← hw, neg_one_pow_eq]; rcases Nat.mod_two_eq_zero_or_one a with k | k
    --> hk : max (if c % 2 = 0 then 0 else 2097152 / (w % 268435456 + 1)) 1 = k✝;  k : a % 2 = 0
    --> ⊢ |(if a % 2 = 0 then 1 else -1) * t - mid 1 (cells (cell0 s + j) + a % 2 * 268435457)| ≤ rad 1 (cells (cell0 s + j) + a % 2 * 268435457)
    exacts [by simpa [k], by simpa [k, In] using In.mul i In_neg (by omega)]
  --> ⊢ Sub ((if k = 1 then 0 else farEnd w) + ↑k * (mid 1 w - if k = 1 then 0 else farEnd w)) (↑k * rad 1 w) (md (c % 2) 1 w) (rd (c % 2) 1 w)
  by_cases z : k = 1
  --> z : k = 1
  · simp [z, md, rd]; split_ifs; simp [Sub]; /-> h✝ : ¬c % 2 = 0  ⊢ Sub (mid 1 w) (rad 1 w) 0 (mag 1 w) -/ exact sub_mag ..
  --> z : ¬k = 1
  split_ifs at hk with c; /-> p : Est (degree (segNode s)) (fun d => entryZ Z d … (c✝ / 2) s j (segNode s) (point (cfgOf s j) 0) (point (cfgOf s j) 1) (point (cfgOf s j) 2) (point (cfgOf s j) 3)) … (mid 1 (cells (cell0 s + j))) (rad 1 (cells (cell0 s + j)));  c : c✝ % 2 = 0;  hk : max 0 1 = k  ⊢ Sub … (↑k * rad 1 w) (md (c✝ % 2) 1 w) (rd (c✝ % 2) 1 w) -/ omega
  --> p : Est (degree (segNode s)) (fun d => entryZ Z d … (c✝ / 2) s j (segNode s) (point (cfgOf s j) 0) (point (cfgOf s j) 1) (point (cfgOf s j) 2) (point (cfgOf s j) 3)) … (mid 1 (cells (cell0 s + j))) (rad 1 (cells (cell0 s + j)))
  --> c : ¬c✝ % 2 = 0;  hk : max (2097152 / (w % 268435456 + 1)) 1 = k
  --> ⊢ Sub … (↑k * rad 1 w) (md (c✝ % 2) 1 w) (rd (c✝ % 2) 1 w)
  simp only [z, md, rd, c, if_false]
  --> ⊢ Sub (farEnd w + ↑k * (mid 1 w - farEnd w)) (↑k * rad 1 w) 0 (mag 1 w)
  have q : k * rad 1 w ≤ mag 1 w := by
    have k1 : k * (w % LU + 1) ≤ 2097152 := Nat.mul_le_of_le_div _ _ _ (by omega)
    have := Nat.le_mul_of_pos_left (w % LU + 1) (show 0 < k by omega); have := mag_pos 1 w
    --> this✝ : w % 268435456 + 1 ≤ k * (w % 268435456 + 1);  this : 0 < mag 1 w
    grw [rad_le _ (by omega)]; real k1 := k1
    --> k1 : ↑k * (↑(w % 268435456) + 1) ≤ 2097152
    --> ⊢ ↑k * (mag 1 w * (↑(w % 268435456) * 45 / 268435456)) ≤ mag 1 w
    field_simp; /-> ⊢ ↑k * ↑(w % 268435456) * 45 ≤ 268435456 -/ linarith [k.cast_nonneg (α := ℝ)]
  rw [Sub, show farEnd w + _ - 0 = (-1) ^ (w / LU) * (mag 1 w - k * rad 1 w) by rw [farEnd_eq, mid, rad]; /-> ⊢ (-1) ^ (w / 268435456) * mag 1 w + ↑k * ((-1) ^ (w / 268435456) * amid 1 w - (-1) ^ (w / 268435456) * mag 1 w) - 0 = (-1) ^ (w / 268435456) * (mag 1 w - ↑k * (mag 1 w - amid 1 w)) -/ ring]
  --> ⊢ |(-1) ^ (w / 268435456) * (mag 1 w - ↑k * rad 1 w)| + ↑k * rad 1 w ≤ mag 1 w
  simp [abs_of_nonneg (sub_nonneg.2 q)]

omit [Tested] in
theorem leafZ_est {f c} (o : Fac nNode f X y) (k : kind (fNode f) = 0) (hw : (facW cells b a f)⟪X⟫ y = w) (m : In 1 w (fv f X y)) :
    Est (degree (fNode f)) (fun _ => (leafZ b a f)⟪X⟫ y) (fv f X y) (md c 1 w) (rd c 1 w) := by
  refine .mono' ⟨_, .const _, fun _ => ⟨m, ?_⟩⟩ fun _ h => In.md h c
  simp only [leafZ_def, facWord_def, hw, wide_def, mul_eq_one]; split_ifs with p q; simp; swap; /-> x✝ : Draw;  p : ¬(safe (arg f 0 (X 0) (X 1) (X 2) (X 3) y) = 0 ∨ safe (arg f (arity (fNode f) - 1) (X 0) (X 1) (X 2) (X 3) y) = 0)  ⊢ (long) -/ simp
  --> x✝ : Draw
  --> p : ¬(safe (arg f 0 (X 0) (X 1) (X 2) (X 3) y) = 0 ∨ safe (arg f (arity (fNode f) - 1) (X 0) (X 1) (X 2) (X 3) y) = 0)
  --> ⊢ (long)
  refine fun _ => (leaf_val o.node k o.inj rfl rfl (not_or.1 p).1 (not_or.1 p).2 (q.imp_right (·.1))).trans ?_
  have := rad_nonneg 1 w; grw [del, ← (Known.node _ o.node).2.2.2.2.1]; swap; norm_num
  split_ifs; swap; linarith
  have := (fits_sub ((q.resolve_left (by omega)).2.trans_ne one_ne_zero)).2
  grw [Sub, ← abs_nonneg, (up_word _).2] at this; push_cast at this; linarith

theorem RecOK.step {Z} (r : RecOK Z) : RecOK fun d c a f x0 x1 x2 x3 y =>
    if 0 < f ∧ kind (fNode f) = 0 then leafZ (c / 2) a f x0 x1 x2 x3 y else facZ Z d c a f x0 x1 x2 x3 y := by
  refine ⟨fun {c a f X y} o h => .ite (fun k => leafZ_est o k.2 rfl (facW_in cells_ok (env_ok le_rfl) o h).2) fun _ => ?_, fun {s j v X} e s0 h => ?_⟩
  swap; /-> s j v : ℕ;  X : ℕ → ℕ;  e : Ent s j v X;  s0 : s ≠ 0;  h : cells (cell0 s + j) ≠ 0  ⊢ Est (degree v) (fun x => if 0 < 0 ∧ kind (fNode 0) = 0 then leafZ (0 / 2) (2 * (cell0 s + j)) 0 0 0 0 0 0 else facZ Z x 0 (2 * (cell0 s + j)) 0 0 0 0 0 0) (entVal s j v X) (mid 1 (cells (cell0 s + j))) (rad 1 (cells (cell0 s + j))) -/ simpa [md, rd] using r.stored (a := 2 * (cell0 s + j)) e s0 h (by simp) rfl 0 0 0 0 0 0 0
  --> c a f : ℕ;  X : ℕ → ℕ;  y : ℕ;  o : Fac nNode f X y;  h : Addr a (fNode f) (fv f X y)
  --> x✝ : ¬(0 < f ∧ kind (fNode f) = 0)
  --> ⊢ Est (degree (fNode f)) (fun d => facZ Z d c a f (X 0) (X 1) (X 2) (X 3) y) (fv f X y) (md (c % 2) 1 (facW cells (c / 2) a f (X 0) (X 1) (X 2) (X 3) y)) (rd (c % 2) 1 (facW cells (c / 2) a f (X 0) (X 1) (X 2) (X 3) y))
  by_cases z : cells (a / 2) = 0; swap
  --> z : ¬cells (a / 2) = 0
  · obtain ⟨s, j, u, Y, e, s0, p, m, -, d, q⟩ := h fun e => z (e ▸ cells_ok.1)
    --> s j u : ℕ;  Y : ℕ → ℕ;  e : Ent s j u Y;  s0 : s ≠ 0;  p : a / 2 = cell0 s + j;  m : segMul s = 0
    --> d : degree u = degree (fNode f);  q : fv f X y = (-1) ^ a * FP u fun i => pt (anc s Y i)
    rw [p] at z; /-> z : ¬cells (cell0 s + j) = 0 -/ simpa [facW_def, p, z, entVal, m, d, q] using r.stored e s0 z p rfl ..
  --> z : cells (a / 2) = 0
  have q (X : ℕ → ℕ) {i} (h : i < 4) : anc 0 X i = X i := by rw [anc, segPerm_def, if_pos rfl, (fact_spec h.le).2.2.2, sel4_eq X h]
  have p := r.entry (s := 0) (j := a / 2 - cell0 0) (w := envI ((facEnv f)⟪X⟫ y + c / 2)) ⟨o.node, o.inj, by simp⟩ (by simp)
  rw [entVal, if_pos Known.seg0.1, FP, F_congr o.node fun i hi => ⟨Set.mem_univ _, congrArg pt (q _ (hi.trans_le (ar o.node).2))⟩] at p
  specialize p (by
    --> ⊢ In 6 (envI (facEnv f (X 0) (X 1) (X 2) (X 3) y + c / 2)) (F KP Set.univ (fNode f) fun i => pt (arg f i (X 0) (X 1) (X 2) (X 3) y))
    simp only [In, centred (envI_mod _).ge, sub_zero]
    --> ⊢ |F KP Set.univ (fNode f) …| ≤ mag 6 (envI (facEnv f (X 0) (X 1) (X 2) (X 3) y + c / 2))
    grw [← envI_ge, env_ok le_rfl _ o.node _ o.inj.pt, env_le o.node, ← Nat.le_add_right _ (c / 2), facEnv_def, add_zero]) (c / 2)
  simp only [facZ_def, facW_def, segOf_def, z, if_true, nodeOf_def, pointOf_def, Nat.pos_of_ne_zero o.ne, true_or, or_true, odds_def, guess_def,
    md, rd, centred (envW_mod _).ge, centred (envI_mod _).ge, ite_self, Nat.zero_min, zero_mul] at p ⊢
  --> p : Est (degree (fNode f)) (fun d => entryZ Z d (envI (facEnv f (X 0) (X 1) (X 2) (X 3) y + c / 2)) (c / 2) 0 (a / 2 - cell0 0) (fNode f) (arg f 0 (X 0) (X 1) (X 2) (X 3) y) (arg f 1 (X 0) (X 1) (X 2) (X 3) y) (arg f 2 (X 0) (X 1) (X 2) (X 3) y) (arg f 3 (X 0) (X 1) (X 2) (X 3) y)) (F KP Set.univ (fNode f) fun i => pt (arg f i (X 0) (X 1) (X 2) (X 3) y)) 0 (mag 6 (envI (facEnv f (X 0) (X 1) (X 2) (X 3) y + c / 2)))
  --> ⊢ (long)
  refine ((p.twice _).wrap (m' := 0) 0 (fun t h => by simpa only [pow_zero, one_mul] using h) (by simp) (.inr (by simp [(mag_pos _ _).le])) ?_).of (by simp) rfl le_rfl
  --> ⊢ Sub (0 + ↑(max (ex (min (2076672 - (facEnv f (X 0) (X 1) (X 2) (X 3) y + c / 2)) 12800) - 1) 1) * (0 - 0)) (↑(max (ex (min (2076672 - (facEnv f (X 0) (X 1) (X 2) (X 3) y + c / 2)) 12800) - 1) 1) * mag 6 (envI (facEnv f (X 0) (X 1) (X 2) (X 3) y + c / 2))) 0 (mag 1 (envW (facEnv f (X 0) (X 1) (X 2) (X 3) y + c / 2)))
  generalize (facEnv f)⟪X⟫ y + _ = l; clear * -
  --> l : ℕ
  --> ⊢ Sub (0 + ↑(max (ex (min (2076672 - l) 12800) - 1) 1) * (0 - 0)) (↑(max (ex (min (2076672 - l) 12800) - 1) 1) * mag 6 (envI l)) 0 (mag 1 (envW l))
  rw [mag_envW, mag, show envI l / LU = (l - 1974272) * 524288 by rw [envI_def]; omega, Nat.cast_mul, Sub]
  --> ⊢ |0 + … - 0| + … * E (↑(l - 1974272) * ↑524288 / 524288 - 20480 * ↑6) ≤ E (↑(l - 2076672) - 20480)
  have (k : ℕ) : ((max (ex k - 1) 1 : ℕ) : ℝ) ≤ E k := by simp [Nat.cast_sub (ex_pos k), (ex_lt k).le, one_le_E]
  simp only [sub_zero, mul_zero, zero_add, abs_zero]; grw [this, ← E_add]; apply E_le
  --> ⊢ ↑(min (2076672 - l) 12800) + (↑(l - 1974272) * ↑524288 / 524288 - 20480 * ↑6) ≤ ↑(l - 2076672) - 20480
  real r : min (2076672 - l) 12800 + (l - 1974272) ≤ l - 2076672 + 102400
  --> r : min (↑(2076672 - l)) 12800 + ↑(l - 1974272) ≤ ↑(l - 2076672) + 102400
  push_cast; /-> ⊢ min (↑(2076672 - l)) 12800 + (↑(l - 1974272) * 524288 / 524288 - 20480 * 6) ≤ ↑(l - 2076672) - 20480 -/ linarith

theorem audit_ok (n) : RecOK (audit n) := by
  have b : RecOK fun _ _ _ _ _ _ _ _ _ => BIG :=
    ⟨fun o h => .big ((facW_in cells_ok (env_ok le_rfl) o h).2.md _), fun e s h => .big (cells_ok.2 e s e.node.le h).2⟩
  induction n with (eta_expand; conv => enter [1, d, c, a, f, x0, x1, x2, x3, y]; rw [audit_def])
  | zero => simpa using b.step
  | succ n ih => simpa using ih.step

def rootWord (i : ℕ) := plainWord 0 (rootNode i) 0
theorem root_est {i} (h : i < nOrd) : Est 2000 (audit 100 · 0 (plainAddr (rootNode i) 0) (plain (rootNode i)) 4611686019501129728 0 0 0 0)
    (FP (rootNode i) fun _ => 0) (mid 1 (rootWord i)) (rad 1 (rootWord i)) := by
  obtain ⟨r1, r2, -⟩ := Known.root.1 i h
  --> r1 : rootNode i < nNode;  r2 : arity (rootNode i) = 1
  obtain ⟨p1, p2, -, p3⟩ := plain_spec r1 (by omega)
  --> p1 : View (plain (rootNode i));  p2 : fNode (plain (rootNode i)) = rootNode i
  --> p3 : ∀ i_1 < arity (rootNode i), slot (plain (rootNode i)) i_1 = i_1
  have := (audit_ok 100).fac (c := 0) (X := XY 0) (y := 0) (a := plainAddr (rootNode i) 0)
    ⟨p1, by omega, by rw [p2]; exact Known.twin i h, by simp [Inj, p2, r2]⟩ (by rw [fv, p2]; /-> ⊢ Addr (plainAddr (rootNode i) 0) (rootNode i) (FP (rootNode i) fun i_1 => pt (arg (plain (rootNode i)) i_1 (XY 0 0) (XY 0 1) (XY 0 2) (XY 0 3) 0)) -/ exact plain_addr r1 (by omega) 0)
  rw [fv, p2, FP_rel r1 (by omega), FP, F_congr (x := fun _ => 0) r1 (by simp [r2])] at this
  --> this : Est (degree (rootNode i)) (fun d => audit 100 d 0 (plainAddr (rootNode i) 0) (plain (rootNode i)) (XY 0 0) (XY 0 1) (XY 0 2) (XY 0 3) 0) (F KP Set.univ (rootNode i) fun x => 0) (md (0 % 2) 1 (facW cells (0 / 2) (plainAddr (rootNode i) 0) (plain (rootNode i)) (XY 0 0) (XY 0 1) (XY 0 2) (XY 0 3) 0)) (rd (0 % 2) 1 (facW cells (0 / 2) (plainAddr (rootNode i) 0) (plain (rootNode i)) (XY 0 0) (XY 0 1) (XY 0 2) (XY 0 3) 0))
  exact this.mono (by simp [Sub, md, rd, rootWord, plainWord_def, facWord_def, keep_def, XY]) (Known.node _ r1).2.2.2.2.2.1
end RN
namespace RN
open Finset Sealed Chance MeasureTheory

/-- Winnings whose mean is at most `exp t`. -/
def BetOn (S : Set (Option ℕ)) (Z : Draw → ℝ) (t : ℝ) : Prop := ∃ Y s, Mean S Y s ∧ s ≤ t.exp ∧ ∀ d, 0 ≤ Z d ∧ Z d ≤ Y d
abbrev Bet := BetOn .univ

theorem Bet.prod {A : Finset ℕ} {Z : ℕ → Draw → ℝ} {t : ℕ → ℝ} (h : ∀ i ∈ A, Bet (Z i) (t i)) : Bet (fun d => ∏ i ∈ A, Z i (part d i)) (∑ i ∈ A, t i) := by
  choose! Y s m l p using h
  --> Y : ℕ → Draw → ℝ;  s : ℕ → ℝ;  m : ∀ i ∈ A, Mean Set.univ (Y i) (s i)
  --> l : ∀ i ∈ A, s i ≤ Real.exp (t i);  p : ∀ i ∈ A, ∀ (d : Draw), 0 ≤ Z i d ∧ Z i d ≤ Y i d
  refine ⟨fun d => ∏ i ∈ A, Y i (part d i), ∏ i ∈ A, s i, .mono (S := some '' A) ?_ (by simp), ?_,
    fun d => ⟨prod_nonneg fun i h => (p i h _).1, prod_le_prod (fun i h => (p i h _).1) fun i h => (p i h _).2⟩⟩
  --> ⊢ Mean (some '' ↑A) (fun d => ∏ i ∈ A, Y i (part d i)) (∏ i ∈ A, s i)
  · clear l p; induction A using Finset.induction with
    --> m : ∀ i ∈ ∅, Mean Set.univ (Y i) (s i)
    --> ⊢ Mean (some '' ↑∅) (fun d => ∏ i ∈ ∅, Y i (part d i)) (∏ i ∈ ∅, s i)
    | empty => exact .const 1
    --> i : ℕ;  h : i ∉ A
    --> ih : (∀ i ∈ A, Mean Set.univ (Y i) (s i)) → Mean (some '' ↑A) (fun d => ∏ i ∈ A, Y i (part d i)) (∏ i ∈ A, s i)
    --> m : ∀ i_1 ∈ insert i A, Mean Set.univ (Y i_1) (s i_1)
    --> ⊢ Mean (some '' ↑(insert i A)) (fun d => ∏ i ∈ insert i A, Y i (part d i)) (∏ i ∈ insert i A, s i)
    | insert i A h ih => simpa [h, Set.image_insert_eq] using ((m i (by simp)).part i).mul (ih (by grind)) (by simpa)
  --> ⊢ ∏ i ∈ A, s i ≤ Real.exp (∑ i ∈ A, t i)
  · rw [Real.exp_sum]; /-> ⊢ ∏ i ∈ A, s i ≤ ∏ x ∈ A, Real.exp (t x) -/ exact prod_le_prod (fun i h => (m i h).3 ▸ integral_nonneg fun d => (p i h d).1.trans (p i h d).2) l
theorem BetOn.markov {Z t c} {p : Draw → Prop} (b : Bet Z t) (h : 1 / 10 ^ 9 < law.real {d | p d}) (k : ∀ d, p d → 1000000000 * Real.exp c ≤ Z d) : c < t := by
  obtain ⟨Y, s, m, l, q⟩ := b
  --> Y : Draw → ℝ;  s : ℝ;  m : Mean Set.univ Y s;  l : s ≤ Real.exp t
  --> q : ∀ (d : Draw), 0 ≤ Z d ∧ Z d ≤ Y d
  have := mul_meas_ge_le_integral_of_nonneg (.of_forall fun d => (q d).1.trans (q d).2) m.2 (1000000000 * c.exp)
  --> this : 1000000000 * Real.exp c * law.real {x | 1000000000 * Real.exp c ≤ Y x} ≤ ∫ (x : Draw), Y x ∂law
  grw [m.3, l, ← measureReal_mono (s₁ := {d | p d}) (s₂ := {d | _ ≤ Y d}) fun d a => (k d a).trans (q d).2] at this
  --> this : 1000000000 * Real.exp c * law.real {d | p d} ≤ Real.exp t
  rw [← Real.exp_lt_exp]; /-> ⊢ Real.exp c < Real.exp t -/ nlinarith [c.exp_pos]

theorem midOf_eq (w) : midOf w = mid 1 w := by simp [midOf_def, mid, amid, farEnd_eq, ← E_def, mul_assoc]
theorem radOf_eq (w) : radOf w = rad 1 w := by simp [radOf_def, midOf_eq, abs_mid, farEnd_eq, rad, (mag_pos _ _).le]
theorem XX_zero : XX 0 = 0 := tendsto_nhds_unique (to_BB ..) <| to_const <| .of_forall fun n => by
  --> ⊢ Bn 1 1 (xi (phi 0)) Tm.one = 0
  have (x : Tor n) := (tau_eq 0 x ∅).symm
  --> this : ∀ (x : Tor n), (univ.expect fun ω => ev 1 ω (xi (phi 0)) x * ∏ y ∈ ∅, (1 + 3 * et (ω y)) / 4) = tau (psi sk univ 0 x) x ∅
  simp [tau, psi] at this; rw [Bn, expect_comm]; /-> this : ∀ (x : Tor n), (univ.expect fun i => ev 1 i (xi (phi 0)) x) = 0  ⊢ (univ.expect fun j => univ.expect fun i => ev 1 i (xi (phi 0)) j * ev 1 i Tm.one j) = 0 -/ simp [ev, this]

variable [Known] [Tested]

theorem audit_bet (h : 0 < nOrd) (n b m) : Bet (auditBet · n b m) (n * (b * ((∑ t ∈ range 17, mix 0 t * XX t) / OO - m))) := by
  obtain ⟨Y, y, p⟩ := root_est h
  --> Y : Draw → ℝ;  y : Mean Set.univ Y (FP (rootNode 0) fun x => 0)
  rw [root_XX h, if_pos rfl, one_div_mul_eq_div] at y; generalize (_ / _ : ℝ) = t at *
  --> t : ℝ;  y : Mean Set.univ Y t  ⊢ Bet (fun x => auditBet x n b m) (↑n * (b * (t - m)))
  simp only [auditBet_def, midOf_eq, radOf_eq, ← sample_def, rootWord, ← rootW_def] at p ⊢
  --> ⊢ Bet (fun x => if |b| * rad 1 (rootW 0) ≤ 1 + b * (mid 1 (rootW 0) - m) then ∏ x_1 ∈ range n, payoff (1 - b * m - |b| * rad 1 (rootW 0) / 16777216) b (1 + b * (mid 1 (rootW 0) - m) - |b| * rad 1 (rootW 0)) (sample (part x x_1)) else 0) (↑n * (b * (t - m)))
  split_ifs with c; swap; /-> c : ¬|b| * rad 1 (rootW 0) ≤ 1 + b * (mid 1 (rootW 0) - m)  ⊢ Bet (fun x => 0) (↑n * (b * (t - m))) -/ exact ⟨_, _, .const 0, by positivity, by simp⟩
  --> c : |b| * rad 1 (rootW 0) ≤ 1 + b * (mid 1 (rootW 0) - m)  ⊢ Bet (fun x => …) (↑n * (b * (t - m)))
  simpa using Bet.prod (A := range n) (t := fun _ => b * (t - m)) (Z := fun _ d => payoff (1 - b * m - |b| * rad 1 (rootW 0) / 16777216) b (1 + b * (mid 1 (rootW 0) - m) - |b| * rad 1 (rootW 0)) (sample d)) fun _ _ =>
    ⟨_, _, (y.smul b).add (.const (1 - b * m)), by linarith [Real.add_one_le_exp (b * (t - m))], fun d => by
      --> x✝ : x✝¹ ∈ range n;  d : Draw
      --> ⊢ 0 ≤ (fun d => payoff … b … (sample d)) d ∧ (fun d => payoff (1 - b * m - |b| * rad 1 (rootW 0) / 16777216) b (1 + b * (mid 1 (rootW 0) - m) - |b| * rad 1 (rootW 0)) (sample d)) d ≤ b * Y d + (1 - b * m)
      have u := (abs_le.1 (abs_mul_le (le_refl |b|) (p d).1)).1
      --> u : -(|b| * rad 1 (rootW 0)) ≤ b * (Y d - mid 1 (rootW 0))
      simp only [payoff_def]; split_ifs with z; swap; exact ⟨sub_nonneg.2 c, by linarith⟩
      have v := abs_mul_le (le_refl |b|) ((p d).2 z); have := rad_nonneg 1 (rootW 0)
      grw [del, add_comm, Real.add_one_le_exp, ← Real.exp_nat_mul, Real.exp_bound_div_one_sub_of_interval (by simp) (by norm_num)] at v
      exact ⟨by simp, max_le (by linarith [(abs_le.1 v).2, mul_nonneg (abs_nonneg b) this]) (by linarith)⟩⟩
theorem XX_near (i) (h : 0 < i ∧ i < nOrd) {c r} (k : |midOf (rootW i) - c| + radOf (rootW i) ≤ r) : |XX (2 * i) + (if i = 1 then XX 4 else 0) - c| ≤ r := by
  rw [midOf_eq, radOf_eq, rootW_def] at k
  --> k : |mid 1 (plainWord 0 (rootNode i) 0) - c| + rad 1 (plainWord 0 (rootNode i) 0) ≤ r
  refine abs_le_of (Sub.mem k (root_est h.2).mem) ?_ le_rfl
  --> ⊢ (XX (2 * i) + if i = 1 then XX 4 else 0) - c = (FP (rootNode i) fun x => 0) - c
  rw [root_XX h.2, sum_congr rfl fun t ht => by rw [(Known.mixes i h.2 t (mem_range.1 ht)).resolve_left h.1.ne']]
  --> ⊢ … = (if i = 0 then 1 / 1073741824 else 1) * ∑ t ∈ range 17, ↑(if t = 2 * i ∨ i = 1 ∧ t = 4 then 1 else 0) * XX t - c
  have := h.2.trans_le Known.root.2; have := h.1; /-> this✝ : i < 9;  this : 0 < i -/ interval_cases i <;> simp [sum_range_succ]
end RN
namespace RN
open Finset Sealed Function Chance MeasureTheory

def Rep (p a : ℕ) (t : ℝ) : Prop := ∃ z : ℤ, t = z ∧ (z : ZMod p) = a

section
variable {p a b : ℕ} {s t : ℝ}
theorem Rep.nat (a : ℕ) : Rep p a a := ⟨a, by simp⟩
theorem Rep.zero : Rep p 0 0 := ⟨0, by simp⟩
theorem Rep.one : Rep p 1 1 := ⟨1, by simp⟩
theorem Rep.add : Rep p a s → Rep p b t → Rep p (a + b) (s + t) := fun ⟨x, h⟩ ⟨y, k⟩ => ⟨x + y, by simp [h, k]⟩
theorem Rep.mul : Rep p a s → Rep p b t → Rep p (a * b) (s * t) := fun ⟨x, h⟩ ⟨y, k⟩ => ⟨x * y, by simp [h, k]⟩
theorem Rep.mod (h : Rep p a s) : Rep p (a % p) s := by simpa [Rep] using h
theorem Rep.mulMod (h : Rep p a s) (k : Rep p b t) : Rep p (mulMod p a b) (s * t) := by
  have := h.mul k; rw [show b = (b / WW * 65536 + b / 65536 % 65536) * 65536 + b % 65536 by omega] at this
  --> this : Rep p (a * ((b / 4294967296 * 65536 + b / 65536 % 65536) * 65536 + b % 65536)) (s * t)
  unfold Rep at *; convert this using 4; simp [mulMod_def]; /-> h : ∃ z, s = ↑z ∧ ↑z = ↑a;  k : ∃ z, t = ↑z ∧ ↑z = ↑b;  this : ∃ z, s * t = ↑z ∧ ↑z = ↑(a * ((b / 4294967296 * 65536 + b / 65536 % 65536) * 65536 + b % 65536));  x✝ : ℤ  ⊢ (↑a * ↑(b / 4294967296) * 65536 + ↑a * ↑(b / 65536 % 65536)) * 65536 + ↑a * ↑(b % 65536) = ↑a * ((↑(b / 4294967296) * 65536 + ↑(b / 65536 % 65536)) * 65536 + ↑(b % 65536)) -/ ring
theorem Rep.sum {A : Finset ℕ} {a t} (h : ∀ i ∈ A, Rep p ((a : ℕ → ℕ) i) ((t : ℕ → ℝ) i)) : Rep p (∑ i ∈ A, a i) (∑ i ∈ A, t i) := by
  choose! z h k using h; /-> z : ℕ → ℤ;  h : ∀ i ∈ A, t i = ↑(z i);  k : ∀ i ∈ A, ↑(z i) = ↑(a i) -/ exact ⟨∑ i ∈ A, z i, by simp +contextual [h, k]⟩
theorem Rep.ite {c d : Prop} {_ : Decidable c} {_ : Decidable d} (e : c ↔ d) (h : d → Rep p a s) (k : ¬d → Rep p b t) :
    Rep p (if c then a else b) (if d then s else t) := by by_cases d <;> simp_all
theorem Rep.eq : Rep p a s → Rep p b t → a = b → Rep p 0 (s - t) := fun ⟨x, h⟩ ⟨y, k⟩ e => ⟨x - y, by simp [h, k, e]⟩
end

def vars (d : Draw) (i : ℕ) : ℝ := randint d i 17592186044416
theorem ker_rep {p d j a b} : Rep p (kerMod d j a b) (KR (vars d) j a b) := by
  rw [kerMod_def]; /-> ⊢ Rep p (if j = 0 ∧ a = b then 0 else randint d (varIx j a b) 17592186044416) (KR (vars d) j a b) -/ exact .ite .rfl (fun _ => .zero) fun _ => .nat _

theorem tau_rep {p d n} (t x) (U : Finset ℕ) : Rep p (timesXi (pitAt.psi d p n) t x (∑ i ∈ U, 2 ^ i)) (tau (psi (KR (vars d) 0) (range n) t x) x U) := by
  suffices ∀ U, Rep p (pitAt.psi d p n t x (∑ i ∈ U, 2 ^ i)) (psi (KR (vars d) 0) (range n) t x U) by
    --> this : ∀ (U : Finset ℕ), Rep p (pitAt.psi d p n t x (∑ i ∈ U, 2 ^ i)) (psi (KR (vars d) 0) (range n) t x U)
    rw [timesXi_def, pow2_def]; refine .ite ?_ (fun h => .add ?_ (this U)) fun h => (Rep.nat 2).mul ?_
    --> ⊢ (∑ i ∈ U, 2 ^ i) / 2 ^ x % 2 = 1 ↔ x ∈ U
    · conv_rhs => rw [← toFinset_bitIndices_sum_two_pow U, List.mem_toFinset, Nat.mem_bitIndices, Nat.testBit_eq_decide_div_mod_eq]
      --> ⊢ (∑ i ∈ U, 2 ^ i) / 2 ^ x % 2 = 1 ↔ decide ((∑ i ∈ U, 2 ^ i) / 2 ^ x % 2 = 1) = true
      simp
    --> h : x ∈ U
    --> ⊢ Rep p (pitAt.psi d p n t x (∑ i ∈ U, 2 ^ i - 2 ^ x)) (psi (KR (vars d) 0) (range n) t x (U.erase x))
    · rw [← sum_erase_add _ _ h, Nat.add_sub_cancel]; /-> ⊢ Rep p (pitAt.psi d p n t x (∑ x ∈ U.erase x, 2 ^ x)) (psi (KR (vars d) 0) (range n) t x (U.erase x)) -/ exact this _
    --> h : x ∉ U
    --> ⊢ Rep p (pitAt.psi d p n t x (∑ i ∈ U, 2 ^ i + 2 ^ x)) (psi (KR (vars d) 0) (range n) t x (insert x U))
    · simpa [h, add_comm] using this (insert x U)
  intro U; have z : ∑ i ∈ U, 2 ^ i = 0 ↔ U = ∅ := by simp [eq_empty_iff_forall_notMem]
  rw [psi_def, fockMod_def]; cases t with
  --> ⊢ Rep p (if 0 = 0 then if ∑ i ∈ U, 2 ^ i = 0 then 1 else 0 else if ∑ i ∈ U, 2 ^ i = 0 then 0 else (∑ y ∈ range n, mulMod p (kerMod d 0 x y) (timesXi (fun s y k => if s < 0 then pitAt.psi d p n s y k else 0) (0 - 1) y (∑ i ∈ U, 2 ^ i))) % p) (psi (KR (vars d) 0) (range n) 0 x U)
  | zero => rw [if_pos rfl]; /-> ⊢ Rep p (if ∑ i ∈ U, 2 ^ i = 0 then 1 else 0) (psi (KR (vars d) 0) (range n) 0 x U) -/ exact .ite z (fun _ => .one) fun _ => .zero
  | succ t =>
    --> ⊢ Rep p (if t + 1 = 0 then if ∑ i ∈ U, 2 ^ i = 0 then 1 else 0 else if ∑ i ∈ U, 2 ^ i = 0 then 0 else (∑ y ∈ range n, mulMod p (kerMod d 0 x y) (timesXi (fun s y k => if s < t + 1 then pitAt.psi d p n s y k else 0) (t + 1 - 1) y (∑ i ∈ U, 2 ^ i))) % p) (psi (KR (vars d) 0) (range n) (t + 1) x U)
    rw [if_neg (by simp)]; refine .ite z (fun _ => .zero) fun _ => .mod (.sum fun y _ => ker_rep.mulMod ?_)
    --> x✝¹ : ¬U = ∅;  y : ℕ;  x✝ : y ∈ range n  ⊢ Rep p … (tau (psi (KR (vars d) 0) (range n) t y) y U)
    simpa [timesXi_def] using tau_rep (p := p) (d := d) (n := n) t y U

theorem distinct_eq {k} (h : k ≤ 4) {x} (hx : Inj k x) : distinct k (x 0) (x 1) (x 2) (x 3) ≠ 0 := by
  have (i j : ℕ) : i < k → j < k → x i = x j → i = j := (hx i · j)
  rw [distinct_def]; /-> ⊢ (if (k < 2 ∨ x 1 ≠ x 0) ∧ (k < 3 ∨ x 2 ≠ x 0 ∧ x 2 ≠ x 1) ∧ (k < 4 ∨ x 3 ≠ x 0 ∧ x 3 ≠ x 1 ∧ x 3 ≠ x 2) then 1 else 0) ≠ 0 -/ grind [this 1 0, this 2 0, this 2 1, this 3 0, this 3 1, this 3 2]

variable [Known]

theorem val_rep {p d n v} (hp : 0 < p) (h : v < nNode) {x} (hx : Inj (arity v) x) (hn : ∀ i < arity v, x i < n) (z : ℕ → ℕ)
    (hz : ∀ i < arity v, z i = x i) : Rep p (valAt (pitAt.val d p n) v (z 0) (z 1) (z 2) (z 3)) (F (KR (vars d)) (range n) v x) := by
  induction v using Nat.strong_induction_on generalizing x z with | _ v ih
  --> ih : ∀ m < v, m < nNode → ∀ {x : ℕ → ℕ}, Inj (arity m) x → (∀ i < arity m, x i < n) → ∀ (z : ℕ → ℕ), (∀ i < arity m, z i = x i) → Rep p (valAt (pitAt.val d p n) m (z 0) (z 1) (z 2) (z 3)) (F (KR (vars d)) (↑(range n)) m x)
  have a := ar h
  --> a : 0 < arity v ∧ arity v ≤ 4
  let w (i) := if i < arity v then z i else 0
  have hw : ∀ i < arity v, w i = x i := by grind
  rw [← F_congr (x' := w) h (by simp +contextual [hw, hn]), show valAt _ _ _ _ _ _ = pitAt.val d p n v (w 0) (w 1) (w 2) (w 3) from valAt_def ..]
  --> ⊢ Rep p (pitAt.val d p n v (w 0) (w 1) (w 2) (w 3)) (F (KR (vars d)) (↑(range n)) v w)
  replace hx : Inj (arity v) w := by simpa +contextual [Inj, hw] using hx
  replace hn : ∀ i < arity v, w i < n := by simp +contextual [hw, hn]
  rw [val_def, nodeMod_def, F_eq _ _ h]; extract_lets +onlyGivenNames k body
  --> k : ℕ;  body : ℕ → ℕ  ⊢ (long)
  rw [if_neg (by simp only [k, distinct_eq a.2 hx]; simp only [w]; clear * -; grind)]; clear_value w
  have (y : ℕ) (w' : ℕ → ℕ) (i1 : InjU v w') (i2 : ∀ i, Used v i → update w 4 y i = w' i ∧ w' i < n) :
      Rep p (body y) (bodyF (F (KR (vars d)) (range n)) v w') := .mod <| .sum fun t ht => by
    --> y : ℕ;  w' : ℕ → ℕ;  i1 : InjU v w';  i2 : ∀ (i : ℕ), Used v i → update w 4 y i = w' i ∧ w' i < n
    --> t : ℕ;  ht : t ∈ range (numTerms v)
    --> ⊢ Rep p (termMod (fun u a b c e => if u < v then pitAt.val d p n u a b c e else 0) p v (term0 v + t) (w 0) (w 1) (w 2) (w 3) y) (termF (F (KR (vars d)) ↑(range n)) v (term0 v + t) w')
    rw [termMod_def]; extract_lets step a0
    --> step : ℕ → ℕ → ℕ;  a0 : ℕ  ⊢ Rep p a5✝ (termF (F (KR (vars d)) ↑(range n)) v (term0 v + t) w')
    have s {a s} (q) (hq : q ∈ range 5) (r : Rep p a s) : Rep p (step a (tFac v (term0 v + t) q))
        (s * facF (F (KR (vars d)) (range n)) (tFac v (term0 v + t) q) w') := by
      rw [facF, mul_ite, mul_one]; refine .ite .rfl (fun _ => r) fun k => r.mulMod ?_
      --> k : ¬tFac v (term0 v + t) q = 0  ⊢ (long)
      have o := facOK h ht hq k
      --> o : FacOK v (tFac v (term0 v + t) q)  ⊢ (long)
      simpa only [valAt_def, if_pos o.lt] using ih _ o.lt o.node (o.inj i1) (fun i hi => (i2 _ (o.slots i hi)).2)
        (arg (tFac v (term0 v + t) q) · (w 0) (w 1) (w 2) (w 3) y) fun i hi => by simp only [arg_def, sel_eq w y (o.code.slot.1 i hi), i2 _ (o.slots i hi)]
    simp only [termF, prod_range_succ, prod_range_zero, one_mul, ← mul_assoc]
    --> ⊢ Rep p a5✝ (coefR (coef (term0 v + t)) * facF (F (KR (vars d)) ↑(range n)) (tFac v (term0 v + t) 0) w' * facF (F (KR (vars d)) ↑(range n)) (tFac v (term0 v + t) 1) w' * facF (F (KR (vars d)) ↑(range n)) (tFac v (term0 v + t) 2) w' * facF (F (KR (vars d)) ↑(range n)) (tFac v (term0 v + t) 3) w' * facF (F (KR (vars d)) ↑(range n)) (tFac v (term0 v + t) 4) w')
    iterate 5 refine s _ (by simp) ?_
    --> ⊢ Rep p a0 (coefR (coef (term0 v + t)))
    refine ⟨(-1) ^ coef (term0 v + t) * (coef (term0 v + t) / 2 : ℕ), by simp [coefR, -Int.natCast_ediv], ?_⟩
    --> ⊢ ↑((-1) ^ coef (term0 v + t) * ↑(coef (term0 v + t) / 2)) = ↑a0
    simp [a0, neg_one_pow_eq_ite, Nat.even_iff, (Nat.mod_lt _ hp).le, -Int.natCast_ediv]
  refine .ite .rfl (fun k0 => ?_) fun _ => .ite .rfl (fun _ => ?_) fun k2 => this 0 w (hx.lin k2) (by clear * - k2 hn a; /-> k2 : ¬kind v = 2  ⊢ ∀ (i : ℕ), Used v i → update w 4 0 i = w i ∧ w i < n -/ grind [Used])
  --> k0 : kind v = 0
  --> ⊢ Rep p (leafMod d p n (prim v) (w 0) (if k = 1 then w 0 else w 1)) (leafF (KR (vars d)) (↑(range n)) (prim v) (w 0) (w (arity v - 1)))
  · rw [leafMod_def, show ite (k = 1) (w 0) (w 1) = w (arity v - 1) by have := Known.leaf v h; split_ifs <;> congr 1 <;> omega, leafF, sumIf_mem]
    refine .ite .rfl (fun _ => ker_rep) fun _ => .mod ?_
    --> x✝ : ¬prim v < 20  ⊢ (long)
    rw [sub_eq_add_neg, ← neg_one_mul]
    exact .add (.sum fun _ _ => ker_rep.mulMod ker_rep) (.mulMod ⟨-1, by simp [Nat.cast_sub hp]⟩
      (.ite .rfl (fun _ => .ite .rfl (fun _ => .one) fun _ => .zero) fun _ => ker_rep))
  --> x✝¹ : ¬kind v = 0;  x✝ : kind v = 2
  --> ⊢ Rep p ((∑ y ∈ range n, if taken k y (w 0) (w 1) (w 2) (w 3) = 1 then 0 else body y) % p) (sumIf (fun y => y ∈ ↑(range n) ∧ New (arity v) w y) fun y => bodyF (F (KR (vars d)) ↑(range n)) v (update w 4 y))
  · rw [sumIf_new]; refine .mod (.sum fun y hy => ?_)
    --> y : ℕ;  hy : y ∈ range n  ⊢ Rep p (if … then 0 else body y) (if New (arity v) w y then … else 0)
    rw [taken_eq a]; by_cases c : New (arity v) w y; swap; /-> c : ¬New (arity v) w y  ⊢ Rep p (if (if New (arity v) w y then 0 else 1) = 1 then 0 else body y) … -/ simpa [c] using .zero
    --> c : New (arity v) w y  ⊢ Rep p (if (if New (arity v) w y then 0 else 1) = 1 then 0 else body y) …
    simpa only [c, if_true, zero_ne_one, if_false] using this y _ (hx.sum h c) (by clear * - hy hn a; /-> ⊢ ∀ (i : ℕ), Used v i → update w 4 y i = update w 4 y i ∧ update w 4 y i < n -/ grind [Used])

theorem claim_rep {p d n D} (hp : 0 < p) (h : pitAt d p n = 1) (c : Claim n D) : Rep p 0 (D (vars d)) := by
  simp only [pitAt_def, claims_def, ite_one] at h
  cases c with
  | @view v q x hv hq hx hn =>
    --> v q : ℕ;  x : ℕ → ℕ;  hv : v < nNode;  hq : q < fact (arity v);  hx : Inj (arity v) x
    --> hn : ∀ i < arity v, x i < n  ⊢ Rep p 0 ((fun r => viewDiff (KR r) (↑(range n)) v q x) (vars d))
    obtain ⟨r1, r2, r3⟩ := Known.row v hv q hq
    --> r1 : rowNode (rowFor v q) < nNode;  r2 : arity (rowNode (rowFor v q)) = arity v
    --> r3 : rowPerm (rowFor v q) < fact (arity v)
    have a := ar hv
    --> a : 0 < arity v ∧ arity v ≤ 4
    obtain ⟨w, hw, wn⟩ : ∃ w : ℕ → ℕ, (∀ i < arity v, w i = x i) ∧ ∀ i, w i < if i < arity v then n else 1 :=
      ⟨fun i => if i < arity v then x i else 0, by clear h; /-> ⊢ (∀ i < arity v, (fun i => if i < arity v then x i else 0) i = x i) ∧ ∀ (i : ℕ), (fun i => if i < arity v then x i else 0) i < if i < arity v then n else 1 -/ grind⟩
    have m {u q} (hu : u < nNode) (k : arity u = arity v) (hq : q < fact (arity v)) := val_rep (d := d) hp hu (k ▸ hx.perm a.2 hq)
      (fun i hi => hn _ (perm_lt a.2 hq (k ▸ hi))) (fun i => sel4 (perm q i) (w 0) (w 1) (w 2) (w 3))
      fun i hi => have := perm_lt a.2 hq (k ▸ hi); (sel4_eq w (by omega)).trans (hw _ this)
    --> m : ∀ {u q : ℕ}, u < nNode → arity u = arity v → q < fact (arity v) → Rep p (valAt (pitAt.val d p n) u (sel4 (perm q 0) (w 0) (w 1) (w 2) (w 3)) (sel4 (perm q 1) (w 0) (w 1) (w 2) (w 3)) (sel4 (perm q 2) (w 0) (w 1) (w 2) (w 3)) (sel4 (perm q 3) (w 0) (w 1) (w 2) (w 3))) (F (KR (vars d)) (↑(range n)) u fun i => x (perm q i))
    exact (m hv rfl hq).eq (m r1 r2 r3) ((h.1 v hv q hq (w 0) (by simpa [a] using wn 0) _ (wn 1) _ (wn 2) _ (wn 3)).resolve_left
      (distinct_eq a.2 (by simpa +contextual [Inj, hw] using hx)))
  | @root i hi =>
    --> i : ℕ;  hi : i < nOrd  ⊢ Rep p 0 ((fun r => rootDiff (KR r) (range n) (r 64) i) (vars d))
    obtain ⟨r1, r2, -⟩ := Known.root.1 i hi
    --> r1 : rootNode i < nNode;  r2 : arity (rootNode i) = 1
    exact .eq (.mod (.sum fun x hx => val_rep hp r1 (by simp [Inj, r2]) (fun _ _ => mem_range.1 hx) (fun | 0 => x | _ => 0) (by simp [r2])))
      (.mulMod (.ite .rfl (fun _ => by simpa [KR, varIx_def] using @ker_rep p d 1 0 0) fun _ => .one)
        (.mod (.sum fun t _ => .sum fun x _ => (Rep.nat _).mod.mulMod (tau_rep t x ∅)))) (h.2 i hi)

/-- An integer polynomial of degree at most `l / 256`, and size at most `E l` at the test points. -/
def Pol (l : ℕ) (f : (ℕ → ℝ) → ℝ) : Prop := ∃ P : MvPolynomial (Fin 1280) ℤ, 256 * P.totalDegree ≤ l ∧
  (∀ r : ℕ → ℝ, f r = P.aeval fun i : Fin 1280 => r i) ∧ ∀ r : ℕ → ℝ, (∀ i, |r i| ≤ E 11264) → |f r| ≤ E l

section
omit [Known]
variable {l k : ℕ} {f g : (ℕ → ℝ) → ℝ}
theorem Pol.int (z : ℤ) {t : ℝ} (e : t = z) (h : |t| ≤ E l) : Pol l fun _ => t :=
  ⟨.C z, by rw [MvPolynomial.totalDegree_C]; simp, by simp [e], fun _ _ => h⟩
theorem Pol.zero : Pol l fun _ => 0 := .int 0 (by simp) (by simp [(E_pos _).le])
theorem Pol.one : Pol l fun _ => 1 := .int 1 (by simp) (by simp [one_le_E])
theorem Pol.mono : Pol l f → l ≤ k → Pol k f := fun ⟨P, a, b, c⟩ h => ⟨P, by omega, b, fun r hr => by grw [c r hr, h]⟩
theorem Pol.mul : Pol l f → Pol k g → Pol (l + k) fun r => f r * g r := fun ⟨P, a, b, c⟩ ⟨Q, a', b', c'⟩ =>
  ⟨P * Q, by have := P.totalDegree_mul Q; omega, by simp [b, b'], fun r hr => by rw [Nat.cast_add, E_add]; /-> ⊢ |(fun r => f r * g r) r| ≤ E ↑l * E ↑k -/ exact abs_mul_le (c r hr) (c' r hr)⟩
theorem Pol.add : Pol l f → Pol l g → Pol (l + 256) fun r => f r + g r := fun ⟨P, a, b, c⟩ ⟨Q, a', b', c'⟩ =>
  ⟨P + Q, by have := P.totalDegree_add Q; omega, by simp [b, b'], fun r hr => by simpa [E_add, E_256, mul_two] using abs_add_le' (c r hr) (c' r hr)⟩
theorem Pol.sub (a : Pol l f) (b : Pol l g) : Pol (l + 256) fun r => f r - g r := by
  simpa [sub_eq_add_neg] using a.add (b.mul (.int (l := 0) (-1) rfl (by simp)))
theorem Pol.sum {n : ℕ} {f : ℕ → (ℕ → ℝ) → ℝ} (hn : n ≤ E k) (h : ∀ i ∈ range n, Pol l (f i)) : Pol (k + l) fun r => ∑ i ∈ range n, f i r := by
  choose! P a b c using h
  --> P : ℕ → MvPolynomial (Fin 1280) ℤ;  a : ∀ i ∈ range n, 256 * (P i).totalDegree ≤ l
  --> b : ∀ i ∈ range n, ∀ (r : ℕ → ℝ), f i r = (MvPolynomial.aeval fun i => r ↑i) (P i)
  --> c : ∀ i ∈ range n, ∀ (r : ℕ → ℝ), (∀ (i : ℕ), |r i| ≤ E 11264) → |f i r| ≤ E ↑l
  refine ⟨∑ i ∈ range n, P i, ?_, by simp +contextual [b], fun r hr => by grw [abs_sum_le (c · · r hr), Nat.cast_add, E_add, ← hn]; /-> r : ℕ → ℝ;  hr : ∀ (i : ℕ), |r i| ≤ E 11264  ⊢ ∑ i ∈ range n, E ↑l ≤ ↑n * E ↑l -/ simp⟩
  --> ⊢ 256 * (∑ i ∈ range n, P i).totalDegree ≤ k + l
  grw [MvPolynomial.totalDegree_finsetSum_le (d := l / 256) fun i hi => by have := a i hi; omega]; /-> ⊢ 256 * (l / 256) ≤ k + l -/ omega
theorem Pol.prod {A : Finset ℕ} {l : ℕ → ℕ} {f : ℕ → (ℕ → ℝ) → ℝ} (h : ∀ i ∈ A, Pol (l i) (f i)) : Pol (∑ i ∈ A, l i) fun r => ∏ i ∈ A, f i r := by
  induction A using cons_induction with
  --> h : ∀ i ∈ ∅, Pol (l i) (f i)  ⊢ Pol (∑ i ∈ ∅, l i) fun r => ∏ i ∈ ∅, f i r
  | empty => exact one
  --> i : ℕ;  s : Finset ℕ;  h✝ : i ∉ s
  --> ih : (∀ i ∈ s, Pol (l i) (f i)) → Pol (∑ i ∈ s, l i) fun r => ∏ i ∈ s, f i r
  --> h : ∀ i_1 ∈ cons i s h✝, Pol (l i_1) (f i_1)
  --> ⊢ Pol (∑ i ∈ cons i s h✝, l i) fun r => ∏ i ∈ cons i s h✝, f i r
  | cons i s _ ih => simpa only [sum_cons, prod_cons] using (h i (by simp)).mul (ih (by grind))
theorem Pol.ite {c : Prop} {_ : Decidable c} (a : Pol l f) (b : Pol l g) : Pol l fun r => if c then f r else g r := by split_ifs <;> assumption
theorem Pol.ker {j a b} (h : j < 20 ∧ a < 8 ∧ b < 8) : Pol 11264 (KR · j a b) :=
  ite zero ⟨.X ⟨varIx j a b, by grind [varIx_def]⟩, by simp, by simp, fun _ h => h _⟩
theorem Pol.sites {n : ℕ} {f : ℕ → (ℕ → ℝ) → ℝ} (hn : n ≤ 8) (h : ∀ i < 8, Pol l (f i)) : Pol (768 + l) fun r => ∑ i ∈ range n, f i r :=
  sum (by grw [hn]; have := E_two 3; norm_num at this ⊢; exact this.le) (by grind)
theorem tau_pol {n x} (hn : n ≤ 8) (hx : x < 8) (t U) : Pol (12288 * t + 256) fun r => tau (psi (KR r 0) (range n) t x) x U := by
  suffices ∀ U, Pol (12288 * t) fun r => psi (KR r 0) (range n) t x U by
    --> this : ∀ (U : Finset ℕ), Pol (12288 * t) fun r => psi (KR r 0) (range n) t x U
    simp only [tau, two_mul]; /-> ⊢ Pol (12288 * t + 256) fun r => if x ∈ U then psi (KR r 0) (range n) t x (U.erase x) + psi (KR r 0) (range n) t x U else psi (KR r 0) (range n) t x (insert x U) + psi (KR r 0) (range n) t x (insert x U) -/ exact .ite ((this _).add (this _)) ((this _).add (this _))
  intro U; cases t with
  --> ⊢ Pol (12288 * 0) fun r => psi (KR r 0) (range n) 0 x U
  | zero => exact .ite .one .zero
  --> ⊢ Pol (12288 * (t + 1)) fun r => psi (KR r 0) (range n) (t + 1) x U
  | succ t => exact .ite .zero (.mono (.sites hn fun y hy => .mul (.ker (by omega)) (tau_pol hn hy t U)) (by omega))
end

theorem F_pol {n v x} (hn : n ≤ 8) (h : v < nNode) (hx : ∀ i < arity v, x i < 8) : Pol (256 * degree v) fun r => F (KR r) (range n) v x := by
  induction v using Nat.strong_induction_on generalizing x with | _ v ih
  --> ih : ∀ m < v, ∀ {x : ℕ → ℕ}, m < nNode → (∀ i < arity m, x i < 8) → Pol (256 * degree m) fun r => F (KR r) (↑(range n)) m x
  have a := Known.node v h
  --> a : 0 < arity v ∧ arity v ≤ 4 ∧ kind v < 4 ∧ parity v < 2 ∧ 44 ≤ degree v ∧ degree v ≤ 2000 ∧ Sealed.inner v + arity v ≤ 8
  have body {x} (hx : ∀ i, Used v i → x i < 8) : Pol (256 * degree v - 768 * used v 4) fun r => bodyF (F (KR r) (range n)) v x := by
    by_cases z : numTerms v = 0; /-> z : numTerms v = 0 -/ simpa [bodyF, z] using .zero
    --> z : ¬numTerms v = 0
    have k (t ht) := (Known.term v h t ht).2.2.2.2
    --> k : ∀ t < numTerms v, 256 * (overFacs degree v (term0 v + t) + 3 * used v 4) + lg (coef (term0 v + t) / 2) + lg (numTerms v) ≤ 256 * degree v
    refine .mono (.sum (l := 256 * degree v - 768 * used v 4 - lg (numTerms v)) (lg_ge _) fun t ht => ?_) (by have := k 0; /-> this : 0 < numTerms v → 256 * (overFacs degree v (term0 v + 0) + 3 * used v 4) + lg (coef (term0 v + 0) / 2) + lg (numTerms v) ≤ 256 * degree v  ⊢ lg (numTerms v) + (256 * degree v - 768 * used v 4 - lg (numTerms v)) ≤ 256 * degree v - 768 * used v 4 -/ omega)
    --> t : ℕ;  ht : t ∈ range (numTerms v)
    --> ⊢ Pol (256 * degree v - 768 * used v 4 - lg (numTerms v)) fun r => termF (F (KR r) ↑(range n)) v (term0 v + t) x
    refine .mono (.mul (l := lg (coef (term0 v + t) / 2)) (k := 256 * overFacs degree v (term0 v + t))
      (.int ((-1) ^ coef (term0 v + t) * (coef (term0 v + t) / 2 : ℕ)) (by simp [coefR, -Int.natCast_ediv]) (by simp [coefR, lg_ge])) ?_)
      (by have := k t (mem_range.1 ht); /-> this : 256 * (overFacs degree v (term0 v + t) + 3 * used v 4) + lg (coef (term0 v + t) / 2) + lg (numTerms v) ≤ 256 * degree v  ⊢ lg (coef (term0 v + t) / 2) + 256 * overFacs degree v (term0 v + t) ≤ 256 * degree v - 768 * used v 4 - lg (numTerms v) -/ omega)
    --> ⊢ Pol (256 * overFacs degree v (term0 v + t)) fun r => ∏ q ∈ range 5, facF (F (KR r) ↑(range n)) (tFac v (term0 v + t) q) x
    rw [overFacs_def, mul_sum]; refine .prod fun q hq => ?_
    --> q : ℕ;  hq : q ∈ range 5
    --> ⊢ Pol (256 * if tFac v (term0 v + t) q = 0 then 0 else degree (fNode (tFac v (term0 v + t) q))) fun r => …
    unfold facF; split_ifs with k; /-> k : tFac v (term0 v + t) q = 0  ⊢ Pol (256 * 0) fun r => 1 -/ exact .one
    --> k : ¬tFac v (term0 v + t) q = 0
    --> ⊢ Pol (256 * …) fun r => F (KR r) (↑(range n)) (fNode (tFac v (term0 v + t) q)) fun i => x (slot (tFac v (term0 v + t) q) i)
    have o := facOK h ht hq k
    --> o : FacOK v (tFac v (term0 v + t) q)
    exact ih _ o.lt o.node fun i hi => hx _ (o.slots i hi)
  simp only [F_eq _ _ h, sumIf_new]; split_ifs with k0 k2
  --> k0 : kind v = 0
  --> ⊢ Pol (256 * degree v) fun r => leafF (KR r) (↑(range n)) (prim v) (x 0) (x (arity v - 1))
  · have l := Known.leaf v h; have := hx 0; have := hx (arity v - 1)
    --> l : kind v ≠ 0 ∨ arity v ≤ 2 ∧ (prim v < 20 ∨ 92 ≤ degree v ∧ 0 < Sealed.inner v) ∧ prim v < 30 ∧ (prim v ≠ 1 ∨ arity v = 1)
    --> this✝ : 0 < arity v → x 0 < 8;  this : arity v - 1 < arity v → x (arity v - 1) < 8
    by_cases c : prim v < 20 <;> simp only [leafF, c, sumIf_mem, if_true, if_false]
    --> c : prim v < 20  ⊢ Pol (256 * degree v) fun r => KR r (prim v) (x 0) (x (arity v - 1))
    · exact .mono (.ker (by omega)) (by omega)
    --> c : ¬prim v < 20
    --> ⊢ Pol (256 * degree v) fun r => ∑ y ∈ range n, KR r (2 * (prim v - 20)) (x 0) y * KR r 0 y (x (arity v - 1)) - if prim v = 20 then if x 0 = x (arity v - 1) then 1 else 0 else KR r (2 * (prim v - 20) + 1) (x 0) (x (arity v - 1))
    · exact .mono (.sub (.sites hn fun _ _ => .mul (.ker (by omega)) (.ker (by omega))) (.ite (.ite .one .zero) (.mono (.ker (by omega)) (by omega)))) (by omega)
  --> k0 : ¬kind v = 0;  k2 : kind v = 2
  --> ⊢ Pol (256 * degree v) fun r => ∑ y ∈ range n, if New (arity v) x y then bodyF (F (KR r) ↑(range n)) v (update x 4 y) else 0
  · exact .mono (.sites hn fun y hy => .ite (body (by clear * - hy hx; grind [Used])) .zero) (by rw [used_four h, if_pos k2]; /-> ⊢ 768 + (256 * degree v - 768 * 1) ≤ 256 * degree v -/ omega)
  --> k0 : ¬kind v = 0;  k2 : ¬kind v = 2  ⊢ Pol (256 * degree v) fun r => bodyF (F (KR r) ↑(range n)) v x
  · exact (body (by clear * - k2 hx; grind [Used])).mono (by omega)

theorem claim_pol {n D} (hn : n ≤ 8) (c : Claim n D) : Pol (512768 + 256) D := by
  have m {v} (x) (h : v < nNode) (hx) := (F_pol (x := x) hn h hx).mono (k := 512000) (by have := Known.node v h; /-> v : ℕ;  x : ℕ → ℕ;  h : v < nNode;  hx : ∀ i < arity v, x i < 8;  this : 0 < arity v ∧ arity v ≤ 4 ∧ kind v < 4 ∧ parity v < 2 ∧ 44 ≤ degree v ∧ degree v ≤ 2000 ∧ Sealed.inner v + arity v ≤ 8  ⊢ 256 * degree v ≤ 512000 -/ omega)
  --> m : ∀ {v : ℕ} (x : ℕ → ℕ), v < nNode → (∀ i < arity v, x i < 8) → Pol 512000 fun r => F (KR r) (↑(range n)) v x
  cases c with
  | @view v q x hv hq hx k =>
    --> v q : ℕ;  x : ℕ → ℕ;  hv : v < nNode;  hq : q < fact (arity v);  hx : Inj (arity v) x
    --> k : ∀ i < arity v, x i < n  ⊢ Pol (512768 + 256) fun r => viewDiff (KR r) (↑(range n)) v q x
    obtain ⟨r1, r2, r3⟩ := Known.row v hv q hq
    --> r1 : rowNode (rowFor v q) < nNode;  r2 : arity (rowNode (rowFor v q)) = arity v
    --> r3 : rowPerm (rowFor v q) < fact (arity v)
    exact .mono (.sub (m _ hv fun i hi => (k _ (perm_lt (ar hv).2 hq hi)).trans_le hn)
      (m _ r1 fun i hi => (k _ (perm_lt (ar hv).2 r3 (r2 ▸ hi))).trans_le hn)) (by simp)
  | @root i hi =>
    --> i : ℕ;  hi : i < nOrd  ⊢ Pol (512768 + 256) fun r => rootDiff (KR r) (range n) (r 64) i
    refine .sub (.sites hn fun x hx => m _ (Known.root.1 i hi).1 fun _ _ => hx) (.mono (.mul (l := 11264) (.ite ?_ .one)
      (.sum (k := 5 * 256) ?_ fun t ht => .sites hn fun x hx => .mul (.int (l := 60 * 256) (mix i t) (by simp) ?_)
      ((tau_pol hn hx t ∅).mono (k := 300000) (by grind)))) (by simp))
    --> ⊢ Pol 11264 fun r => r 64
    · simpa [KR, varIx_def] using @Pol.ker 1 0 0 (by simp)
    --> ⊢ ↑17 ≤ E ↑(5 * 256)
    all_goals rw [Nat.cast_mul]; refine le_trans ?_ (E_two _).le
    --> ⊢ ↑17 ≤ 2 ^ 5
    · norm_num
    --> t : ℕ;  ht : t ∈ range 17;  x : ℕ;  hx : x < 8  ⊢ |↑(mix i t)| ≤ 2 ^ 60
    · exact_mod_cast (Known.mix i hi t (mem_range.1 ht)).le

omit [Known] in
theorem law_ints {ι} [Fintype ι] {g k : ι → ℕ} {M} (hg : Injective g) (hk : ∀ i, k i < M) :
    law.real {d | ∀ i, randint d (g i) M = k i} = (1 / M) ^ Fintype.card ι := by
  have := ((indep_uniform.precomp hg).comp (fun _ (u : ℝ) => ⌊M * u⌋₊ % M)
    fun _ => (measurable_from_nat (f := … (left out)
  convert congrArg ENNReal.toReal this
  · unfold Measure.real; congr 2; ext; /-> x✝ : Draw  ⊢ x✝ ∈ … ↔ x✝ ∈ ⋂ i ∈ univ, … -/ simp [randint]
  · rw [ENNReal.toReal_prod]; /-> ⊢ (1 / ↑M) ^ Fintype.card ι = ∏ i, (law …).toReal -/ exact (prod_eq_pow_card fun i _ => law_randint _ (hk i)).symm

omit [Known] in
theorem nextPrime_spec {n s p} (e : nextPrime n s = p) (h : 0 < p) : s ≤ p ∧ p < s + n ∧ divisors p 12000000 = 0 := by
  induction n generalizing s <;> rw [nextPrime_def] at e <;> grind

omit [Known] in
theorem few_zeros {N M B : ℕ} (hM : 0 < M) {P : MvPolynomial (Fin N) ℤ} (hP : P ≠ 0) (bad : ℤ → Finset ℕ) (hb : ∀ z ≠ 0, #(bad z) ≤ B) :
    law.real {d | randint d N M ∈ bad (P.eval fun i : Fin N => (randint d i M : ℤ))} ≤ (P.totalDegree + B) / M := by
  let S := Fintype.piFinset fun _ : Fin N => Ico (0 : ℤ) M
  have z : (#{f ∈ S | P.eval f = 0} / M ^ N : ℝ) ≤ P.totalDegree / M := by
    simpa using NNRat.cast_mono (K := ℝ) (P.schwartz_zippel_totalDegree hP (Ico 0 M))
  calc _ ≤ law.real (⋃ r ∈ S, ⋃ z ∈ bad (P.eval r) ∩ range M, {d | ∀ i : Fin (N + 1), randint d i M = Fin.lastCases z (fun i => (r i).toNat) i}) :=
      measureReal_mono (h₂ := measure_ne_top _ _) fun d hd => Set.mem_iUnion₂.2 ⟨fun i => randint d i M, by simp [S, randint_lt, hM],
        Set.mem_iUnion₂.2 ⟨randint d N M, mem_inter_of_mem hd (by simp [randint_lt, hM]), Fin.lastCases (by simp) (by simp)⟩⟩
    _ ≤ ∑ r ∈ S, ((if P.eval r = 0 then 1 else 0) * M + B : ℕ) * (1 / M : ℝ) ^ (N + 1) := by
      grw [measureReal_biUnion_finset_le]; gcongr with r hr
      --> r : Fin N → ℤ;  hr : r ∈ S  ⊢ law.real (⋃ z ∈ …, …) ≤ …
      grw [measureReal_biUnion_finset_le, sum_eq_card_nsmul fun z hz => law_ints Fin.val_injective
        (Fin.lastCases (by simp; grind) fun i => by have := Fintype.mem_piFinset.1 hr i; simp at this ⊢; omega), nsmul_eq_mul, Fintype.card_fin]
      --> ⊢ ↑(#(bad ((MvPolynomial.eval r) P) ∩ range M)) * (1 / ↑M) ^ (N + 1) ≤ …
      gcongr; split_ifs with c
      --> c : (MvPolynomial.eval r) P = 0  ⊢ #(bad ((MvPolynomial.eval r) P) ∩ range M) ≤ 1 * M + B
      · grw [inter_subset_right]; /-> ⊢ #(range M) ≤ 1 * M + B -/ simp
      --> c : ¬(MvPolynomial.eval r) P = 0  ⊢ #(bad ((MvPolynomial.eval r) P) ∩ range M) ≤ 0 * M + B
      · grw [inter_subset_left, hb _ c]; /-> ⊢ B ≤ 0 * M + B -/ simp
    _ = #{f ∈ S | P.eval f = 0} / M ^ N + B / M := by
      push_cast; rw [← sum_mul, sum_add_distrib, ← sum_mul]; simp [S]; field_simp; /-> ⊢ ↑M * ↑M ^ N * (↑(#({x ∈ Fintype.piFinset fun x => Ico 0 ↑M | (MvPolynomial.eval x) P = 0})) * ↑M + ↑M ^ N * ↑B) = (↑(#({x ∈ Fintype.piFinset fun x => Ico 0 ↑M | (MvPolynomial.eval x) P = 0})) * ↑M + ↑M ^ N * ↑B) * ↑M ^ (N + 1) -/ ring
    _ ≤ (P.totalDegree + B) / M := by grw [z, add_div]

theorem tested (h : 1 / 10 ^ 9 < law.real {d | pit d = 1}) : Tested := by
  refine ⟨fun n D n0 n8 c r => ?_⟩
  --> n : ℕ;  D : (ℕ → ℝ) → ℝ;  n0 : 0 < n;  n8 : n ≤ 8;  c : Claim n D;  r : ℕ → ℝ  ⊢ D r = 0
  obtain ⟨P, p1, p2, p3⟩ := claim_pol n8 c
  --> P : MvPolynomial (Fin 1280) ℤ;  p1 : 256 * P.totalDegree ≤ 512768 + 256
  --> p2 : ∀ (r : ℕ → ℝ), D r = (MvPolynomial.aeval fun i => r ↑i) P
  --> p3 : ∀ (r : ℕ → ℝ), (∀ (i : ℕ), |r i| ≤ E 11264) → |D r| ≤ E ↑(512768 + 256)
  by_cases hP : P = 0; /-> hP : P = 0 -/ simp [p2, hP]
  --> hP : ¬P = 0
  let big (z : ℤ) := {p ∈ z.natAbs.primeFactors | 2 ^ 46 ≤ p}
  refine absurd h (not_lt.2 (le_trans (measureReal_mono fun d hd => ?_) ((few_zeros (M := 17592186044416) (B := 43 * 151) (by simp) hP
    (fun z => if z = 0 then range 17592186044416 else if #(big z) ≤ 43 then (big z ×ˢ range 151).image fun x => (x.1 - 2 ^ 46) / 4 - x.2 else ∅)
    fun z hz => ?_).trans (by real p1 := p1; push_cast; /-> p1 : 256 * ↑P.totalDegree ≤ 513024  ⊢ (↑P.totalDegree + 6493) / 17592186044416 ≤ 1 / 10 ^ 9 -/ linarith))))
  swap; rw [if_neg hz]; split_ifs with k; grw [card_image_le, card_product, k, card_range]; /-> z : ℤ;  hz : z ≠ 0;  k : ¬#(big z) ≤ 43  ⊢ #∅ ≤ 43 * 151 -/ simp
  --> d : Draw;  hd : d ∈ {d | pit d = 1}
  --> ⊢ d ∈ {d | randint d 1280 17592186044416 ∈ if (MvPolynomial.eval fun i => ↑(randint d (↑i) 17592186044416)) P = 0 then range 17592186044416 else if #(big ((MvPolynomial.eval fun i => ↑(randint d (↑i) 17592186044416)) P)) ≤ 43 then image (fun x => (x.1 - 2 ^ 46) / 4 - x.2) (big ((MvPolynomial.eval fun i => ↑(randint d (↑i) 17592186044416)) P) ×ˢ range 151) else ∅}
  simp only [Set.mem_setOf_eq, pit_def, ite_one] at hd ⊢
  --> hd : 0 < nextPrime 600 (70368744177664 + randint d 1280 17592186044416 * 4) ∧ ∀ i < 8, pitAt d (nextPrime 600 (70368744177664 + randint d 1280 17592186044416 * 4)) (8 - i) = 1
  --> ⊢ randint d 1280 17592186044416 ∈ if (MvPolynomial.eval fun i => ↑(randint d (↑i) 17592186044416)) P = 0 then range 17592186044416 else if #(big ((MvPolynomial.eval fun i => ↑(randint d (↑i) 17592186044416)) P)) ≤ 43 then image (fun x => (x.1 - 2 ^ 46) / 4 - x.2) (big ((MvPolynomial.eval fun i => ↑(randint d (↑i) 17592186044416)) P) ×ˢ range 151) else ∅
  have lt (i) := randint_lt d i (n := 17592186044416) (by simp)
  --> lt : ∀ (i : ℕ), randint d i 17592186044416 < 17592186044416
  generalize e : nextPrime _ _ = p at hd
  --> p : ℕ;  e : nextPrime 600 (70368744177664 + randint d 1280 17592186044416 * 4) = p
  --> hd : 0 < p ∧ ∀ i < 8, pitAt d p (8 - i) = 1
  obtain ⟨s1, s2, s3⟩ := nextPrime_spec e hd.1
  --> s1 : 70368744177664 + randint d 1280 17592186044416 * 4 ≤ p
  --> s2 : p < 70368744177664 + randint d 1280 17592186044416 * 4 + 600;  s3 : divisors p 12000000 = 0
  obtain ⟨z, z1, z2⟩ := claim_rep hd.1 (by simpa [Nat.sub_sub_self n8] using hd.2 (8 - n) (by omega)) c
  --> z : ℤ;  z1 : D (vars d) = ↑z;  z2 : ↑z = ↑0
  rw [show P.eval _ = z from Int.cast_injective (α := ℝ) (by rw [← z1, p2]; /-> ⊢ ↑((MvPolynomial.eval fun i => ↑(randint d (↑i) 17592186044416)) P) = (MvPolynomial.aeval fun i => vars d ↑i) P -/ simp [MvPolynomial.aeval_def, MvPolynomial.eval₂_eq, MvPolynomial.eval_eq, vars])]
  --> ⊢ randint d 1280 17592186044416 ∈ if z = 0 then range 17592186044416 else if #(big z) ≤ 43 then image (fun x => (x.1 - 2 ^ 46) / 4 - x.2) (big z ×ˢ range 151) else ∅
  by_cases z0 : z = 0; /-> z0 : z = 0 -/ simp [z0, lt]
  --> z0 : ¬z = 0
  have l := lt 1280
  --> l : randint d 1280 17592186044416 < 17592186044416
  have pp : p.Prime := Nat.prime_def_le_sqrt.2 ⟨by omega, fun m a b k => by
    --> m : ℕ;  a : 2 ≤ m;  b : m ≤ p.sqrt;  k : m ∣ p  ⊢ False
    rw [divisors_def, sum_eq_zero_iff] at s3
    --> s3 : ∀ i ∈ range 12000000, 1 - p % (i + 2) = 0
    have := s3 (m - 2) (by have := Nat.sqrt_lt.2 (show p < 12000000 * 12000000 by omega); rw [mem_range]; /-> this : p.sqrt < 12000000  ⊢ m - 2 < 12000000 -/ omega)
    --> this : 1 - p % (m - 2 + 2) = 0
    simp [a, Nat.mod_eq_zero_of_dvd k] at this⟩
  rw [if_neg z0, if_pos]
  --> ⊢ randint d 1280 17592186044416 ∈ image (fun x => (x.1 - 2 ^ 46) / 4 - x.2) (big z ×ˢ range 151)
  · refine mem_image.2 ⟨(p, (p - 2 ^ 46) / 4 - randint d 1280 17592186044416), ?_, by omega⟩
    --> ⊢ (p, (p - 2 ^ 46) / 4 - randint d 1280 17592186044416) ∈ big z ×ˢ range 151
    rw [Nat.cast_zero, ZMod.intCast_zmod_eq_zero_iff_dvd, Int.natCast_dvd] at z2
    --> z2 : p ∣ z.natAbs
    simp [big, pp, z0, z2]; /-> ⊢ 70368744177664 ≤ p ∧ (p - 70368744177664) / 4 - randint d 1280 17592186044416 < 151 -/ omega
  --> ⊢ #(big z) ≤ 43
  have := toR ((pow_card_le_prod (big z) (·) (2 ^ 46) (by simp +contextual [big])).trans
    (Nat.le_of_dvd (by omega) ((prod_dvd_prod_of_subset _ _ _ (filter_subset _ _)).trans z.natAbs.prod_primeFactors_dvd)))
  --> this : ↑((2 ^ 46) ^ #(big z)) ≤ ↑z.natAbs
  grw [Nat.cast_natAbs, Int.cast_abs, ← z1, p3 _ fun i => by grw [vars, Nat.abs_cast, lt i]; have := E_two 44; norm_num at this ⊢; /-> this✝ : ↑((2 ^ 46) ^ #(big z)) ≤ |D (vars d)|;  i : ℕ;  this : 17592186044416 = E 11264  ⊢ 17592186044416 ≤ E 11264 -/ exact this.le,
    ← pow_mul, Nat.cast_pow, Nat.cast_ofNat, E_two, E_strict.le_iff_le] at this
  --> this : ↑(46 * #(big z)) * 256 ≤ ↑(512768 + 256)
  norm_cast at this; /-> this : 46 * #(big z) * 256 ≤ 512768 + 256 -/ omega
end RN
namespace RN
open Finset Function Sealed Chance MeasureTheory
open scoped BigOperators

variable {n w i : ℕ}

def digit (d : Draw) (p : ℕ) : Fin 3 := .ofNat 3 (randint d (p / 32) 1853020188851841 / 3 ^ (p % 32))
theorem mean_digits {g : Tor n → ℕ} (hg : Injective g) (G : Ω n → ℝ) : Mean .univ (fun d => G (digit d ∘ g)) (𝔼 ω, G ω) := by
  obtain ⟨K, k⟩ := Finite.exists_le g
  --> K : ℕ;  k : ∀ (i : Tor n), g i ≤ K
  let f (x) : Fin (K + 1) × Fin 32 := (⟨g x / 32, by have := k x; omega⟩, .ofNat 32 (g x))
  have hf : Injective f := fun x y h => hg (by simp [f, Fin.ext_iff] at h; /-> x y : Tor n;  h : g x / 32 = g y / 32 ∧ g x % 32 = g y % 32  ⊢ g x = g y -/ omega)
  unfold digit
  --> ⊢ Mean Set.univ (fun d => G ((fun p => Fin.ofNat 3 (randint d (p / 32) 1853020188851841 / 3 ^ (p % 32))) ∘ g)) (𝔼 ω, G ω)
  obtain ⟨M, m, e, he⟩ : ∃ M, 1853020188851841 = M ∧ ∃ e : Fin M ≃ (Fin 32 → Fin 3), ∀ a b, (e a b).1 = a / 3 ^ b.1 % 3 :=
    ⟨_, by norm_num, finFunctionFinEquiv.symm, finFunctionFinEquiv_symm_apply_val⟩
  have m0 : 0 < M := by omega
  rw [m]; clear m
  --> ⊢ Mean Set.univ (fun d => G ((fun p => Fin.ofNat 3 (randint d (p / 32) M / 3 ^ (p % 32))) ∘ g)) (𝔼 ω, G ω)
  convert Mean.sum (A := univ) fun (r : Fin (K + 1) → Fin M) _ => ((Mean.event (S := {none}) (p := fun d => ∀ j : Fin (K + 1), randint d j M = r j)
    (Set.setOf_forall _ ▸ .iInter fun j => sig_randint j.1 M (.singleton (r j).1))).mono (Set.subset_univ _)).smul (G (uncurry (e ∘ r) ∘ f)) using 1
  --> ⊢ … = fun d => ∑ i, G (uncurry (⇑e ∘ i) ∘ f) * if ∀ (j : Fin (K + 1)), randint d (↑j) M = ↑(i j) then 1 else 0
  · ext d; rw [Fintype.sum_eq_single fun j : Fin (K + 1) => (⟨_, randint_lt d j m0⟩ : Fin M)]
    --> d : Draw
    --> ⊢ … = G (uncurry (⇑e ∘ fun j => ⟨randint d (↑j) M, ⋯⟩) ∘ f) * if ∀ (j : Fin (K + 1)), randint d (↑j) M = ↑((fun j => ⟨randint d (↑j) M, ⋯⟩) j) then 1 else 0
    · simp; congr 1; ext x; /-> x : Tor n  ⊢ ↑(((fun p => ↑…) ∘ g) x) = ↑(… x) -/ simp [he, f]
    --> d : Draw
    --> ⊢ ∀ (x : Fin (K + 1) → Fin M), (x ≠ fun j => ⟨randint d (↑j) M, ⋯⟩) → (G (uncurry (⇑e ∘ x) ∘ f) * if ∀ (j : Fin (K + 1)), randint d (↑j) M = ↑(x j) then 1 else 0) = 0
    · intro r h; /-> r : Fin (K + 1) → Fin M;  h : r ≠ fun j => ⟨randint d (↑j) M, ⋯⟩  ⊢ (G (uncurry (⇑e ∘ r) ∘ f) * if ∀ (j : Fin (K + 1)), randint d (↑j) M = ↑(r j) then 1 else 0) = 0 -/ rw [if_neg fun k => h (funext fun j => Fin.ext (k j).symm), mul_zero]
  --> ⊢ 𝔼 ω, G ω = ∑ i, G (uncurry (⇑e ∘ i) ∘ f) * law.real {d | ∀ (j : Fin (K + 1)), randint d (↑j) M = ↑(i j)}
  simp only [law_ints Fin.val_injective fun _ => Fin.is_lt _]
  --> ⊢ 𝔼 ω, G ω = ∑ x, G (uncurry (⇑e ∘ x) ∘ f) * (1 / ↑M) ^ Fintype.card (Fin (K + 1))
  have (ω : Ω n) : 𝔼 z : _ → Fin 3, G (z ∘ f + ω) = 𝔼 z : _ → Fin 3, G (z ∘ f) := by
    obtain ⟨y, rfl⟩ := hf.surjective_comp_right ω; /-> y : Fin (K + 1) × Fin 32 → Fin 3  ⊢ 𝔼 z, G (z ∘ f + (fun g => g ∘ f) y) = 𝔼 z, G (z ∘ f) -/ exact Fintype.expect_equiv (.addRight y) _ _ fun _ => rfl
  --> this : ∀ (ω : Ω n), 𝔼 z, G (z ∘ f + ω) = 𝔼 z, G (z ∘ f)
  calc _ = 𝔼 z : _ → Fin 3, 𝔼 ω, G (z ∘ f + ω) := by simp only [fun z => Fintype.expect_equiv (.addLeft z) (fun ω => G (z + ω)) G fun _ => rfl, Fintype.expect_const]
    _ = 𝔼 z : _ → Fin 3, G (z ∘ f) := by rw [expect_comm]; /-> ⊢ 𝔼 j, 𝔼 i, G (i ∘ f + j) = 𝔼 z, G (z ∘ f) -/ simp only [this, Fintype.expect_const]
    _ = 𝔼 r : _ → Fin M, G (uncurry (e ∘ r) ∘ f) := (Fintype.expect_bijective _ ((Equiv.curry ..).symm.bijective.comp e.bijective.comp_left) _ _ fun _ => rfl).symm
    _ = _ := by simp [expect_eq_sum_div_card, div_eq_mul_inv, sum_mul]
theorem exists_code (h : 2 * w ≤ n) : ∃ g : Tor n → ℕ, Injective g ∧ ∀ p < w * w, g (atP n w p) = p := by
  obtain ⟨e, he⟩ := exists_surjective_nat (Tor n)
  --> e : ℕ → Tor n;  he : Surjective e
  have s : ∀ x, ∃ p, (if p < w * w then atP n w p else e (p - w * w)) = x := he.forall.2 fun k => ⟨k + w * w, by simp⟩
  refine ⟨fun x => Nat.find (s x), fun x y k => by rw [← Nat.find_spec (s x), ← Nat.find_spec (s y)]; simp only [k], fun p hp => ?_⟩
  --> p : ℕ;  hp : p < w * w  ⊢ (fun x => Nat.find ⋯) (atP n w p) = p
  refine (Nat.find_eq_iff _).2 ⟨if_pos hp, fun q hq k => ?_⟩
  --> q : ℕ;  hq : q < p;  k : (if q < w * w then atP n w q else e (q - w * w)) = atP n w p  ⊢ False
  have b {p} (h : p < w * w) : sup ((p % w : ℕ), (p / w : ℕ)) < w := max_lt (Nat.mod_lt _ (by nlinarith)) (Nat.div_lt_of_lt_mul h)
  have := pr_inj ((if_pos (hq.trans hp)).symm.trans k) (by linarith [b hp, b (hq.trans hp)])
  --> this : (↑(q % w), ↑(q / w)) = (↑(p % w), ↑(p / w))
  simp only [Prod.mk.injEq, Nat.cast_inj] at this; /-> this : q % w = p % w ∧ q / w = p / w -/ exact hq.ne (Nat.ext_div_mod this.2 this.1)

theorem yy_rel (a) (ω : Ω n) (p) : yy (ω ∘ lift (rel a)) (pr n p) = yy ω (pr n (rel a p)) := by simp only [yy, ev_rel, (@sym_rel n a).1.eq]
def Ey (n : ℕ) : ℝ := 𝔼 ω : Ω n, 𝔼 x, yy ω x
def EY : ℝ := (BB (mulE CC .one) .one + ∑ t ∈ range 13, BB (ZZ (t + 1)) (ZZ (t + 1))) / WW
theorem to_EY : To Ey EY := (((to_BB ..).add (tendsto_finsetSum _ fun _ _ => to_BB ..)).div_const _).congr fun n => by
  --> ⊢ (Bn 1 1 (mulE CC Tm.one) Tm.one + ∑ c ∈ range 13, Bn 1 1 (ZZ (c + 1)) (ZZ (c + 1))) / 4294967296 = Ey n
  simp only [Ey, yy, Bn, ← expect_div, expect_add_distrib, expect_sum_comm, sq, ev.eq_1, Pi.one_apply, mul_one]
theorem mean_yy (x) : 𝔼 ω : Ω n, yy ω x = Ey n := by
  have : ∀ x, 𝔼 ω : Ω n, yy ω x = 𝔼 ω : Ω n, yy ω 0 := pr_surj.forall.2 fun p => by
    --> p : P  ⊢ 𝔼 ω, yy ω ((pr n) p) = 𝔼 ω, yy ω 0
    rw [← (@sym_rel n p).1.expect]; /-> ⊢ 𝔼 ω, yy (ω ∘ lift (rel p)) ((pr n) p) = 𝔼 ω, yy ω 0 -/ simp only [yy_rel, ← relV_pr, relV_self]
  rw [Ey, expect_comm, this, expect_congr rfl fun x _ => this x, Fintype.expect_const]
theorem sum_slide {a k} {f g : ℕ → ℝ} (h : w + a ≤ k) (p : ∀ u, 0 ≤ g u) (e : ∀ u, f u ≤ g (a + u)) : ∑ u ∈ range w, f u ≤ ∑ u ∈ range k, g u := by
  grw [← sum_le_sum_of_subset_of_nonneg (s := Ico a (w + a)) (t := range k) (by grind) fun u _ _ => p u, sum_Ico_eq_sum_range, Nat.add_sub_cancel]
  --> ⊢ ∑ u ∈ range w, f u ≤ ∑ k ∈ range w, g (a + k)
  exact sum_le_sum fun u _ => e u
def capped (n i c : ℕ) : ℝ := 𝔼 ω : Ω n, min (FF i ω) c

theorem BetOn.of {S Z Z' s t} (h : BetOn S Z s) (e : ∀ d, Z' d = Z d) (k : s ≤ t) : BetOn S Z' t :=
  have ⟨Y, u, a, b, c⟩ := h; ⟨Y, u, a, b.trans (Real.exp_le_exp.2 k), fun d => e d ▸ c d⟩
theorem BetOn.ville {Z} {W : ℕ → Draw → ℝ} {c} (h : Bet Z 0) (c0 : 0 ≤ c) (w0 : ∀ d, W 0 d = 1)
    (w1 : ∀ r d, W (r + 1) d = if c ≤ W r d then W r d else W r d * Z (part d r)) (r) : BetOn (some '' Set.Iio r) (fun d => min (W r d) c) 0 := by
  obtain ⟨X, t, x, t1, hx⟩ := h
  --> X : Draw → ℝ;  t : ℝ;  x : Mean Set.univ X t;  t1 : t ≤ Real.exp 0
  --> hx : ∀ (d : Draw), 0 ≤ Z d ∧ Z d ≤ X d
  induction r with
  --> ⊢ BetOn (some '' Set.Iio 0) (fun d => min (W 0 d) c) 0
  | zero => exact ⟨_, _, .const 1, by simp, by simp [w0, c0]⟩
  | succ r ih =>
  --> ih : BetOn (some '' Set.Iio r) (fun d => min (W r d) c) 0
  --> ⊢ BetOn (some '' Set.Iio (r + 1)) (fun d => min (W (r + 1) d) c) 0
  obtain ⟨Y, s, y, s1, hy⟩ := ih
  --> Y : Draw → ℝ;  s : ℝ;  y : Mean (some '' Set.Iio r) Y s;  s1 : s ≤ Real.exp 0
  --> hy : ∀ (d : Draw), 0 ≤ (fun d => min (W r d) c) d ∧ (fun d => min (W r d) c) d ≤ Y d
  have m := measurableSet_le (measurable_const (a := c)) y.1
  --> m : MeasurableSet {a | c ≤ Y a}
  have a : Mean _ (fun d => if c ≤ Y d then 0 else Y d) _ := ⟨.ite m measurable_const y.1, .piecewise (s := {d | c ≤ Y d}) (f := 0) (sig_le _ _ m) integrableOn_zero y.2.integrableOn, rfl⟩
  --> a : Mean (some '' Set.Iio r) (fun d => if c ≤ Y d then 0 else Y d) (∫ (d : Draw), if c ≤ Y d then 0 else Y d ∂law)
  refine ⟨_, _, (y.mono (by gcongr; simp)).add ((a.mul ((x.add (.const (-1))).part r) (by simp)).mono (by clear * -; grind)), ?_, fun d => ?_⟩
  --> ⊢ s + (∫ (d : Draw), if c ≤ Y d then 0 else Y d ∂law) * (t + -1) ≤ Real.exp 0
  · exact add_le_of_le_of_nonpos s1 (mul_nonpos_of_nonneg_of_nonpos (integral_nonneg fun d => ite_nonneg le_rfl ((hy d).1.trans (hy d).2)) (by simpa using t1))
  --> d : Draw
  --> ⊢ 0 ≤ (fun d => min (W (r + 1) d) c) d ∧ (fun d => min (W (r + 1) d) c) d ≤ Y d + (if c ≤ Y d then 0 else Y d) * (X (part d r) + -1)
  obtain ⟨p, q⟩ := hy d; obtain ⟨u, v⟩ := hx (part d r); simp only [w1, le_min_iff, min_le_iff, c0, and_true] at p q ⊢
  --> u : 0 ≤ Z (part d r);  v : Z (part d r) ≤ X (part d r);  p : 0 ≤ W r d;  q : W r d ≤ Y d ∨ c ≤ Y d
  --> ⊢ (0 ≤ if c ≤ W r d then W r d else W r d * Z (part d r)) ∧ ((if c ≤ W r d then W r d else W r d * Z (part d r)) ≤ … ∨ c ≤ Y d + (if c ≤ Y d then 0 else Y d) * (X (part d r) + -1))
  refine ⟨by positivity, ?_⟩
  --> ⊢ (if c ≤ W r d then W r d else W r d * Z (part d r)) ≤ Y d + (if c ≤ Y d then 0 else Y d) * (X (part d r) + -1) ∨ c ≤ Y d + (if c ≤ Y d then 0 else Y d) * (X (part d r) + -1)
  by_cases k : c ≤ Y d; /-> k : c ≤ Y d -/ simp [k]
  --> k : ¬c ≤ Y d
  have q := q.resolve_right k; rw [if_neg k, if_neg fun z => k (z.trans q)]; left; /-> q : W r d ≤ Y d  ⊢ W r d * Z (part d r) ≤ Y d + Y d * (X (part d r) + -1) -/ nlinarith

variable [Known]

theorem FF_nonneg (i) (ω : Ω n) : 0 ≤ FF i ω := sum_nonneg fun _ _ => sum_nonneg fun _ _ => mul_nonneg (by simp) (yy_nonneg ..)
theorem FF_mask (h : i + 1 < nWin) (ω : Ω n) : ∑ j ∈ range 48, stencil i j 2 * FF i (ω ∘ lift (rel (-stencil i j 0, -stencil i j 1))) ≤ 256 * FF (i + 1) ω := by
  have y (k : ℕ) (x) : 0 ≤ k * yy ω x := mul_nonneg (by simp) (yy_nonneg ..)
  trans ∑ j ∈ range 48, stencil i j 2 * ∑ v ∈ range (winN (i + 1)), ∑ u ∈ range (winN (i + 1)), chi i (u - stencil i j 0) (v - stencil i j 1) * yy ω (pr n (u, v))
  --> ⊢ … ≤ ∑ j ∈ range 48, ↑(stencil i j 2) * ∑ v ∈ range (winN (i + 1)), ∑ u ∈ range (winN (i + 1)), ↑(chi i (u - stencil i j 0) (v - stencil i j 1)) * yy ω ((pr n) (↑u, ↑v))
  · gcongr with j hj; obtain ⟨a, b⟩ := (Known.mask i (by omega)).2.2 j (mem_range.1 hj)
    --> j : ℕ;  hj : j ∈ range 48;  a : (stencil i j 0 + stencil i j 1) % 2 = 0
    --> b : winN i + max (stencil i j 0) (stencil i j 1) ≤ winN (i + 1)
    --> ⊢ FF i (ω ∘ lift (rel (-↑(stencil i j 0), -↑(stencil i j 1)))) ≤ ∑ v ∈ range (winN (i + 1)), ∑ u ∈ range (winN (i + 1)), ↑(chi i (u - stencil i j 0) (v - stencil i j 1)) * yy ω ((pr n) (↑u, ↑v))
    refine sum_slide (a := stencil i j 1) (by omega) (fun _ => sum_nonneg fun _ _ => y ..) fun v => sum_slide (a := stencil i j 0) (by omega) (fun _ => y ..) fun u => ?_
    --> v u : ℕ
    --> ⊢ ↑(chi i u v) * yy … ((pr n) (↑u, ↑v)) ≤ ↑(chi i (stencil i j 0 + u - stencil i j 0) (stencil i j 1 + v - stencil i j 1)) * yy ω ((pr n) (↑(stencil i j 0 + u), ↑(stencil i j 1 + v)))
    rw [yy_rel, rel, if_pos (by dsimp only; omega)]; /-> ⊢ ↑(chi i u v) * yy ω ((pr n) ((↑u, ↑v).1 - ….1, (↑u, ↑v).2 - (-↑(stencil i j 0), -↑(stencil i j 1)).2)) ≤ … -/ simp [add_comm]
  --> ⊢ ∑ j ∈ range 48, ↑(stencil i j 2) * ∑ v ∈ range (winN (i + 1)), ∑ u ∈ range (winN (i + 1)), ↑(chi i (u - stencil i j 0) (v - stencil i j 1)) * yy ω ((pr n) (↑u, ↑v)) ≤ 256 * FF (i + 1) ω
  simp only [FF, mul_sum]; rw [sum_comm]; gcongr with v hv; rw [sum_comm]; gcongr with u hu; rw [mem_range] at hu hv
  --> v : ℕ;  hv : v < winN (i + 1);  u : ℕ;  hu : u < winN (i + 1)
  --> ⊢ ∑ x ∈ range 48, ↑(stencil i x 2) * (↑(chi i (u - stencil i x 0) (v - stencil i x 1)) * yy ω ((pr n) (↑u, ↑v))) ≤ 256 * (↑(chi (i + 1) u v) * yy ω ((pr n) (↑u, ↑v)))
  have := (Known.pt v (hv.trans (Known.win _ h).2.1) _ h).resolve_left hv.not_ge u hu
  --> this : ptOK (i + 1) (winN (i + 1)) (v * winN (i + 1) + u) = 1
  rw [ptOK_def] at this; have := (ite_one.1 this).2.1.resolve_left (by simp)
  --> this : masked (i + 1 - 1) ((v * winN (i + 1) + u) % winN (i + 1)) ((v * winN (i + 1) + u) / winN (i + 1)) ≤ 256 * (fun j => ptW (winPt (i + 1) + (v * winN (i + 1) + u - j)) / 4294967296) 0
  rw [Nat.mul_add_mod_of_lt hu, Nat.div_eq_of_lt_le (k := v) (by omega) (by linarith)] at *
  --> this : masked (i + 1 - 1) u v ≤ 256 * (fun j => ptW (winPt (i + 1) + (v * winN (i + 1) + u - j)) / 4294967296) 0
  simp only [← mul_assoc, ← sum_mul]; refine mul_le_mul_of_nonneg_right ?_ (yy_nonneg ..)
  --> ⊢ ∑ i_1 ∈ range 48, ↑(stencil i i_1 2) * ↑(chi i (u - stencil i i_1 0) (v - stencil i i_1 1)) ≤ 256 * ↑(chi (i + 1) u v)
  rename_i k; rw [(ite_one.1 k).1, masked_def] at this; /-> this : ∑ j ∈ range 48, stencil (i + 1 - 1) j 2 * chi (i + 1 - 1) (u - stencil (i + 1 - 1) j 0) (v - stencil (i + 1 - 1) j 1) ≤ 256 * chi (i + 1) u v -/ exact_mod_cast this
theorem capped_le (h : i + 1 < nWin) : winWt i * capped n i (winHi i) ≤ winWt (i + 1) * capped n (i + 1) (winLo (i + 1)) := by
  obtain ⟨a, b, -⟩ := Known.mask i (by omega)
  --> a : ↑(maskSum i) * ↑(winHi i) ≤ 256 * ↑(winLo (i + 1))
  --> b : 256 * winWt i ≤ ↑(maskSum i) * winWt (i + 1)
  suffices maskSum i * capped n i (winHi i) ≤ 256 * capped n (i + 1) (winLo (i + 1)) by
    --> this : ↑(maskSum i) * capped n i (winHi i) ≤ 256 * capped n (i + 1) (winLo (i + 1))
    have p : 0 ≤ capped n i (winHi i) := expect_nonneg (by simp [FF_nonneg])
    linarith [mul_le_mul_of_nonneg_right b p, mul_le_mul_of_nonneg_right this (Known.win _ h).2.2.2.2.le]
  rw [maskSum_def, Nat.cast_sum, sum_mul] at a ⊢
  --> a : ∑ i_1 ∈ range 48, ↑(stencil i i_1 2) * ↑(winHi i) ≤ 256 * ↑(winLo (i + 1))
  --> ⊢ ∑ i_1 ∈ range 48, ↑(stencil i i_1 2) * capped n i (winHi i) ≤ 256 * capped n (i + 1) (winLo (i + 1))
  rw [capped, ← sum_congr rfl fun j _ => congrArg _ ((@sym_rel n (-stencil i j 0, -stencil i j 1)).1.expect _)]
  --> ⊢ ∑ j ∈ range 48, ↑(stencil i j 2) * 𝔼 ω, min (FF i (ω ∘ lift (rel (-↑(stencil i j 0), -↑(stencil i j 1))))) ↑(winHi i) ≤ …
  simp only [capped, mul_expect, ← expect_sum_comm]; refine expect_le_expect fun ω _ => ?_
  --> ω : Ω n;  x✝ : ω ∈ univ
  --> ⊢ ∑ j ∈ range 48, ↑(stencil i j 2) * … ≤ 256 * min (FF (i + 1) ω) ↑(winLo (i + 1))
  rw [mul_min_of_nonneg _ _ (by simp)]; /-> ⊢ … ≤ min (256 * FF (i + 1) ω) (256 * ↑(winLo (i + 1))) -/ refine le_min (le_trans ?_ (FF_mask h ω)) (le_trans ?_ a) <;> gcongr <;> simp
theorem telescope : ∑ i ∈ range nWin, winWt i * (capped n i (winHi i) - capped n i (winLo i)) ≤ Ey n := by
  obtain ⟨a, b, c⟩ := Known.winTop
  --> a : 0 < nWin;  b : winLo 0 = 0
  --> c : winWt (nWin - 1) * ↑(∑ v ∈ range (winN (nWin - 1)), ∑ u ∈ range (winN (nWin - 1)), chi (nWin - 1) u v) ≤ 1
  have (k : ℕ) (h : k < nWin) : ∑ i ∈ range (k + 1), winWt i * (capped n i (winHi i) - capped n i (winLo i)) ≤ winWt k * capped n k (winHi k) := by
    induction k with
    --> h : 0 < nWin
    --> ⊢ ∑ i ∈ range (0 + 1), winWt i * (capped n i (winHi i) - capped n i (winLo i)) ≤ winWt 0 * capped n 0 (winHi 0)
    | zero => simp [b, capped, FF_nonneg]
    --> ih : k < nWin → ∑ i ∈ range (k + 1), winWt i * (capped n i (winHi i) - capped n i (winLo i)) ≤ winWt k * capped n k (winHi k)
    --> h : k + 1 < nWin  ⊢ ∑ i ∈ range (k + 1 + 1), … ≤ winWt (k + 1) * capped n (k + 1) (winHi (k + 1))
    | succ k ih => rw [sum_range_succ]; /-> ⊢ ∑ x ∈ range (k + 1), winWt x * (capped n x (winHi x) - capped n x (winLo x)) + winWt (k + 1) * (capped n (k + 1) (winHi (k + 1)) - capped n (k + 1) (winLo (k + 1))) ≤ … -/ linarith [ih (by omega), capped_le (n := n) h]
  have l := Nat.sub_one_lt a.ne'; specialize this _ l; rw [Nat.sub_add_cancel a] at this
  --> this : ∑ i ∈ range nWin, … ≤ winWt (nWin - 1) * capped n (nWin - 1) (winHi (nWin - 1))
  --> l : nWin - 1 < nWin
  refine this.trans ((mul_le_of_le_one_left (expect_nonneg fun _ _ => expect_nonneg fun _ _ => yy_nonneg ..) c).trans' ?_)
  --> ⊢ winWt (nWin - 1) * capped n (nWin - 1) (winHi (nWin - 1)) ≤ winWt (nWin - 1) * ↑(∑ v ∈ range (winN (nWin - 1)), ∑ u ∈ range (winN (nWin - 1)), chi (nWin - 1) u v) * 𝔼 i, 𝔼 i_1, yy i i_1
  rw [mul_assoc, ← Ey]; refine mul_le_mul_of_nonneg_left ((expect_le_expect fun _ _ => min_le_left ..).trans ?_) (Known.win _ l).2.2.2.2.le
  --> ⊢ 𝔼 i, FF (nWin - 1) i ≤ … * Ey n
  simp only [FF, expect_sum_comm, ← mul_expect, mean_yy, Nat.cast_sum, sum_mul, le_rfl]

theorem win_bet (hn : 8192 ≤ n) (h : i < nWin) {b} (b0 : 0 ≤ b) : Bet (winBet · i b) (3 * (b * (capped n i (winHi i) - capped n i (winLo i) - winAim i))) := by
  simp only [winBet_def]; split_ifs with c; swap; /-> c : ¬b * winAim i ≤ 1  ⊢ Bet (fun x => 0) (3 * (b * (capped n i (winHi i) - capped n i (winLo i) - winAim i))) -/ exact ⟨_, _, .const 0, by positivity, by simp⟩
  --> c : b * winAim i ≤ 1
  --> ⊢ Bet (fun x => winAt x i (2 * winT i * (line0 (winRow (i + 1)) - line0 (winRow i)) - 1) (line0 (winRow (i + 1)) - line0 (winRow i)) (min (winT i) 13) (winN i) (winPt i) (1 - b * winAim i) b (208 * i) (72057594037927936 / (line0 (winRow (i + 1)) - line0 (winRow i)) + 1) (winT i * (line0 (winRow (i + 1)) - line0 (winRow i))) (line0 (winRow i))) …
  obtain ⟨-, w2, w3, -⟩ := Known.win i h; obtain ⟨g, g1, g2⟩ := @exists_code n (winN i) (by omega)
  --> w2 : winN i < 4096;  w3 : winLo i ≤ winHi i;  g : Tor n → ℕ;  g1 : Injective g
  --> g2 : ∀ p < winN i * winN i, g (atP n (winN i) p) = p
  obtain ⟨G, hG⟩ : ∃ G : Ω n → ℝ, ∀ ω, G ω = 1 - b * winAim i + b * (min (FF i ω) (winHi i) - min (FF i ω) (winLo i)) := ⟨_, fun _ => rfl⟩
  have m := (mean_digits g1 G).part; rw [← sub_nonneg] at c
  --> c : 0 ≤ 1 - b * winAim i;  m : ∀ (i : ℕ), Mean {some i} (fun d => G (digit (part d i) ∘ g)) (𝔼 ω, G ω)
  have G0 (ω) : 0 ≤ G ω := hG ω ▸ add_nonneg c (mul_nonneg b0 (sub_nonneg.2 (by gcongr)))
  refine ⟨_, _, (((m 0).mul (m 1) (by simp)).mul (m 2) (by simp)).mono (by simp), ?_, fun d => ?_⟩
  --> ⊢ ((𝔼 ω, G ω) * 𝔼 ω, G ω) * 𝔼 ω, G ω ≤ Real.exp …
  · refine le_of_le_of_eq ?_ (Real.exp_nat_mul _ 3).symm; rw [← pow_three']; refine pow_le_pow_left₀ (expect_nonneg fun _ _ => G0 _) (le_trans ?_ (Real.add_one_le_exp _)) _
    --> ⊢ 𝔼 i, G i ≤ b * (capped n i (winHi i) - capped n i (winLo i) - winAim i) + 1
    simp only [hG, capped, expect_add_distrib, ← mul_expect, expect_sub_distrib, Fintype.expect_const]; /-> ⊢ 1 - b * winAim i + b * (𝔼 i_1, min (FF i i_1) ↑(winHi i) - 𝔼 i_1, min (FF i i_1) ↑(winLo i)) ≤ b * (𝔼 i_1, min (FF i i_1) ↑(winHi i) - 𝔼 i_1, min (FF i i_1) ↑(winLo i) - winAim i) + 1 -/ linarith
  --> d : Draw  ⊢ (long)
  choose T e using winAt_def
  --> T : Draw → ℕ → ℕ → ℕ → ℕ → ℕ → ℕ → ℝ → ℝ → ℕ → ℕ → ℕ → ℕ → ℕ → ℕ
  --> e : ∀ (d : Draw) (i m n k w p : ℕ) (a b : ℝ) (s v h e : ℕ), winAt d i m n k w p a b s v h e = winPay (T d i m n k w p a b s v h e) (signs fun j => randint (part d (j % 3)) (j / 3) 1853020188851841) i m n k w p a b
  --> ⊢ (long)
  simp only [e]; generalize T _ _ _ _ _ _ _ _ _ _ _ _ _ = t; clear e T
  --> t : ℕ → ℕ
  --> ⊢ 0 ≤ winPay t (signs fun j => randint (part d (j % 3)) (j / 3) 1853020188851841) i … … (min (winT i) 13) (winN i) (winPt i) (1 - b * winAim i) b ∧ winPay t (signs fun j => randint (part d (j % 3)) (j / 3) 1853020188851841) i (2 * winT i * … - 1) … (min (winT i) 13) (winN i) (winPt i) (1 - b * winAim i) b ≤ G (digit (part d 0) ∘ g) * G (digit (part d 1) ∘ g) * G (digit (part d 2) ∘ g)
  simp only [winPay_def, Nat.mul_add_mod, Nat.mul_add_div three_pos, Nat.reduceMod, Nat.reduceDiv, Nat.reduceEqDiff, ↓reduceIte]; simp only [add_zero]
  refine ⟨by positivity, ?_⟩
  suffices ∀ m z, ∀ l < 3, 1 - b * winAim i + b * clip i (∑ v ∈ range (winN i), rowCost t (signs fun j => randint (part d (j % 3)) (j / 3) 1853020188851841)
      m l z (min (winT i) 13) (winN i) (winPt i) (v * winN i)) ≤ G (digit (part d l) ∘ g) by
    --> this : ∀ (m z l : ℕ), l < 3 → 1 - b * winAim i + b * ↑(clip i (∑ v ∈ range (winN i), rowCost t (signs fun j => randint (part d (j % 3)) (j / 3) 1853020188851841) m l z (min (winT i) 13) (winN i) (winPt i) (v * winN i))) ≤ G (digit (part d l) ∘ g)
    --> ⊢ (long)
    refine mul_le_mul (mul_le_mul ?_ ?_ (by positivity) (G0 _)) ?_ (by positivity) (mul_nonneg (G0 _) (G0 _)) <;> exact this _ _ _ (by simp)
  intro m z l hl
  --> m z l : ℕ;  hl : l < 3
  have (a c : ℕ) {F : ℝ} (f : 0 ≤ F) (h : a ≤ F + c) : (min (a - c) (winHi i) - winLo i : ℕ) ≤ min F (winHi i) - min F (winLo i) := by
    have (a b : ℕ) : ((a - b : ℕ) : ℝ) = a - min a b := by rw [← Nat.cast_sub (by simp)]; congr 1; /-> ⊢ a - b = a - min a b -/ omega
    real w := w3; simp only [this, Nat.cast_min]; clear * - f h w; /-> w : ↑(winLo i) ≤ ↑(winHi i)  ⊢ min (↑a - min ↑a ↑c) ↑(winHi i) - min (min (↑a - min ↑a ↑c) ↑(winHi i)) ↑(winLo i) ≤ min F ↑(winHi i) - min F ↑(winLo i) -/ grind
  rw [hG, clip_def]; gcongr; refine this _ _ (FF_nonneg ..) ?_; push_cast
  --> ⊢ ↑(winN i) * ↑(winN i) * 2147483648 ≤ FF i (digit (part d l) ∘ g) + ∑ x ∈ range (winN i), ↑(rowCost t … m l z (min (winT i) 13) (winN i) (winPt i) (x * winN i))
  refine (cost_ge t m z h (min_le_right ..) fun p hp => ?_).trans' (by norm_num)
  --> p : ℕ;  hp : p < winN i * winN i
  --> ⊢ bitOf (signs (fun j => …) p) l = bit ((digit (part d l) ∘ g) (atP n (winN i) p))
  have (l : ℕ) (h : l < 3) : (p / 32 * 3 + l) % 3 = l ∧ (p / 32 * 3 + l) / 3 = p / 32 := by omega
  simp only [comp_apply, g2 p hp, bit, digit, bitOf_def, signs_def, pow3_def, Fin.val_ofNat]; clear * - this hl
  interval_cases l <;> simp [this] <;> omega

theorem round_bet (hn : 8192 ≤ n) [Tested] (h : 0 < nOrd) (k b m) {s} (s0 : 0 ≤ s) : Bet (roundBet · k b m s)
    (s * (Ey n - ∑ i ∈ range nWin, winWt i * winAim i) + 32 * (k * (b * ((∑ t ∈ range 17, mix 0 t * XX t) / OO - m)))) := by
  have a := audit_bet h k b m; generalize (k * _ : ℝ) = A at *
  --> A : ℝ;  a : Bet (fun x => auditBet x k b m) A
  --> ⊢ Bet (fun x => roundBet x k b m s) (s * (Ey n - ∑ i ∈ range nWin, winWt i * winAim i) + 32 * A)
  let f (i) := s * winWt i * (capped n i (winHi i) - capped n i (winLo i) - winAim i)
  refine (Bet.prod (A := range (nWin + 1)) (t := fun j => if j < nWin then f (nWin - 1 - j) else 32 * A) (Z := fun j d => ∏ q ∈ range 32,
    if j < nWin then jobOf (part d q) (nWin - 1 - j) q s else auditBet (part d q) k b m) fun j _ => ?_).of (fun _ => roundBet_def ..) ?_
  --> j : ℕ;  x✝ : j ∈ range (nWin + 1)
  --> ⊢ Bet (fun d => ∏ q ∈ range 32, if j < nWin then jobOf (part d q) (nWin - 1 - j) q s else auditBet (part d q) k b m) (if j < nWin then f (nWin - 1 - j) else 32 * A)
  · split_ifs with c; swap; /-> c : ¬j < nWin  ⊢ Bet (fun d => ∏ x ∈ range 32, auditBet (part d x) k b m) (32 * A) -/ simpa using Bet.prod (A := range 32) fun _ _ => a
    --> c : j < nWin  ⊢ Bet (fun d => ∏ x ∈ range 32, jobOf (part d x) (nWin - 1 - j) x s) (f (nWin - 1 - j))
    have l : nWin - 1 - j < nWin := by omega
    generalize nWin - 1 - j = i at *; have p := (Known.win i l).2.2.2.1
    --> i : ℕ;  l : i < nWin;  p : 0 < winCount i
    --> ⊢ Bet (fun d => ∏ x ∈ range 32, jobOf (part d x) i x s) (f i)
    have (c : ℕ) : ∑ q ∈ range 32, (c + q) / 32 = c := by
      induction c with
      --> c : j < nWin  ⊢ ∑ q ∈ range 32, (0 + q) / 32 = 0
      | zero => rfl
      --> h : ∑ q ∈ range 32, (c + q) / 32 = c  ⊢ ∑ q ∈ range 32, (c + 1 + q) / 32 = c + 1
      | succ c h => rw [sum_range_succ'] at h; rw [sum_range_succ]; simp only [add_right_comm c 1, ← add_assoc] at h ⊢; /-> h : ∑ x ∈ range 31, (c + x + 1) / 32 + (c + 0) / 32 = c  ⊢ ∑ x ∈ range 31, (c + x + 1) / 32 + (c + 31 + 1) / 32 = c + 1 -/ omega
    refine (Bet.prod (A := range 32) fun q _ => Bet.prod (A := range ((winCount i + q) / 32)) fun _ _ => win_bet hn l (b := s * winWt i / (3 * winCount i : ℕ))
      (by have := (Known.win i l).2.2.2.2; positivity)).of (by simp only [jobOf_def, implies_true]) (le_of_eq ?_)
    --> ⊢ ∑ i_1 ∈ range 32, ∑ i_2 ∈ range ((winCount i + i_1) / 32), 3 * (s * winWt i / ↑(3 * winCount i) * (capped n i (winHi i) - capped n i (winLo i) - winAim i)) = f i
    simp only [sum_const, card_range, ← sum_smul, this, f]; simp; /-> ⊢ ↑(winCount i) * (3 * (s * winWt i / (3 * ↑(winCount i)) * …)) = s * winWt i * (capped n i (winHi i) - capped n i (winLo i) - winAim i) -/ field_simp
  --> ⊢ (∑ i ∈ range (nWin + 1), if i < nWin then f (nWin - 1 - i) else 32 * A) ≤ … + 32 * A
  · rw [sum_range_succ, sum_ite_of_true (by simp), sum_range_reflect f, if_neg (by simp)]; grw [← telescope, ← sum_sub_distrib, mul_sum]; /-> ⊢ ∑ j ∈ range nWin, f j + 32 * A ≤ ∑ i ∈ range nWin, s * (winWt i * (capped n i (winHi i) - capped n i (winLo i)) - winWt i * winAim i) + 32 * A -/ simp only [f, mul_sub, mul_assoc, le_rfl]
theorem wealth_pos [Tested] (h : 0 < nOrd) {p : Draw → Prop} (hp : 1 / 10 ^ 9 < law.real {d | p d}) {r k b m s} (q : ∀ d, p d → 1000000000 ≤ wealth r d k b m s) (s0 : 0 ≤ s) :
    0 ≤ s * (EY - ∑ i ∈ range nWin, winWt i * winAim i) + 32 * (k * (b * ((∑ t ∈ range 17, mix 0 t * XX t) / OO - m))) := by
  refine ge_of_tendsto (((to_EY.sub_const _).const_mul _).add_const _) ((large 8192).mono fun n hn => not_lt.1 fun c => lt_irrefl (0 : ℝ) ?_)
  --> n : ℕ;  hn : 8192 ≤ n
  --> c : s * (Ey n - ∑ i ∈ range nWin, winWt i * winAim i) + 32 * (↑k * (b * ((∑ t ∈ range 17, ↑(mix 0 t) * XX t) / 1073741824 - m))) < 0
  --> ⊢ 0 < 0
  obtain ⟨Y, t, y, u⟩ := ((round_bet hn h k b m s0).of (fun _ => rfl) c.le).ville (W := (wealth · · k b m s)) (c := 1000000000) (by simp)
    (fun _ => by rw [wealth_def]; simp) (fun _ _ => by rw [wealth_def]; simp) r
  --> Y : Draw → ℝ;  t : ℝ;  y : Mean (some '' Set.Iio r) Y t
  --> u : t ≤ Real.exp 0 ∧ ∀ (d : Draw), 0 ≤ (fun d => min (wealth r d k b m s) 1000000000) d ∧ (fun d => min (wealth r d k b m s) 1000000000) d ≤ Y d
  exact BetOn.markov ⟨Y, t, y.mono (by simp), u⟩ hp fun d z => by simpa using q d z

def aa : ℕ → ℝ | 0 => 1 | t + 1 => obsA (t + 1) / 2 ^ 24
theorem BB_Phi (t f) : BB f (Phi t) = ∑ j ∈ range (t + 1), aa (t - j) * BB f (ps j) := by
  induction t generalizing f with
  --> ⊢ BB f (Phi 0) = ∑ j ∈ range (0 + 1), aa (0 - j) * BB f (ps j)
  | zero => simp [aa, Phi, ps]
  --> ih : ∀ (f : Tm), BB f (Phi t) = ∑ j ∈ range (t + 1), aa (t - j) * BB f (ps j)
  --> ⊢ BB f (Phi (t + 1)) = ∑ j ∈ range (t + 1 + 1), aa (t + 1 - j) * BB f (ps j)
  | succ t ih => rw [sum_range_succ']; /-> ⊢ BB f (Phi (t + 1)) = ∑ k ∈ range (t + 1), aa (t + 1 - (k + 1)) * BB f (ps (k + 1)) + aa (t + 1 - 0) * BB f (ps 0) -/ simp [Phi, BB_lin, ← BB_S, ← BB_eta, ih, ps, aa.eq_2]
def UY (t k : ℕ) : ℝ := ∑ j ∈ range (t + 1), aa (t - j) * YY (k + j)
theorem BB_Phi_ps (t k) : BB (Phi t) (ps k).eta = UY t k := by rw [BB_comm, BB_Phi]; /-> ⊢ ∑ j ∈ range (t + 1), aa (t - j) * BB (ps k).eta (ps j) = UY t k -/ simp only [BB_eta, BB_ps, UY]
theorem BB_Phi_one (t) : BB (Phi t) .one = aa t := by cases t <;> simp [Phi, aa, BB_lin', BB_one, BB_S, BB_S1]
theorem BB_Phi_eta (t) : BB (Phi t) (.eta .one) = UY t 0 := BB_Phi_ps t 0
theorem Phi_norm (t) : BB (Phi (t + 1)) (Phi (t + 1)) = BB (Phi t) (Phi t) - UY t 0 ^ 2 + aa (t + 1) ^ 2 := by
  simp only [Phi, aa, BB_lin, BB_lin', BB_S, BB_SS, BB_S1, BB_eta, BB_eta2, BB_Phi_eta, BB_comm .one (.S _), BB_one]; /-> ⊢ 1 * (1 * (BB (Phi t) (Phi t) - UY t 0 * UY t 0) + ↑(obsA (t + 1)) / 2 ^ 24 * 0) + ↑(obsA (t + 1)) / 2 ^ 24 * (1 * 0 + ↑(obsA (t + 1)) / 2 ^ 24 * 1) = BB (Phi t) (Phi t) - UY t 0 ^ 2 + (↑(obsA (t + 1)) / 2 ^ 24) ^ 2 -/ ring
theorem ZZ_norm (t) : BB (ZZ t) (ZZ t) = ∑ e ∈ range 2, ((2 ^ 24 / obsH t e) ^ 2 * (BB (Phi t) (Phi t) + (-1) ^ e * ∑ j ∈ range (t + 1), aa (t - j) * UY t j) -
    2 ^ 25 / obsH t e * MM t e * (aa t + (-1) ^ e * UY t 0) + MM t e ^ 2 * (1 + (-1) ^ e * YY 0)) / 2 := by
  simp only [← BB_Phi_ps, ← BB_eta, ← BB_Phi]
  --> ⊢ BB (ZZ t) (ZZ t) = ∑ x ∈ range 2, ((2 ^ 24 / ↑(obsH t x)) ^ 2 * (BB (Phi t) (Phi t) + (-1) ^ x * BB (Phi t).eta (Phi t)) - 2 ^ 25 / ↑(obsH t x) * MM t x * (aa t + (-1) ^ x * BB (Phi t).eta (ps 0)) + MM t x ^ 2 * (1 + (-1) ^ x * YY 0)) / 2
  simp only [sum_range_succ, sum_range_zero, ZZ, mulE, BB_lin, BB_lin', BB_eta, BB_eta2, BB_one, BB_comm .one (Phi t), BB_comm .one (Phi t).eta, BB_Phi_one, YY, ps]; ring
theorem CC_mean : BB (mulE CC .one) .one = (CC 0 + CC 1) / 2 + (CC 0 - CC 1) / 2 * YY 0 := by simp [mulE, BB_lin', BB_one, BB_eta, YY, ps]
end RN
namespace RN
open Finset Sealed
variable [Known] [Tested]
theorem ord_lt (i) (h : i < 9 := by norm_num) : i < nOrd := Known.weights.1 ▸ h
theorem XX_two : XX 2 = 0 := by
  have (i : ℕ) (h : 0 < i ∧ i < 9) (t) (k : t < 17) : mix i t = if t = 2 * i ∨ i = 1 ∧ t = 4 then 1 else 0 := (Known.mixes i (ord_lt i h.2) t k).resolve_left h.1.ne'
  simpa (disch := omega) only [sum_range_succ, sum_range_zero, this, Nat.reduceMul, Nat.reduceEqDiff, ↓reduceIte, and_self, and_true, and_false, or_self, or_true, or_false, Nat.cast_zero, Nat.cast_one, zero_mul, one_mul, add_zero, zero_add, add_eq_right] using (Known.same ▸ root_XX (ord_lt 1) :).symm.trans (root_XX (ord_lt 2))
macro "poly" : tactic => `(tactic| ((try simp only [XX_zero, XX_two, Nat.reduceEqDiff, ↓reduceIte]) <;> ring1))
theorem a0_0 : BB (phi 0) (ps 0) = 1 := by rewrite [(mixed0 0).1]; /-> ⊢ (if 0 = 0 then 1 else 0) = 1 -/ poly
theorem b0_0 : BB (phi 0) (ps 0).eta = -1/3 := by rewrite [(mixed0 0).2.2, a0_0]; /-> ⊢ (2 * XX 0 - 1) / 3 = -1 / 3 -/ poly
theorem y0 : YY 0 = -1/3 := (YY_eq _).trans b0_0
theorem y1 : YY 1 = 0 := YY_odd 0
theorem a2_0 : BB (phi 2) (ps 0) = 0 := by rewrite [(mixed0 2).1]; poly
theorem b2_0 : BB (phi 2) (ps 0).eta = 0 := by rewrite [(mixed0 2).2.2, a2_0]; /-> ⊢ (2 * XX 2 - 0) / 3 = 0 -/ poly
theorem a1_1 : BB (phi 1) (ps 1) = 4/3 := by rewrite [(mixed 0 0).1, a0_0, b0_0, y0]; /-> ⊢ (3 * 1 + -1 / 3) / 2 - XX 0 * (-1 / 3) = 4 / 3 -/ poly
theorem b1_1 : BB (phi 1) (ps 1).eta = -4/9 := by rewrite [(mixed 1 0).2, b2_0, a1_1]; /-> ⊢ (2 * 0 - 4 / 3) / 3 = -4 / 9 -/ poly
theorem a0_2 : BB (phi 0) (ps 2) = 0 := by rewrite [(mixed0 1).2.1]; /-> ⊢ 0 = 0 -/ poly
theorem b0_2 : BB (phi 0) (ps 2).eta = -8/27 := by rewrite [(mixed 0 1).2, b1_1, a0_2]; poly
theorem y2 : YY 2 = -8/27 := (YY_eq _).trans b0_2
theorem y3 : YY 3 = 0 := YY_odd 1
theorem a4_0 : BB (phi 4) (ps 0) = 0 := by rewrite [(mixed0 4).1]; poly
theorem b4_0 : BB (phi 4) (ps 0).eta = 2/3*XX 4 := by rewrite [(mixed0 4).2.2, a4_0]; /-> ⊢ (2 * XX 4 - 0) / 3 = 2 / 3 * XX 4 -/ poly
theorem a3_1 : BB (phi 3) (ps 1) = 0 := by rewrite [(mixed 2 0).1, a2_0, b2_0, y0]; /-> ⊢ (3 * 0 + 0) / 2 - XX 2 * (-1 / 3) = 0 -/ poly
theorem b3_1 : BB (phi 3) (ps 1).eta = 4/9*XX 4 := by rewrite [(mixed 3 0).2, b4_0, a3_1]; /-> ⊢ (2 * (2 / 3 * XX 4) - 0) / 3 = 4 / 9 * XX 4 -/ poly
theorem a2_2 : BB (phi 2) (ps 2) = 16/9 := by rewrite [(mixed 1 1).1, a1_1, b1_1, y1]; poly
theorem b2_2 : BB (phi 2) (ps 2).eta = 8/27*XX 4 - 16/27 := by rewrite [(mixed 2 1).2, b3_1, a2_2]; /-> ⊢ (2 * (4 / 9 * XX 4) - 16 / 9) / 3 = 8 / 27 * XX 4 - 16 / 27 -/ poly
theorem a1_3 : BB (phi 1) (ps 3) = -4/27 := by rewrite [(mixed 0 2).1, a0_2, b0_2, y2]; /-> ⊢ (3 * 0 + -8 / 27) / 2 - XX 0 * (-8 / 27) = -4 / 27 -/ poly
theorem b1_3 : BB (phi 1) (ps 3).eta = 16/81*XX 4 - 28/81 := by rewrite [(mixed 1 2).2, b2_2, a1_3]; poly
theorem a0_4 : BB (phi 0) (ps 4) = 0 := by rewrite [(mixed0 3).2.1]; poly
theorem b0_4 : BB (phi 0) (ps 4).eta = 32/243*XX 4 - 56/243 := by rewrite [(mixed 0 3).2, b1_3, a0_4]; poly
theorem y4 : YY 4 = 32/243*XX 4 - 56/243 := (YY_eq _).trans b0_4
theorem y5 : YY 5 = 0 := YY_odd 2
theorem a6_0 : BB (phi 6) (ps 0) = 0 := by rewrite [(mixed0 6).1]; poly
theorem b6_0 : BB (phi 6) (ps 0).eta = 2/3*XX 6 := by rewrite [(mixed0 6).2.2, a6_0]; poly
theorem a5_1 : BB (phi 5) (ps 1) = 2/3*XX 4 := by rewrite [(mixed 4 0).1, a4_0, b4_0, y0]; /-> ⊢ (3 * 0 + 2 / 3 * XX 4) / 2 - XX 4 * (-1 / 3) = 2 / 3 * XX 4 -/ poly
theorem b5_1 : BB (phi 5) (ps 1).eta = -2/9*XX 4 + 4/9*XX 6 := by rewrite [(mixed 5 0).2, b6_0, a5_1]; /-> ⊢ (2 * (2 / 3 * XX 6) - 2 / 3 * XX 4) / 3 = -2 / 9 * XX 4 + 4 / 9 * XX 6 -/ poly
theorem a4_2 : BB (phi 4) (ps 2) = 2/9*XX 4 := by rewrite [(mixed 3 1).1, a3_1, b3_1, y1]; poly
theorem b4_2 : BB (phi 4) (ps 2).eta = -2/9*XX 4 + 8/27*XX 6 := by rewrite [(mixed 4 1).2, b5_1, a4_2]; poly
theorem a3_3 : BB (phi 3) (ps 3) = 4/27*XX 4 + 64/27 := by rewrite [(mixed 2 2).1, a2_2, b2_2, y2]; /-> ⊢ (3 * (16 / 9) + (8 / 27 * XX 4 - 16 / 27)) / 2 - XX 2 * (-8 / 27) = 4 / 27 * XX 4 + 64 / 27 -/ poly
theorem b3_3 : BB (phi 3) (ps 3).eta = -16/81*XX 4 + 16/81*XX 6 - 64/81 := by rewrite [(mixed 3 2).2, b4_2, a3_3]; /-> ⊢ (2 * (-2 / 9 * XX 4 + 8 / 27 * XX 6) - (4 / 27 * XX 4 + 64 / 27)) / 3 = … -/ poly
theorem a2_4 : BB (phi 2) (ps 4) = 8/81*XX 4 - 32/81 := by rewrite [(mixed 1 3).1, a1_3, b1_3, y3]; /-> ⊢ (3 * (-4 / 27) + (16 / 81 * XX 4 - 28 / 81)) / 2 - XX 1 * 0 = 8 / 81 * XX 4 - 32 / 81 -/ poly
theorem b2_4 : BB (phi 2) (ps 4).eta = -40/243*XX 4 + 32/243*XX 6 - 32/81 := by rewrite [(mixed 2 3).2, b3_3, a2_4]; poly
theorem a1_5 : BB (phi 1) (ps 5) = 16/243*XX 4 - 28/243 := by rewrite [(mixed 0 4).1, a0_4, b0_4, y4]; poly
theorem b1_5 : BB (phi 1) (ps 5).eta = -32/243*XX 4 + 64/729*XX 6 - 164/729 := by rewrite [(mixed 1 4).2, b2_4, a1_5]; poly
theorem a0_6 : BB (phi 0) (ps 6) = 0 := by rewrite [(mixed0 5).2.1]; poly
theorem b0_6 : BB (phi 0) (ps 6).eta = -64/729*XX 4 + 128/2187*XX 6 - 328/2187 := by rewrite [(mixed 0 5).2, b1_5, a0_6]; poly
theorem y6 : YY 6 = -64/729*XX 4 + 128/2187*XX 6 - 328/2187 := (YY_eq _).trans b0_6
theorem y7 : YY 7 = 0 := YY_odd 3
theorem a8_0 : BB (phi 8) (ps 0) = 0 := by rewrite [(mixed0 8).1]; poly
theorem b8_0 : BB (phi 8) (ps 0).eta = 2/3*XX 8 := by rewrite [(mixed0 8).2.2, a8_0]; poly
theorem a7_1 : BB (phi 7) (ps 1) = 2/3*XX 6 := by rewrite [(mixed 6 0).1, a6_0, b6_0, y0]; poly
theorem b7_1 : BB (phi 7) (ps 1).eta = -2/9*XX 6 + 4/9*XX 8 := by rewrite [(mixed 7 0).2, b8_0, a7_1]; poly
theorem a6_2 : BB (phi 6) (ps 2) = 8/9*XX 4 + 2/9*XX 6 := by rewrite [(mixed 5 1).1, a5_1, b5_1, y1]; /-> ⊢ (3 * (2 / 3 * XX 4) + (-2 / 9 * XX 4 + 4 / 9 * XX 6)) / 2 - XX 5 * 0 = 8 / 9 * XX 4 + 2 / 9 * XX 6 -/ poly
theorem b6_2 : BB (phi 6) (ps 2).eta = -8/27*XX 4 - 2/9*XX 6 + 8/27*XX 8 := by rewrite [(mixed 6 1).2, b7_1, a6_2]; /-> ⊢ (2 * (-2 / 9 * XX 6 + 4 / 9 * XX 8) - (8 / 9 * XX 4 + 2 / 9 * XX 6)) / 3 = … -/ poly
theorem a5_3 : BB (phi 5) (ps 3) = 14/27*XX 4 + 4/27*XX 6 := by rewrite [(mixed 4 2).1, a4_2, b4_2, y2]; poly
theorem b5_3 : BB (phi 5) (ps 3).eta = -10/27*XX 4 - 16/81*XX 6 + 16/81*XX 8 := by rewrite [(mixed 5 2).2, b6_2, a5_3]; poly
theorem a4_4 : BB (phi 4) (ps 4) = 10/81*XX 4 + 8/81*XX 6 + 256/81 := by rewrite [(mixed 3 3).1, a3_3, b3_3, y3]; /-> ⊢ (3 * (4 / 27 * XX 4 + 64 / 27) + (-16 / 81 * XX 4 + 16 / 81 * XX 6 - 64 / 81)) / 2 - XX 3 * 0 = … -/ poly
theorem b4_4 : BB (phi 4) (ps 4).eta = -70/243*XX 4 - 40/243*XX 6 + 32/243*XX 8 - 256/243 := by rewrite [(mixed 4 3).2, b5_3, a4_4]; /-> ⊢ (2 * (-10 / 27 * XX 4 - 16 / 81 * XX 6 + 16 / 81 * XX 8) - (10 / 81 * XX 4 + 8 / 81 * XX 6 + 256 / 81)) / 3 = … -/ poly
theorem a3_5 : BB (phi 3) (ps 5) = 16/243*XX 4 + 16/243*XX 6 - 64/81 := by rewrite [(mixed 2 4).1, a2_4, b2_4, y4]; /-> ⊢ (3 * (8 / 81 * XX 4 - 32 / 81) + (-40 / 243 * XX 4 + 32 / 243 * XX 6 - 32 / 81)) / 2 - XX 2 * (32 / 243 * XX 4 - 56 / 243) = … -/ poly
theorem b3_5 : BB (phi 3) (ps 5).eta = -52/243*XX 4 - 32/243*XX 6 + 64/729*XX 8 - 320/729 := by rewrite [(mixed 3 4).2, b4_4, a3_5]; poly
theorem a2_6 : BB (phi 2) (ps 6) = 8/243*XX 4 + 32/729*XX 6 - 208/729 := by rewrite [(mixed 1 5).1, a1_5, b1_5, y5]; poly
theorem b2_6 : BB (phi 2) (ps 6).eta = -112/729*XX 4 - 224/2187*XX 6 + 128/2187*XX 8 - 16/81 := by rewrite [(mixed 2 5).2, b3_5, a2_6]; poly
theorem a1_7 : BB (phi 1) (ps 7) = -32/729*XX 4 + 64/2187*XX 6 - 164/2187 := by rewrite [(mixed 0 6).1, a0_6, b0_6, y6]; /-> ⊢ (3 * 0 + (-64 / 729 * XX 4 + 128 / 2187 * XX 6 - 328 / 2187)) / 2 - XX 0 * (-64 / 729 * XX 4 + 128 / 2187 * XX 6 - 328 / 2187) = … -/ poly
theorem b1_7 : BB (phi 1) (ps 7).eta = -64/729*XX 4 - 512/6561*XX 6 + 256/6561*XX 8 - 700/6561 := by rewrite [(mixed 1 6).2, b2_6, a1_7]; poly
theorem a0_8 : BB (phi 0) (ps 8) = 0 := by rewrite [(mixed0 7).2.1]; poly
theorem b0_8 : BB (phi 0) (ps 8).eta = -128/2187*XX 4 - 1024/19683*XX 6 + 512/19683*XX 8 - 1400/19683 := by rewrite [(mixed 0 7).2, b1_7, a0_8]; poly
theorem y8 : YY 8 = -128/2187*XX 4 - 1024/19683*XX 6 + 512/19683*XX 8 - 1400/19683 := (YY_eq _).trans b0_8
theorem y9 : YY 9 = 0 := YY_odd 4
theorem a10_0 : BB (phi 10) (ps 0) = 0 := by rewrite [(mixed0 10).1]; poly
theorem b10_0 : BB (phi 10) (ps 0).eta = 2/3*XX 10 := by rewrite [(mixed0 10).2.2, a10_0]; poly
theorem a9_1 : BB (phi 9) (ps 1) = 2/3*XX 8 := by rewrite [(mixed 8 0).1, a8_0, b8_0, y0]; poly
theorem b9_1 : BB (phi 9) (ps 1).eta = -2/9*XX 8 + 4/9*XX 10 := by rewrite [(mixed 9 0).2, b10_0, a9_1]; poly
theorem a8_2 : BB (phi 8) (ps 2) = 8/9*XX 6 + 2/9*XX 8 := by rewrite [(mixed 7 1).1, a7_1, b7_1, y1]; poly
theorem b8_2 : BB (phi 8) (ps 2).eta = -8/27*XX 6 - 2/9*XX 8 + 8/27*XX 10 := by rewrite [(mixed 8 1).2, b9_1, a8_2]; poly
theorem a7_3 : BB (phi 7) (ps 3) = 32/27*XX 4 + 14/27*XX 6 + 4/27*XX 8 := by rewrite [(mixed 6 2).1, a6_2, b6_2, y2]; poly
theorem b7_3 : BB (phi 7) (ps 3).eta = -32/81*XX 4 - 10/27*XX 6 - 16/81*XX 8 + 16/81*XX 10 := by rewrite [(mixed 7 2).2, b8_2, a7_3]; /-> ⊢ (2 * (-8 / 27 * XX 6 - 2 / 9 * XX 8 + 8 / 27 * XX 10) - (32 / 27 * XX 4 + 14 / 27 * XX 6 + 4 / 27 * XX 8)) / 3 = … -/ poly
theorem a6_4 : BB (phi 6) (ps 4) = 16/27*XX 4 + 10/81*XX 6 + 8/81*XX 8 := by rewrite [(mixed 5 3).1, a5_3, b5_3, y3]; poly
theorem b6_4 : BB (phi 6) (ps 4).eta = -112/243*XX 4 - 70/243*XX 6 - 40/243*XX 8 + 32/243*XX 10 := by rewrite [(mixed 6 3).2, b7_3, a6_4]; poly
theorem a5_5 : BB (phi 5) (ps 5) = -32/243*XX 4^(2 : ℕ) + 22/81*XX 4 + 16/243*XX 6 + 16/243*XX 8 + 1024/243 := by rewrite [(mixed 4 4).1, a4_4, b4_4, y4]; /-> ⊢ (3 * (10 / 81 * XX 4 + 8 / 81 * XX 6 + 256 / 81) + (-70 / 243 * XX 4 - 40 / 243 * XX 6 + 32 / 243 * XX 8 - 256 / 243)) / 2 - XX 4 * (32 / 243 * XX 4 - 56 / 243) = … -/ poly
theorem b5_5 : BB (phi 5) (ps 5).eta = 32/729*XX 4^(2 : ℕ) - 290/729*XX 4 - 52/243*XX 6 - 32/243*XX 8 + 64/729*XX 10 - 1024/729 := by rewrite [(mixed 5 4).2, b6_4, a5_5]; /-> ⊢ (2 * (-112 / 243 * XX 4 - 70 / 243 * XX 6 - 40 / 243 * XX 8 + 32 / 243 * XX 10) - (-32 / 243 * XX 4 ^ 2 + 22 / 81 * XX 4 + 16 / 243 * XX 6 + 16 / 243 * XX 8 + 1024 / 243)) / 3 = … -/ poly
theorem a4_6 : BB (phi 4) (ps 6) = -2/243*XX 4 + 8/243*XX 6 + 32/729*XX 8 - 1024/729 := by rewrite [(mixed 3 5).1, a3_5, b3_5, y5]; /-> ⊢ (3 * (16 / 243 * XX 4 + 16 / 243 * XX 6 - 64 / 81) + (-52 / 243 * XX 4 - 32 / 243 * XX 6 + 64 / 729 * XX 8 - 320 / 729)) / 2 - XX 3 * 0 = … -/ poly
theorem b4_6 : BB (phi 4) (ps 6).eta = 64/2187*XX 4^(2 : ℕ) - 574/2187*XX 4 - 112/729*XX 6 - 224/2187*XX 8 + 128/2187*XX 10 - 1024/2187 := by rewrite [(mixed 4 5).2, b5_5, a4_6]; poly
theorem a3_7 : BB (phi 3) (ps 7) = -20/729*XX 4 + 32/2187*XX 6 + 64/2187*XX 8 - 128/243 := by rewrite [(mixed 2 6).1, a2_6, b2_6, y6]; poly
theorem b3_7 : BB (phi 3) (ps 7).eta = 128/6561*XX 4^(2 : ℕ) - 1088/6561*XX 4 - 704/6561*XX 6 - 512/6561*XX 8 + 256/6561*XX 10 - 896/6561 := by rewrite [(mixed 3 6).2, b4_6, a3_7]; poly
theorem a2_8 : BB (phi 2) (ps 8) = -80/729*XX 4 + 32/6561*XX 6 + 128/6561*XX 8 - 1088/6561 := by rewrite [(mixed 1 7).1, a1_7, b1_7, y7]; poly
theorem b2_8 : BB (phi 2) (ps 8).eta = 256/19683*XX 4^(2 : ℕ) - 1456/19683*XX 4 - 160/2187*XX 6 - 128/2187*XX 8 + 512/19683*XX 10 - 704/19683 := by rewrite [(mixed 2 7).2, b3_7, a2_8]; poly
theorem a1_9 : BB (phi 1) (ps 9) = -64/2187*XX 4 - 512/19683*XX 6 + 256/19683*XX 8 - 700/19683 := by rewrite [(mixed 0 8).1, a0_8, b0_8, y8]; /-> ⊢ (3 * 0 + (-128 / 2187 * XX 4 - 1024 / 19683 * XX 6 + 512 / 19683 * XX 8 - 1400 / 19683)) / 2 - XX 0 * (-128 / 2187 * XX 4 - 1024 / 19683 * XX 6 + 512 / 19683 * XX 8 - 1400 / 19683) = … -/ poly
theorem b1_9 : BB (phi 1) (ps 9).eta = 512/59049*XX 4^(2 : ℕ) - 2336/59049*XX 4 - 2368/59049*XX 6 - 2560/59049*XX 8 + 1024/59049*XX 10 - 236/19683 := by rewrite [(mixed 1 8).2, b2_8, a1_9]; poly
theorem a0_10 : BB (phi 0) (ps 10) = 0 := by rewrite [(mixed0 9).2.1]; poly
theorem b0_10 : BB (phi 0) (ps 10).eta = 1024/177147*XX 4^(2 : ℕ) - 4672/177147*XX 4 - 4736/177147*XX 6 - 5120/177147*XX 8 + 2048/177147*XX 10 - 472/59049 := by rewrite [(mixed 0 9).2, b1_9, a0_10]; poly
theorem y10 : YY 10 = 1024/177147*XX 4^(2 : ℕ) - 4672/177147*XX 4 - 4736/177147*XX 6 - 5120/177147*XX 8 + 2048/177147*XX 10 - 472/59049 := (YY_eq _).trans b0_10
theorem y11 : YY 11 = 0 := YY_odd 5
theorem a12_0 : BB (phi 12) (ps 0) = 0 := by rewrite [(mixed0 12).1]; poly
theorem b12_0 : BB (phi 12) (ps 0).eta = 2/3*XX 12 := by rewrite [(mixed0 12).2.2, a12_0]; poly
theorem a11_1 : BB (phi 11) (ps 1) = 2/3*XX 10 := by rewrite [(mixed 10 0).1, a10_0, b10_0, y0]; poly
theorem b11_1 : BB (phi 11) (ps 1).eta = -2/9*XX 10 + 4/9*XX 12 := by rewrite [(mixed 11 0).2, b12_0, a11_1]; poly
theorem a10_2 : BB (phi 10) (ps 2) = 8/9*XX 8 + 2/9*XX 10 := by rewrite [(mixed 9 1).1, a9_1, b9_1, y1]; poly
theorem b10_2 : BB (phi 10) (ps 2).eta = -8/27*XX 8 - 2/9*XX 10 + 8/27*XX 12 := by rewrite [(mixed 10 1).2, b11_1, a10_2]; poly
theorem a9_3 : BB (phi 9) (ps 3) = 32/27*XX 6 + 14/27*XX 8 + 4/27*XX 10 := by rewrite [(mixed 8 2).1, a8_2, b8_2, y2]; poly
theorem b9_3 : BB (phi 9) (ps 3).eta = -32/81*XX 6 - 10/27*XX 8 - 16/81*XX 10 + 16/81*XX 12 := by rewrite [(mixed 9 2).2, b10_2, a9_3]; poly
theorem a8_4 : BB (phi 8) (ps 4) = 128/81*XX 4 + 16/27*XX 6 + 10/81*XX 8 + 8/81*XX 10 := by rewrite [(mixed 7 3).1, a7_3, b7_3, y3]; poly
theorem b8_4 : BB (phi 8) (ps 4).eta = -128/243*XX 4 - 112/243*XX 6 - 70/243*XX 8 - 40/243*XX 10 + 32/243*XX 12 := by rewrite [(mixed 8 3).2, b9_3, a8_4]; /-> ⊢ (2 * (-32 / 81 * XX 6 - 10 / 27 * XX 8 - 16 / 81 * XX 10 + 16 / 81 * XX 12) - (128 / 81 * XX 4 + 16 / 27 * XX 6 + 10 / 81 * XX 8 + 8 / 81 * XX 10)) / 3 = … -/ poly
theorem a7_5 : BB (phi 7) (ps 5) = -32/243*XX 4*XX 6 + 160/243*XX 4 + 22/81*XX 6 + 16/243*XX 8 + 16/243*XX 10 := by rewrite [(mixed 6 4).1, a6_4, b6_4, y4]; /-> ⊢ (3 * (16 / 27 * XX 4 + 10 / 81 * XX 6 + 8 / 81 * XX 8) + (-112 / 243 * XX 4 - 70 / 243 * XX 6 - 40 / 243 * XX 8 + 32 / 243 * XX 10)) / 2 - XX 6 * (32 / 243 * XX 4 - 56 / 243) = … -/ poly
theorem b7_5 : BB (phi 7) (ps 5).eta = 32/729*XX 4*XX 6 - 416/729*XX 4 - 290/729*XX 6 - 52/243*XX 8 - 32/243*XX 10 + 64/729*XX 12 := by rewrite [(mixed 7 4).2, b8_4, a7_5]; /-> ⊢ (2 * (-128 / 243 * XX 4 - 112 / 243 * XX 6 - 70 / 243 * XX 8 - 40 / 243 * XX 10 + 32 / 243 * XX 12) - (-32 / 243 * XX 4 * XX 6 + 160 / 243 * XX 4 + 22 / 81 * XX 6 + 16 / 243 * XX 8 + 16 / 243 * XX 10)) / 3 = … -/ poly
theorem a6_6 : BB (phi 6) (ps 6) = -128/729*XX 4^(2 : ℕ) + 152/729*XX 4 - 2/243*XX 6 + 8/243*XX 8 + 32/729*XX 10 + 4096/729 := by rewrite [(mixed 5 5).1, a5_5, b5_5, y5]; poly
theorem b6_6 : BB (phi 6) (ps 6).eta = 128/2187*XX 4^(2 : ℕ) + 64/2187*XX 4*XX 6 - 328/729*XX 4 - 574/2187*XX 6 - 112/729*XX 8 - 224/2187*XX 10 + 128/2187*XX 12 - 4096/2187 := by rewrite [(mixed 6 5).2, b7_5, a6_6]; /-> ⊢ (2 * (32 / 729 * XX 4 * XX 6 - 416 / 729 * XX 4 - 290 / 729 * XX 6 - 52 / 243 * XX 8 - 32 / 243 * XX 10 + 64 / 729 * XX 12) - (-128 / 729 * XX 4 ^ 2 + 152 / 729 * XX 4 - 2 / 243 * XX 6 + 8 / 243 * XX 8 + 32 / 729 * XX 10 + 4096 / 729)) / 3 = … -/ poly
theorem a5_7 : BB (phi 5) (ps 7) = 224/2187*XX 4^(2 : ℕ) - 128/2187*XX 4*XX 6 + 14/2187*XX 4 - 20/729*XX 6 + 32/2187*XX 8 + 64/2187*XX 10 - 5120/2187 := by rewrite [(mixed 4 6).1, a4_6, b4_6, y6]; /-> ⊢ (3 * (-2 / 243 * XX 4 + 8 / 243 * XX 6 + 32 / 729 * XX 8 - 1024 / 729) + (64 / 2187 * XX 4 ^ 2 - 574 / 2187 * XX 4 - 112 / 729 * XX 6 - 224 / 2187 * XX 8 + 128 / 2187 * XX 10 - 1024 / 2187)) / 2 - XX 4 * (-64 / 729 * XX 4 + 128 / 2187 * XX 6 - 328 / 2187) = … -/ poly
theorem b5_7 : BB (phi 5) (ps 7).eta = 32/6561*XX 4^(2 : ℕ) + 256/6561*XX 4*XX 6 - 1982/6561*XX 4 - 1088/6561*XX 6 - 704/6561*XX 8 - 512/6561*XX 10 + 256/6561*XX 12 - 1024/2187 := by rewrite [(mixed 5 6).2, b6_6, a5_7]; poly
theorem a4_8 : BB (phi 4) (ps 8) = 64/6561*XX 4^(2 : ℕ) - 814/6561*XX 4 - 208/6561*XX 6 + 32/6561*XX 8 + 128/6561*XX 10 - 5632/6561 := by rewrite [(mixed 3 7).1, a3_7, b3_7, y7]; poly
theorem b4_8 : BB (phi 4) (ps 8).eta = 512/19683*XX 4*XX 6 - 350/2187*XX 4 - 656/6561*XX 6 - 160/2187*XX 8 - 128/2187*XX 10 + 512/19683*XX 12 - 512/19683 := by rewrite [(mixed 4 7).2, b5_7, a4_8]; /-> ⊢ (2 * (32 / 6561 * XX 4 ^ 2 + 256 / 6561 * XX 4 * XX 6 - 1982 / 6561 * XX 4 - 1088 / 6561 * XX 6 - 704 / 6561 * XX 8 - 512 / 6561 * XX 10 + 256 / 6561 * XX 12 - 1024 / 2187) - (64 / 6561 * XX 4 ^ 2 - 814 / 6561 * XX 4 - 208 / 6561 * XX 6 + 32 / 6561 * XX 8 + 128 / 6561 * XX 10 - 5632 / 6561)) / 3 = … -/ poly
theorem a3_9 : BB (phi 3) (ps 9) = 128/19683*XX 4^(2 : ℕ) - 3968/19683*XX 4 - 64/2187*XX 6 + 256/19683*XX 10 - 5248/19683 := by rewrite [(mixed 2 8).1, a2_8, b2_8, y8]; /-> ⊢ (3 * (-80 / 729 * XX 4 + 32 / 6561 * XX 6 + 128 / 6561 * XX 8 - 1088 / 6561) + (256 / 19683 * XX 4 ^ 2 - 1456 / 19683 * XX 4 - 160 / 2187 * XX 6 - 128 / 2187 * XX 8 + 512 / 19683 * XX 10 - 704 / 19683)) / 2 - XX 2 * (-128 / 2187 * XX 4 - 1024 / 19683 * XX 6 + 512 / 19683 * XX 8 - 1400 / 19683) = … -/ poly
theorem b3_9 : BB (phi 3) (ps 9).eta = -128/59049*XX 4^(2 : ℕ) + 1024/59049*XX 4*XX 6 - 2332/59049*XX 4 - 1120/19683*XX 6 - 320/6561*XX 8 - 2560/59049*XX 10 + 1024/59049*XX 12 + 1408/19683 := by rewrite [(mixed 3 8).2, b4_8, a3_9]; poly
theorem a2_10 : BB (phi 2) (ps 10) = 256/59049*XX 4^(2 : ℕ) - 3760/59049*XX 4 - 3488/59049*XX 6 - 128/59049*XX 8 + 512/59049*XX 10 - 1168/19683 := by rewrite [(mixed 1 9).1, a1_9, b1_9, y9]; poly
theorem b2_10 : BB (phi 2) (ps 10).eta = -512/177147*XX 4^(2 : ℕ) + 2048/177147*XX 4*XX 6 - 904/177147*XX 4 - 3232/177147*XX 6 - 5632/177147*XX 8 - 5632/177147*XX 10 + 2048/177147*XX 12 + 1328/19683 := by rewrite [(mixed 2 9).2, b3_9, a2_10]; poly
theorem a1_11 : BB (phi 1) (ps 11) = 512/177147*XX 4^(2 : ℕ) - 2336/177147*XX 4 - 2368/177147*XX 6 - 2560/177147*XX 8 + 1024/177147*XX 10 - 236/59049 := by rewrite [(mixed 0 10).1, a0_10, b0_10, y10]; poly
theorem b1_11 : BB (phi 1) (ps 11).eta = -512/177147*XX 4^(2 : ℕ) + 4096/531441*XX 4*XX 6 + 176/177147*XX 4 - 4096/531441*XX 6 - 8704/531441*XX 8 - 4096/177147*XX 10 + 4096/531441*XX 12 + 8204/177147 := by rewrite [(mixed 1 10).2, b2_10, a1_11]; /-> ⊢ (2 * (-512 / 177147 * XX 4 ^ 2 + 2048 / 177147 * XX 4 * XX 6 - 904 / 177147 * XX 4 - 3232 / 177147 * XX 6 - 5632 / 177147 * XX 8 - 5632 / 177147 * XX 10 + 2048 / 177147 * XX 12 + 1328 / 19683) - (512 / 177147 * XX 4 ^ 2 - 2336 / 177147 * XX 4 - 2368 / 177147 * XX 6 - 2560 / 177147 * XX 8 + 1024 / 177147 * XX 10 - 236 / 59049)) / 3 = … -/ poly

-- Left out here: 21 repetitive declarations (a0_12, b0_12, y12, …, a6_8).
theorem b6_8 : BB (phi 6) (ps 8).eta = 512/19683*XX 4*XX 6 + 256/19683*XX 4*XX 8 - 5600/19683*XX 4 + 256/19683*XX 6^(2 : ℕ) - 350/2187*XX 6 - 656/6561*XX 8 - 160/2187*XX 10 - 128/2187*XX 12 + 512/19683*XX 14 - 8192/19683 := by rewrite [(mixed 6 7).2, b7_7, a6_8]; poly
theorem a5_9 : BB (phi 5) (ps 9) = 160/2187*XX 4^(2 : ℕ) + 1280/19683*XX 4*XX 6 - 512/19683*XX 4*XX 8 - 3838/19683*XX 4 - 640/6561*XX 6 - 64/2187*XX 8 + 256/19683*XX 12 - 25600/19683 := by rewrite [(mixed 4 8).1, a4_8, b4_8, y8]; /-> ⊢ (3 * (64 / 6561 * XX 4 ^ 2 - 814 / 6561 * XX 4 - 208 / 6561 * XX 6 + 32 / 6561 * XX 8 + 128 / 6561 * XX 10 - 5632 / 6561) + (512 / 19683 * XX 4 * XX 6 - 350 / 2187 * XX 4 - 656 / 6561 * XX 6 - 160 / 2187 * XX 8 - 128 / 2187 * XX 10 + 512 / 19683 * XX 12 - 512 / 19683)) / 2 - XX 4 * (-128 / 2187 * XX 4 - 1024 / 19683 * XX 6 + 512 / 19683 * XX 8 - 1400 / 19683) = … -/ poly
theorem b5_9 : BB (phi 5) (ps 9).eta = -160/6561*XX 4^(2 : ℕ) - 256/59049*XX 4*XX 6 + 1024/59049*XX 4*XX 8 - 818/6561*XX 4 + 512/59049*XX 6^(2 : ℕ) - 1460/19683*XX 6 - 1120/19683*XX 8 - 320/6561*XX 10 - 2560/59049*XX 12 + 1024/59049*XX 14 + 1024/6561 := by rewrite [(mixed 5 8).2, b6_8, a5_9]; poly
theorem a4_10 : BB (phi 4) (ps 10) = 512/59049*XX 4^(2 : ℕ) + 512/59049*XX 4*XX 6 - 19022/59049*XX 4 - 1424/19683*XX 6 - 160/6561*XX 8 - 128/59049*XX 10 + 512/59049*XX 12 - 7168/19683 := by rewrite [(mixed 3 9).1, a3_9, b3_9, y9]; poly
theorem b4_10 : BB (phi 4) (ps 10).eta = -3392/177147*XX 4^(2 : ℕ) - 1024/177147*XX 4*XX 6 + 2048/177147*XX 4*XX 8 + 4298/177147*XX 4 + 1024/177147*XX 6^(2 : ℕ) - 1496/59049*XX 6 - 1760/59049*XX 8 - 5632/177147*XX 10 - 5632/177147*XX 12 + 2048/177147*XX 14 + 13312/59049 := by rewrite [(mixed 4 9).2, b5_9, a4_10]; poly
theorem a3_11 : BB (phi 3) (ps 11) = 896/177147*XX 4^(2 : ℕ) + 1024/177147*XX 4*XX 6 - 17372/177147*XX 4 - 17312/177147*XX 6 - 3392/177147*XX 8 - 512/177147*XX 10 + 1024/177147*XX 12 - 1088/19683 := by rewrite [(mixed 2 10).1, a2_10, b2_10, y10]; poly
theorem b3_11 : BB (phi 3) (ps 11).eta = -2560/177147*XX 4^(2 : ℕ) - 1024/177147*XX 4*XX 6 + 4096/531441*XX 4*XX 8 + 8656/177147*XX 4 + 2048/531441*XX 6^(2 : ℕ) + 8336/531441*XX 6 - 7168/531441*XX 8 - 3584/177147*XX 10 - 4096/177147*XX 12 + 4096/531441*XX 14 + 29888/177147 := by rewrite [(mixed 3 10).2, b4_10, a3_11]; poly

-- Left out here: 31 repetitive declarations (a2_12, b2_12, a1_13, …, a5_11).
theorem b5_11 : BB (phi 5) (ps 11).eta = 1024/531441*XX 4^(3 : ℕ) - 18848/531441*XX 4^(2 : ℕ) - 5120/177147*XX 4*XX 6 - 1024/177147*XX 4*XX 8 + 4096/531441*XX 4*XX 10 + 67874/531441*XX 4 - 512/177147*XX 6^(2 : ℕ) + 4096/531441*XX 6*XX 8 + 1520/59049*XX 6 + 16/59049*XX 8 - 7168/531441*XX 10 - 3584/177147*XX 12 - 4096/177147*XX 14 + 4096/531441*XX 16 + 232448/531441 := by rewrite [(mixed 5 10).2, b6_10, a5_11]; poly

-- Left out here: 12 repetitive declarations (a4_12, b4_12, a3_13, …, y17).
theorem pn0 : BB (Phi 0) (Phi 0) = 1 := BB_one
theorem y19 : YY 19 = 0 := YY_odd 9
theorem y21 : YY 21 = 0 := YY_odd 10
theorem y23 : YY 23 = 0 := YY_odd 11
theorem y25 : YY 25 = 0 := YY_odd 12
theorem aa0 : aa 0 = 1 := by norm_num [aa, obsA_def]
theorem aa1 : aa 1 = 0 := by norm_num [aa, obsA_def]
theorem aa2 : aa 2 = 1551117/4194304 := by norm_num [aa, obsA_def]
theorem aa3 : aa 3 = 0 := by norm_num [aa, obsA_def]
theorem aa4 : aa 4 = 3579381/8388608 := by norm_num [aa, obsA_def]
theorem aa5 : aa 5 = 0 := by norm_num [aa, obsA_def]
theorem aa6 : aa 6 = 8173827/16777216 := by norm_num [aa, obsA_def]
theorem aa7 : aa 7 = 0 := by norm_num [aa, obsA_def]
theorem aa8 : aa 8 = 8599205/16777216 := by norm_num [aa, obsA_def]
theorem aa9 : aa 9 = 0 := by norm_num [aa, obsA_def]
theorem aa10 : aa 10 = 5228153/8388608 := by norm_num [aa, obsA_def]
theorem aa11 : aa 11 = 0 := by norm_num [aa, obsA_def]
theorem aa12 : aa 12 = 12662575/16777216 := by norm_num [aa, obsA_def]
theorem aa13 : aa 13 = 0 := by norm_num [aa, obsA_def]
macro "obs" : tactic => `(tactic| (simp only [UY, sum_range_succ, sum_range_zero, Nat.reduceAdd, Nat.reduceSub, Nat.reduceMul, mul_zero, zero_mul, add_zero, zero_add, aa0, y1, aa1, y3, aa2, y5, aa3, y7, aa4, y9, aa5, y11, aa6, y13, aa7, y15, aa8, y17, aa9, y19, aa10, y21, aa11, y23, aa12, y25, aa13]; (try simp only [MM, obsH_def, obsM_def, Nat.reduceEqDiff, ↓reduceIte]); ring1))
theorem pn1 : BB (Phi 1) (Phi 1) = -YY 0^(2 : ℕ) + 1 := by rewrite [Phi_norm, pn0]; /-> ⊢ 1 - UY 0 0 ^ 2 + aa (0 + 1) ^ 2 = -YY 0 ^ 2 + 1 -/ obs
theorem zn1 : BB (ZZ 1) (ZZ 1) = -13743895347200/2601*YY 0^(2 : ℕ) - 3848290697216/2601*YY 2 + 13743895347200/2601 := by rewrite [ZZ_norm, pn1]; /-> ⊢ ∑ e ∈ range 2, ((2 ^ 24 / ↑(obsH 1 e)) ^ 2 * (-YY 0 ^ 2 + 1 + (-1) ^ e * ∑ j ∈ range (1 + 1), aa (1 - j) * UY 1 j) - 2 ^ 25 / ↑(obsH 1 e) * MM 1 e * (aa 1 + (-1) ^ e * UY 1 0) + MM 1 e ^ 2 * (1 + (-1) ^ e * YY 0)) / 2 = … -/ obs
theorem pn2 : BB (Phi 2) (Phi 2) = -YY 0^(2 : ℕ) + 19998149992105/17592186044416 := by rewrite [Phi_norm, pn1]; /-> ⊢ -YY 0 ^ 2 + 1 - UY 1 0 ^ 2 + aa (1 + 1) ^ 2 = -YY 0 ^ 2 + 19998149992105 / 17592186044416 -/ obs
theorem zn2 : BB (ZZ 2) (ZZ 2) = -7013406441583149056/2408551929*YY 0^(2 : ℕ) + 2404485287998651345/535233762*YY 0 - 3986919839334662144/802850643*YY 2 - 1217203352413143040/2408551929*YY 4 + 873209596732907729/117490338 := by rewrite [ZZ_norm, pn2]; /-> ⊢ ∑ e ∈ range 2, ((2 ^ 24 / ↑(obsH 2 e)) ^ 2 * (-YY 0 ^ 2 + 19998149992105 / 17592186044416 + (-1) ^ e * ∑ j ∈ range (2 + 1), aa (2 - j) * UY 2 j) - 2 ^ 25 / ↑(obsH 2 e) * MM 2 e * (aa 2 + (-1) ^ e * UY 2 0) + MM 2 e ^ 2 * (1 + (-1) ^ e * YY 0)) / 2 = … -/ obs
theorem pn3 : BB (Phi 3) (Phi 3) = -19998149992105/17592186044416*YY 0^(2 : ℕ) - 1551117/2097152*YY 0*YY 2 - YY 2^(2 : ℕ) + 19998149992105/17592186044416 := by rewrite [Phi_norm, pn2]; /-> ⊢ -YY 0 ^ 2 + 19998149992105 / 17592186044416 - UY 2 0 ^ 2 + aa (2 + 1) ^ 2 = … -/ obs
theorem zn3 : BB (ZZ 3) (ZZ 3) = -7077285287755983185/3755671112*YY 0^(2 : ℕ) - 575600751226650624/469458889*YY 0*YY 2 - 778227733070086144/469458889*YY 2^(2 : ℕ) - 171172305058333905/3755671112*YY 2 - 115714785505443840/469458889*YY 4 - 156449509516247040/469458889*YY 6 + 7077285287755983185/3755671112 := by rewrite [ZZ_norm, pn3]; /-> ⊢ ∑ e ∈ range 2, ((2 ^ 24 / ↑(obsH 3 e)) ^ 2 * (-19998149992105 / 17592186044416 * YY 0 ^ 2 - 1551117 / 2097152 * YY 0 * YY 2 - YY 2 ^ 2 + 19998149992105 / 17592186044416 + (-1) ^ e * ∑ j ∈ range (3 + 1), aa (3 - j) * UY 3 j) - 2 ^ 25 / ↑(obsH 3 e) * MM 3 e * (aa 3 + (-1) ^ e * UY 3 0) + MM 3 e ^ 2 * (1 + (-1) ^ e * YY 0)) / 2 = … -/ obs

-- Left out here: 9 repetitive declarations (pn4, zn4, pn5, …, pn8).
theorem zn8 : BB (ZZ 8) (ZZ 8) = -105800384738628772861/116632908288*YY 0^(2 : ℕ) - 8334012440825066081/9719409024*YY 0*YY 2 - 1146081957153691951/1619901504*YY 0*YY 4 - 334332099100672/588627*YY 0*YY 6 + 14669894782375195385/116632908288*YY 0 - 22415737016274339997/29158227072*YY 2^(2 : ℕ) - 1494610924025285627/2429852256*YY 2*YY 4 - 968535761354752/1946997*YY 2*YY 6 - 33557999227470155/150688512*YY 2 - 4830293154643065385/7289556768*YY 4^(2 : ℕ) - 32737604126113792/75932883*YY 4*YY 6 - 2491476825083065915/12959212032*YY 4 - 132786370019065856/227798649*YY 6^(2 : ℕ) - 1595544362303181205/9719409024*YY 6 - 13142506825080898105/29158227072*YY 8 + 12267257698655785/809950752*YY 10 + 3138641415127435/269983584*YY 12 + 659395637411840/75932883*YY 14 + 2674562034565120/227798649*YY 16 + 60662972850210382267/58316454144 := by rewrite [ZZ_norm, pn8]; obs
theorem pn9 : BB (Phi 9) (Phi 9) = -255988023852139/140737488355328*YY 0^(2 : ℕ) - 277312905679413/140737488355328*YY 0*YY 2 - 116189003204919/70368744177664*YY 0*YY 4 - 47621888343393/35184372088832*YY 0*YY 6 - 8599205/8388608*YY 0*YY 8 - 438029721072253/281474976710656*YY 2^(2 : ℕ) - 103512245835939/70368744177664*YY 2*YY 4 - 42704586106407/35184372088832*YY 2*YY 6 - 8173827/8388608*YY 2*YY 8 - 92804568311581/70368744177664*YY 4^(2 : ℕ) - 18563751193713/17592186044416*YY 4*YY 6 - 3579381/4194304*YY 4*YY 8 - 19998149992105/17592186044416*YY 6^(2 : ℕ) - 1551117/2097152*YY 6*YY 8 - YY 8^(2 : ℕ) + 255988023852139/140737488355328 := by rewrite [Phi_norm, pn8]; obs
theorem zn9 : BB (ZZ 9) (ZZ 9) = -2695297903139171531/338560000*YY 0^(2 : ℕ) - 2919827583898539477/338560000*YY 0*YY 2 - 1223354014744592151/169280000*YY 0*YY 4 - 501410862367584897/84640000*YY 0*YY 6 - 296684845285376/66125*YY 0*YY 8 - 4612014933169751837/677120000*YY 2^(2 : ℕ) - 1089880436406601731/169280000*YY 2*YY 4 - 449636587114359303/84640000*YY 2*YY 6 - 1410043485929472/330625*YY 2*YY 8 + 28013826381276351/27084800*YY 2 - 977139299752636349/169280000*YY 4^(2 : ℕ) - 195457736318604177/42320000*YY 4*YY 6 - 1234937529925632/330625*YY 4*YY 8 + 133140313813072797/67712000*YY 4 - 42112104253374709/8464000*YY 6^(2 : ℕ) - 1070315005083648/330625*YY 6*YY 8 + 1798834339664279379/677120000*YY 6 - 1447094741106688/330625*YY 8^(2 : ℕ) + 529750792629674847/169280000*YY 8 + 1044693467063880249/169280000*YY 10 + 214932945318750351/42320000*YY 12 + 164975121634561623/42320000*YY 14 + 962765069156352/330625*YY 16 + 1301684328333312/330625*YY 18 + 2695297903139171531/338560000 := by rewrite [ZZ_norm, pn9]; obs

-- Left out here: 8 repetitive declarations (pn10, zn10, pn11, …, zn13).
theorem EY_eq : EY = -138863666776091417153845…(121 characters)/243418621348125633069922…(120 characters)*YY 0^(2 : ℕ) - 598193303411805376944702…(114 characters)/167019426254711648041323…(114 characters)*YY 0*YY 2 - 775539777018987160914624565348917135829560401737901165062800607775707407868225653829759740851044679/302141734467874299230185778828635811896883622240567869225076084051658400956170165011393040875520000*YY 0*YY 4 - … (the rest is mostly numbers)
theorem final : Lower 1.562236394255306795 := by
  have n4 : |XX 4 - 0.371832713760013| ≤ 0.000000799633626568777 := by simpa using XX_near _ ⟨by simp, ord_lt 2⟩ Known.x4
  have n6 : |XX 6 - 1.10817120308389| ≤ 0.0000328145119084391 := by simpa using XX_near _ ⟨by simp, ord_lt 3⟩ Known.x6
  have n8 : |XX 8 - 2.64459994482367| ≤ 0.000907929619127236 := by simpa using XX_near _ ⟨by simp, ord_lt 4⟩ Known.x8
  have n10 : |XX 10 - 7.5558569400661| ≤ 0.0470553931670009 := by simpa using XX_near _ ⟨by … (the rest is mostly numbers)
end RN
theorem main : Facts → Lower (1.562236394255306795) := fun f =>
  have : Known := ⟨f⟩
  have := RN.tested (Known.passes.trans_le (MeasureTheory.measureReal_mono fun _ h => h.1))
  RN.final
```

## Numerical facts for the upper bound

The proof assumes some finite numerical facts, as the proposition `Facts`, with their definitions in the namespace `Numerics`. They were checked in ball arithmetic by a generated program, which isn't shown.

Some assertions are random. `Passes d` says that those hold for a draw `d` of independent uniform numbers, whose law is `Chance.law`. Of them, `Facts` says only that they hold with probability above 10⁻⁹.

## Proof for the upper bound

What is the same as in the lower bound's proof, or nearly so, is left out.

```lean
-- Left out here: 853 repetitive declarations (Known, macros, ops, …, aim).
theorem Raw.passes [H : Known] : (1 : ℝ) / 10 ^ 9 < Chance.law.real {draw | ((Numerics.«pit» «draw») = (1 : ℕ)) ∧ ((1000000000 : ℝ) ≤ (Numerics.«wealth» (64 : ℕ) «draw» (3394 : ℕ) (-(0.00240675782123956 : ℝ)) (442189.118891699 : ℝ) (461.988476881878 : ℝ))) ∧ True} := …  -- left out, as it's much like another proof

-- Left out here: 953 repetitive declarations (commandShortcuts__, commandOrdered_, instCharZeroReal_proof, …, aa1).
noncomputable section
namespace RN
open Finset Sealed
variable [Known] [Tested]
theorem aa2 : aa 2 = 1938195/16777216 := by norm_num [aa, obsA_def]
theorem aa3 : aa 3 = 0 := by norm_num [aa, obsA_def]
theorem aa4 : aa 4 = 1734735/16777216 := by norm_num [aa, obsA_def]
theorem aa5 : aa 5 = 0 := by norm_num [aa, obsA_def]
theorem aa6 : aa 6 = 260589/2097152 := by norm_num [aa, obsA_def]
theorem aa7 : aa 7 = 0 := by norm_num [aa, obsA_def]
theorem aa8 : aa 8 = 786821/8388608 := by norm_num [aa, obsA_def]
theorem aa9 : aa 9 = 0 := by norm_num [aa, obsA_def]
theorem aa10 : aa 10 = 1549461/8388608 := by norm_num [aa, obsA_def]
theorem aa11 : aa 11 = 0 := by norm_num [aa, obsA_def]
theorem aa12 : aa 12 = 4077151/16777216 := by norm_num [aa, obsA_def]
theorem aa13 : aa 13 = 0 := by norm_num [aa, obsA_def]
macro "obs" : tactic => `(tactic| (simp only [UY, sum_range_succ, sum_range_zero, Nat.reduceAdd, Nat.reduceSub, Nat.reduceMul, mul_zero, zero_mul, add_zero, zero_add, aa0, y1, aa1, y3, aa2, y5, aa3, y7, aa4, y9, aa5, y11, aa6, y13, aa7, y15, aa8, y17, aa9, y19, aa10, y21, aa11, y23, aa12, y25, aa13]; (try simp only [MM, obsH_def, obsM_def, Nat.reduceEqDiff, ↓reduceIte]); ring1))
theorem pn1 : BB (Phi 1) (Phi 1) = -YY 0^(2 : ℕ) + 1 := by rewrite [Phi_norm, pn0]; obs
theorem zn1 : BB (ZZ 1) (ZZ 1) = -781444904092958720/110817729*YY 0^(2 : ℕ) - 248823879412219904/110817729*YY 2 + 781444904092958720/110817729 := by rewrite [ZZ_norm, pn1]; obs
theorem pn2 : BB (Phi 2) (Phi 2) = -YY 0^(2 : ℕ) + 285231576568681/281474976710656 := by rewrite [Phi_norm, pn1]; obs
theorem zn2 : BB (ZZ 2) (ZZ 2) = -1245042986828431360/298840369*YY 0^(2 : ℕ) + 560130214447911/111392*YY 0 - 8231807249022976/1019933*YY 2 - 265228592898637824/298840369*YY 4 + 96173933081816027281/9562891808 := by rewrite [ZZ_norm, pn2]; obs
theorem pn3 : BB (Phi 3) (Phi 3) = -285231576568681/281474976710656*YY 0^(2 : ℕ) - 1938195/8388608*YY 0*YY 2 - YY 2^(2 : ℕ) + 285231576568681/281474976710656 := by rewrite [Phi_norm, pn2]; obs
theorem zn3 : BB (ZZ 3) (ZZ 3) = -73608286807196662265/30617235968*YY 0^(2 : ℕ) - 32779815660748800/59799289*YY 0*YY 2 - 141872734111006720/59799289*YY 2^(2 : ℕ) - 275107077402744825/30617235968*YY 2 - 9302168989532160/59799289*YY 4 - 40260267518459904/59799289*YY 6 + 73608286807196662265/30617235968 := by rewrite [ZZ_norm, pn3]; obs
theorem pn4 : BB (Phi 4) (Phi 4) = -285231576568681/281474976710656*YY 0^(2 : ℕ) - 1938195/8388608*YY 0*YY 2 - YY 2^(2 : ℕ) + 144120441044453/140737488355328 := by rewrite [Phi_norm, pn3]; obs
theorem zn4 : BB (ZZ 4) (ZZ 4) = -44872916857361463601/23941063441*YY 0^(2 : ℕ) - 10231376321225687040/23941063441*YY 0*YY 2 + 215345057979163959441/47882126882*YY 0 - 44281924811097112576/23941063441*YY 2^(2 : ℕ) - 12858559543108803195/23941063441*YY 2 - 111411856495077120216/23941063441*YY 4 - 1849596319472025600/23941063441*YY 6 - 8005148337651056640/23941063441*YY 8 + 322244006938011049843/47882126882 := by rewrite [ZZ_norm, pn4]; obs
theorem pn5 : BB (Phi 5) (Phi 5) = -144120441044453/140737488355328*YY 0^(2 : ℕ) - 35879770868445/140737488355328*YY 0*YY 2 - 1734735/8388608*YY 0*YY 4 - 285231576568681/281474976710656*YY 2^(2 : ℕ) - 1938195/8388608*YY 2*YY 4 - YY 4^(2 : ℕ) + 144120441044453/140737488355328 := by rewrite [Phi_norm, pn4]; obs
theorem zn5 : BB (ZZ 5) (ZZ 5) = -64321673440344596165/46583452224*YY 0^(2 : ℕ) - 1779257904160149525/5175939136*YY 0*YY 2 - 67652454901350400/242622147*YY 0*YY 4 - 127300278780485173705/93166904448*YY 2^(2 : ℕ) - 25195711895961600/80874049*YY 2*YY 4 - 37909559107394425/10351878272*YY 2 - 981435074069135360/727866441*YY 4^(2 : ℕ) - 42355816833208725/5175939136*YY 4 - 2341788611446857155/31055634816*YY 6 - 6400587552522240/80874049*YY 8 - 249318659644719104/727866441*YY 10 + 64321673440344596165/46583452224 := by rewrite [ZZ_norm, pn5]; obs
theorem pn6 : BB (Phi 6) (Phi 6) = -144120441044453/140737488355328*YY 0^(2 : ℕ) - 35879770868445/140737488355328*YY 0*YY 2 - 1734735/8388608*YY 0*YY 4 - 285231576568681/281474976710656*YY 2^(2 : ℕ) - 1938195/8388608*YY 2*YY 4 - YY 4^(2 : ℕ) + 146293453105925/140737488355328 := by rewrite [Phi_norm, pn5]; obs
theorem zn6 : BB (ZZ 6) (ZZ 6) = -8875657361722638005/7304294978*YY 0^(2 : ℕ) - 2209655688933185325/7304294978*YY 0*YY 2 - 896185652792524800/3652147489*YY 0*YY 4 + 31489580554240967217/7304294978*YY 0 - 17565986642982219385/14608589956*YY 2^(2 : ℕ) - 1001295616514457600/3652147489*YY 2*YY 4 - 2418876137788643835/7304294978*YY 2 - 4333659110181437440/3652147489*YY 4^(2 : ℕ) - 2720415427441648695/7304294978*YY 4 - 11716821011413175688/3652147489*YY 6 - 183663215052307380/3652147489*YY 8 - 192763835826831360/3652147489*YY 10 - 834291830970384384/3652147489*YY 12 + 20441434967079380995/3652147489 := by rewrite [ZZ_norm, pn6]; obs
theorem pn7 : BB (Phi 7) (Phi 7) = -146293453105925/140737488355328*YY 0^(2 : ℕ) - 39496193739765/140737488355328*YY 0*YY 2 - 4143075271575/17592186044416*YY 0*YY 4 - 260589/1048576*YY 0*YY 6 - 144120441044453/140737488355328*YY 2^(2 : ℕ) - 35879770868445/140737488355328*YY 2*YY 4 - 1734735/8388608*YY 2*YY 6 - 285231576568681/281474976710656*YY 4^(2 : ℕ) - 1938195/8388608*YY 4*YY 6 - YY 6^(2 : ℕ) + 146293453105925/140737488355328 := by rewrite [Phi_norm, pn6]; obs
theorem zn7 : BB (ZZ 7) (ZZ 7) = -10775683168876223650/11259968769*YY 0^(2 : ℕ) - 46177946642596990/178729663*YY 0*YY 2 - 813788368943123600/3753322923*YY 0*YY 4 - 122677972556578816/536188989*YY 0*YY 6 - 10615623446452319074/11259968769*YY 2^(2 : ℕ) - 5992816695301410/25532809*YY 2*YY 4 - 714581394965135360/3753322923*YY 2*YY 6 - 101111581635840/25532809*YY 2 - 10504793733447952549/11259968769*YY 4^(2 : ℕ) - 5431236294082560/25532809*YY 4*YY 6 - 1177920592372800/178729663*YY 4 - 10366441917276749824/11259968769*YY 6^(2 : ℕ) - 12643126987691700/1251107641*YY 6 - 12487207650466680/178729663*YY 8 - 70639698097041300/1251107641*YY 10 - 1513059935846400/25532809*YY 12 - 320881473450147840/1251107641*YY 14 + 10775683168876223650/11259968769 := by rewrite [ZZ_norm, pn7]; obs
theorem pn8 : BB (Phi 8) (Phi 8) = -146293453105925/140737488355328*YY 0^(2 : ℕ) - 39496193739765/140737488355328*YY 0*YY 2 - 4143075271575/17592186044416*YY 0*YY 4 - 260589/1048576*YY 0*YY 6 - 144120441044453/140737488355328*YY 2^(2 : ℕ) - 35879770868445/140737488355328*YY 2*YY 4 - 1734735/8388608*YY 2*YY 6 - 285231576568681/281474976710656*YY 4^(2 : ℕ) - 1938195/8388608*YY 4*YY 6 - YY 6^(2 : ℕ) + 147531627678007/140737488355328 := by rewrite [Phi_norm, pn7]; obs
theorem zn8 : BB (ZZ 8) (ZZ 8) = -4073447573924493833/4750242084*YY 0^(2 : ℕ) - 87281447390457379/377003340*YY 0*YY 2 - 76907519579221378/395853507*YY 0*YY 4 - 289843739982036992/1413762525*YY 0*YY 6 + 2454124138635675968/605898225*YY 0 - 100323536095013133377/118756052100*YY 2^(2 : ℕ) - 3775696359707087/17952540*YY 2*YY 4 - 337659548363915264/1979267535*YY 2*YY 6 - 64678953432139948/201966075*YY 2 - 198552267533647962229/237512104200*YY 4^(2 : ℕ) - 855469979598848/4488135*YY 4*YY 6 - 758545417659492991/2827525050*YY 4 - 24492158070384754688/29689013025*YY 6^(2 : ℕ) - 56685110081517577/188501670*YY 6 - 613214102117412718219/237512104200*YY 8 - 178346169968090707/5655050100*YY 10 - 403559224958950973/15834140280*YY 12 - 120055505354752/4488135*YY 14 - 3437196493730086912/29689013025*YY 16 + 586735273338555592453/118756052100 := by rewrite [ZZ_norm, pn8]; obs
theorem pn9 : BB (Phi 9) (Phi 9) = -147531627678007/140737488355328*YY 0^(2 : ℕ) - 42776784100869/140737488355328*YY 0*YY 2 - 17937227013735/70368744177664*YY 0*YY 4 - 19012844288991/70368744177664*YY 0*YY 6 - 786821/4194304*YY 0*YY 8 - 146293453105925/140737488355328*YY 2^(2 : ℕ) - 39496193739765/140737488355328*YY 2*YY 4 - 4143075271575/17592186044416*YY 2*YY 6 - 260589/1048576*YY 2*YY 8 - 144120441044453/140737488355328*YY 4^(2 : ℕ) - 35879770868445/140737488355328*YY 4*YY 6 - 1734735/8388608*YY 4*YY 8 - 285231576568681/281474976710656*YY 6^(2 : ℕ) - 1938195/8388608*YY 6*YY 8 - YY 8^(2 : ℕ) + 147531627678007/140737488355328 := by rewrite [Phi_norm, pn8]; obs
theorem zn9 : BB (ZZ 9) (ZZ 9) = -124015233757760362207/26185712400*YY 0^(2 : ℕ) - 11986069163991527423/8728570800*YY 0*YY 2 - 1005203397664843649/872857080*YY 0*YY 4 - 5327405307390041197/4364285400*YY 0*YY 6 - 1387061616408788992/1636607025*YY 0*YY 8 - 4918976918971746437/1047428496*YY 2^(2 : ℕ) - 737789776752004417/581904720*YY 2*YY 4 - 46435642884816221/43642854*YY 2*YY 6 - 612512036085039104/545535675*YY 2*YY 8 - 480288535597893841/13092856200*YY 2 - 121147786862408236253/26185712400*YY 4^(2 : ℕ) - 223411639050264707/193968240*YY 4*YY 6 - 101936964618420224/109107135*YY 4*YY 8 - 53022610056975923/545535675*YY 4 - 239765948495209817281/52371424800*YY 6^(2 : ℕ) - 12654748428664832/12123015*YY 6*YY 8 - 633941121527006657/4364285400*YY 6 - 7394004590561067008/1636607025*YY 8^(2 : ℕ) - 57464855206779839/290952360*YY 8 - 49568350850944725449/52371424800*YY 10 - 9914198432321331239/8728570800*YY 12 - 3204815697273844303/3491428320*YY 14 - 11679222943711232/12123015*YY 16 - 6824017762721988608/1636607025*YY 18 + 124015233757760362207/26185712400 := by rewrite [ZZ_norm, pn9]; obs
theorem pn10 : BB (Phi 10) (Phi 10) = -147531627678007/140737488355328*YY 0^(2 : ℕ) - 42776784100869/140737488355328*YY 0*YY 2 - 17937227013735/70368744177664*YY 0*YY 4 - 19012844288991/70368744177664*YY 0*YY 6 - 786821/4194304*YY 0*YY 8 - 146293453105925/140737488355328*YY 2^(2 : ℕ) - 39496193739765/140737488355328*YY 2*YY 4 - 4143075271575/17592186044416*YY 2*YY 6 - 260589/1048576*YY 2*YY 8 - 144120441044453/140737488355328*YY 4^(2 : ℕ) - 35879770868445/140737488355328*YY 4*YY 6 - 1734735/8388608*YY 4*YY 8 - 285231576568681/281474976710656*YY 6^(2 : ℕ) - 1938195/8388608*YY 6*YY 8 - YY 8^(2 : ℕ) + 152333286459049/140737488355328 := by rewrite [Phi_norm, pn9]; obs
theorem zn10 : BB (ZZ 10) (ZZ 10) = -947886724477247668811/1775892055876*YY 0^(2 : ℕ) - 274839682874912601537/1775892055876*YY 0*YY 2 - 428424532558059495/3300914602*YY 0*YY 4 - 122157011209971372243/887946027938*YY 0*YY 6 - 42406960899465150464/443973013969*YY 0*YY 8 + 421236692253144388431/887946027938*YY 0 - 939931486282334265025/1775892055876*YY 2^(2 : ℕ) - 253761978380759151345/1775892055876*YY 2*YY 4 - 53238293513674084950/443973013969*YY 2*YY 6 - 56179423446149627904/443973013969*YY 2*YY 8 - 8916829537994831817/443973013969*YY 2 - 925969942458702324769/1775892055876*YY 4^(2 : ℕ) - 230526559075945676985/1775892055876*YY 4*YY 6 - 46748141772991365120/443973013969*YY 4*YY 8 - 27244714025227837509/887946027938*YY 4 - 1832605178201208070613/3551784111752*YY 6^(2 : ℕ) - 52231040846989885440/443973013969*YY 6*YY 8 - 29248587515851144515/887946027938*YY 6 - 226058640692699201536/443973013969*YY 8^(2 : ℕ) - 18148159601677849275/443973013969*YY 8 - 209617960882371208407/887946027938*YY 10 - 373524644057490510165/3551784111752*YY 12 - 224126728667083116945/1775892055876*YY 14 - 362250596008457621325/3551784111752*YY 16 - 47525040872541388800/443973013969*YY 18 - 205690829902939422720/443973013969*YY 20 + 1790415167827403809773/1775892055876 := by rewrite [ZZ_norm, pn10]; obs
theorem pn11 : BB (Phi 11) (Phi 11) = -152333286459049/140737488355328*YY 0^(2 : ℕ) - 47653377914793/140737488355328*YY 0*YY 2 - 21167406953967/70368744177664*YY 0*YY 4 - 10850374258413/35184372088832*YY 0*YY 6 - 16203823433231/70368744177664*YY 0*YY 8 - 1549461/4194304*YY 0*YY 10 - 147531627678007/140737488355328*YY 2^(2 : ℕ) - 42776784100869/140737488355328*YY 2*YY 4 - 17937227013735/70368744177664*YY 2*YY 6 - 19012844288991/70368744177664*YY 2*YY 8 - 786821/4194304*YY 2*YY 10 - 146293453105925/140737488355328*YY 4^(2 : ℕ) - 39496193739765/140737488355328*YY 4*YY 6 - 4143075271575/17592186044416*YY 4*YY 8 - 260589/1048576*YY 4*YY 10 - 144120441044453/140737488355328*YY 6^(2 : ℕ) - 35879770868445/140737488355328*YY 6*YY 8 - 1734735/8388608*YY 6*YY 10 - 285231576568681/281474976710656*YY 8^(2 : ℕ) - 1938195/8388608*YY 8*YY 10 - YY 10^(2 : ℕ) + 152333286459049/140737488355328 := by rewrite [Phi_norm, pn10]; obs
theorem zn11 : BB (ZZ 11) (ZZ 11) = -32218642419375322549/533805584400*YY 0^(2 : ℕ) - 3359579027452211431/177935194800*YY 0*YY 2 - 1492309246056991489/88967597400*YY 0*YY 4 - 764955002009535971/44483798700*YY 0*YY 6 - 3427124859951789731/266902792200*YY 0*YY 8 - 229087677224321024/11120949675*YY 0*YY 10 - 31203086785526158507/533805584400*YY 2^(2 : ℕ) - 3015777538039298123/177935194800*YY 2*YY 4 - 252916096708797749/17793519480*YY 2*YY 6 - 1340411859988628497/88967597400*YY 2*YY 8 - 348994254030241792/33362849025*YY 2*YY 10 - 52098264533126869/29655865800*YY 2 - 1237648465014249737/21352223376*YY 4^(2 : ℕ) - 185632988270089717/11862346320*YY 4*YY 6 - 11683527506845121/889675974*YY 4*YY 8 - 154112246052552704/11120949675*YY 4*YY 10 - 79366970704430927/44483798700*YY 4 - 30481617401342853953/533805584400*YY 6^(2 : ℕ) - 1371022117153927/96441840*YY 6*YY 8 - 25648042238541824/2224189935*YY 6*YY 10 - 751765738558343173/266902792200*YY 6 - 60326763675852600181/1067611168800*YY 8^(2 : ℕ) - 3184021845573632/247132215*YY 8*YY 10 - 281767224219129829/88967597400*YY 8 - 1860382470290014208/33362849025*YY 10^(2 : ℕ) - 177547798008951811/44483798700*YY 10 - 1909318942754562877/88967597400*YY 12 - 12478391352344680949/1067611168800*YY 14 - 2495811255761191739/177935194800*YY 16 - 806783840821652803/71174077920*YY 18 - 2940140474335232/247132215*YY 20 - 1717885763330244608/33362849025*YY 22 + 32218642419375322549/533805584400 := by rewrite [ZZ_norm, pn11]; obs
theorem pn12 : BB (Phi 12) (Phi 12) = -152333286459049/140737488355328*YY 0^(2 : ℕ) - 47653377914793/140737488355328*YY 0*YY 2 - 21167406953967/70368744177664*YY 0*YY 4 - 10850374258413/35184372088832*YY 0*YY 6 - 16203823433231/70368744177664*YY 0*YY 8 - 1549461/4194304*YY 0*YY 10 - 147531627678007/140737488355328*YY 2^(2 : ℕ) - 42776784100869/140737488355328*YY 2*YY 4 - 17937227013735/70368744177664*YY 2*YY 6 - 19012844288991/70368744177664*YY 2*YY 8 - 786821/4194304*YY 2*YY 10 - 146293453105925/140737488355328*YY 4^(2 : ℕ) - 39496193739765/140737488355328*YY 4*YY 6 - 4143075271575/17592186044416*YY 4*YY 8 - 260589/1048576*YY 4*YY 10 - 144120441044453/140737488355328*YY 6^(2 : ℕ) - 35879770868445/140737488355328*YY 6*YY 8 - 1734735/8388608*YY 6*YY 10 - 285231576568681/281474976710656*YY 8^(2 : ℕ) - 1938195/8388608*YY 8*YY 10 - YY 10^(2 : ℕ) + 321289733194899/281474976710656 := by rewrite [Phi_norm, pn11]; obs
theorem zn12 : BB (ZZ 12) (ZZ 12) = -83101123297391010701485/12240071804680164*YY 0^(2 : ℕ) - 8665318276096632323215/4080023934893388*YY 0*YY 2 - 3849093734000450530585/2040011967446694*YY 0*YY 4 - 1973038438786675286315/1020005983723347*YY 0*YY 6 - 8839538359044534772715/6120035902340082*YY 0*YY 8 - 2363531406833289789440/1020005983723347*YY 0*YY 10 + 260643778861835906783795/24480143609360328*YY 0 - 80481713924229230322355/12240071804680164*YY 2^(2 : ℕ) - 7778555587909998304595/4080023934893388*YY 2*YY 4 - 12125337967457740325/7583687611326*YY 2*YY 6 - 47360367005481919585/27945369417078*YY 2*YY 8 - 3600625272380477931520/3060017951170041*YY 2*YY 10 - 1494366311235321633037/2040011967446694*YY 2 - 79806262746288937957625/12240071804680164*YY 4^(2 : ℕ) - 2394003702188728165025/1360007978297796*YY 4*YY 6 - 20640527257328295250/13972684708539*YY 4*YY 8 - 1589998808037840650240/1020005983723347*YY 4*YY 10 - 1736830609324328518774/3060017951170041*YY 4 - 78620837371148444019545/12240071804680164*YY 6^(2 : ℕ) - 724933182664803674275/453335992765932*YY 6*YY 8 - 1323073202563003187200/1020005983723347*YY 6*YY 10 - 705281715310595653825/1020005983723347*YY 6 - 155600033083479502841965/24480143609360328*YY 8^(2 : ℕ) - 164250118627891609600/113333998191483*YY 8*YY 10 - 8857891766342517619487/12240071804680164*YY 8 - 19193840762316369428480/3060017951170041*YY 10^(2 : ℕ) - 3308063317892742266261/4080023934893388*YY 10 - 13495413301701932181025/3060017951170041*YY 12 - 15574341057598852573/6517610119638*YY 14 - 31859146665017293914413/24480143609360328*YY 16 - 6372168863781956416643/4080023934893388*YY 18 - 10299181996272838504055/8160047869786776*YY 20 - 150132118704546119680/113333998191483*YY 22 - 17544048088345827344384/3060017951170041*YY 24 + 142506971404734969911909/8160047869786776 := by rewrite [ZZ_norm, pn12]; obs
theorem pn13 : BB (Phi 13) (Phi 13) = -321289733194899/281474976710656*YY 0^(2 : ℕ) - 60288150846015/140737488355328*YY 0*YY 2 - 12187697490469/35184372088832*YY 0*YY 4 - 12975295662291/35184372088832*YY 0*YY 6 - 39480423406447/140737488355328*YY 0*YY 8 - 59893597443597/140737488355328*YY 0*YY 10 - 4077151/8388608*YY 0*YY 12 - 152333286459049/140737488355328*YY 2^(2 : ℕ) - 47653377914793/140737488355328*YY 2*YY 4 - 21167406953967/70368744177664*YY 2*YY 6 - 10850374258413/35184372088832*YY 2*YY 8 - 16203823433231/70368744177664*YY 2*YY 10 - 1549461/4194304*YY 2*YY 12 - 147531627678007/140737488355328*YY 4^(2 : ℕ) - 42776784100869/140737488355328*YY 4*YY 6 - 17937227013735/70368744177664*YY 4*YY 8 - 19012844288991/70368744177664*YY 4*YY 10 - 786821/4194304*YY 4*YY 12 - 146293453105925/140737488355328*YY 6^(2 : ℕ) - 39496193739765/140737488355328*YY 6*YY 8 - 4143075271575/17592186044416*YY 6*YY 10 - 260589/1048576*YY 6*YY 12 - 144120441044453/140737488355328*YY 8^(2 : ℕ) - 35879770868445/140737488355328*YY 8*YY 10 - 1734735/8388608*YY 8*YY 12 - 285231576568681/281474976710656*YY 10^(2 : ℕ) - 1938195/8388608*YY 10*YY 12 - YY 12^(2 : ℕ) + 321289733194899/281474976710656 := by rewrite [Phi_norm, pn12]; obs
theorem zn13 : BB (ZZ 13) (ZZ 13) = -614258402388164494544885/763604941125249816*YY 0^(2 : ℕ) - 38420672885455892023075/127267490187541636*YY 0*YY 2 - 69903219578551304741305/286351852921968681*YY 0*YY 4 - 24806844292152097046965/95450617640656227*YY 0*YY 6 - 226442173231921901532715/1145407411687874724*YY 0*YY 8 - 114507690965233277058155/381802470562624908*YY 0*YY 10 - 98082655039379608698880/286351852921968681*YY 0*YY 12 - 873716071538257845091405/1145407411687874724*YY 2^(2 : ℕ) - 91106203411061634371695/381802470562624908*YY 2*YY 4 - 40468948226106357595705/190901235281312454*YY 2*YY 6 - 20744309166092740857995/95450617640656227*YY 2*YY 8 - 92937934203816029285195/572703705843937362*YY 2*YY 10 - 24849909288777411461120/95450617640656227*YY 2*YY 12 - 88454850825307005227773/2290814823375749448*YY 2 - 846175889450956826800915/1145407411687874724*YY 4^(2 : ℕ) - 81782878026680754176435/381802470562624908*YY 4*YY 6 - 34293322413906558177025/190901235281312454*YY 4*YY 8 - 36349743397265733067465/190901235281312454*YY 4*YY 10 - 37856578145248828456960/286351852921968681*YY 4*YY 12 - 11205319728950519421301/190901235281312454*YY 4 - 839074270046921537881625/1145407411687874724*YY 6^(2 : ℕ) - 25170291651040172741825/127267490187541636*YY 6*YY 8 - 15841893060104635737250/95450617640656227*YY 6*YY 10 - 16717072612097282539520/95450617640656227*YY 6*YY 12 - 14922767383258197388258/286351852921968681*YY 6 - 826610838016490308977785/1145407411687874724*YY 8^(2 : ℕ) - 22865603280196716201225/127267490187541636*YY 8*YY 10 - 13910646150521788825600/95450617640656227*YY 8*YY 12 - 5931467411663159257969/95450617640656227*YY 8 - 1635961636167063353490445/2290814823375749448*YY 10^(2 : ℕ) - 5180723052937111142400/31816872546885409*YY 10*YY 12 - 78600824908246099325063/1145407411687874724*YY 10 - 201801930986755236823040/286351852921968681*YY 12^(2 : ℕ) - 29370637503902139949229/381802470562624908*YY 12 - 105508945693373658744001/286351852921968681*YY 14 - 52021404874023344948821/190901235281312454*YY 16 - 339986910610292810284877/2290814823375749448*YY 18 - 68001005446363267048547/381802470562624908*YY 20 - 109908375938105178939095/763604941125249816*YY 22 - 4806433369835081564160/31816872546885409*YY 24 - 187222425379793939726336/286351852921968681*YY 26 + 614258402388164494544885/763604941125249816 := by rewrite [ZZ_norm, pn13]; obs
theorem EY_eq : EY = -126516995740872162414408…(123 characters)/215249896169197181468815…(122 characters)*YY 0^(2 : ℕ) - 302024215458534694936263…(109 characters)/354330905923688724189369…(109 characters)*YY 0*YY 2 - 68198653077646859621434647898099027493787032714046553407934857652366873511468842784421037883/131018615076502272037529189704576914796372578563971736955705804240896517807978663363005644800*YY 0*YY 4 - … (the rest is mostly numbers)
theorem final : Upper 1.562236394290189075 := …  -- left out, as it's much like another proof
end RN
theorem main : Facts → Upper (1.562236394290189075) := fun f =>
  have : Known := ⟨f⟩
  have := RN.tested (Known.passes.trans_le (MeasureTheory.measureReal_mono fun _ h => h.1))
  RN.final
```
